# Energy of the cluster Li₄H₂²⁺: bounds proved in Lean

## Problem

I want rigorous lower and upper bounds on the ground-state energy of the cluster Li₄H₂²⁺, in hartree. It has 12 electrons, whose total spin is free. The Hamiltonian is the nonrelativistic Coulomb one, with fixed point nuclei, and the energy includes their repulsion. The Lean file below gives their positions in bohr.

## Result

The exact value is between -31.20906 and -30.76254. The bounds differ by 1.4% of the size of the lower one.

## The claim in Lean 4

```lean
import Mathlib

open MeasureTheory

abbrev Space := EuclideanSpace ℝ (Fin 3)

/-- `N` quantum particles: their masses, their potential energy, and a condition on their wave function. -/
structure Particles (N : ℕ) where
  mass : Fin N → ℝ
  potential : (Fin N → Space) → ℝ
  Allowed : ((Fin N → Space) → ℝ) → Prop

def Particles.IsState {N : ℕ} (S : Particles N) (ψ : (Fin N → Space) → ℝ) : Prop :=
  ContDiff ℝ (⊤ : ℕ∞) ψ ∧ HasCompactSupport ψ ∧ S.Allowed ψ ∧ ∫ x, ψ x ^ 2 = 1

noncomputable def kinetic {N : ℕ} (mass : Fin N → ℝ) (ψ : (Fin N → Space) → ℝ)
    (x : Fin N → Space) : ℝ :=
  ∑ i, ∑ k, fderiv ℝ ψ x (Pi.single i (EuclideanSpace.single k 1)) ^ 2 / (2 * mass i)

noncomputable def Particles.energy {N : ℕ} (S : Particles N) (ψ : (Fin N → Space) → ℝ) : ℝ :=
  ∫ x, (kinetic S.mass ψ x + S.potential x * ψ x ^ 2)

noncomputable def Particles.groundEnergy {N : ℕ} (S : Particles N) : ℝ :=
  sInf (S.energy '' {ψ | S.IsState ψ})

/-- The Pauli principle for electrons, of which the first `up` have spin up and the rest spin down. -/
def Pauli {N : ℕ} (up : ℕ) (ψ : (Fin N → Space) → ℝ) : Prop :=
  ∀ i j : Fin N, i ≠ j → (i.val < up ↔ j.val < up) → ∀ x, ψ (x ∘ Equiv.swap i j) = -ψ x

/-- The Coulomb energy of electrons at `x`, among nuclei given as (charge, position). -/
noncomputable def coulomb {N : ℕ} (nuclei : List (ℝ × Space)) (x : Fin N → Space) : ℝ :=
  ∑ i, ((∑ j ∈ Finset.Iio i, 1 / ‖x i - x j‖) - (nuclei.map fun n => n.1 / ‖x i - n.2‖).sum)

/-- The Coulomb repulsion of the nuclei, with each pair counted once. -/
noncomputable def nuclearRepulsion : List (ℝ × Space) → ℝ
  | [] => 0
  | n :: rest => (rest.map fun m => n.1 * m.1 / ‖n.2 - m.2‖).sum + nuclearRepulsion rest

/-- `N` electrons, `up` of them with spin up, among fixed nuclei. -/
noncomputable def molecule (N up : ℕ) (nuclei : List (ℝ × Space)) : Particles N where
  mass _ := 1
  potential x := coulomb nuclei x + nuclearRepulsion nuclei
  Allowed := Pauli up

/-- The same particles, with a further condition on their wave function. -/
def Particles.restrict {N : ℕ} (S : Particles N) (P : ((Fin N → Space) → ℝ) → Prop) : Particles N :=
  { S with Allowed := fun ψ => S.Allowed ψ ∧ P ψ }

/-- The same particles, with `V` added to their potential energy. -/
def Particles.perturb {N : ℕ} (S : Particles N) (V : (Fin N → Space) → ℝ) : Particles N :=
  { S with potential := fun x => S.potential x + V x }

/-- The energy levels, by the min-max principle. They are counted from 0, with multiplicity. -/
noncomputable def Particles.level {N : ℕ} (S : Particles N) (k : ℕ) : ℝ :=
  sInf {E | ∃ ψ : Fin (k + 1) → (Fin N → Space) → ℝ, ∀ c : Fin (k + 1) → ℝ, ∑ a, c a ^ 2 = 1 →
    S.IsState (∑ a, c a • ψ a) ∧ S.energy (∑ a, c a • ψ a) ≤ E}

noncomputable def mean {N : ℕ} (f ψ : (Fin N → Space) → ℝ) : ℝ :=
  ∫ x, f x * ψ x ^ 2

/-- The value of `A` in the ground state, or its least value if there are several: the lower limit of
`A ψ` as the energy of `ψ` tends to the lowest. -/
noncomputable def Particles.groundValue {N : ℕ} (S : Particles N) (A : ((Fin N → Space) → ℝ) → ℝ) : ℝ :=
  sSup {a | ∃ ε > 0, ∀ ψ, S.IsState ψ → S.energy ψ ≤ S.groundEnergy + ε → a ≤ A ψ}

noncomputable def nuclei : List (ℝ × Space) :=
  [(3, !₂[-0.214, 0.031, -7.156]), (3, !₂[0.408, 1.023, -0.999]), (3, !₂[-0.02, -3.477, 3.231]),
   (3, !₂[-0.201, 2.384, 5.316]), (1, !₂[0.052, -0.018, 2.805]), (1, !₂[0.03, 0.135, -3.982])]

noncomputable def quantity : ℝ :=
  (molecule 12 6 nuclei).groundEnergy

def Claim (bound : ℝ) : Prop :=
  bound ≤ quantity
```

## Numerical facts

These assertions were checked in ball arithmetic. The proof assumes them, as the proposition `Facts` about exact real numbers, with their definitions in the namespace `Numerics`. A body of `...` stands for an array in the certificate.

```python
bits = 128

# ---------- Gaussian integrals ----------
def P32(x: Real) -> Real:
    return x * sqrt(x)
def B0(x: Real) -> Real:
    return boys(0, x) if x < 0.0123456789 else sqrt(pi) / 2 * erf(sqrt(x)) / sqrt(x)
def CO(s: Real, r: Real) -> Real:
    return 2 / sqrt(pi * s) * B0(r / s)
def GV(s: Real, a: Real, r: Real) -> Real:
    return exp(-(a / (1 + a * s) * r)) / P32(1 + a * s)
def GN(s: Real, r: Real) -> Real:
    return exp(-(r / s)) / P32(pi * s)
def OV(a: Real, b: Real, r: Real) -> Real:
    return exp(-(a * b / (a + b) * r)) * P32(pi / (a + b))
def D3(x: Real, y: Real, z: Real) -> Real:
    return x * x + y * y + z * z
def DLT(a: Nat, b: Nat) -> Real:
    return real(1) if a == b else real(0)
def FL(x: Real, k: Nat) -> Nat:
    return 0 if k == 0 else 0 if x < 0.9 else 2 ** (k - 1) + FL(x - 2 ** (k - 1), k - 1) if 2 ** (k - 1) < x else FL(x, k - 1)
def SEL(k: Nat, x: Real, y: Real, z: Real) -> Real:
    return x if k == 0 else y if k == 1 else z
@table(6, 3)
def NX(a: Nat, k: Nat) -> Real:
    return SEL(k, -0.214, 0.031, -7.156) if a == 0 else SEL(k, 0.408, 1.023, -0.999) if a == 1 else SEL(k, -0.02, -3.477, 3.231) if a == 2 else SEL(k, -0.201, 2.384, 5.316) if a == 3 else SEL(k, 0.052, -0.018, 2.805) if a == 4 else SEL(k, 0.03, 0.135, -3.982)
def NZ(a: Nat) -> Real:
    return real(3) if a < 4 else real(1)
@table(6, 6)
def NR2(a: Nat, b: Nat) -> Real:
    return D3(NX(b, 0) - NX(a, 0), NX(b, 1) - NX(a, 1), NX(b, 2) - NX(a, 2))
ENUC = sum(NZ(a) * NZ(b) / sqrt(NR2(a, b)) for a in range(6) for b in range(a))

# ---------- primitives ----------
def NU() -> Nat: ...
def NGB() -> Nat: ...
def NQ() -> Nat: ...
def NE() -> Nat: ...
def PE(u: Nat) -> Nat: ...
def PK(u: Nat, v: Nat) -> Nat: ...
def NPK() -> Nat: ...
def PKE(c: Nat) -> Nat: ...
def RN(a: Nat) -> Nat: ...
def RO(a: Nat) -> Nat: ...
def OW(u: Nat) -> Nat: ...
def PX(u: Nat, k: Nat) -> Real: ...
def PC(u: Nat) -> Real: ...
MP = 6 + NQ()
M3 = MP + NE()
assert 24 <= NQ() and NGB() <= NU()
assert all(20 <= PE(u) for u in range(NU()))
assert all(PKE(PK(u, v)) == PE(u) + PE(v) for u in range(NU()) for v in range(NU()))
assert all(RO(a) + RN(a) <= NGB() for a in range(MP))
@table(NU())
def PA(u: Nat) -> Real:
    return PE(u) / 1000
def PR(u: Nat, v: Nat) -> Real:
    return D3(PX(v, 0) - PX(u, 0), PX(v, 1) - PX(u, 1), PX(v, 2) - PX(u, 2))
@table(NU(), NU())
def DS(u: Nat, v: Nat) -> Real:
    return PC(u) * PC(v) * OV(PA(u), PA(v), PR(u, v))
@table(NU(), NU(), 3)
def DX(u: Nat, v: Nat, k: Nat) -> Real:
    return (PA(u) * PX(u, k) + PA(v) * PX(v, k)) / (PA(u) + PA(v))
def DW(u: Nat, v: Nat) -> Real:
    return 1 / (PA(u) + PA(v))
@table(NU(), NU())
def DL(u: Nat, v: Nat) -> Nat:
    return FL(0.001 - log(abs(DS(u, v))), 7)
assert all(abs(DS(u, v)) <= 2 * exp(-real(DL(u, v))) and D3(DX(u, v, 0), DX(u, v, 1), DX(u, v, 2)) <= 900 for u in range(NU()) for v in range(NU()))
def MU(u: Nat, v: Nat) -> Real:
    return PA(u) * PA(v) / (PA(u) + PA(v))
def KI(u: Nat, v: Nat) -> Real:
    return DS(u, v) * (MU(u, v) * (3 - 2 * (MU(u, v) * PR(u, v))))
def DN(u: Nat, v: Nat, a: Nat) -> Real:
    return D3(DX(u,v, 0) - NX(a, 0), DX(u,v, 1) - NX(a, 1), DX(u,v, 2) - NX(a, 2))
def VN(u: Nat, v: Nat) -> Real:
    return sum(NZ(a) * (DS(u, v) * CO(DW(u, v), DN(u, v, a))) for a in range(6))

# ---------- orthonormal orbitals ----------
def TI0(p: Nat, a: Nat) -> Real: ...
@table(MP, MP)
def SR(a: Nat, b: Nat) -> Real:
    return sum(DS(RO(a) + s, RO(b) + t) for s in range(RN(a)) for t in range(RN(b)))
@table(MP, MP)
def TS0(p: Nat, b: Nat) -> Real:
    return sum(TI0(p, a) * SR(a, b) for a in range(MP))
@table(MP, MP)
def GR(p: Nat, q: Nat) -> Real:
    return sum(TI0(q, b) * TS0(p, b) for b in range(MP))
@table(MP, MP)
def CH(j: Nat, i: Nat) -> Real:
    return 0 if i < j else (GR(j, i) - sum(CH(k, j) * CH(k, i) for k in range(j))) / sqrt(GR(j, j) - sum(CH(k, j) * CH(k, j) for k in range(j)))
@table(MP, MP)
def TT(p: Nat, a: Nat) -> Real:
    return (TI0(p, a) - sum(CH(k, p) * TT(k, a) for k in range(p))) / CH(p, p)
assert all(0 < CH(p, p) for p in range(MP))
assert all(p >= 30 or (a < 30 and p >= 14) or (a < 14 and p >= 6) or a < 6 or TT(p, a) == 0 for p in range(MP) for a in range(MP))
@table(MP, MP)
def LC(a: Nat, p: Nat) -> Real:
    return sum(TT(p, b) * SR(b, a) for b in range(MP))

# ---------- radial inequalities ----------
def NK() -> Nat: ...
def NW() -> Nat: ...
def WN(t: Nat) -> Nat: ...
def NEE() -> Nat: ...
def EN(t: Nat) -> Nat: ...
def NI1() -> Nat: ...
def NI2() -> Nat: ...
def KW(k: Nat) -> Real: ...
def KG(k: Nat) -> Real: ...
def VA() -> Real: ...
def VB() -> Real: ...
def VS() -> Real: ...
def VQ(a: Nat) -> Real: ...
def WA(t: Nat) -> Real: ...
def WC(t: Nat) -> Real: ...
def WK(t: Nat) -> Real: ...
def W0(a: Nat) -> Real: ...
def K0(a: Nat) -> Real: ...
def EA(t: Nat) -> Real: ...
def ECO(t: Nat) -> Real: ...
def E0(a: Nat) -> Real: ...
def HA(a: Nat) -> Real: ...
def HT(a: Nat) -> Real: ...
def RQ1() -> Real: ...
def RQ2() -> Real: ...
assert 0 < VA() and 0 < VB() and 0 < VS() and 1 < RQ1() and 1 < RQ2() and 0 < NK()
assert all(-0.0011 <= KG(k) and (k == 0 or 0 <= KG(k)) for k in range(NK()))
assert all(0 < WA(t) and WN(t) < 6 and abs(WC(t)) <= 2000 for t in range(NW()))
assert all(0 < EA(t) and EN(t) < 6 for t in range(NEE()))
assert all(0 < HA(a) and 0 < HT(a) for a in range(6))
def LN(o: Nat) -> Nat:
    return NK() if o == 0 else NW() if o <= 2 else NEE() if o == 3 else 1
def LA(o: Nat, a: Nat, t: Nat) -> Real:
    return KG(t) if o == 0 else WA(t) if o <= 2 else EA(t) if o == 3 else 2 * HA(a) if o == 4 else VB() / (1 + VB() * VS()) if o == 5 else VB()
def LW(o: Nat, a: Nat, t: Nat) -> Real:
    return KW(t) if o == 0 else WC(t) if o == 1 else WK(t) if o == 2 else ECO(t) if o == 3 else HT(a) / 8 if o == 4 else VQ(a) * VA() / P32(1 + VB() * VS()) if o == 5 else VA()
def LS(o: Nat, a: Nat, t: Nat) -> Nat:
    return a if o == 0 else WN(t) if o <= 2 else EN(t) if o == 3 else a
def LV(o: Nat, a: Nat, x: Real) -> Real:
    return sum(LW(o, a, t) * exp(-(LA(o, a, t) * x)) if LS(o, a, t) == a else 0 for t in range(LN(o)))
def LD(o: Nat, a: Nat, x: Real) -> Real:
    return sum(LW(o, a, t) * (-LA(o, a, t) * exp(-(LA(o, a, t) * x))) if LS(o, a, t) == a else 0 for t in range(LN(o)))
def LR(o: Nat, a: Nat, x: Real, h: Real) -> Real:
    return sum(abs(LW(o, a, t)) * (exp(-(LA(o, a, t) * x)) * (exp(-(LA(o, a, t) * h)) - 1 + LA(o, a, t) * h)) if LS(o, a, t) == a else 0 for t in range(LN(o)))
def LB(o: Nat, a: Nat, x: Real) -> Real:
    return sum(abs(LW(o, a, t)) * exp(-(LA(o, a, t) * x)) if LS(o, a, t) == a else 0 for t in range(LN(o)))
def IE(r: Real, s: Real) -> Real:
    return 1 / s - 1 / r + (s * s - r * r) / (2 * r ** 3)
def OK1B(h: Real, v: Real, d: Real, w: Real, e: Real) -> Nat:
    return 1 if abs(d) * h < v and abs(e) * h < w and 1 < v * w - abs(v * e + w * d) * h - abs(d * e) * h ** 2 else 0
def OK1(r: Real, s: Real) -> Nat:
    return OK1B(s * s - r * r, LV(0, 0, r * r) - LR(0, 0, r * r, s * s - r * r), LD(0, 0, r * r), 1 / r - LV(6, 0, r * r) - (IE(r, s) + LR(6, 0, r * r, s * s - r * r)), -1 / (2 * r ** 3) - LD(6, 0, r * r))
def G1(i: Nat) -> Real:
    return 0.0001 * RQ1() ** i
assert all(OK1(G1(i), G1(i + 1)) == 1 for i in range(NI1()))
assert VA() < 1 and 0.001 < LV(0, 0, 0) - (abs(LD(0, 0, 0)) * 0.00000001 + LR(0, 0, 0, 0.00000001))
assert 1000 < G1(NI1()) and 2 * VA() < VB() * 1000 and 0.2 < KW(0) and KG(0) < -0.0009 and sum(abs(KW(k)) for k in range(NK())) < 70000
def OK2B(v: Real, d: Real, e: Real, k: Real) -> Nat:
    return 1 if v + d < k and (abs(v) + d) ** 2 < e * (k - (v + d)) else 0
def LL(o: Nat, a: Nat, x: Real, h: Real) -> Real:
    return LV(o, a, x) - (abs(LD(o, a, x)) * h + LR(o, a, x, h))
def OK2(a: Nat, r: Real, s: Real) -> Nat:
    return OK2B(NZ(a) * (1 / r) - LV(1, a, r * r) - LV(5, a, r * r) - W0(a), abs(NZ(a) * (-1 / (2 * r ** 3)) - LD(1, a, r * r) - LD(5, a, r * r)) * (s * s - r * r) + (abs(NZ(a)) * IE(r, s) + LR(1, a, r * r, s * s - r * r) + LR(5, a, r * r, s * s - r * r)), E0(a) + LL(3, a, r * r, s * s - r * r), K0(a) + LL(2, a, r * r, s * s - r * r) + HT(a) / 8 * exp(-(2 * HA(a) * (s * s))) / (s * s))
def G2(i: Nat) -> Real:
    return 0.0000001 * RQ2() ** i
assert all(OK2(a, G2(i), G2(i + 1)) == 1 for i in range(NI2()) for a in range(6))
def MD(a: Nat) -> Real:
    return NZ(a) + 0.0000001 * (LB(1, a, 0) + LB(5, a, 0) + abs(W0(a)))
def MK(a: Nat) -> Real:
    return LL(4, a, 0, 0.00000000000001) - 0.00000000000001 * (abs(K0(a)) + LB(2, a, 0)) - 0.0000001 * MD(a)
assert all(0 < MK(a) and MD(a) ** 2 < (E0(a) + LL(3, a, 0, 0.00000000000001)) * MK(a) for a in range(6))
assert 100000 < G2(NI2()) and all(OK2B(-W0(a), NZ(a) / 100000 + LB(1, a, 10000000000) + LB(5, a, 10000000000), E0(a) - LB(3, a, 10000000000), K0(a) - LB(2, a, 10000000000)) == 1 for a in range(6))

# ---------- rough one-electron bound: Poincare inequalities, checked on a grid ----------
def NA0() -> Nat: ...
def NB() -> Nat: ...
def GM(d: Nat) -> Nat: ...
def KT0() -> Nat: ...
def KC0() -> Nat: ...
def KE() -> Nat: ...
def AW() -> Real: ...
def THR() -> Real: ...
def THG() -> Real: ...
def RHO() -> Real: ...
def OM() -> Real: ...
def SA0(c: Nat) -> Real: ...
def SX0(c: Nat, k: Nat) -> Real: ...
def SBE(c: Nat) -> Real: ...
def GX(d: Nat, i: Nat) -> Real: ...
def PEN(j: Nat) -> Real: ...
def EP(j: Nat, k: Nat) -> Real: ...
def XC(k: Nat, u: Nat) -> Real: ...
NA = NW() + 6 + 4 + NA0()
assert 0 < AW() and 0 < THR() and 0 < THG() and 0 < OM() and all(0 < PEN(j) for j in range(KE())) and NA == NB() * 32
@table(NA)
def SA(c: Nat) -> Real:
    return WA(c) if c < NW() else 2 * HA(c - NW()) if c < NW() + 6 else 2 * AW() if c < NW() + 6 + 4 else SA0(c)
@table(NA, 3)
def SX(c: Nat, k: Nat) -> Real:
    return NX(WN(c), k) if c < NW() else NX(c - NW(), k) if c < NW() + 6 else NX(c - (NW() + 6), k) if c < NW() + 6 + 4 else SX0(c, k)
def SV(c: Nat) -> Real:
    return WC(c) + WK(c) if c < NW() else 3 * HA(c - NW()) * HT(c - NW()) if c < NW() + 6 else 3 * AW() * THR() if c < NW() + 6 + 4 else 0
def SK(c: Nat) -> Real:
    return 0 if c < NW() else HT(c - NW()) if c < NW() + 6 else THR() if c < NW() + 6 + 4 else 0
CW = sum(W0(a) for a in range(6)) + RHO()
assert all(0 < SA(c) and 0 < SBE(c) for c in range(NA))
def EHI(a: Real, c: Real, x: Real, y: Real, z: Real) -> Real:
    return exp(a * (y - x) ** 2 / 4 - a * (z - c) ** 2) if a * (y - x) ** 2 < 1.3 else exp(-(a * max(0, max(x - c, c - y)) ** 2))
def ELO(p: Real, q: Real, z: Real) -> Real:
    return exp(-((p + q) / 2)) * (1 + (p + q) / 2 - z) if abs(p - q) < 1.9 else 0
def HIE(d: Nat, i: Nat, c: Nat, e: Nat) -> Real:
    return 1048576 * EHI(SA(c), SX(c, d), GX(d, i), GX(d, i + 1), GX(d, e))
def LOE(d: Nat, i: Nat, c: Nat, e: Nat) -> Real:
    return 1048576 * ELO(SA(c) * (GX(d, i) - SX(c, d)) ** 2, SA(c) * (GX(d, i + 1) - SX(c, d)) ** 2, SA(c) * (GX(d, e) - SX(c, d)) ** 2)
GMM = max(GM(0), max(GM(1), GM(2))) + 1
@table(3, GMM, NA)
def THI(d: Nat, i: Nat, c: Nat) -> Nat:
    return 0 if GM(d) < i else FL(max(HIE(d, min(i, GM(d) - 1), c, i), HIE(d, i - 1, c, i)) + 0.01, 22) + 1
@table(3, GMM, NA)
def TLO(d: Nat, i: Nat, c: Nat) -> Nat:
    return 0 if i == 0 or GM(d) <= i or THI(d, i, c) == 1 else FL(min(LOE(d, i, c, i), LOE(d, i - 1, c, i)) - 0.01, 22)
assert all(GX(d, i) < GX(d, i + 1) and all(HIE(d, i, c, i) <= THI(d, i, c) and HIE(d, i, c, i + 1) <= THI(d, i + 1, c) and ((TLO(d, i, c) == 0 and TLO(d, i + 1, c) == 0) or (TLO(d, i, c) <= LOE(d, i, c, i) and TLO(d, i + 1, c) <= LOE(d, i, c, i + 1))) for c in range(NA)) for d in range(3) for i in range(GM(d)))
assert all(GX(d, 0) < SX(c, d) and SX(c, d) < GX(d, GM(d)) and TLO(d, 0, c) == 0 and TLO(d, GM(d), c) == 0 and 1048576 * exp(-(SA(c) * (GX(d, 0) - SX(c, d)) ** 2)) <= THI(d, 0, c) and 1048576 * exp(-(SA(c) * (GX(d, GM(d)) - SX(c, d)) ** 2)) <= THI(d, GM(d), c) for d in range(3) for c in range(NA))
assert all(THI(0, i, c) <= 2097152 for i in range(GM(0) + 1) for c in range(NA))
@table(3, NA)
def CF(o: Nat, c: Nat) -> Nat:
    return FL(65536 * (SBE(c) / SA(c) + SK(c)) + 0.01, 20) + 1 if o == 0 else FL(4096 * (SBE(c) - SV(c)) - 0.01, 23) if o == 1 else 0 if SV(c) < SBE(c) else FL(4096 * (SV(c) - SBE(c)) + 0.01, 23) + 1
assert all(65536 * (SBE(c) / SA(c) + SK(c)) <= CF(0, c) and real(CF(1, c)) - CF(2, c) <= 4096 * (SBE(c) - SV(c)) for c in range(NA))
assert KT0() <= 17592186044416 * (1 - THG()) and KC0() <= -1099511627776 * (CW + sum(K0(a) for a in range(6)) + OM())
@table(GMM, NB())
def MX(i: Nat, b: Nat) -> Nat:
    return sum(THI(0, i, b * 32 + r) for r in range(32))
def LINE(j: Nat, k: Nat) -> Nat:
    @table(NA)
    def t0(c: Nat) -> Nat:
        return CF(0, c) * THI(2, k, c) * THI(1, j, c) // 4294967296
    @table(NA)
    def t1(c: Nat) -> Nat:
        return CF(1, c) * TLO(2, k, c) * TLO(1, j, c) // 4294967296
    @table(NA)
    def t2(c: Nat) -> Nat:
        return CF(2, c) * THI(2, k, c) * THI(1, j, c) // 4294967296
    @table(NB())
    def s0(b: Nat) -> Nat:
        return sum(t0(b * 32 + r) for r in range(32))
    @table(NB())
    def s1(b: Nat) -> Nat:
        return sum(t1(b * 32 + r) for r in range(32))
    @table(NB())
    def s2(b: Nat) -> Nat:
        return sum(t2(b * 32 + r) for r in range(32))
    return sum(0 if sum(0 if s0(b) == 0 else s0(b) * MX(i, b) if s0(b) * MX(i, b) < 6000000000 else sum(t0(b * 32 + r) * THI(0, i, b * 32 + r) for r in range(32)) for b in range(NB())) + NA * 2097152 <= KT0() and sum(0 if s2(b) == 0 else s2(b) * MX(i, b) if s2(b) * MX(i, b) < 300000000 else sum(t2(b * 32 + r) * THI(0, i, b * 32 + r) for r in range(32)) for b in range(NB())) + NA * 2097152 <= sum(0 if s1(b) == 0 or s1(b) * MX(i, b) < 1500000000 else sum(t1(b * 32 + r) * TLO(0, i, b * 32 + r) for r in range(32)) for b in range(NB())) + KC0() else 1 for i in range(GM(0) + 1))
assert all(LINE(j, k) == 0 for j in range(GM(1) + 1) for k in range(GM(2) + 1))
@table(NGB(), MP)
def INC(u: Nat, a: Nat) -> Nat:
    return sum(1 if RO(a) + t == u else 0 for t in range(RN(a)))
@table(M3, NGB())
def EC(k: Nat, u: Nat) -> Real:
    return sum(0 if INC(u, a) == 0 else TT(k, a) * INC(u, a) for a in range(MP)) if k < MP else XC(k - MP, u)
@table(KE(), NGB())
def EQ(j: Nat, u: Nat) -> Real:
    return sum(EP(j, k) * EC(k, u) for k in range(M3)) * (PC(u) * P32(pi / PA(u)))
@table(NA)
def SQ(c: Nat) -> Real:
    return sqrt(SBE(c) * P32(pi / SA(c)))
CG = 2 / THG() / (4 * pi)
@table(NA, NGB())
def CU(c: Nat, u: Nat) -> Real:
    return CO(1 / SA(c) + 1 / PA(u), D3(PX(u, 0) - SX(c, 0), PX(u, 1) - SX(c, 1), PX(u, 2) - SX(c, 2)))
@table(NGB(), NGB())
def CV(u: Nat, v: Nat) -> Real:
    return CO(1 / PA(u) + 1 / PA(v), PR(u, v))
@table(NA, KE())
def NN(c: Nat, j: Nat) -> Real:
    return CG * SQ(c) * sum(CU(c, u) * EQ(j, u) for u in range(NGB()))
@table(KE(), NGB())
def CE(j: Nat, u: Nat) -> Real:
    return sum(CV(u, v) * EQ(j, v) for v in range(NGB()))
assert psd(KE(), lambda i, j: (1 - 1 / PEN(i)) * DLT(i, j) - CG * sum(EQ(i, u) * CE(j, u) for u in range(NGB())))
assert psd(NA, lambda c, d: 0 if c < d else (1 if c == d else 2) * (DLT(c, d) - CG * (SQ(c) * SQ(d) * CO(1 / SA(c) + 1 / SA(d), D3(SX(d, 0) - SX(c, 0), SX(d, 1) - SX(c, 1), SX(d, 2) - SX(c, 2)))) + sum(NN(c, j) * NN(d, j) for j in range(KE()))))

# ---------- sharp one-electron bound ----------
def NL() -> Nat: ...
def BL(c: Nat, a: Nat) -> Nat: ...
def NZR() -> Nat: ...
def GC(k: Nat, u: Nat) -> Real: ...
def TL(c: Nat, k: Nat, r: Nat) -> Real: ...
def TZ(c: Nat, r: Nat, a: Nat) -> Real: ...
def ALP() -> Real: ...
def BET() -> Real: ...
def AM(p: Nat, q: Nat) -> Real: ...
assert all(BL(c, a) < NGB() for c in range(4) for a in range(NL()))
assert 0 < ALP() and ALP() < THR() / 2 and ALP() ** 2 < (THR() / 2 - ALP()) * (BET() - ALP())
@table(NPK())
def CSG(c: Nat) -> Real:
    return 1000 / PKE(c)
@table(NPK(), NW(), NW())
def WI(c: Nat, t: Nat, s: Nat) -> Real:
    return 0 if t < s else -1 / (1 + (WA(t) + WA(s)) * CSG(c))
@table(NPK(), NW(), NW())
def WY(c: Nat, t: Nat, s: Nat) -> Real:
    return 0 if t < s else CSG(c) * WA(t) * WA(s) * NR2(WN(t), WN(s))
@table(NPK(), NW(), NW())
def WP(c: Nat, t: Nat, s: Nat) -> Real:
    return 0 if t < s else (2 - DLT(t, s)) * WC(t) * WC(s) / P32(1 + (WA(t) + WA(s)) * CSG(c))
def CUT(x: Real, l: Real, p: Real) -> Real:
    return 0 if x < l else p * exp(x)
def WW(u: Nat, v: Nat) -> Real:
    c = PK(u, v)
    l = real(DL(u, v)) - 66.123456789
    @table(NW())
    def x(t: Nat) -> Real:
        return WA(t) * DN(u, v, WN(t))
    return DS(u, v) * sum(0 if -(x(t) / (1 + WA(t) * CSG(c))) < l else sum(CUT((x(t) + x(s) + WY(c, t, s)) * WI(c, t, s), l, WP(c, t, s)) for s in range(t + 1)) for t in range(NW()))
@table(NGB(), NGB(), 6)
def DNT(u: Nat, v: Nat, a: Nat) -> Real:
    return DN(u, v, a)
@table(NGB(), 6)
def DUN(u: Nat, a: Nat) -> Real:
    return D3(NX(a, 0) - PX(u, 0), NX(a, 1) - PX(u, 1), NX(a, 2) - PX(u, 2))
@table(NPK(), NW())
def WTH(c: Nat, t: Nat) -> Real:
    return 1 / (1 + WA(t) * CSG(c))
@table(NPK(), NW())
def WGM(c: Nat, t: Nat) -> Real:
    return -(WA(t) / (1 + WA(t) * CSG(c)))
@table(NPK(), NW())
def WGP(c: Nat, t: Nat) -> Real:
    return WC(t) / P32(1 + WA(t) * CSG(c))
@table(NPK(), NEE())
def EGM(c: Nat, t: Nat) -> Real:
    return -(EA(t) / (1 + EA(t) * CSG(c)))
@table(NPK(), NEE())
def EGP(c: Nat, t: Nat) -> Real:
    return ECO(t) / P32(1 + EA(t) * CSG(c))
def LAPM(a: Real, h: Real, p: Real, n: Real, d: Real) -> Real:
    return a * (3 - 2 * a * (h * p + (1 - h) * (n - h * d)))
@table(NGB(), NGB())
def DPU(u: Nat, v: Nat) -> Real:
    return D3(DX(u,v, 0) - PX(u, 0), DX(u,v, 1) - PX(u, 1), DX(u,v, 2) - PX(u, 2)) + 3 / 2 * DW(u, v)
@table(NGB(), NGB())
def DPV(u: Nat, v: Nat) -> Real:
    return D3(DX(u,v, 0) - PX(v, 0), DX(u,v, 1) - PX(v, 1), DX(u,v, 2) - PX(v, 2)) + 3 / 2 * DW(u, v)
def WG(u: Nat, v: Nat, t: Nat) -> Real:
    return WGP(PK(u, v), t) * DS(u, v) * exp(WGM(PK(u, v), t) * DNT(u, v, WN(t)))
@table(NGB(), NGB())
def HWt(u: Nat, v: Nat) -> Real:
    return 0 if u < v else KI(u, v) - sum(WG(u, v, t) for t in range(NW()))
def HW(u: Nat, v: Nat) -> Real:
    return HWt(max(u, v), min(u, v))
@table(NGB(), NGB())
def H1(u: Nat, v: Nat) -> Real:
    return HW(u, v) - CW * DS(u, v)
@table(NGB(), NGB())
def H2t(u: Nat, v: Nat) -> Real:
    return 0 if u < v else DS(u, v) * (MU(u, v) ** 2 * (15 - 20 * (MU(u, v) * PR(u, v)) + 4 * (MU(u, v) * PR(u, v)) ** 2)) - sum(WG(u, v, t) * (LAPM(PA(u), WTH(PK(u, v), t), DPU(u, v), DUN(u, WN(t)), DNT(u, v, WN(t))) + LAPM(PA(v), WTH(PK(u, v), t), DPV(u, v), DUN(v, WN(t)), DNT(u, v, WN(t)))) for t in range(NW())) - 2 * CW * HW(u, v) + CW ** 2 * DS(u, v) + WW(u, v)
def H2(u: Nat, v: Nat) -> Real:
    return H2t(max(u, v), min(u, v))
@table(NGB(), NGB())
def HGt(u: Nat, v: Nat) -> Real:
    return 0 if u < v else KI(u, v) - VN(u, v) + sum(LW(5, a, 0) * (DS(u, v) * GV(DW(u, v), LA(5, a, 0), DN(u, v, a))) for a in range(6)) - DS(u, v) * sum(EGP(PK(u, v), t) * exp(EGM(PK(u, v), t) * DNT(u, v, EN(t))) for t in range(NEE())) - (sum(E0(a) for a in range(6)) + RHO()) * DS(u, v)
def HG(u: Nat, v: Nat) -> Real:
    return HGt(max(u, v), min(u, v))
@table(4, NGB(), 3)
def WX(c: Nat, u: Nat, k: Nat) -> Real:
    return (AW() * NX(c, k) + PA(u) * PX(u, k)) / (AW() + PA(u))
@table(4, NGB())
def WF(c: Nat, u: Nat) -> Real:
    return PC(u) * exp(-(AW() * PA(u) / (AW() + PA(u)) * D3(PX(u, 0) - NX(c, 0), PX(u, 1) - NX(c, 1), PX(u, 2) - NX(c, 2))))
def KK(a: Real, b: Real, r: Real) -> Real:
    return 2 * (OV(a, b, r) * (a * b / (a + b) * (3 - 2 * (a * b / (a + b) * r))))
@table(4, NGB(), NGB())
def KL(c: Nat, u: Nat, v: Nat) -> Real:
    return WF(c, u) * WF(c, v) * KK(AW() + PA(u), AW() + PA(v), D3(WX(c,v, 0) - WX(c,u, 0), WX(c,v, 1) - WX(c,u, 1), WX(c,v, 2) - WX(c,u, 2)))
@table(NGB(), NGB())
def HM(u: Nat, v: Nat) -> Real:
    return HG(u, v) - 1 / OM() * (H2(u, v) + NGB() * (NW() * (NW() * 0.000000000000000000001)) * DLT(u, v)) - BET() * sum(KL(c, u, v) for c in range(4))
assert 16000000 * exp(-66.123456789) < 0.000000000000000000001
@table(M3, NGB())
def ES(k: Nat, u: Nat) -> Real:
    return sum(EC(k, v) * DS(u, v) for v in range(NGB()))
@table(M3, NGB())
def EH(k: Nat, u: Nat) -> Real:
    return sum(EC(k, v) * H1(u, v) for v in range(NGB()))
assert psd(M3, lambda k, l: 1.000000002 * DLT(k, l) - sum(EC(l, u) * ES(k, u) for u in range(NGB())))
@table(M3, M3)
def VV(k: Nat, l: Nat) -> Real:
    return DLT(k, l) - sum(ES(l, u) * GC(k, u) for u in range(NGB()))
@table(M3, M3)
def YY(k: Nat, l: Nat) -> Real:
    return sum(EH(l, u) * GC(k, u) for u in range(NGB())) + OM() * VV(k, l)
@table(M3, KE())
def PV(k: Nat, j: Nat) -> Real:
    return sum(EP(j, l) * VV(k, l) for l in range(M3))
@table(M3, KE())
def PW(k: Nat, j: Nat) -> Real:
    return PEN(j) * PV(k, j)
@table(M3, NGB())
def HMG(k: Nat, u: Nat) -> Real:
    return sum(HM(u, v) * GC(k, v) for v in range(NGB()))
@table(4, M3, NL())
def GLC(c: Nat, k: Nat, a: Nat) -> Real:
    return sum(TZ(c, r, a) * TL(c, k, r) for r in range(NZR()))
@table(4, M3, NL())
def KLG(c: Nat, k: Nat, a: Nat) -> Real:
    return 2 * sum(KL(c, BL(c, a), v) * GC(k, v) for v in range(NGB())) - sum(KL(c, BL(c, a), BL(c, b)) * GLC(c, k, b) for b in range(NL()))
assert psd(M3, lambda k, l: sum(GC(k, u) * HMG(l, u) for u in range(NGB())) + (2 - 1.000000002) / OM() * sum(YY(k, j) * YY(l, j) for j in range(M3)) - sum(PV(k, j) * PW(l, j) for j in range(KE())) + BET() * sum(GLC(c, k, a) * KLG(c, l, a) for c in range(4) for a in range(NL())) - sum(TL(c, k, r) * TL(c, l, r) for c in range(4) for r in range(NZR())) - (AM(k, l) if k < MP and l < MP else 0))

# ---------- short-range tails of the core pair functions ----------
def NM() -> Nat: ...
def NT() -> Nat: ...
def NS() -> Nat: ...
def MU1(c: Nat, k: Nat) -> Nat: ...
def MO(c: Nat) -> Nat: ...
def TV(t: Nat) -> Nat: ...
def MG(k: Nat) -> Nat: ...
def BT(c: Nat, a: Nat) -> Nat: ...
def GG(g: Nat) -> Nat: ...
def TW(t: Nat) -> Real: ...
def TU(c: Nat, a: Nat, b: Nat) -> Real: ...
def TCOST(c: Nat) -> Real: ...
def MU2(c: Nat, k: Nat) -> Nat:
    return TV(MO(c) + k)
def MC(c: Nat, k: Nat) -> Real:
    return TW(MO(c) + k)
assert GG(0) == 0 and NS() <= NT() and all(MU1(c, k) < NU() and MU2(c, k) < NU() and AW() < PA(MU1(c, k)) for c in range(4) for k in range(NM()))
assert all(BT(c, a) < NU() and AW() < PA(BT(c, a)) and (NS() <= a or (OW(BT(c, a)) < MP and RO(OW(BT(c, a))) == BT(c, a) and RN(OW(BT(c, a))) == 1)) for c in range(4) for a in range(NT()))
assert all((a < NS() and b < NS()) or TU(c, a, b) + TU(c, b, a) == 0 for c in range(4) for a in range(NT()) for b in range(NT()))
NJ = NM() + NT() * NT()
def JU(c: Nat, j: Nat) -> Nat:
    return MU1(c, j) if j < NM() else BT(c, (j - NM()) // NT())
def JV(c: Nat, j: Nat) -> Nat:
    return MU2(c, j) if j < NM() else BT(c, (j - NM()) % NT())
def JG(j: Nat) -> Real:
    return GG(MG(j) if j < NM() else 0) / 1000
def JC(c: Nat, j: Nat) -> Real:
    return MC(c, j) if j < NM() else TU(c, (j - NM()) // NT(), (j - NM()) % NT())
def J0(c: Nat, j: Nat) -> Real:
    return 1 / (PA(JU(c, j)) + -AW())
def JP0(c: Nat, j: Nat, k: Nat) -> Real:
    return (PA(JU(c, j)) * PX(JU(c, j), k) + -AW() * NX(c, k)) / (PA(JU(c, j)) + -AW())
def JD(c: Nat, j: Nat) -> Real:
    return 1 + JG(j) * J0(c, j)
@table(4, NJ)
def JS(c: Nat, j: Nat) -> Real:
    return J0(c, j) / JD(c, j)
@table(4, NJ)
def JL(c: Nat, j: Nat) -> Real:
    return JG(j) * J0(c, j) / JD(c, j)
@table(4, NJ, 3)
def JP(c: Nat, j: Nat, k: Nat) -> Real:
    return JP0(c, j, k) / JD(c, j)
@table(4, NJ)
def JB(c: Nat, j: Nat) -> Real:
    return JG(j) / JD(c, j) + PA(JV(c, j))
@table(4, NJ, 3)
def JY(c: Nat, j: Nat, k: Nat) -> Real:
    return (JG(j) / JD(c, j) * JP0(c, j, k) + PA(JV(c, j)) * PX(JV(c, j), k)) / JB(c, j)
@table(4, NJ)
def JA(c: Nat, j: Nat) -> Real:
    return JC(c, j) * PC(JU(c, j)) * PC(JV(c, j)) * OV(PA(JU(c, j)), -AW(), D3(NX(c, 0) - PX(JU(c, j), 0), NX(c, 1) - PX(JU(c, j), 1), NX(c, 2) - PX(JU(c, j), 2))) / P32(JD(c, j)) * exp(-(JG(j) / JD(c, j) * PA(JV(c, j)) / JB(c, j) * D3(PX(JV(c, j), 0) - JP0(c,j, 0), PX(JV(c, j), 1) - JP0(c,j, 1), PX(JV(c, j), 2) - JP0(c,j, 2))))
def JJ(c: Nat, i: Nat, j: Nat, l: Real, b: Real) -> Real:
    return JA(c, i) * JA(c, j) * OV(JB(c, i), JB(c, j), D3(JY(c,j, 0) - JY(c,i, 0), JY(c,j, 1) - JY(c,i, 1), JY(c,j, 2) - JY(c,i, 2))) * CO(JS(c, i) + JS(c, j) + l ** 2 * (1 / b), D3(l * ((JB(c, i) * JY(c,i, 0) + JB(c, j) * JY(c,j, 0)) / b) - (JP(c,i, 0) - JP(c,j, 0)), l * ((JB(c, i) * JY(c,i, 1) + JB(c, j) * JY(c,j, 1)) / b) - (JP(c,i, 1) - JP(c,j, 1)), l * ((JB(c, i) * JY(c,i, 2) + JB(c, j) * JY(c,j, 2)) / b) - (JP(c,i, 2) - JP(c,j, 2))))
def TGR(c: Nat) -> Real:
    return sum((2 - DLT(i, j)) * JJ(c, i, j, JL(c, j) - JL(c, i), JB(c, i) + JB(c, j)) for i in range(NJ) for j in range(i + 1)) / (4 * pi)
def YN(a: Nat) -> Nat:
    return NM() if a < NL() else 1
def YD(c: Nat, a: Nat, k: Nat) -> Real:
    return 1 + GG(MG(k)) / 1000 * DW(MU1(c, k), BL(c, a))
def YE(c: Nat, a: Nat, k: Nat) -> Real:
    return GG(MG(k)) / 1000 / YD(c, a, k)
@table(4, NL() + NT(), NM())
def YS(c: Nat, a: Nat, k: Nat) -> Real:
    return 1 / (YE(c, a, k) + PA(MU2(c, k))) if a < NL() else 1 / PA(BT(c, a - NL()))
@table(4, NL() + NT(), NM(), 3)
def YX(c: Nat, a: Nat, k: Nat, d: Nat) -> Real:
    return (YE(c, a, k) * DX(MU1(c, k), BL(c, a), d) + PA(MU2(c, k)) * PX(MU2(c, k), d)) / (YE(c, a, k) + PA(MU2(c, k))) if a < NL() else PX(BT(c, a - NL()), d)
@table(4, NL() + NT(), NM())
def YA(c: Nat, a: Nat, k: Nat) -> Real:
    return MC(c, k) * DS(MU1(c, k), BL(c, a)) * PC(MU2(c, k)) / P32(YD(c, a, k)) * OV(YE(c, a, k), PA(MU2(c, k)), D3(PX(MU2(c, k), 0) - DX(MU1(c, k), BL(c, a), 0), PX(MU2(c, k), 1) - DX(MU1(c, k), BL(c, a), 1), PX(MU2(c, k), 2) - DX(MU1(c, k), BL(c, a), 2))) if a < NL() else PC(BT(c, a - NL())) * P32(pi / PA(BT(c, a - NL())))
@table(4, NZR(), NL() + NT())
def YZ(c: Nat, r: Nat, b: Nat) -> Real:
    return TZ(c, r, b) if b < NL() else sum(TZ(c, r, a) * (TU(c, i, b - NL()) * DS(BT(c, i), BL(c, a))) for a in range(NL()) for i in range(NT()))
def TGA(c: Nat) -> Real:
    return sum(sum(YZ(c, r, a) * YZ(c, r, b) for r in range(NZR())) * sum(YA(c, a, k) * YA(c, b, l) * GN(YS(c, b, l) + YS(c, a, k), D3(YX(c,a,k, 0) - YX(c,b,l, 0), YX(c,a,k, 1) - YX(c,b,l, 1), YX(c,a,k, 2) - YX(c,b,l, 2))) for k in range(YN(a)) for l in range(YN(b))) for a in range(NL() + NT()) for b in range(NL() + NT()))
assert all(show(TGR(c) / ALP() + TGA(c)) <= 2 * TCOST(c) for c in range(4))

# ---------- two-electron integrals with the kernel rho, by Taylor tables ----------
def NC() -> Nat: ...
def CP(c: Nat) -> Nat: ...
def CQ(c: Nat) -> Nat: ...
def CGA(c: Nat) -> Nat: ...
def CM(p: Nat, q: Nat, g: Nat) -> Nat: ...
def NO() -> Nat: ...
def NIX(x: Nat) -> Nat: ...
def DT() -> Nat: ...
def XN(n: Nat) -> Real: ...
def XH(n: Nat) -> Real: ...
def EPS() -> Real: ...
@table(NC(), NK())
def KM(c: Nat, k: Nat) -> Real:
    return (CGA(c) / 1000 + KG(k)) / (1 + (CGA(c) / 1000 + KG(k)) * (1000 / CP(c) + 1000 / CQ(c)))
@table(NC(), NK())
def KP(c: Nat, k: Nat) -> Real:
    return KW(k) / P32(1 + (CGA(c) / 1000 + KG(k)) * (1000 / CP(c) + 1000 / CQ(c)))
@table(NC(), 8, NK())
def KJ(c: Nat, j: Nat, k: Nat) -> Real:
    return KP(c, k) * ((-KM(c, k)) ** j / factorial(j))
@table(NC(), NO(), NK())
def KX(c: Nat, n: Nat, k: Nat) -> Real:
    return exp(-(KM(c, k) * XN(n)))
@table(NC(), NO(), 8)
def TC(c: Nat, n: Nat, j: Nat) -> Real:
    return sum(KJ(c, j, k) * KX(c, n, k) for k in range(NK()))
@table(NC(), NK())
def K8(c: Nat, k: Nat) -> Real:
    return abs(KP(c, k)) * abs(KM(c, k)) ** 8 / 20160
@table(NC(), NK())
def K12(c: Nat, k: Nat) -> Real:
    return abs(KP(c, k)) * abs(KM(c, k)) ** 12
@table(NO())
def H4(n: Nat) -> Real:
    return XH(n) ** 4
assert all(XH(n) ** 8 * sum((K8(c, k) + K12(c, k) * H4(n)) * exp(abs(KM(c, k)) * XH(n) - KM(c, k) * XN(n)) for k in range(NK())) <= EPS() for c in range(NC()) for n in range(NO()))
assert 0 < EPS() and exp(-real(DT())) * (sum(abs(KW(k)) for k in range(NK())) * (exp(4.32) / 0.8)) <= EPS()
@table(NU(), NU(), 3)
def IX(u: Nat, v: Nat, k: Nat) -> Nat:
    return FL(4096 * DX(u, v, k) + 131072.4567, 19) if DL(u, v) < 60 else 0
def SQN(a: Nat, b: Nat) -> Nat:
    return ((a - b) + (b - a)) * ((a - b) + (b - a))
def ID2(u: Nat, w: Nat, v: Nat, z: Nat) -> Nat:
    return SQN(IX(u, w, 0), IX(v, z, 0)) + SQN(IX(u, w, 1), IX(v, z, 1)) + SQN(IX(u, w, 2), IX(v, z, 2))
def NODE(x: Nat) -> Nat:
    return NIX(x // 2048 if x < 67108864 else min(32768 + x // 524288, 65535))
def FX(p: Nat, q: Nat, g: Nat, r: Real) -> Real:
    return sum(KW(k) * GV(1000 / p + 1000 / q, g / 1000 + KG(k), r) for k in range(NK()))
def FK(p: Nat, q: Nat, g: Nat, c: Nat, n: Nat, r: Real) -> Real:
    d = r - XN(n)
    return TC(c, n, 0) + d * (TC(c, n, 1) + d * (TC(c, n, 2) + d * (TC(c, n, 3) + d * (TC(c, n, 4) + d * (TC(c, n, 5) + d * (TC(c, n, 6) + d * TC(c, n, 7))))))) if c < NC() and n < NO() and CGA(c) == g and ((CP(c) == p and CQ(c) == q) or (CP(c) == q and CQ(c) == p)) and abs(d) < XH(n) else FX(p, q, g, r)
def EK(u: Nat, w: Nat, v: Nat, z: Nat, g: Nat, h: Nat) -> Real:
    return FK(PE(u) + PE(w), PE(v) + PE(z), GG(g) + GG(h), CM(PK(u, w), PK(v, z), max(g, h)), NODE(ID2(u, w, v, z)), D3(DX(v,z, 0) - DX(u,w, 0), DX(v,z, 1) - DX(u,w, 1), DX(v,z, 2) - DX(u,w, 2)))
def UN(k: Nat) -> Nat: ...
def UU(k: Nat, r: Nat) -> Nat: ...
def UM(k: Nat, r: Nat) -> Nat: ...
def UO(k: Nat, r: Nat) -> Nat: ...
NP = 6 * MP + 576
NR = NP + 36 + 4
def RA(i: Nat) -> Nat:
    return i // MP if i < 6 * MP else 6 + (i - 6 * MP) // 24
def RB(i: Nat) -> Nat:
    return i % MP if i < 6 * MP else 6 + (i - 6 * MP) % 24
@table(NR)
def N1(i: Nat) -> Nat:
    return RN(RA(i)) if i < NP else UN(i - NP) if i < NP + 36 else NM()
def X1U(i: Nat, r: Nat) -> Nat:
    return RO(RA(i)) + r if i < NP else UU(i - NP, r) if i < NP + 36 else MU1(i - (NP + 36), r)
def N2(i: Nat, r: Nat) -> Nat:
    return RN(RB(i)) if i < NP else UM(i - NP, r) if i < NP + 36 else 1
def OF(i: Nat, r: Nat) -> Nat:
    return RO(RB(i)) if i < NP else UO(i - NP, r) if i < NP + 36 else MO(i - (NP + 36)) + r
def XG(i: Nat, r: Nat) -> Nat:
    return 0 if i < NP + 36 else MG(r)
def SING(u: Nat) -> Nat:
    return 1 if u < NU() and OW(u) < MP and RO(OW(u)) == u and RN(OW(u)) == 1 else 0
assert all(TV(u) == u and TW(u) == 1 for u in range(NU()))
assert all(SING(UU(k, r)) == 1 and all(SING(TV(UO(k, r) + t)) == 1 for t in range(UM(k, r))) for k in range(36) for r in range(UN(k)))
assert all(X1U(i, r) < NU() and all(TV(OF(i, r) + t) < NU() for t in range(N2(i, r))) for i in range(NR) for r in range(N1(i)))
def ER(u: Nat, w: Nat, v: Nat, z: Nat, g: Nat, h: Nat) -> Real:
    return 0 if DT() <= DL(u, w) + DL(v, z) else DS(u, w) * DS(v, z) * EK(u, w, v, z, g, h)
def ERX(x: Nat, u: Nat, v: Nat, g: Nat, w: Nat, z: Nat, h: Nat) -> Real:
    return ER(u, w, v, z, g, h) if x == 0 else ER(u, z, v, w, g, h)
def ROW(x: Nat, u: Nat, g: Nat, o: Nat, n: Nat, w: Nat, h: Nat, p: Nat, m: Nat) -> Real:
    return sum(TW(o + s) * sum(TW(p + t) * ERX(x, u, TV(o + s), g, w, TV(p + t), h) for t in range(m)) for s in range(n)) if NU() <= p or m != 1 else sum(TW(o + s) * ERX(x, u, TV(o + s), g, w, p, h) for s in range(n)) if NU() <= o or n != 1 else ERX(x, u, o, g, w, p, h)
def RF(x: Nat, i: Nat, j: Nat) -> Real:
    return sum(ROW(x, X1U(i, r), XG(i, r), OF(i, r), N2(i, r), X1U(j, s), XG(j, s), OF(j, s), N2(j, s)) for r in range(N1(i)) for s in range(N1(j)))
def DUP(i: Nat, j: Nat) -> Nat:
    return 1 if i < 6 * MP and j // MP < i // MP and i % MP < j % MP else 0
@table(NP, NR, 2)
def RT(j: Nat, i: Nat, x: Nat) -> Real:
    return 0 if i < j or (x == 0 and DUP(i, j) == 1) else RF(x, i, j)
@table(40, 40, 2)
def RY(j: Nat, i: Nat, x: Nat) -> Real:
    return 0 if i < j else RF(x, NP + i, NP + j)
def RQ(x: Nat, i: Nat, j: Nat) -> Real:
    return RY(j - NP, i - NP, x) if NP <= j else RT(j // MP * MP + i % MP, i // MP * MP + j % MP, 0) if x == 0 and DUP(i, j) == 1 else RT(j, i, x)
def SG(s: Nat) -> Real:
    return real(1) if s == 0 else -1
@table(2, NR, NR)
def RS(s: Nat, i: Nat, j: Nat) -> Real:
    return (RQ(0, max(i, j), min(i, j)) + SG(s) * RQ(1, max(i, j), min(i, j))) / 2
@table(NR)
def L1(i: Nat) -> Real:
    return sum(abs(TW(OF(i, r) + t)) for r in range(N1(i)) for t in range(N2(i, r)))
NRR = NR + 6 * MP
def RM1(s: Nat, i: Nat, j: Nat) -> Real:
    return RS(s, i, j) if i < NR else sum(TT((i - NR) // MP, a) * RS(s, a * MP + (i - NR) % MP, j) for a in range(6))
@table(2, NRR, NR)
def RM(s: Nat, i: Nat, j: Nat) -> Real:
    return RM1(s, i, j)
@table(2, NRR, NRR)
def R2(s: Nat, j: Nat, i: Nat) -> Real:
    return RM(s, j, i) if i < NR else sum(TT((i - NR) // MP, a) * RM(s, j, a * MP + (i - NR) % MP) for a in range(6))
@table(NRR)
def L2(i: Nat) -> Real:
    return L1(i) if i < NR else sum(abs(TT((i - NR) // MP, a)) * L1(a * MP + (i - NR) % MP) for a in range(6))

# ---------- two-electron operator inequality ----------
def KT() -> Nat: ...
def KS() -> Nat: ...
def NZA() -> Nat: ...
def ZP(k: Nat) -> Nat: ...
def XNN(k: Nat) -> Nat: ...
def ZZ(a: Nat, k: Nat, p: Nat) -> Real: ...
def ZA(k: Nat, p: Nat, q: Nat) -> Real: ...
def MV(c: Nat, a: Nat, p: Nat) -> Real: ...
def MR(k: Nat, i: Nat) -> Real: ...
def XD(s: Nat, k: Nat, t: Nat) -> Real: ...
def XU1(s: Nat, k: Nat, t: Nat) -> Real: ...
def VO(s: Nat, k: Nat, l: Nat) -> Real: ...
def CWT(k: Nat) -> Real: ...
KZ = KT() + KS()
NZ1 = 6 * KZ
NZ2 = NZ1 + (NZA() + 64)
NZ3 = NZ2 + 36
def MVF(c: Nat, a: Nat, p: Nat) -> Real:
    return MV(c, a, p) if p < 24 else 0
def ZN(k: Nat) -> Nat:
    return 14 if k < NZA() else 30
def ZE(k: Nat, p: Nat, q: Nat) -> Real:
    return ((ZA(k, p - 4, q - 4) if 4 <= p and 4 <= q else 0) if k < NZA() else (MVF((k - NZA()) // 16, (k - NZA()) % 16 // 4, p - 6) * MVF((k - NZA()) // 16, (k - NZA()) % 16 % 4, q - 6) if 6 <= p and 6 <= q else MR(k - NZA(), 0) * (DLT(p, 4) * DLT(q, 4)) + MR(k - NZA(), 1) * (DLT(p, 5) * DLT(q, 5))))
assert all(ZP(k) < 2 and ZA(k, p, q) == SG(ZP(k)) * ZA(k, q, p) for k in range(NZA()) for p in range(10) for q in range(10))
@table(NZA() + 64, 30, 30)
def ZE1(k: Nat, p: Nat, b: Nat) -> Real:
    return 0 if ZN(k) <= p else sum(ZE(k, p, q) * TT(q, b) for q in range(ZN(k)))
def SC(s: Nat, k: Nat) -> Nat:
    return (0 if s == 1 and KT() <= k % KZ else 2) if k < NZ1 else 0 if k < NZ1 + NZA() and ZP(k - NZ1) != s else 1
def IDX(a: Nat, b: Nat) -> Nat:
    return a * MP + b if a < 6 else b * MP + a if b < 6 else 6 * MP + ((a - 6) * 24 + (b - 6))
def CN0(k: Nat) -> Nat:
    return MP if k < NZ1 else ZN(k - NZ1) * ZN(k - NZ1) if k < NZ2 else (6 * MP + 2 if XNN(k - NZ2) == 1 else 0)
def CI0(k: Nat, t: Nat) -> Nat:
    return NR + (k // KZ * MP + t) if k < NZ1 else IDX(t // ZN(k - NZ1), t % ZN(k - NZ1)) if k < NZ2 else t if t < 6 * MP else NP + (k - NZ2) if t == 6 * MP else NP + 36 + (k - NZ2) // 7 % 4
def ISC(k: Nat) -> Real:
    return real(1) if k % 7 == 0 and k < 28 else real(0)
def CV0(s: Nat, k: Nat, t: Nat) -> Real:
    return sum(ZZ(k // KZ, k % KZ, p) * TT(6 + p, t) for p in range(NQ())) if k < NZ1 else (SG(s) if 6 <= t // ZN(k - NZ1) and t % ZN(k - NZ1) < 6 else 1) * sum(TT(p, t // ZN(k - NZ1)) * ZE1(k - NZ1, p, t % ZN(k - NZ1)) for p in range(ZN(k - NZ1))) if k < NZ2 else XU1(s, k - NZ2, t) if t < 6 * MP else 1 if t == 6 * MP else ISC(k - NZ2)
assert all(XNN(7 * c) == 1 for c in range(4))
@table(2, NZ3)
def CN(s: Nat, k: Nat) -> Nat:
    return 0 if SC(s, k) == 0 else 36 + CN0(k)
@table(NZ3, 6 * MP + 38)
def CIX(k: Nat, t: Nat) -> Nat:
    return t // 6 * MP + t % 6 if t < 36 else CI0(k, t - 36) if t < 36 + CN0(k) else 0
@table(2, NZ3, 6 * MP + 38)
def CX(s: Nat, k: Nat, t: Nat) -> Real:
    return XD(s, k, t) if t < 36 else CV0(s, k, t - 36) if t < 36 + CN0(k) else 0
assert all(CIX(k, t) < NRR for k in range(NZ3) for s in range(2) for t in range(CN(s, k)))
def NEED(k: Nat, j: Nat) -> Nat:
    return 1 if NZ2 <= k or (j < 6 * MP and j % MP < 6) or (NR <= j and (j - NR) // MP <= k // KZ) or (NZ1 <= k and j < NP and (6 * MP <= j or j % MP < 30)) else 0
def RZF(s: Nat, k: Nat, j: Nat) -> Real:
    return sum(CX(s, k, t) * R2(s, j, CIX(k, t)) for t in range(CN(s, k)))
@table(2, NRR, NZ3)
def RZT(s: Nat, j: Nat, k: Nat) -> Real:
    return RZF(s, k, j) if NEED(k, j) == 1 else 0
@table(2, NZ3, NRR)
def RZ(s: Nat, k: Nat, j: Nat) -> Real:
    return RZT(s, j, k)
assert all(NEED(k, CIX(l, t)) == 1 for k in range(NZ3) for l in range(k + 1) for t in range(36 + CN0(l)))
@table(2, NZ3)
def L3(s: Nat, k: Nat) -> Real:
    return sum(abs(CX(s, k, t)) * L2(CIX(k, t)) for t in range(CN(s, k)))
@table(2)
def LTT(s: Nat) -> Real:
    return sum(L3(s, k) * CWT(k) for k in range(NZ3))
assert all(0 < CWT(k) for k in range(NZ3))
@table(2, NZ3, 36)
def DO(s: Nat, k: Nat, l: Nat) -> Real:
    return sum(XD(s, k, t) * (LC(t // 6, l // 6) * LC(t % 6, l % 6)) for t in range(36))
@table(2, 36, 6, MP)
def XL(s: Nat, k: Nat, i: Nat, q: Nat) -> Real:
    return sum(XU1(s, k, i * MP + b) * LC(b, q) for b in range(MP))
def UNM() -> Nat: ...
@table(36, MP, UNM())
def YL(k: Nat, q: Nat, r: Nat) -> Real:
    return sum(TW(UO(k, r) + t) * LC(OW(TV(UO(k, r) + t)), q) for t in range(UM(k, r))) if r < UN(k) else 0
@table(4, MP, NS())
def ZL(c: Nat, q: Nat, a: Nat) -> Real:
    return sum(TU(c, a, b) * LC(OW(BT(c, b)), q) for b in range(NS()))
@table(36, MP, MP)
def UY(k: Nat, p: Nat, q: Nat) -> Real:
    return sum(LC(OW(UU(k, r)), p) * YL(k, q, r) for r in range(UN(k))) - (sum(LC(OW(BT(k // 7, a)), p) * ZL(k // 7, q, a) for a in range(NS())) if k % 7 == 0 and k < 28 else 0)
def UF(s: Nat, k: Nat, p: Nat, q: Nat) -> Real:
    return sum(LC(i, p) * XL(s, k, i, q) for i in range(6)) + UY(k, p, q) if XNN(k) == 1 else 0
def TOO(s: Nat, k: Nat, l: Nat) -> Real:
    return 2 * SC(s, k) * DO(s, k, l) + (2 * UF(s, k - NZ2, l // 6, l % 6) - VO(s, k - NZ2, l) if NZ2 <= k else 0)
assert all(psd(NZ3, lambda k, l: ((max(SC(s, k), 1) if k < NZ2 else 0) - 4 * EPS() * LTT(s) * (L3(s, k) / CWT(k)) * SC(s, k) * SC(s, k)) * DLT(k, l) + (TOO(s, k, l - NZ2) if NZ2 <= l else 0) - (0 if k < l else (2 - DLT(k, l)) * SC(s, k) * SC(s, l) * sum(CX(s, l, t) * RZ(s, k, CIX(l, t)) for t in range(CN(s, l))))) for s in range(2))

# ---------- many-electron algebra ----------
@table(6, 6, MP, MP)
def U1(i: Nat, j: Nat, p: Nat, q: Nat) -> Real:
    return 0 if p < 6 and q < 6 else sum(UF(s, i * 6 + j, p, q) + SG(s) * UF(s, j * 6 + i, p, q) for s in range(2))
def US(i: Nat, j: Nat, p: Nat, q: Nat) -> Real:
    return (U1(i, j, p, q) + U1(j, i, q, p)) / 4
@table(6, 6, 6, 6)
def VH(i: Nat, j: Nat, k: Nat, l: Nat) -> Real:
    return sum((VO(s, i * 6 + j, k * 6 + l) + SG(s) * VO(s, j * 6 + i, k * 6 + l)) / 2 for s in range(2)) - sum(TCOST(c) * (DLT(i, c) * (DLT(j, c) * (DLT(k, c) * DLT(l, c)))) for c in range(4))
def NCL() -> Nat: ...
def CL(v: Nat, h: Nat) -> Nat: ...
def BN(c: Nat, i: Nat, j: Nat) -> Nat: ...
def BO(c: Nat, i: Nat, j: Nat) -> Nat: ...
def CT(o: Nat, a: Nat) -> Nat: ...
def POS(o: Nat, w: Nat) -> Nat: ...
def STR(o: Nat, a: Nat, i: Nat) -> Nat: ...
def BB(r: Nat, p: Nat) -> Real: ...
def BW0(r: Nat, q: Nat) -> Real: ...
def BE(c: Nat, i: Nat, j: Nat, p: Nat) -> Real: ...
def GGV(c: Nat, i: Nat, j: Nat, p: Nat) -> Real: ...
def GCA(i: Nat, j: Nat, p: Nat, q: Nat) -> Real: ...
def FCA(i: Nat, p: Nat) -> Real: ...
def MUV(v: Nat, h: Nat, i: Nat, j: Nat) -> Real: ...
def CK(c: Nat, i: Nat, j: Nat, k: Nat) -> Real: ...
def CS(v: Nat, h: Nat, k: Nat) -> Real: ...
def LAM(v: Nat, h: Nat) -> Real: ...
def KAP(v: Nat, h: Nat, p: Nat, q: Nat) -> Real: ...
def PAU(h: Nat, r: Nat, p: Nat) -> Real: ...
def NUV(h: Nat, c: Nat) -> Real: ...
def EO(h: Nat) -> Real: ...
def ELOW() -> Real: ...
def DIG(h: Nat, k: Nat) -> Nat:
    return h // 3 ** k % 3
def MLT(i: Nat, j: Nat) -> Nat:
    return 1 if i == j else 2
def MMM(h: Nat, i: Nat, j: Nat) -> Nat:
    return DIG(h, i) // 2 if i == j else 0 if DIG(h, i) == 0 else DIG(h, j)
def PI0(h: Nat) -> Real:
    return real(1) if h % 81 == 0 else real(0)
assert all(CL(v, h) < NCL() and ((CL(v, h) < 3 and h % 81 == 0) or (3 <= CL(v, h) and h % 81 != 0)) and LAM(1, h) <= 0 for v in range(2) for h in range(729))
assert all(0 <= MUV(v, h, i, j) and (MLT(i, j) <= DIG(h, i) or 2 <= DIG(h, j) or 0 < MUV(v, h, i, j)) for v in range(2) for h in range(729) for i in range(6) for j in range(6))
assert all(0 < CS(v, h, k) for v in range(2) for h in range(729) for k in range(6))
assert all(0 < BE(c, i, j, p) for c in range(NCL()) for i in range(6) for j in range(6) for p in range(NQ()))
def GCF(i: Nat, j: Nat, p: Nat, q: Nat) -> Real:
    return GCA(i - 4, j - 4, p, q - 4) if 4 <= i and 4 <= j and p < 8 and 4 <= q and q < 14 else 0
def FCF(k: Nat, p: Nat) -> Real:
    return FCA(k - 4, p) if 4 <= k and p < 8 else 0
def NBR() -> Nat: ...
@table(MP, NBR())
def BW(q: Nat, r: Nat) -> Real:
    return BW0(r, q) / 256
@table(NQ(), NBR())
def BV(p: Nat, r: Nat) -> Real:
    return BB(r, p)
def BWS(o: Nat, n: Nat, p: Nat, q: Nat) -> Real:
    return sum(BV(p, o + r) * BW(q, o + r) for r in range(n))
def BBS(o: Nat, n: Nat, p: Nat, q: Nat) -> Real:
    return sum(BV(p, o + r) * BV(q, o + r) for r in range(n))
@table(NCL(), 6, 6, NQ(), MP)
def BG(c: Nat, i: Nat, j: Nat, p: Nat, q: Nat) -> Real:
    return BWS(BO(c, i, j), BN(c, i, j), p, q)
def G0(i: Nat, j: Nat, p: Nat, q: Nat) -> Real:
    return US(i, j, 6 + p, q) if q < 6 else US(i, j, 6 + p, q) / 2
def GF(c: Nat, i: Nat, j: Nat, p: Nat, q: Nat) -> Real:
    return G0(i, j, p, q) - DLT(q, j) * GGV(c, i, j, p) - (GCF(i, j, p, q) if c < 3 else 0) + (0 if q < 6 else (BG(c, i, j, p, q) - BG(c, j, i, q - 6, 6 + p)) / 2)
def DE(c: Nat, i: Nat, j: Nat, p: Nat, q: Nat) -> Real:
    return (GF(c, i, j, p, q) - BG(c, i, j, p, q)) / BE(c, i, j, p)
@table(NCL(), 6, 6, MP, NQ())
def DET(c: Nat, i: Nat, j: Nat, q: Nat, p: Nat) -> Real:
    return DE(c, i, j, p, q)
def CCT(c: Nat, i: Nat, j: Nat, p: Nat, q: Nat) -> Real:
    return sum(BW(p, BO(c, i, j) + r) * BW(q, BO(c, i, j) + r) for r in range(BN(c, i, j))) + sum(DET(c, i, j, p, r) * DET(c, i, j, q, r) for r in range(NQ()))
@table(NCL(), 6, 6)
def TAU(c: Nat, i: Nat, j: Nat) -> Real:
    return sum(CCT(c, i, j, 6 + p, 6 + p) for p in range(NQ()))
@table(NCL(), 6, 6, 6, NQ())
def XXC(c: Nat, i: Nat, j: Nat, k: Nat, p: Nat) -> Real:
    return MLT(i, j) * CCT(c, i, j, 6 + p, k)
assert all(psd(6, lambda k, l: CK(c, i, j, k) * DLT(k, l) - CCT(c, i, j, k, l)) for c in range(NCL()) for i in range(6) for j in range(6))
@table(NQ(), NQ(), NCL(), 6, 6)
def BMM(p: Nat, q: Nat, c: Nat, i: Nat, j: Nat) -> Real:
    return 0 if p < q else BBS(BO(c, i, j), BN(c, i, j), p, q) + (BE(c, i, j, p) ** 2 if p == q else 0)
@table(NQ(), NQ(), 6)
def WM(p: Nat, q: Nat, a: Nat) -> Real:
    return 0 if p < q else sum(ZZ(a, k, p) * ZZ(a, k, q) for k in range(KT()))
@table(NQ(), NQ(), 6)
def XK(p: Nat, q: Nat, a: Nat) -> Real:
    return 0 if p < q else sum(ZZ(a, KT() + k, p) * ZZ(a, KT() + k, q) for k in range(KS()))
@table(24, 24, 4)
def MA(p: Nat, q: Nat, c: Nat) -> Real:
    return sum(MVF(c, a, p) * MVF(c, a, q) for a in range(4))
@table(4, 4, 4)
def MD2(c: Nat, a: Nat, b: Nat) -> Real:
    return sum(MVF(c, a, p) * MVF(c, b, p) for p in range(NQ()))
@table(24, 24, 4)
def MB(p: Nat, q: Nat, c: Nat) -> Real:
    return sum(MD2(c, a, b) * (MVF(c, a, p) * MVF(c, b, q)) for a in range(4) for b in range(4))
@table(729, 4)
def TNU(h: Nat, c: Nat) -> Real:
    return real(0) if h % 81 == 0 or NUV(h, c) == 0 else 0.96
@table(6, NQ())
def F0(k: Nat, p: Nat) -> Real:
    return (AM(k, 6 + p) + AM(6 + p, k)) / 2 + sum(2 * G0(k, j, p, j) - G0(j, k, p, j) for j in range(6))
@table(6, NQ())
def FCT(k: Nat, p: Nat) -> Real:
    return FCF(k, p) + sum(2 * GCF(k, j, p, j) - GCF(j, k, p, j) for j in range(6))
@table(2, 729, 6, NQ())
def FS(v: Nat, h: Nat, k: Nat, p: Nat) -> Real:
    return F0(k, p) - PI0(h) * FCT(k, p) - sum(DIG(h, j) * GGV(CL(v, h - 3 ** j), k, j, p) for j in range(6)) + sum(MUV(v, h, i, j) * XXC(CL(v, h), i, j, k, p) for i in range(6) for j in range(6))
@table(2, 729, 6, 6)
def LOW(v: Nat, h: Nat, i: Nat, j: Nat) -> Nat:
    return CL(v, h - 3 ** i - 3 ** j)
@table(729, 6, 6)
def MMT(h: Nat, i: Nat, j: Nat) -> Nat:
    return MMM(h, i, j)
@table(2, 729, 6, 6)
def THB(v: Nat, h: Nat, i: Nat, j: Nat) -> Real:
    return 0 if MMT(h, i, j) == 0 else MMT(h, i, j) / MUV(v, h - 3 ** i - 3 ** j, i, j)
@table(2, 729, NQ(), 6)
def FA(v: Nat, h: Nat, p: Nat, k: Nat) -> Real:
    return FS(v, h - 3 ** k, k, p)
@table(2, 729, NQ(), 6)
def FB(v: Nat, h: Nat, p: Nat, k: Nat) -> Real:
    return (0 if DIG(h, k) == 0 else 1 / CS(v, h - 3 ** k, k)) * FA(v, h, p, k)
@table(729, 6)
def DG(h: Nat, k: Nat) -> Nat:
    return DIG(h, k)
@table(NQ(), NQ(), 6, 3)
def WD(p: Nat, q: Nat, a: Nat, d: Nat) -> Real:
    return 0 if p < q else (2 - real(d)) * WM(p, q, a) + (1 / 2 if d == 0 else 0) * XK(p, q, a)
@table(NQ(), NQ())
def AQ(p: Nat, q: Nat) -> Real:
    return (AM(6 + p, 6 + q) + AM(6 + q, 6 + p)) / 2
def KAF(v: Nat, h: Nat, p: Nat, q: Nat) -> Real:
    return (KAP(v, h // 81, p, q) + KAP(v, h // 81, q, p)) / 2 if h % 81 == 0 and p < 8 and q < 8 else 0
def KH(v: Nat, h: Nat, p: Nat, q: Nat) -> Real:
    return AQ(p, q) + sum(WD(p, q, a, DG(h, a)) - FB(v, h, p, a) * FA(v, h, q, a) for a in range(6)) - sum(0 if DG(h, i) == 0 else sum(0 if MMT(h, i, j) == 0 else THB(v, h, i, j) * BMM(p, q, LOW(v, h, i, j), i, j) for j in range(6)) for i in range(6)) + sum(PAU(h, r, p) * PAU(h, r, q) for r in range(4)) + (sum(TNU(h, c) * (NUV(h, c) * MA(p, q, c) - 1 / 2 * MB(p, q, c)) for c in range(4)) - KAF(v, h, p, q) if p < 24 else 0) - (LAM(v, h) if p == q else 0)
def MRC(h: Nat, c: Nat) -> Real:
    return sum(48 * (MR(c * 16 + (a * 4 + b), i) ** 2 * ((1 - PI0(h)) * DLT(DIG(h, 4 + i), 0))) for a in range(4) for b in range(4) for i in range(2))
@table(2, 729)
def ENG(v: Nat, h: Nat) -> Real:
    return EO(h) - sum(MRC(h, c) for c in range(4)) - ELOW() + LAM(v, h) * (sum(real(DIG(h, k)) for k in range(6)) - v) - sum(TNU(h, c) * NUV(h, c) ** 2 / 2 for c in range(4)) - sum(2 * sum(PAU(h, r, p) * PAU(h, r, p) for p in range(NQ())) for r in range(4)) - sum((2 - real(DIG(h, k))) * CS(v, h, k) for k in range(6)) - sum(MLT(i, j) * (2 * TAU(CL(v, h), i, j) * MUV(v, h, i, j) + sum(CK(CL(v, h - 3 ** k), i, j, k) * (DIG(h, k) * MUV(v, h - 3 ** k, i, j)) for k in range(6))) for i in range(6) for j in range(6))
assert all(h % 81 == 0 or 0 <= ENG(v, h) for v in range(2) for h in range(729))

# ---------- exact diagonalisation of two small Fock spaces ----------
def BIT(w: Nat, p: Nat) -> Nat:
    return w // 2 ** p % 2
def CNN(o: Nat) -> Nat:
    return 6 if o == 0 else 10
def CKM(o: Nat) -> Nat:
    return 7 if o == 0 else 3
@table(10, 10, 1024)
def NZB(p: Nat, r: Nat, w: Nat) -> Nat:
    return 1 if BIT(w, p) == 1 and (p == r or BIT(w, r) == 0) else 0
@table(10, 10, 1024)
def TGT(p: Nat, r: Nat, w: Nat) -> Nat:
    return w if NZB(p, r, w) == 0 else w - 2 ** p + 2 ** r
def SGB(p: Nat, w: Nat) -> Real:
    return prod(1 - 2 * real(BIT(w, t)) for t in range(p))
@table(10, 10, 1024)
def SGN(p: Nat, r: Nat, w: Nat) -> Real:
    return 0 if NZB(p, r, w) == 0 else SGB(p, w) * SGB(r, TGT(p, r, w))
def POP(o: Nat, w: Nat) -> Nat:
    return sum(BIT(w, t) for t in range(CNN(o)))
@table(3, 1024)
def HC(o: Nat, w: Nat) -> Nat:
    return sum(3 ** k * (1 - BIT(w, k)) for k in range(6)) if o == 0 else 81 * (1 - BIT(w, 0)) + 243 * (1 - BIT(w, 1))
def CD(o: Nat, a: Nat, b: Nat) -> Real:
    return -EO(HC(o, a) + HC(o, b)) if o == 0 else ENG(o - 1, HC(o, a) + HC(o, b))
def C1(o: Nat, a: Nat, b: Nat, p: Nat, r: Nat) -> Real:
    return AM(p, r) if o == 0 else 0 if r < 2 else 2 * FCA(p, r - 2) if p < 2 else KAF(o - 1, HC(o, a) + HC(o, b), p - 2, r - 2)
@table(3, 10, 10, 10, 10)
def C2(o: Nat, p: Nat, q: Nat, r: Nat, s: Nat) -> Real:
    return (VH(p, q, r, s) if p < 6 and q < 6 and r < 6 and s < 6 else 0) if o == 0 else sum(ZA(k, p, q) * ZA(k, r, s) for k in range(NZA())) + (4 * GCA(r, s, p - 2, q) if 2 <= p and r < 2 and s < 2 else 0)
def CONE(o: Nat, a: Nat, b: Nat, w: Nat, v: Nat) -> Real:
    return sum(0 if NZB(p, r, w) == 0 else SGN(p, r, w) * ((C1(o, a, b, p, r) - sum(C2(o, p, q, q, r) for q in range(CNN(o))) / 2 if TGT(p, r, w) == v else 0) + sum(SGN(q, s, TGT(p, r, w)) * C2(o, p, q, r, s) / 2 if TGT(q, s, TGT(p, r, w)) == v else 0 for q in range(CNN(o)) for s in range(CNN(o)))) for p in range(CNN(o)) for r in range(CNN(o)))
def CENT(o: Nat, a: Nat, b: Nat, c: Nat, d: Nat) -> Real:
    return ((CD(o, a, b) if b == d else 0) + CONE(o, a, b, b, d) if a == c else 0) + (CONE(o, a, b, a, c) if b == d else 0) + sum((0 if NZB(p, r, a) == 0 else SGN(p, r, a) * sum(SGN(q, s, b) * (C2(o, p, q, r, s) + C2(o, q, p, s, r)) / 2 if TGT(q, s, b) == d else 0 for q in range(CNN(o)) for s in range(CNN(o)))) if TGT(p, r, a) == c else 0 for p in range(CNN(o)) for r in range(CNN(o)))
assert all(TGT(p, r, w) < 2 ** CNN(o) and POP(o, TGT(p, r, w)) == POP(o, w) and (NZB(p, r, w) == 0 or all(BIT(TGT(p, r, w), t) == (BIT(w, t) + (1 if t == p else 0) + (1 if t == r else 0)) % 2 for t in range(CNN(o)))) for o in range(3) for p in range(CNN(o)) for r in range(CNN(o)) for w in range(2 ** CNN(o)))
assert all(POS(o, w) < CT(o, POP(o, w)) and STR(o, POP(o, w), POS(o, w)) == w for o in range(3) for w in range(2 ** CNN(o)))
assert all(STR(o, a, i) < 2 ** CNN(o) and POP(o, STR(o, a, i)) == a and POS(o, STR(o, a, i)) == i for o in range(3) for a in range(CKM(o)) for i in range(CT(o, a)))
assert all((o == 2 and 4 <= a + b) or psd(CT(o, a) * CT(o, b), lambda i, j: CENT(o, STR(o, a, i // CT(o, b)), STR(o, b, i % CT(o, b)), STR(o, a, j // CT(o, b)), STR(o, b, j % CT(o, b)))) for o in range(3) for a in range(CKM(o)) for b in range(CKM(o)))
def SAME(h: Nat) -> Nat:
    return 1 if h % 81 != 0 and LAM(1, h) == LAM(0, h) and sum(0 if DIG(h, k) == 0 or CS(1, h - 3 ** k, k) == CS(0, h - 3 ** k, k) else 1 for k in range(6)) == 0 and sum(0 if MMT(h, i, j) == 0 or (MUV(1, h - 3 ** i - 3 ** j, i, j) == MUV(0, h - 3 ** i - 3 ** j, i, j) and LOW(1, h, i, j) == LOW(0, h, i, j)) else 1 for i in range(6) for j in range(6)) == 0 and sum(0 if DIG(h, k) == 0 or (MUV(1, h - 3 ** k, i, j) == MUV(0, h - 3 ** k, i, j) and CL(1, h - 3 ** k) == CL(0, h - 3 ** k) and (DIG(h - 3 ** k, j) == 0 or CL(1, h - 3 ** k - 3 ** j) == CL(0, h - 3 ** k - 3 ** j))) else 1 for k in range(6) for i in range(6) for j in range(6)) == 0 else 0
assert all((v == 1 and SAME(h) == 1) or psd(NQ(), lambda p, q: 0 if p < q else (1 if p == q else 2) * (KH(v, h, p, q))) for v in range(2) for h in range(729))
CONST = ENUC - 6 * VA() - VA() * sum(VQ(a) * VQ(b) * GV(VS() + VS(), VB(), NR2(a, b)) for a in range(6) for b in range(6)) / 2
assert -31.20906 <= show(ELOW() + 12 * RHO() + CONST)

# ---------- upper bound: a product of six strongly orthogonal pair functions ----------
def UB() -> Nat: ...
def UK() -> Nat: ...
def U0() -> Nat: ...
def UG(p: Nat) -> Nat: ...
def UA(a: Nat) -> Nat: ...
def UPK(a: Nat, b: Nat) -> Nat: ...
def NUK() -> Nat: ...
def UKE(c: Nat) -> Nat: ...
def NBN() -> Nat: ...
def BIX(x: Nat) -> Nat: ...
def UC0(p: Nat, a: Nat) -> Real: ...
def UW(p: Nat) -> Real: ...
def BXN(n: Nat) -> Real: ...
def BXH(n: Nat) -> Real: ...
assert U0() + UB() <= NU() and all(UG(p) < 6 for p in range(UK())) and all(UA(a) <= 6 and all(UKE(UPK(a, b)) == PE(U0() + a) + PE(U0() + b) for b in range(UB())) for a in range(UB()))
@table(UK(), UB())
def US0(p: Nat, b: Nat) -> Real:
    return sum(UC0(p, a) * DS(U0() + a, U0() + b) for a in range(UB()))
@table(UK(), UK())
def UGR(p: Nat, q: Nat) -> Real:
    return sum(UC0(q, b) * US0(p, b) for b in range(UB()))
@table(UK(), UK())
def UCH(j: Nat, i: Nat) -> Real:
    return 0 if i < j else (UGR(j, i) - sum(UCH(k, j) * UCH(k, i) for k in range(j))) / sqrt(UGR(j, j) - sum(UCH(k, j) * UCH(k, j) for k in range(j)))
@table(UK(), UB())
def UT(p: Nat, a: Nat) -> Real:
    return (UC0(p, a) - sum(UCH(k, p) * UT(k, a) for k in range(p))) / UCH(p, p)
assert all(0 < UCH(p, p) for p in range(UK()))
@table(6)
def UNO(g: Nat) -> Real:
    return sum((UW(p) if UG(p) == g else 0) ** 2 for p in range(UK()))
assert all(0 < UNO(g) for g in range(6))
@table(6, UK())
def UCO(g: Nat, p: Nat) -> Real:
    return (UW(p) if UG(p) == g else 0) / sqrt(UNO(g))
@table(UB(), UB(), 6)
def UGM(a: Nat, b: Nat, g: Nat) -> Real:
    return sum(UCO(g, p) * (UT(p, a) * UT(p, b)) for p in range(UK()))
@table(UB(), UB(), 6)
def UDM(a: Nat, b: Nat, g: Nat) -> Real:
    return sum(UCO(g, p) ** 2 * (UT(p, a) * UT(p, b)) for p in range(UK()))
@table(UB(), UB())
def UD(a: Nat, b: Nat) -> Real:
    return sum(UDM(a, b, g) for g in range(6))
assert all(g < UA(a) or (UGM(a, b, g) == 0 and UDM(a, b, g) == 0) for a in range(UB()) for b in range(UB()) for g in range(6))
@table(NBN(), 4)
def BTC(n: Nat, j: Nat) -> Real:
    return (-1) ** j / factorial(j) * boys(j, BXN(n))
assert all(BXH(n) ** 4 / 12 * boys(4, BXN(n) - BXH(n)) + BXH(n) ** 8 * boys(8, BXN(n) - BXH(n)) <= 0.0000000000001 for n in range(NBN()))
@table(NUK(), NUK())
def UI(c: Nat, d: Nat) -> Real:
    return 1 / (1000 / UKE(c) + 1000 / UKE(d))
@table(NUK(), NUK())
def UP(c: Nat, d: Nat) -> Real:
    return 2 / sqrt(pi * (1000 / UKE(c) + 1000 / UKE(d)))
@table(NUK(), NUK())
def UII(c: Nat, d: Nat) -> Nat:
    return FL(262144 * UI(c, d) + 0.4567, 32)
@table(UB(), UB(), 3)
def UX(a: Nat, b: Nat, k: Nat) -> Nat:
    return FL(1048576 * DX(U0() + a, U0() + b, k) + 33554432.4567, 27)
def BNODE(x: Nat) -> Nat:
    return BIX(x if x < 32768 else 32768 + x // 32 if x < 1048576 else 65536 + x // 1024 if x < 33554432 else 98304 + min(x // 32768, 32767))
def BFT(n: Nat, x: Real) -> Real:
    d = x - BXN(n)
    return BTC(n, 0) + d * (BTC(n, 1) + d * (BTC(n, 2) + d * BTC(n, 3))) if n < NBN() and abs(d) < BXH(n) else B0(x)
def UGA(a: Nat, b: Nat, c: Nat, d: Nat) -> Real:
    return 4 * (UD(a, b) * UD(c, d) - sum(UDM(a, b, g) * UDM(c, d, g) for g in range(UA(a)))) - UD(a, c) * UD(b, d) - UD(a, d) * UD(b, c) + sum(UGM(a, c, g) * UGM(b, d, g) + UGM(a, d, g) * UGM(b, c, g) + UDM(a, c, g) * UDM(b, d, g) + UDM(a, d, g) * UDM(b, c, g) for g in range(UA(a)))
@table(UB(), UB())
def UWS(a: Nat, b: Nat) -> Real:
    return (2 - DLT(a, b)) * DS(U0() + a, U0() + b)
def UTE(t: Real, f: Real) -> Real:
    return t * f + 0.0000000000001 * abs(t)
def UMX() -> Real: ...
assert all(abs(UGM(a, b, g)) <= UMX() and abs(UDM(a, b, g)) <= UMX() for a in range(UB()) for b in range(UB()) for g in range(6)) and all(PE(U0() + a) <= 10000000 for a in range(UB()))
def UDT() -> Nat: ...
USK = 4 * (4 * exp(-real(UDT()))) * (264 * UMX() ** 2) * 200
def UTERM(a: Nat, b: Nat, c: Nat, d: Nat) -> Real:
    return USK if UDT() <= DL(U0() + a, U0() + b) + DL(U0() + c, U0() + d) else UTE(UWS(a, b) * UWS(c, d) * UGA(a, b, c, d) * UP(UPK(a, b), UPK(c, d)), BFT(BNODE((SQN(UX(a, b, 0), UX(c, d, 0)) + SQN(UX(a, b, 1), UX(c, d, 1)) + SQN(UX(a, b, 2), UX(c, d, 2))) // 131072 * UII(UPK(a, b), UPK(c, d)) // 1073741824), D3(DX(U0() + c, U0() + d, 0) - DX(U0() + a, U0() + b, 0), DX(U0() + c, U0() + d, 1) - DX(U0() + a, U0() + b, 1), DX(U0() + c, U0() + d, 2) - DX(U0() + a, U0() + b, 2)) * UI(UPK(a, b), UPK(c, d))))
@table(UB(), UB())
def UE2(a: Nat, c: Nat) -> Real:
    return 0 if a < c else sum(UTERM(a, b, c, d) for b in range(a + 1) for d in range(c + 1))
assert show(ENUC + sum(2 * UD(a, b) * (KI(U0() + a, U0() + b) - VN(U0() + a, U0() + b)) for a in range(UB()) for b in range(UB())) + sum((2 - DLT(a, c)) * UE2(a, c) for a in range(UB()) for c in range(a + 1)) / 2) < -30.76254
```

## Proof

Comments that start with `-->` or `/->` are Lean's own output: what is new in the first goal and its hypotheses before the next tactic, apart from very long entries. In them, … is a subterm that hasn't changed since that goal or hypothesis was last shown.

```lean
section
open MeasureTheory Finset Real Filter Topology
noncomputable section

section Decay
variable {E : Type*} [NormedAddCommGroup E]

@[fun_prop] def Tmp (f : E → ℝ) : Prop := Continuous f ∧ ∃ (n : ℕ) (C : ℝ), ∀ x, |f x| ≤ C * (1 + ‖x‖) ^ n
@[fun_prop] def Dec (f : E → ℝ) : Prop := Continuous f ∧ ∀ n : ℕ, ∃ C : ℝ, ∀ x, (1 + ‖x‖) ^ n * |f x| ≤ C

variable {f g : E → ℝ}
lemma Dec.bdd (h : Dec f) : ∃ C, ∀ x, |f x| ≤ C := by simpa using h.2 0
@[fun_prop] lemma Dec.tmp (h : Dec f) : Tmp f := ⟨h.1, 0, by simpa using h.bdd⟩
@[fun_prop] lemma Tmp.const (c : ℝ) : Tmp (fun _ : E => c) := ⟨continuous_const, 0, |c|, by simp⟩
@[fun_prop] lemma Tmp.mul (h : Tmp f) (k : Tmp g) : Tmp (fun x => f x * g x) := by
  obtain ⟨h, n, C, hC⟩ := h; obtain ⟨k, m, D, hD⟩ := k
  --> h : Continuous[PseudoMetricSpace.toUniformSpace.toTopologicalSpace, _] f;  n : ℕ;  C : ℝ
  --> hC : ∀ (x : E), |f x| ≤ C * (1 + ‖x‖) ^ n
  --> k : Continuous[PseudoMetricSpace.toUniformSpace.toTopologicalSpace, _] g;  m : ℕ;  D : ℝ
  --> hD : ∀ (x : E), |g x| ≤ D * (1 + ‖x‖) ^ m
  refine ⟨h.mul k, n + m, C * D, fun x => ?_⟩
  --> x : E  ⊢ |(fun x => f x * g x) x| ≤ C * D * (1 + ‖x‖) ^ (n + m)
  rw [abs_mul]
  --> ⊢ |f x| * |g x| ≤ C * D * (1 + ‖x‖) ^ (n + m)
  exact (mul_le_mul (hC x) (hD x) (abs_nonneg _) ((abs_nonneg _).trans (hC x))).trans (le_of_eq (by ring))
@[fun_prop] lemma Tmp.add (h : Tmp f) (k : Tmp g) : Tmp (fun x => f x + g x) := by
  obtain ⟨h, n, C, hC⟩ := h; obtain ⟨k, m, D, hD⟩ := k
  --> h : Continuous[PseudoMetricSpace.toUniformSpace.toTopologicalSpace, _] f;  n : ℕ;  C : ℝ
  --> hC : ∀ (x : E), |f x| ≤ C * (1 + ‖x‖) ^ n
  --> k : Continuous[PseudoMetricSpace.toUniformSpace.toTopologicalSpace, _] g;  m : ℕ;  D : ℝ
  --> hD : ∀ (x : E), |g x| ≤ D * (1 + ‖x‖) ^ m
  refine ⟨h.add k, n + m, |C| + |D|, fun x => ?_⟩
  --> x : E  ⊢ |(fun x => f x + g x) x| ≤ (|C| + |D|) * (1 + ‖x‖) ^ (n + m)
  have h1 : 1 ≤ 1 + ‖x‖ := by simp
  rw [add_mul]
  --> ⊢ |(fun x => f x + g x) x| ≤ |C| * (1 + ‖x‖) ^ (n + m) + |D| * (1 + ‖x‖) ^ (n + m)
  refine (abs_add_le _ _).trans (add_le_add ((hC x).trans ?_) ((hD x).trans ?_)) <;>
    exact mul_le_mul (le_abs_self _) (pow_le_pow_right₀ h1 (by omega)) (by positivity) (by positivity)
@[fun_prop] lemma Tmp.neg (h : Tmp f) : Tmp (fun x => - f x) := by simpa using (Tmp.const (-1)).mul h
@[fun_prop] lemma Tmp.sub (h : Tmp f) (k : Tmp g) : Tmp (fun x => f x - g x) := h.add k.neg
@[fun_prop] lemma Tmp.pow (n : ℕ) (h : Tmp f) : Tmp (fun x => f x ^ n) := by
  induction n with
  --> ⊢ Tmp fun x => f x ^ 0
  | zero => simpa using Tmp.const 1
  --> ih : Tmp fun x => f x ^ n  ⊢ Tmp fun x => f x ^ (n + 1)
  | succ n ih => exact ih.mul h
@[fun_prop] lemma Tmp.div (c : ℝ) (h : Tmp f) : Tmp (fun x => f x / c) := h.mul (Tmp.const _)
@[fun_prop] lemma Dec.mulr (k : Dec g) (h : Tmp f) : Dec (fun x => f x * g x) := by
  obtain ⟨h, n, C, hC⟩ := h
  --> h : Continuous[PseudoMetricSpace.toUniformSpace.toTopologicalSpace, _] f;  n : ℕ;  C : ℝ
  --> hC : ∀ (x : E), |f x| ≤ C * (1 + ‖x‖) ^ n
  refine ⟨h.mul k.1, fun m => ?_⟩
  --> m : ℕ  ⊢ ∃ C, ∀ (x : E), (1 + ‖x‖) ^ m * |(fun x => f x * g x) x| ≤ C
  obtain ⟨D, hD⟩ := k.2 (m + n)
  --> D : ℝ;  hD : ∀ (x : E), (1 + ‖x‖) ^ (m + n) * |g x| ≤ D
  refine ⟨|C| * D, fun x => ?_⟩
  --> x : E  ⊢ (1 + ‖x‖) ^ m * |(fun x => f x * g x) x| ≤ |C| * D
  calc _ ≤ (1 + ‖x‖) ^ m * (|C| * (1 + ‖x‖) ^ n * |g x|) := by
        rw [abs_mul]; gcongr; /-> ⊢ |f x| ≤ |C| * (1 + ‖x‖) ^ n -/ exact (hC x).trans (by gcongr; /-> ⊢ C ≤ |C| -/ exact le_abs_self _)
    _ = |C| * ((1 + ‖x‖) ^ (m + n) * |g x|) := by ring
    _ ≤ _ := by gcongr; /-> ⊢ (1 + ‖x‖) ^ (m + n) * |g x| ≤ D -/ exact hD x
@[fun_prop] lemma Dec.mull (h : Dec f) (k : Tmp g) : Dec (fun x => f x * g x) := by
  simpa only [mul_comm] using h.mulr k
@[fun_prop] lemma Dec.add (h : Dec f) (k : Dec g) : Dec (fun x => f x + g x) := by
  refine ⟨h.1.add k.1, fun m => ?_⟩
  obtain ⟨C, hC⟩ := h.2 m; obtain ⟨D, hD⟩ := k.2 m
  refine ⟨C + D, fun x => le_trans ?_ (add_le_add (hC x) (hD x))⟩
  rw [← mul_add]; gcongr; exact abs_add_le _ _
lemma Dec.zero : Dec (fun _ : E => 0) := ⟨continuous_const, fun _ => ⟨0, by simp⟩⟩
@[fun_prop] lemma Dec.neg (h : Dec f) : Dec (fun x => - f x) := by simpa using h.mulr (Tmp.const (-1))
@[fun_prop] lemma Dec.sub (h : Dec f) (k : Dec g) : Dec (fun x => f x - g x) := h.add k.neg
@[fun_prop] lemma Dec.sq (h : Dec f) : Dec (fun x => f x ^ 2) := by simpa only [pow_two] using h.mull h.tmp
@[fun_prop] lemma Dec.div (c : ℝ) (h : Dec f) : Dec (fun x => f x / c) := h.mull (Tmp.const _)
@[fun_prop] lemma Dec.abs (h : Dec f) : Dec (fun x => |f x|) := ⟨h.1.abs, by simpa using h.2⟩
lemma Dec.sum' {ι : Type*} (s : Finset ι) {f : ι → E → ℝ} (h : ∀ i ∈ s, Dec (f i)) : Dec (fun x => ∑ i ∈ s, f i x) := …  -- left out, as it's much like another proof
@[fun_prop] lemma Dec.sum {ι : Type*} (s : Finset ι) {f : ι → E → ℝ} (h : ∀ i, Dec (f i)) : Dec (fun x => ∑ i ∈ s, f i x) :=
  Dec.sum' s fun i _ => h i

lemma Dec.int [NormedSpace ℝ E] [FiniteDimensional ℝ E] [MeasurableSpace E] [BorelSpace E] {μ : Measure E}
    [μ.IsAddHaarMeasure] (h : Dec f) : Integrable f μ := …  -- left out, as it's much like another proof

lemma Dec.tens (h : Dec f) (k : Dec g) : Dec (fun z : E × E => f z.1 * g z.2) := by
  refine ⟨h.1.fst'.mul k.1.snd', fun m => ?_⟩
  --> m : ℕ  ⊢ ∃ C, ∀ (x : E × E), (1 + ‖x‖) ^ m * |(fun z => f z.1 * g z.2) x| ≤ C
  obtain ⟨C, hC⟩ := h.2 m; obtain ⟨D, hD⟩ := k.2 m
  --> C : ℝ;  hC : ∀ (x : E), (1 + ‖x‖) ^ m * |f x| ≤ C;  D : ℝ;  hD : ∀ (x : E), (1 + ‖x‖) ^ m * |g x| ≤ D
  refine ⟨C * D, fun z => le_trans ?_ (mul_le_mul (hC z.1) (hD z.2) (by positivity) (le_trans (by positivity) (hC z.1)))⟩
  --> z : E × E
  --> ⊢ (1 + ‖z‖) ^ m * |(fun z => f z.1 * g z.2) z| ≤ (1 + ‖z.1‖) ^ m * |f z.1| * ((1 + ‖z.2‖) ^ m * |g z.2|)
  rw [abs_mul, mul_mul_mul_comm, ← mul_pow]; gcongr
  --> ⊢ 1 + ‖z‖ ≤ (1 + ‖z.1‖) * (1 + ‖z.2‖)
  have : ‖z‖ ≤ ‖z.1‖ + ‖z.2‖ := max_le (by simp) (by simp)
  nlinarith [norm_nonneg z.1, norm_nonneg z.2]
end Decay

instance : (volume : Measure (Space × Space)).IsAddHaarMeasure := Measure.prod.instIsAddHaarMeasure _ _
macro "dec" : tactic => `(tactic| first | (refine Dec.int ?_; fun_prop (disch := first | assumption | positivity)) | fun_prop (disch := first | assumption | positivity))

@[fun_prop] lemma Tmp.coord (k : Fin 3) : Tmp (fun x : Space => x k) :=
  ⟨by fun_prop, 1, 1, fun x => by have := PiLp.norm_apply_le x k; simp at this ⊢; /-> this : |x.ofLp k| ≤ ‖x‖  ⊢ |x.ofLp k| ≤ 1 + ‖x‖ -/ linarith⟩
def co (k : Fin 3) (A x : Space) : ℝ := x k - A k
@[fun_prop] lemma Tmp.co (k : Fin 3) (A : Space) : Tmp (fun x => co k A x) := (Tmp.coord k).sub (Tmp.const _)
def dd (A x : Space) : ℝ := ∑ k, co k A x ^ 2
lemma dd_eq (A x : Space) : dd A x = (x 0 - A 0) ^ 2 + (x 1 - A 1) ^ 2 + (x 2 - A 2) ^ 2 := by
  simp [dd, co, Fin.sum_univ_three]
lemma dd_norm (A x : Space) : dd A x = ‖x - A‖ ^ 2 := by simp [dd, co, EuclideanSpace.norm_sq_eq]
lemma dd_comm (A x : Space) : dd A x = dd x A := by simp only [dd_eq]; /-> ⊢ (x.ofLp 0 - A.ofLp 0) ^ 2 + (x.ofLp 1 - A.ofLp 1) ^ 2 + (x.ofLp 2 - A.ofLp 2) ^ 2 = (A.ofLp 0 - x.ofLp 0) ^ 2 + (A.ofLp 1 - x.ofLp 1) ^ 2 + (A.ofLp 2 - x.ofLp 2) ^ 2 -/ ring
lemma dd_nn (A x : Space) : 0 ≤ dd A x := by rw [dd_norm]; /-> ⊢ 0 ≤ ‖x - A‖ ^ 2 -/ positivity
@[fun_prop] lemma Tmp.dd (A : Space) : Tmp (fun x => dd A x) := by simp only [_root_.dd, Fin.sum_univ_three]; /-> ⊢ Tmp fun x => _root_.co 0 A x ^ 2 + _root_.co 1 A x ^ 2 + _root_.co 2 A x ^ 2 -/ fun_prop
def gs (a : ℝ) (A x : Space) : ℝ := exp (-(a * dd A x))
lemma gs_pos (a A x) : 0 < gs a A x := exp_pos _
lemma gs_le {a : ℝ} (h : 0 ≤ a) (A x) : gs a A x ≤ 1 := exp_le_one_iff.2 (by nlinarith [dd_nn A x])

lemma dec_of_exp {E : Type*} [NormedAddCommGroup E] {f : E → ℝ} (hf : Continuous f) {a b : ℝ} (ha : 0 < a)
    (h : ∀ x, a * ‖x‖ ^ 2 - b ≤ f x) : Dec (fun x => exp (- f x)) := by
  refine ⟨by fun_prop, fun n => ⟨exp (b + n ^ 2 / (4 * a)), fun x => ?_⟩⟩
  --> n : ℕ;  x : E  ⊢ (1 + ‖x‖) ^ n * |(fun x => rexp (-f x)) x| ≤ rexp (b + ↑n ^ 2 / (4 * a))
  calc _ ≤ exp ‖x‖ ^ n * exp (- f x) := by rw [abs_exp]; gcongr; /-> ⊢ 1 + ‖x‖ ≤ rexp ‖x‖ -/ linarith [add_one_le_exp ‖x‖]
    _ ≤ _ := by
      rw [← exp_nat_mul, ← exp_add]; apply exp_le_exp.2
      --> ⊢ ↑n * ‖x‖ + -f x ≤ b + ↑n ^ 2 / (4 * a)
      have : n * ‖x‖ - a * ‖x‖ ^ 2 ≤ n ^ 2 / (4 * a) := by
        rw [le_div_iff₀ (by positivity)]; /-> ⊢ (↑n * ‖x‖ - a * ‖x‖ ^ 2) * (4 * a) ≤ ↑n ^ 2 -/ nlinarith [sq_nonneg (n - 2 * a * ‖x‖)]
      linarith [h x]
lemma dd_ge (A x : Space) : ‖x‖ ^ 2 / 2 - ‖A‖ ^ 2 ≤ dd A x := by
  rw [dd_norm]
  --> ⊢ ‖x‖ ^ 2 / 2 - ‖A‖ ^ 2 ≤ ‖x - A‖ ^ 2
  have := norm_le_norm_sub_add x A
  --> this : ‖x‖ ≤ ‖x - A‖ + ‖A‖
  nlinarith [norm_nonneg x, sq_nonneg (‖x - A‖ - ‖A‖)]
@[fun_prop] lemma Dec.gs {a : ℝ} (A : Space) (ha : 0 < a) : Dec (fun x => gs a A x) :=
  dec_of_exp (a := a / 2) (b := a * ‖A‖ ^ 2) (continuous_const.mul (Tmp.dd A).1) (by positivity) fun x => by
    --> ⊢ a / 2 * ‖x‖ ^ 2 - a * ‖A‖ ^ 2 ≤ a * dd A x
    nlinarith [dd_ge A x]

def pd (k : Fin 3) (f : Space → ℝ) (x : Space) : ℝ := fderiv ℝ f x (EuclideanSpace.single k 1)
notation "Smo" => ContDiff ℝ (⊤ : ℕ∞)
lemma ContDiff.d {E : Type*} [NormedAddCommGroup E] [NormedSpace ℝ E] {f : E → ℝ} (h : Smo f) (x) : DifferentiableAt ℝ f x :=
  h.differentiable (by simp) x
@[fun_prop] lemma smo_co (k A) : ContDiff ℝ (⊤ : ℕ∞) (fun x => co k A x) := by unfold co; /-> ⊢ ContDiff ℝ ↑⊤ fun x => x.ofLp k - A.ofLp k -/ fun_prop
@[fun_prop] lemma smo_dd (A) : ContDiff ℝ (⊤ : ℕ∞) (fun x => dd A x) := by unfold dd; /-> ⊢ ContDiff ℝ ↑⊤ fun x => ∑ k, co k A x ^ 2 -/ fun_prop
@[fun_prop] lemma smo_gs (a A) : ContDiff ℝ (⊤ : ℕ∞) (fun x => gs a A x) := by unfold gs; /-> ⊢ ContDiff ℝ ↑⊤ fun x => rexp (-(a * dd A x)) -/ fun_prop
section
variable {f g : Space → ℝ} (k : Fin 3) (x : Space)
lemma pd_line (hf : Smo f) (t : ℝ) : HasDerivAt (fun t : ℝ => f (x + t • EuclideanSpace.single k 1)) (pd k f (x + t • EuclideanSpace.single k 1)) t :=
  (hf.d _).hasFDerivAt.comp_hasDerivAt t (by simpa using ((hasDerivAt_id t).smul_const (EuclideanSpace.single k (1:ℝ))).const_add x)
lemma pd_mul (hf : Smo f) (hg : Smo g) : pd k (fun x => f x * g x) x = pd k f x * g x + f x * pd k g x := by
  simp [pd, fderiv_fun_mul (hf.d x) (hg.d x)]; ring
lemma pd_comp {φ : ℝ → ℝ} {c : ℝ} (hf : Smo f) (h : HasDerivAt φ c (f x)) : pd k (fun x => φ (f x)) x = c * pd k f x := by
  have := (h.comp_hasFDerivAt x (hf.d x).hasFDerivAt).fderiv
  simp only [Function.comp_def] at this; simp [pd, this]
lemma pd_co (l A) : pd k (co l A) x = if l = k then 1 else 0 := by
  have := ((EuclideanSpace.proj (𝕜 := ℝ) l).hasFDerivAt (x := x).sub_const (A l)).fderiv
  --> this : fderiv ℝ (fun x => (EuclideanSpace.proj l) x - A.ofLp l) x = EuclideanSpace.proj l
  unfold pd co; erw [this]; /-> ⊢ (EuclideanSpace.proj l) (EuclideanSpace.single k 1) = if l = k then 1 else 0 -/ simp
lemma pd_dd (A) : pd k (dd A) x = 2 * co k A x := by
  have h := fun l => pd_mul k x (smo_co l A) (smo_co l A)
  --> h : ∀ (l : Fin 3), pd k (fun x => co l A x * co l A x) x = pd k (fun x => co l A x) x * co l A x + co l A x * pd k (fun x => co l A x) x
  simp only [pd_co] at h
  --> h : ∀ (l : Fin 3), … = (if l = k then 1 else 0) * co l A x + co l A x * if l = k then 1 else 0
  unfold pd dd; simp only [pow_two]
  --> ⊢ (fderiv ℝ (fun x => ∑ x_1, co x_1 A x * co x_1 A x) x) (EuclideanSpace.single k 1) = 2 * co k A x
  rw [fderiv_fun_sum fun l _ => ContDiff.d (by fun_prop) x]
  --> ⊢ (∑ i, fderiv ℝ (fun x => co i A x * co i A x) x) (EuclideanSpace.single k 1) = 2 * co k A x
  simp only [pd] at h
  --> h : ∀ (l : Fin 3), (fderiv ℝ (fun x => co l A x * co l A x) x) (EuclideanSpace.single k 1) = …
  simp [h, sum_add_distrib]; /-> ⊢ co k A x + co k A x = 2 * co k A x -/ ring
lemma pd_gs (a A) : pd k (gs a A) x = -2 * a * co k A x * gs a A x := by
  have := pd_comp k x (smo_dd A) (((hasDerivAt_id' (dd A x)).const_mul a).fun_neg.exp)
  --> this : pd k (fun x => rexp (-(a * dd A x))) x = rexp (-(a * dd A x)) * -(a * 1) * pd k (fun x => dd A x) x
  unfold gs; rw [this, pd_dd]; /-> ⊢ rexp (-(a * dd A x)) * -(a * 1) * (2 * co k A x) = -2 * a * co k A x * rexp (-(a * dd A x)) -/ ring
lemma ibp (hf : Smo f) (hg : Smo g) (h1 : Dec f) (h2 : Dec (pd k f)) (h3 : Tmp g) (h4 : Tmp (pd k g)) :
    ∫ x, (pd k f x * g x + f x * pd k g x) = 0 := by
  have := integral_mul_fderiv_eq_neg_fderiv_mul_of_integrable (μ := volume) (h2.mull h3).int (h1.mull h4).int (h1.mull h3).int
    (fun x _ => hf.d x) (fun x _ => hg.d x)
  --> this : ∫ (x : Space), f x * (fderiv ℝ g x) (EuclideanSpace.single k 1) = -∫ (x : Space), (fderiv ℝ f x) (EuclideanSpace.single k 1) * g x
  rw [integral_add (h2.mull h3).int (h1.mull h4).int]; unfold pd; /-> ⊢ ∫ (a : Space), (fderiv ℝ f a) (EuclideanSpace.single k 1) * g a ∂volume + ∫ (a : Space), f a * (fderiv ℝ g a) (EuclideanSpace.single k 1) ∂volume = 0 -/ linarith
end

structure NF where
  f : Space → ℝ
  smo : Smo f
  d0 : Dec f
  d1 : ∀ k, Dec (pd k f)
def NF.d (u : NF) (k : Fin 3) (x : Space) : ℝ := pd k u.f x
def NF.v (u : NF) (x : Space) : ℝ := u.f x
@[fun_prop] lemma NF.dec_v (u : NF) : Dec (fun x => u.v x) := u.d0
@[fun_prop] lemma NF.dec_d (u : NF) (k) : Dec (fun x => u.d k x) := u.d1 k
@[fun_prop] lemma NF.tmp_v (u : NF) : Tmp (fun x => u.v x) := u.d0.tmp
@[fun_prop] lemma NF.tmp_d (u : NF) (k) : Tmp (fun x => u.d k x) := (u.d1 k).tmp
@[fun_prop] lemma Tmp.gs {a : ℝ} (A : Space) (ha : 0 < a) : Tmp (fun x => gs a A x) := (Dec.gs A ha).tmp
@[fun_prop] lemma NF.smo_v (u : NF) : ContDiff ℝ (⊤ : ℕ∞) (fun x => u.v x) := u.smo
lemma NF.pd_v (u : NF) (k x) : pd k u.v x = u.d k x := rfl
lemma NF.inj : Function.Injective NF.v := by rintro ⟨⟩ ⟨⟩ h; /-> f✝¹ : Space → ℝ;  smo✝¹ : ContDiff ℝ (↑⊤) f✝¹;  d0✝¹ : Dec f✝¹;  d1✝¹ : ∀ (k : Fin 3), Dec (pd k f✝¹);  f✝ : Space → ℝ;  smo✝ : ContDiff ℝ (↑⊤) f✝;  d0✝ : Dec f✝;  d1✝ : ∀ (k : Fin 3), Dec (pd k f✝);  h : { f := f✝¹, smo := smo✝¹, d0 := d0✝¹, d1 := d1✝¹ }.v = { f := f✝, smo := smo✝, d0 := d0✝, d1 := d1✝ }.v  ⊢ { f := f✝¹, smo := smo✝¹, d0 := d0✝¹, d1 := d1✝¹ } = { f := f✝, smo := smo✝, d0 := d0✝, d1 := d1✝ } -/ congr
lemma pd_add (u w : NF) (k) : pd k (fun x => u.v x + w.v x) = fun x => u.d k x + w.d k x := by
  ext x; /-> x : Space  ⊢ pd k (fun x => u.v x + w.v x) x = u.d k x + w.d k x -/ simp [pd, NF.d, NF.v, fderiv_fun_add (u.smo.d x) (w.smo.d x)]
lemma pd_smul (c : ℝ) (u : NF) (k) : pd k (fun x => c * u.v x) = fun x => c * u.d k x := by
  ext x; /-> x : Space  ⊢ pd k (fun x => c * u.v x) x = c * u.d k x -/ simp [pd, NF.d, NF.v, fderiv_const_mul (u.smo.d x)]
lemma pd_zero (k) : pd k (fun _ => 0) = fun _ => 0 := by ext; /-> x✝ : Space  ⊢ pd k (fun x => 0) x✝ = 0 -/ simp [pd]
lemma pd_mul' (u w : NF) (k) : pd k (fun x => u.v x * w.v x) = fun x => u.d k x * w.v x + u.v x * w.d k x :=
  funext fun x => pd_mul k x u.smo w.smo
instance : Add NF := ⟨fun u w => ⟨fun x => u.v x + w.v x, by fun_prop, by fun_prop, fun k => by rw [pd_add]; /-> ⊢ Dec fun x => u.d k x + w.d k x -/ fun_prop⟩⟩
instance : Zero NF := ⟨⟨fun _ => 0, by fun_prop, Dec.zero, fun k => by rw [pd_zero]; /-> ⊢ Dec fun x => 0 -/ exact Dec.zero⟩⟩
instance : SMul ℝ NF := ⟨fun c u => ⟨fun x => c * u.v x, by fun_prop, by fun_prop, fun k => by rw [pd_smul]; /-> ⊢ Dec fun x => c * u.d k x -/ fun_prop⟩⟩
instance : Neg NF := ⟨fun u => (-1 : ℝ) • u⟩
@[simp] lemma NF.add_v (u w : NF) (x) : (u + w).v x = u.v x + w.v x := rfl
@[simp] lemma NF.smul_v (c : ℝ) (u : NF) (x) : (c • u).v x = c * u.v x := rfl
@[simp] lemma NF.zero_v (x) : (0 : NF).v x = 0 := rfl
@[simp] lemma NF.neg_v (u : NF) (x) : (-u).v x = - u.v x := neg_one_mul _
@[ext] lemma NF.ext {u w : NF} (h : ∀ x, u.v x = w.v x) : u = w := NF.inj (funext h)
instance : AddCommGroup NF where
  add_assoc _ _ _ := by ext; /-> x✝ : Space  ⊢ (x✝³ + x✝² + x✝¹).v x✝ = (x✝³ + (x✝² + x✝¹)).v x✝ -/ simp [add_assoc]
  zero_add _ := by ext; /-> x✝ : Space  ⊢ (0 + x✝¹).v x✝ = x✝¹.v x✝ -/ simp
  add_zero _ := by ext; /-> x✝ : Space  ⊢ (x✝¹ + 0).v x✝ = x✝¹.v x✝ -/ simp
  nsmul := nsmulRec
  zsmul := zsmulRec
  neg_add_cancel _ := by ext; /-> x✝ : Space  ⊢ (-x✝¹ + x✝¹).v x✝ = NF.v 0 x✝ -/ simp
  add_comm _ _ := by ext; /-> x✝ : Space  ⊢ (x✝² + x✝¹).v x✝ = (x✝¹ + x✝²).v x✝ -/ simp [add_comm]
instance : Module ℝ NF where
  one_smul _ := by ext; simp
  mul_smul _ _ _ := by ext; simp [mul_assoc]
  smul_zero _ := by ext; simp
  smul_add _ _ _ := by ext; simp [mul_add]
  add_smul _ _ _ := by ext; simp [add_mul]
  zero_smul _ := by ext; simp
def NF.mul (u w : NF) : NF := ⟨fun x => u.v x * w.v x, by fun_prop, by fun_prop, fun k => by rw [pd_mul']; /-> ⊢ Dec fun x => u.d k x * w.v x + u.v x * w.d k x -/ fun_prop⟩
@[simp] lemma NF.mul_v (u w : NF) (x) : (u.mul w).v x = u.v x * w.v x := rfl
@[simp] lemma NF.mul_d (u w : NF) (k x) : (u.mul w).d k x = u.d k x * w.v x + u.v x * w.d k x := congrFun (pd_mul' u w k) x
@[simp] lemma NF.add_d (u w : NF) (k x) : (u + w).d k x = u.d k x + w.d k x := congrFun (pd_add u w k) x
@[simp] lemma NF.smul_d (c : ℝ) (u : NF) (k x) : (c • u).d k x = c * u.d k x := congrFun (pd_smul c u k) x
@[simp] lemma NF.sub_v (u w : NF) (x) : (u - w).v x = u.v x - w.v x := by simp [sub_eq_add_neg]
@[simp] lemma NF.sum_v {ι : Type*} (s : Finset ι) (u : ι → NF) (x) : (∑ i ∈ s, u i).v x = ∑ i ∈ s, (u i).v x :=
  map_sum (AddMonoidHom.mk' (fun u : NF => u.v x) fun _ _ => rfl) _ _
def NG (a : ℝ) (A : Space) : NF := if h : 0 < a then
  ⟨gs a A, smo_gs a A, Dec.gs A h, fun k => by rw [funext fun x => pd_gs k x a A]; dec⟩ else 0
lemma NG_v {a : ℝ} (h : 0 < a) (A x) : (NG a A).v x = gs a A x := by simp [NG, h, NF.v]
lemma NG_d {a : ℝ} (h : 0 < a) (A k x) : (NG a A).d k x = -2 * a * co k A x * gs a A x := by
  simp only [NG, dif_pos h, NF.d, pd_gs]

def Wt (w : Space → ℝ) : Prop := ∀ f, Dec f → Integrable fun x => w x * f x
lemma Tmp.wt {w : Space → ℝ} (h : Tmp w) : Wt w := fun _ hf => (hf.mulr h).int
abbrev BF := NF →ₗ[ℝ] NF →ₗ[ℝ] ℝ
def WB (w : Space → ℝ) (h : Wt w) : BF := LinearMap.mk₂ ℝ (fun u v => ∫ x, w x * (u.v x * v.v x))
  (fun a b c => by rw [← integral_add (h _ (by dec)) (h _ (by dec))]; /-> ⊢ ∫ (x : Space), w x * ((a + b).v x * c.v x) = ∫ (a_1 : Space), w a_1 * (a.v a_1 * c.v a_1) + w a_1 * (b.v a_1 * c.v a_1) ∂volume -/ simp [add_mul, mul_add])
  (fun a b c => by rw [smul_eq_mul, ← integral_const_mul]; congr 1; ext; simp only [NF.smul_v]; /-> x✝ : Space  ⊢ w x✝ * (a * b.v x✝ * c.v x✝) = a * (w x✝ * (b.v x✝ * c.v x✝)) -/ ring)
  (fun a b c => by rw [← integral_add (h _ (by dec)) (h _ (by dec))]; /-> ⊢ ∫ (x : Space), w x * (a.v x * (b + c).v x) = ∫ (a_1 : Space), w a_1 * (a.v a_1 * b.v a_1) + w a_1 * (a.v a_1 * c.v a_1) ∂volume -/ simp [add_mul, mul_add])
  (fun a b c => by rw [smul_eq_mul, ← integral_const_mul]; congr 1; ext; simp only [NF.smul_v]; /-> x✝ : Space  ⊢ w x✝ * (b.v x✝ * (a * c.v x✝)) = a * (w x✝ * (b.v x✝ * c.v x✝)) -/ ring)
lemma WB_eq (w h u v) : WB w h u v = ∫ x, w x * (u.v x * v.v x) := rfl
def SB : BF := WB _ (Tmp.const 1).wt
lemma SB_eq (u v) : SB u v = ∫ x, u.v x * v.v x := by simp [SB, WB_eq]
lemma SB_comm (u v) : SB u v = SB v u := by simp [SB_eq, mul_comm]
lemma SB_nn (u) : 0 ≤ SB u u := by rw [SB_eq]; /-> ⊢ 0 ≤ ∫ (x : Space), u.v x * u.v x -/ exact integral_nonneg fun _ => mul_self_nonneg _
def KB : BF := LinearMap.mk₂ ℝ (fun u v => ∫ x, ∑ k, u.d k x * v.d k x)
  (fun a b c => by rw [← integral_add (by dec) (by dec)]; /-> ⊢ ∫ (x : Space), ∑ k, (a + b).d k x * c.d k x = ∫ (a_1 : Space), ∑ k, a.d k a_1 * c.d k a_1 + ∑ k, b.d k a_1 * c.d k a_1 -/ simp [add_mul, sum_add_distrib])
  (fun a b c => by rw [smul_eq_mul, ← integral_const_mul]; /-> ⊢ ∫ (x : Space), ∑ k, (a • b).d k x * c.d k x = ∫ (a_1 : Space), a * ∑ k, b.d k a_1 * c.d k a_1 -/ simp [mul_sum, mul_assoc])
  (fun a b c => by rw [← integral_add (by dec) (by dec)]; /-> ⊢ ∫ (x : Space), ∑ k, a.d k x * (b + c).d k x = ∫ (a_1 : Space), ∑ k, a.d k a_1 * b.d k a_1 + ∑ k, a.d k a_1 * c.d k a_1 -/ simp [mul_add, sum_add_distrib])
  (fun a b c => by rw [smul_eq_mul, ← integral_const_mul]; /-> ⊢ ∫ (x : Space), ∑ k, b.d k x * (a • c).d k x = ∫ (a_1 : Space), a * ∑ k, b.d k a_1 * c.d k a_1 -/ simp [mul_sum, mul_left_comm])
lemma KB_eq (u v) : KB u v = ∫ x, ∑ k, u.d k x * v.d k x := rfl
lemma KB_comm (u v) : KB u v = KB v u := by simp [KB_eq, mul_comm]
lemma KB_nn (u) : 0 ≤ KB u u := integral_nonneg fun _ => sum_nonneg fun _ _ => mul_self_nonneg _

lemma sing_int {n : ℕ} (hn : n < 3) : ∃ u : Space → ℝ, Integrable u ∧ ∀ x, 0 ≤ u x ∧ 1 / ‖x‖ ^ n ≤ u x + 1 := …  -- left out, as it's proved elsewhere
lemma wt_sing {n : ℕ} (hn : n < 3) (R : Space) : Wt fun x => 1 / ‖x - R‖ ^ n := fun f hf => by
  --> ⊢ Integrable (fun x => (fun x => 1 / ‖x - R‖ ^ n) x * f x) volume
  obtain ⟨u, hu, h⟩ := sing_int hn
  --> u : Space → ℝ;  hu : Integrable u volume;  h : ∀ (x : Space), 0 ≤ u x ∧ 1 / ‖x‖ ^ n ≤ u x + 1
  obtain ⟨C, hC⟩ := hf.bdd
  --> C : ℝ;  hC : ∀ (x : Space), |f x| ≤ C
  have := hf.1
  --> this : Continuous f
  refine (((hu.comp_sub_right R).mul_const C).add hf.abs.int).mono' (Measurable.aestronglyMeasurable (by fun_prop)) (ae_of_all _ fun x => ?_)
  --> x : Space  ⊢ ‖(fun x => 1 / ‖x - R‖ ^ n) x * f x‖ ≤ ((fun x => u (x - R) * C) + fun x => |f x|) x
  rw [norm_mul, norm_of_nonneg (by positivity), norm_eq_abs]; simp only [Pi.add_apply]
  --> ⊢ 1 / ‖x - R‖ ^ n * |f x| ≤ u (x - R) * C + |f x|
  nlinarith [h (x - R), hC x, abs_nonneg (f x)]
lemma wt_coul (R : Space) : Wt fun x => 1 / ‖x - R‖ := by simpa using wt_sing (n := 1) (by norm_num) R

lemma Dec.coul {F : Space × Space → ℝ} (hF : Dec F) : Integrable fun z => 1 / ‖z.1 - z.2‖ * F z := by
  obtain ⟨u, hu, h⟩ := sing_int (n := 1) (by norm_num)
  --> u : Space → ℝ;  hu : Integrable u volume;  h : ∀ (x : Space), 0 ≤ u x ∧ 1 / ‖x‖ ^ 1 ≤ u x + 1
  obtain ⟨C, hC⟩ := hF.2 4
  --> C : ℝ;  hC : ∀ (x : Space × Space), (1 + ‖x‖) ^ 4 * |F x| ≤ C
  have h1 := (integrable_one_add_norm (μ := volume) (E := Space) (r := (4 : ℕ)) (by simp; norm_num)).const_mul C
  --> h1 : Integrable (fun x => C * (1 + ‖x‖) ^ (-↑4)) volume
  have h2 := h1.convolution_integrand (ContinuousLinearMap.mul ℝ ℝ) hu
  --> h2 : Integrable (fun p => ((ContinuousLinearMap.mul ℝ ℝ) (C * (1 + ‖p.2‖) ^ (-↑4))) (u (p.1 - p.2))) (volume.prod volume)
  have := hF.1
  --> this : Continuous F
  refine (h2.add hF.abs.int).mono' (Measurable.aestronglyMeasurable (by fun_prop)) (ae_of_all _ fun z => ?_)
  --> z : Space × Space
  --> ⊢ ‖1 / ‖z.1 - z.2‖ * F z‖ ≤ ((fun p => ((ContinuousLinearMap.mul ℝ ℝ) (C * (1 + ‖p.2‖) ^ (-↑4))) (u (p.1 - p.2))) + fun x => |F x|) z
  rw [norm_mul, norm_of_nonneg (by positivity), norm_eq_abs]; simp only [Pi.add_apply, ContinuousLinearMap.mul_apply']
  --> ⊢ 1 / ‖z.1 - z.2‖ * |F z| ≤ C * (1 + ‖z.2‖) ^ (-↑4) * u (z.1 - z.2) + |F z|
  have h3 : |F z| ≤ C * (1 + ‖z.2‖) ^ (-((4 : ℕ) : ℝ)) := by
    rw [rpow_neg (by positivity), rpow_natCast, le_mul_inv_iff₀' (by positivity)]
    --> ⊢ (1 + ‖z.2‖) ^ 4 * |F z| ≤ C
    exact le_trans (by gcongr; exact norm_snd_le z) (hC z)
  have h4 := h (z.1 - z.2); rw [pow_one] at h4
  --> h4 : 0 ≤ u (z.1 - z.2) ∧ 1 / ‖z.1 - z.2‖ ≤ u (z.1 - z.2) + 1
  refine (mul_le_mul_of_nonneg_right h4.2 (abs_nonneg (F z))).trans ?_
  --> ⊢ (u (z.1 - z.2) + 1) * |F z| ≤ C * (1 + ‖z.2‖) ^ (-↑4) * u (z.1 - z.2) + |F z|
  rw [add_mul, one_mul, mul_comm]; /-> ⊢ |F z| * u (z.1 - z.2) + |F z| ≤ C * (1 + ‖z.2‖) ^ (-↑4) * u (z.1 - z.2) + |F z| -/ exact add_le_add (mul_le_mul_of_nonneg_right h3 h4.1) le_rfl
end
end

section
open MeasureTheory Finset Real Filter Topology
noncomputable section

def p32 (x : ℝ) : ℝ := x * √x
lemma p32_eq {x : ℝ} (h : 0 ≤ x) : p32 x = √x ^ 3 := by rw [pow_succ, sq_sqrt h, p32]
lemma p32_pos {x : ℝ} (h : 0 < x) : 0 < p32 x := by unfold p32; positivity
lemma p32_mul {x : ℝ} (h : 0 ≤ x) (y) : p32 (x * y) = p32 x * p32 y := by simp only [p32, sqrt_mul h]; ring
def gn (s r : ℝ) : ℝ := exp (-(r / s)) / p32 (π * s)
lemma gn_pos {s : ℝ} (h : 0 < s) (r) : 0 < gn s r := div_pos (exp_pos _) (p32_pos (by positivity))
lemma gn_gs (s A x) : gn s (dd A x) = (p32 (π * s))⁻¹ * gs (1 / s) A x := by unfold gn gs; /-> ⊢ rexp (-(dd A x / s)) / p32 (π * s) = (p32 (π * s))⁻¹ * rexp (-(1 / s * dd A x)) -/ ring_nf
def gd (s : ℝ) (A x : Space) : ℝ := gn s (dd A x)
@[fun_prop] lemma Dec.gd {s : ℝ} (A : Space) (h : 0 < s) : Dec fun x => gd s A x := by simp only [_root_.gd, gn_gs]; /-> ⊢ Dec fun x => (p32 (π * s))⁻¹ * _root_.gs (1 / s) A x -/ dec
@[fun_prop] lemma Tmp.gd {s : ℝ} (A : Space) (h : 0 < s) : Tmp fun x => gd s A x := (Dec.gd A h).tmp
lemma int_pi (F : Space → ℝ) : ∫ x, F x = ∫ y : Fin 3 → ℝ, F (WithLp.toLp 2 y) :=
  ((PiLp.volume_preserving_toLp (Fin 3)).integral_comp (MeasurableEquiv.toLp 2 _).measurableEmbedding F).symm
lemma gd_int {s : ℝ} (h : 0 < s) (A) : ∫ x, gd s A x = 1 := by
  simp only [gd, gn_gs, integral_const_mul, gs]
  --> ⊢ (p32 (π * s))⁻¹ * ∫ (a : Space), rexp (-(1 / s * dd A a)) = 1
  rw [int_pi]
  --> ⊢ (p32 (π * s))⁻¹ * ∫ (y : Fin 3 → ℝ), rexp (-(1 / s * dd A (WithLp.toLp 2 y))) = 1
  simp only [dd, co, mul_sum, ← sum_neg_distrib, exp_sum]
  --> ⊢ (p32 (π * s))⁻¹ * ∫ (y : Fin 3 → ℝ), ∏ x, rexp (-(1 / s * (y x - A.ofLp x) ^ 2)) = 1
  rw [integral_fintype_prod_volume_eq_prod (fun k y => exp (-(1 / s * (y - A k) ^ 2)))]
  --> ⊢ (p32 (π * s))⁻¹ * ∏ i, ∫ (x : ℝ), rexp (-(1 / s * (x - A.ofLp i) ^ 2)) = 1
  have this (k) : ∫ y : ℝ, exp (-(1 / s * (y - A k) ^ 2)) = √(π * s) := by
    rw [integral_sub_right_eq_self (fun y => exp (-(1 / s * y ^ 2)))]
    --> ⊢ ∫ (x : ℝ), rexp (-(1 / s * x ^ 2)) ∂volume = √(π * s)
    simpa using integral_gaussian (1 / s)
  simp only [this, prod_const, card_univ, Fintype.card_fin]
  --> ⊢ (p32 (π * s))⁻¹ * √(π * s) ^ 3 = 1
  rw [← p32_eq (by positivity), inv_mul_cancel₀ (p32_pos (by positivity)).ne']
def mid (a : ℝ) (A : Space) (b : ℝ) (B : Space) : Space := WithLp.toLp 2 fun k => (a * A k + b * B k) / (a + b)
@[simp] lemma mid_apply (a A b B k) : mid a A b B k = (a * A k + b * B k) / (a + b) := rfl
def ov (a b r : ℝ) : ℝ := exp (-(a * b / (a + b) * r)) * p32 (π / (a + b))
lemma gs_mul {a b : ℝ} (h : 0 < a + b) (A B x) :
    gs a A x * gs b B x = exp (-(a * b / (a + b) * dd A B)) * gs (a + b) (mid a A b B) x := by
  simp only [gs, ← exp_add, dd_eq, mid_apply]; congr 1; field_simp; ring
lemma gs_gd {a : ℝ} (h : 0 < a) (A x) : gs a A x = p32 (π / a) * gd (1 / a) A x := by
  rw [gd, gn_gs, one_div_one_div, mul_one_div, mul_inv_cancel_left₀ (p32_pos (by positivity)).ne']
lemma gs_mul' {a b : ℝ} (h : 0 < a + b) (A B x) : gs a A x * gs b B x = ov a b (dd A B) * gd (1 / (a + b)) (mid a A b B) x := by
  rw [gs_mul h, gs_gd h, ov]; /-> ⊢ rexp (-(a * b / (a + b) * dd A B)) * (p32 (π / (a + b)) * gd (1 / (a + b)) (mid a A b B) x) = rexp (-(a * b / (a + b) * dd A B)) * p32 (π / (a + b)) * gd (1 / (a + b)) (mid a A b B) x -/ ring
def gv (s a r : ℝ) : ℝ := exp (-(a / (1 + a * s) * r)) / p32 (1 + a * s)
lemma gd_gs {s a : ℝ} (hs : 0 < s) (h : 0 < 1 + a * s) (P A x) :
    gd s P x * gs a A x = gv s a (dd A P) * gd (s / (1 + a * s)) (mid 1 P (a * s) A) x := by
  have h1 : p32 (π * s) = p32 (1 + a * s) * p32 (π * (s / (1 + a * s))) := by
    rw [← p32_mul h.le]; congr 1; generalize 1 + a * s = u at h; /-> u : ℝ;  h : 0 < u  ⊢ π * s = u * (π * (s / u)) -/ field_simp
  simp only [gd, gn, gv, gs]
  --> ⊢ rexp (-(dd P x / s)) / p32 (π * s) * rexp (-(a * dd A x)) = rexp (-(a / (1 + a * s) * dd A P)) / p32 (1 + a * s) * (rexp (-(dd (mid 1 P (a * s) A) x / (s / (1 + a * s)))) / p32 (π * (s / (1 + a * s))))
  rw [div_mul_div_comm, ← h1, div_mul_eq_mul_div, ← exp_add, ← exp_add]; congr 2
  --> ⊢ -(dd P x / s) + -(a * dd A x) = -(a / (1 + a * s) * dd A P) + -(dd (mid 1 P (a * s) A) x / (s / (1 + a * s)))
  simp only [dd_eq, mid_apply]
  obtain ⟨u, rfl⟩ : ∃ u, a = (u - 1) / s := ⟨1 + a * s, by field_simp; /-> ⊢ a * s = 1 + a * s - 1 -/ ring⟩
  have h2 : 1 + (u - 1) / s * s = u := by field_simp; /-> ⊢ 1 + (u - 1) = u -/ ring
  rw [h2] at h ⊢; field_simp; /-> h : 0 < u  ⊢ (long) -/ ring
lemma int_gd_gs {s a : ℝ} (hs : 0 < s) (h : 0 < 1 + a * s) (P A) : ∫ x, gd s P x * gs a A x = gv s a (dd A P) := by
  simp only [gd_gs hs h, integral_const_mul, gd_int (div_pos hs h), mul_one]
lemma int_gd_gn {s t : ℝ} (hs : 0 < s) (ht : 0 < t) (l : ℝ) (Y P : Space) :
    ∫ y, gd s Y y * gn t (dd P (l • y)) = gn (t + l ^ 2 * s) (dd P (l • Y)) := by
  by_cases hl : l = 0
  --> hl : l = 0
  · simp [hl, integral_mul_const, gd_int hs]
  --> hl : ¬l = 0
  have h1 (y) : dd P (l • y) = l ^ 2 * dd (l⁻¹ • P) y := by simp [dd_eq]; /-> ⊢ (l * y.ofLp 0 - P.ofLp 0) ^ 2 + (l * y.ofLp 1 - P.ofLp 1) ^ 2 + (l * y.ofLp 2 - P.ofLp 2) ^ 2 = l ^ 2 * ((y.ofLp 0 - l⁻¹ * P.ofLp 0) ^ 2 + (y.ofLp 1 - l⁻¹ * P.ofLp 1) ^ 2 + (y.ofLp 2 - l⁻¹ * P.ofLp 2) ^ 2) -/ field_simp
  have h2 (y) : gd s Y y * gn t (dd P (l • y)) = gd s Y y * gs (l ^ 2 / t) (l⁻¹ • P) y / p32 (π * t) := by
    rw [h1, gn, gs]; /-> ⊢ gd s Y y * (rexp (-(l ^ 2 * dd (l⁻¹ • P) y / t)) / p32 (π * t)) = gd s Y y * rexp (-(l ^ 2 / t * dd (l⁻¹ • P) y)) / p32 (π * t) -/ ring_nf
  simp only [h2, integral_div]
  --> ⊢ (∫ (a : Space), gd s Y a * gs (l ^ 2 / t) (l⁻¹ • P) a) / p32 (π * t) = gn (t + l ^ 2 * s) (dd P (l • Y))
  rw [int_gd_gs hs (by positivity), h1, gv, gn, div_div, ← p32_mul (by positivity)]
  --> ⊢ rexp (-(l ^ 2 / t / (1 + l ^ 2 / t * s) * dd (l⁻¹ • P) Y)) / p32 ((1 + l ^ 2 / t * s) * (π * t)) = rexp (-(l ^ 2 * dd (l⁻¹ • P) Y / (t + l ^ 2 * s))) / p32 (π * (t + l ^ 2 * s))
  congr 2 <;> field_simp
lemma int_gd_gd {s t : ℝ} (hs : 0 < s) (ht : 0 < t) (Y P : Space) : ∫ y, gd s Y y * gd t P y = gn (t + s) (dd P Y) := by
  simpa [gd] using int_gd_gn hs ht 1 Y P

@[fun_prop] lemma smo_gd (s A) : Smo fun x => gd s A x := by simp only [gd, gn_gs]; /-> ⊢ ContDiff ℝ ↑⊤ fun x => (p32 (π * s))⁻¹ * gs (1 / s) A x -/ fun_prop
lemma pd_gd (s A k) : pd k (gd s A) = fun x => -2 / s * co k A x * gd s A x := by
  ext x; unfold gd; simp only [gn_gs]
  --> x : Space
  --> ⊢ pd k (fun x => (p32 (π * s))⁻¹ * gs (1 / s) A x) x = -2 / s * co k A x * ((p32 (π * s))⁻¹ * gs (1 / s) A x)
  rw [pd_comp k x (smo_gs _ A) ((hasDerivAt_id' _).const_mul _), pd_gs]; /-> ⊢ (p32 (π * s))⁻¹ * 1 * (-2 * (1 / s) * co k A x * gs (1 / s) A x) = … -/ ring
lemma stein {s : ℝ} (hs : 0 < s) (P k) {h h' : Space → ℝ} (h0 : Smo h) (e : ∀ x, pd k h x = h' x) (h1 : Tmp h) (h2 : Tmp h') (A) :
    ∫ x, gd s P x * (co k A x * h x) = co k A P * (∫ x, gd s P x * h x) + s / 2 * ∫ x, gd s P x * h' x := by
  obtain rfl := funext e
  --> e : ∀ (x : Space), pd k h x = pd k h x;  h2 : Tmp (pd k h)
  --> ⊢ … = … + s / 2 * ∫ (x : Space), gd s P x * pd k h x
  have := ibp k (smo_gd s P) h0 (Dec.gd P hs) (by rw [pd_gd]; dec) h1 h2
  --> this : ∫ (x : Space), pd k (fun x => gd s P x) x * h x + gd s P x * pd k h x = 0
  rw [← integral_const_mul, ← integral_const_mul, ← integral_add (by dec) (by dec), ← sub_eq_zero, ← integral_sub (by dec) (by dec),
    ← mul_zero (-s / 2), ← this, ← integral_const_mul]
  --> ⊢ ∫ (a : Space), gd s P a * (co k A a * h a) - (co k A P * (gd s P a * h a) + s / 2 * (gd s P a * pd k h a)) = ∫ (a : Space), -s / 2 * (pd k (fun x => gd s P x) a * h a + gd s P a * pd k h a)
  congr 1; ext x; simp only [pd_gd, co]; field_simp; /-> x : Space  ⊢ gd s P x * ((x.ofLp k - A.ofLp k) * h x * 2 - (h x * (P.ofLp k - A.ofLp k) * 2 + s * pd k h x)) = -(gd s P x * (-(h x * 2 * (x.ofLp k - P.ofLp k)) + s * pd k h x)) -/ ring
lemma mom1 {s : ℝ} (hs : 0 < s) (P k A) : ∫ x, gd s P x * co k A x = co k A P := by
  simpa [gd_int hs] using stein hs P k (h := fun _ => 1) (h' := fun _ => 0) (by fun_prop) (by simp [pd]) (by dec) (by dec) A
lemma mom2 {s : ℝ} (hs : 0 < s) (P k A B) : ∫ x, gd s P x * (co k A x * co k B x) = co k A P * co k B P + s / 2 := by
  simpa [gd_int hs, mom1 hs] using stein hs P k (h := co k B) (h' := fun _ => 1) (smo_co k B) (by simp [pd_co]) (Tmp.co k B) (by dec) A
lemma momd {s : ℝ} (hs : 0 < s) (P A) : ∫ x, gd s P x * dd A x = dd A P + 3 / 2 * s := by
  simp only [dd, mul_sum, pow_two]
  --> ⊢ ∫ (x : Space), ∑ i, gd s P x * (co i A x * co i A x) = ∑ x, co x A P * co x A P + 3 / 2 * s
  rw [integral_finset_sum _ fun _ _ => by dec]; simp [mom2 hs, sum_add_distrib]; /-> ⊢ 3 * (s / 2) = 3 / 2 * s -/ ring
lemma momdd {s : ℝ} (hs : 0 < s) (P A B) : ∫ x, gd s P x * (dd A x * dd B x) =
    (dd A P + 3 / 2 * s) * (dd B P + 3 / 2 * s) + s * (dd A P + dd B P - dd A B) + 3 / 2 * s ^ 2 := by
  have h3 (k) := stein hs P k (smo_dd B) (fun x => pd_dd k x B) (by dec) (by dec) A
  --> h3 : ∀ (k : Fin 3), ∫ (x : Space), gd s P x * (co k A x * dd B x) = (co k A P * ∫ (x : Space), gd s P x * dd B x) + s / 2 * ∫ (x : Space), gd s P x * (2 * co k B x)
  have h4 (k) := stein hs P k (h := fun x => co k A x * dd B x) (h' := fun x => dd B x + 2 * (co k A x * co k B x)) (by fun_prop)
    (fun x => by rw [pd_mul k x (smo_co k A) (smo_dd B), pd_co, pd_dd]; simp; ring) (by dec) (by dec) A
  --> h4 : ∀ (k : Fin 3), ∫ (x : Space), gd s P x * (co k A x * (co k A x * dd B x)) = (co k A P * ∫ (x : Space), gd s P x * (co k A x * dd B x)) + s / 2 * ∫ (x : Space), gd s P x * (dd B x + 2 * (co k A x * co k B x))
  have h5 (k) : ∫ x, gd s P x * (dd B x + 2 * (co k A x * co k B x)) = dd B P + 3 / 2 * s + 2 * (co k A P * co k B P + s / 2) := by
    rw [← mom2 hs, ← momd hs, ← integral_const_mul, ← integral_add (by dec) (by dec)]; congr 1; ext; /-> ⊢ gd s P x✝ * (dd B x✝ + 2 * (co k A x✝ * co k B x✝)) = gd s P x✝ * dd B x✝ + 2 * (gd s P x✝ * (co k A x✝ * co k B x✝)) -/ ring
  simp only [mul_left_comm _ (2 : ℝ), integral_const_mul, mom1 hs, momd hs] at h3
  --> h3 : ∀ (k : Fin 3), … = co k A P * (dd B P + 3 / 2 * s) + 2 * (s / 2 * co k B P)
  have this (x) : gd s P x * (dd A x * dd B x) = ∑ k, gd s P x * (co k A x * (co k A x * dd B x)) := by
    rw [dd, sum_mul, mul_sum]; congr 1; ext; /-> x✝ : Fin 3  ⊢ gd s P x * (co x✝ A x ^ 2 * dd B x) = gd s P x * (co x✝ A x * (co x✝ A x * dd B x)) -/ ring
  simp only [this]
  --> ⊢ ∫ (x : Space), ∑ k, gd s P x * (co k A x * (co k A x * dd B x)) = …
  rw [integral_finset_sum _ fun _ _ => by dec]
  --> ⊢ ∑ i, ∫ (a : Space), gd s P a * (co i A a * (co i A a * dd B a)) = …
  simp only [h4, h5, h3]; simp only [Fin.sum_univ_three, dd_eq, co]; ring

def lap (a : ℝ) (A x : Space) : ℝ := a * (3 - 2 * a * dd A x)
@[fun_prop] lemma Tmp.lap (a A) : Tmp fun x => lap a A x := by unfold _root_.lap; /-> ⊢ Tmp fun x => a * (3 - 2 * a * _root_.dd A x) -/ fun_prop
lemma KB_NG {a : ℝ} (h : 0 < a) (A) (u : NF) : KB (NG a A) u = 2 * ∫ x, lap a A x * gs a A x * u.v x := by
  have e (k) : pd k (fun x => co k A x * gs a A x) = fun x => (1 - 2 * a * co k A x ^ 2) * gs a A x := by
    ext x; rw [pd_mul k x (smo_co k A) (smo_gs a A), pd_co, pd_gs]; simp; /-> x : Space  ⊢ gs a A x + -(co k A x * (2 * a * co k A x * gs a A x)) = (1 - 2 * a * co k A x ^ 2) * gs a A x -/ ring
  have this (k) := ibp k (f := u.v) (g := fun x => co k A x * gs a A x) u.smo (by fun_prop) u.d0 (u.d1 k) (by dec) (by rw [e]; /-> k : Fin 3  ⊢ Tmp fun x => (1 - 2 * a * co k A x ^ 2) * gs a A x -/ dec)
  --> this : ∀ (k : Fin 3), ∫ (x : Space), pd k u.v x * (co k A x * gs a A x) + u.v x * pd k (fun x => co k A x * gs a A x) x = 0
  simp only [e, NF.pd_v] at this
  --> this : ∀ (k : Fin 3), ∫ (x : Space), u.d k x * (co k A x * gs a A x) + u.v x * ((1 - 2 * a * co k A x ^ 2) * gs a A x) = 0
  have := sum_eq_zero (s := univ) fun k _ => this k
  --> this : ∑ x, ∫ (x_1 : Space), u.d x x_1 * (co x A x_1 * gs a A x_1) + u.v x_1 * ((1 - 2 * a * co x A x_1 ^ 2) * gs a A x_1) = 0
  rw [← integral_finset_sum _ fun _ _ => by dec] at this
  --> this : ∫ (a_1 : Space), ∑ i, (u.d i a_1 * (co i A a_1 * gs a A a_1) + u.v a_1 * ((1 - 2 * a * co i A a_1 ^ 2) * gs a A a_1)) = 0
  rw [KB_eq, ← integral_const_mul, ← sub_eq_zero, ← integral_sub (by dec) (by dec), ← mul_zero (-2 * a), ← this, ← integral_const_mul]
  --> ⊢ ∫ (a_1 : Space), ∑ k, (NG a A).d k a_1 * u.d k a_1 - 2 * (lap a A a_1 * gs a A a_1 * u.v a_1) = ∫ (a_1 : Space), -2 * a * ∑ i, (u.d i a_1 * (co i A a_1 * gs a A a_1) + u.v a_1 * ((1 - 2 * a * co i A a_1 ^ 2) * gs a A a_1))
  congr 1; ext x; simp only [NG_d h, lap, dd, Fin.sum_univ_three]; /-> x : Space  ⊢ (long) -/ ring
lemma mom_lap {s : ℝ} (hs : 0 < s) (P a A) : ∫ x, gd s P x * lap a A x = a * (3 - 2 * a * (dd A P + 3 / 2 * s)) := by
  have this (x) : gd s P x * lap a A x = 3 * a * gd s P x - 2 * a ^ 2 * (gd s P x * dd A x) := by unfold lap; /-> ⊢ gd s P x * (a * (3 - 2 * a * dd A x)) = 3 * a * gd s P x - 2 * a ^ 2 * (gd s P x * dd A x) -/ ring
  simp only [this]; rw [integral_sub (by dec) (by dec)]; simp only [integral_const_mul, gd_int hs, momd hs]; /-> ⊢ 3 * a * 1 - 2 * a ^ 2 * (dd A P + 3 / 2 * s) = a * (3 - 2 * a * (dd A P + 3 / 2 * s)) -/ ring
lemma int_gs_gs {a b : ℝ} (h : 0 < a + b) (A B) : ∫ x, gs a A x * gs b B x = ov a b (dd A B) := by
  simp only [gs_mul' h, integral_const_mul, gd_int (one_div_pos.2 h), mul_one]
lemma int_lap {a b : ℝ} (h : 0 < a + b) (A B) :
    ∫ x, lap a A x * gs a A x * gs b B x = ov a b (dd A B) * (a * b / (a + b) * (3 - 2 * (a * b / (a + b) * dd A B))) := by
  simp only [mul_rotate (lap _ _ _), gs_mul' h]; simp only [mul_assoc (ov _ _ _), integral_const_mul, mom_lap (one_div_pos.2 h)]
  --> ⊢ ov a b (dd A B) * (a * (3 - 2 * a * (dd A (mid a A b B) + 3 / 2 * (1 / (a + b))))) = …
  congr 1; simp only [dd_eq, mid_apply]; field_simp; /-> ⊢ a * (3 * (a + b) ^ 2 - a * (2 * ((a * A.ofLp 0 + b * B.ofLp 0 - A.ofLp 0 * (a + b)) ^ 2 + (a * A.ofLp 1 + b * B.ofLp 1 - (a + b) * A.ofLp 1) ^ 2 + (a * A.ofLp 2 + b * B.ofLp 2 - (a + b) * A.ofLp 2) ^ 2) + 3 * (a + b))) = a * b * (3 * (a + b) - a * 2 * b * ((B.ofLp 0 - A.ofLp 0) ^ 2 + (B.ofLp 1 - A.ofLp 1) ^ 2 + (B.ofLp 2 - A.ofLp 2) ^ 2)) -/ ring
lemma mom_lap2 {a b : ℝ} (h : 0 < a + b) (A B) : ∫ x, gd (1 / (a + b)) (mid a A b B) x * (lap a A x * lap b B x) =
    (a * b / (a + b)) ^ 2 * (15 - 20 * (a * b / (a + b) * dd A B) + 4 * (a * b / (a + b) * dd A B) ^ 2) := by
  have hs := one_div_pos.2 h
  --> hs : 0 < 1 / (a + b)
  have this (g x) : g * (lap a A x * lap b B x) = 3 * a * (g * lap b B x) - 6 * a ^ 2 * b * (g * dd A x) + 4 * a ^ 2 * b ^ 2 * (g * (dd A x * dd B x)) := by
    unfold lap; /-> ⊢ g * (a * (3 - 2 * a * dd A x) * (b * (3 - 2 * b * dd B x))) = 3 * a * (g * (b * (3 - 2 * b * dd B x))) - 6 * a ^ 2 * b * (g * dd A x) + … -/ ring
  simp only [this]; rw [integral_add (by dec) (by dec), integral_sub (by dec) (by dec)]
  --> ⊢ ((∫ (a_1 : Space), 3 * a * (gd (1 / (a + b)) (mid a A b B) a_1 * lap b B a_1)) - ∫ (a_1 : Space), 6 * a ^ 2 * b * (gd (1 / (a + b)) (mid a A b B) a_1 * dd A a_1)) + ∫ (a_1 : Space), 4 * a ^ 2 * b ^ 2 * (gd (1 / (a + b)) (mid a A b B) a_1 * (dd A a_1 * dd B a_1)) = …
  simp only [integral_const_mul, mom_lap hs, momd hs, momdd hs]
  --> ⊢ 3 * a * (b * (3 - 2 * b * (dd B (mid a A b B) + 3 / 2 * (1 / (a + b))))) - 6 * a ^ 2 * b * (dd A (mid a A b B) + 3 / 2 * (1 / (a + b))) + 4 * a ^ 2 * b ^ 2 * ((dd A (mid a A b B) + 3 / 2 * (1 / (a + b))) * (dd B (mid a A b B) + 3 / 2 * (1 / (a + b))) + 1 / (a + b) * (dd A (mid a A b B) + dd B (mid a A b B) - dd A B) + 3 / 2 * (1 / (a + b)) ^ 2) = …
  have h1 : dd A (mid a A b B) = (b / (a + b)) ^ 2 * dd A B := by simp only [dd_eq, mid_apply]; field_simp; /-> ⊢ (a * A.ofLp 0 + b * B.ofLp 0 - A.ofLp 0 * (a + b)) ^ 2 + (a * A.ofLp 1 + b * B.ofLp 1 - (a + b) * A.ofLp 1) ^ 2 + (a * A.ofLp 2 + b * B.ofLp 2 - (a + b) * A.ofLp 2) ^ 2 = b ^ 2 * ((B.ofLp 0 - A.ofLp 0) ^ 2 + (B.ofLp 1 - A.ofLp 1) ^ 2 + (B.ofLp 2 - A.ofLp 2) ^ 2) -/ ring
  have h2 : dd B (mid a A b B) = (a / (a + b)) ^ 2 * dd A B := by simp only [dd_eq, mid_apply]; field_simp; /-> ⊢ (a * A.ofLp 0 + b * B.ofLp 0 - B.ofLp 0 * (a + b)) ^ 2 + (a * A.ofLp 1 + b * B.ofLp 1 - (a + b) * B.ofLp 1) ^ 2 + (a * A.ofLp 2 + b * B.ofLp 2 - (a + b) * B.ofLp 2) ^ 2 = a ^ 2 * ((B.ofLp 0 - A.ofLp 0) ^ 2 + (B.ofLp 1 - A.ofLp 1) ^ 2 + (B.ofLp 2 - A.ofLp 2) ^ 2) -/ ring
  rw [h1, h2]; field_simp; /-> ⊢ a * b * (2 * (a + b) ^ 2 * (3 * 2 * (3 * (a + b) ^ 2 - b * (a ^ 2 * 2 * dd A B + 3 * (a + b))) - a * 6 * (b ^ 2 * 2 * dd A B + 3 * (a + b))) + a * b * 4 * ((a ^ 2 * 2 * dd A B + 3 * (a + b)) * (b ^ 2 * 2 * dd A B + 3 * (a + b)) + 2 ^ 2 * (a + b) * dd A B * (b ^ 2 + a ^ 2 - (a + b) ^ 2) + 3 * 2 * (a + b) ^ 2)) = a ^ 2 * b ^ 2 * 2 ^ 2 * ((a + b) * ((a + b) * 15 - a * b * dd A B * 20) + a ^ 2 * b ^ 2 * dd A B ^ 2 * 4) -/ ring

def bo (n : ℕ) (x : ℝ) : ℝ := … (left out)
def Coul (s r : ℝ) : ℝ := 2 / √(π * s) * bo 0 (r / s)
lemma Coul_eq {s : ℝ} (hs : 0 < s) (r) : Coul s r = 2 / √π * ∫ u in (0 : ℝ)..(√s)⁻¹, exp (-r * u ^ 2) := by
  have h := sqrt_pos.2 hs
  have := intervalIntegral.integral_comp_div (fun u => exp (-r * u ^ 2)) (a := 0) (b := 1) h.ne'
  simp only [div_pow, sq_sqrt hs.le, zero_div, one_div, smul_eq_mul] at this
  have h2 : bo 0 (r / s) = ∫ x in (0:ℝ)..1, exp (-r * (x ^ 2 / s)) := by unfold bo; congr 1; ext; ring_nf
  rw [Coul, h2, this, sqrt_mul pi_pos.le]; field_simp
lemma Coul_rep {s : ℝ} (hs : 0 < s) (r) : IntegrableOn (fun t => π * gn (s + t) r) (Set.Ioi 0) ∧ ∫ t in Set.Ioi 0, π * gn (s + t) r = Coul s r := by
  let F (b : ℝ) := ∫ u in (0 : ℝ)..b, exp (-r * u ^ 2)
  have hF (b) : HasDerivAt F (exp (-r * b ^ 2)) b := (Continuous.integral_hasStrictDerivAt (by fun_prop) 0 b).hasDerivAt
  have h1 : ∀ t ∈ Set.Ici 0, HasDerivAt (fun t => -(2 / √π) * F (√(s + t))⁻¹) (π * gn (s + t) r) t := fun t (ht : 0 ≤ t) => by
    --> t : ℝ;  ht : 0 ≤ t  ⊢ HasDerivAt (fun t => -(2 / √π) * F (√(s + t))⁻¹) (π * gn (s + t) r) t
    have hp : 0 < s + t := by positivity
    refine (((hF _).comp t ((((hasDerivAt_id' t).const_add s).sqrt hp.ne').fun_inv (by positivity))).const_mul _).congr_deriv ?_
    --> ⊢ -(2 / √π) * (rexp (-r * (√(s + t))⁻¹ ^ 2) * (-(1 / (2 * √(s + t))) / √(s + t) ^ 2)) = π * gn (s + t) r
    simp only [gn, p32, inv_pow, sq_sqrt hp.le, sqrt_mul pi_pos.le]; /-> ⊢ -(2 / √π) * (rexp (-r * (s + t)⁻¹) * (-(1 / (2 * √(s + t))) / (s + t))) = π * (rexp (-(r / (s + t))) / (π * (s + t) * (√π * √(s + t)))) -/ field_simp
  have h2 : ∀ t ∈ Set.Ioi 0, 0 ≤ π * gn (s + t) r := fun t (ht : 0 < t) => (mul_pos pi_pos (gn_pos (by positivity) _)).le
  have h3 := (((hF 0).continuousAt.tendsto.comp (tendsto_inv_atTop_zero.comp (tendsto_sqrt_atTop.comp
    (tendsto_atTop_add_const_left _ s tendsto_id)))).const_mul (-(2 / √π)))
  --> h3 : Tendsto (fun x => -(2 / √π) * (F ∘ (fun r => r⁻¹) ∘ (fun x => √x) ∘ fun x => s + id x) x) atTop (𝓝 (-(2 / √π) * F 0))
  refine ⟨integrableOn_Ioi_deriv_of_nonneg' h1 h2 h3, ?_⟩
  --> ⊢ ∫ (t : ℝ) in Set.Ioi 0, π * gn (s + t) r = Coul s r
  rw [integral_Ioi_of_hasDerivAt_of_nonneg' h1 h2 h3, Coul_eq hs]; /-> ⊢ -(2 / √π) * F 0 - -(2 / √π) * F (√(s + 0))⁻¹ = 2 / √π * ∫ (u : ℝ) in 0..(√s)⁻¹, rexp (-r * u ^ 2) -/ simp [F]
lemma inv_rep {r : ℝ} (hr : 0 < r) : ∫ t in Set.Ioi 0, π * gn t (r ^ 2) = 1 / r := by
  rw [← integral_comp_rpow_Ioi _ (p := -2) (by norm_num)]
  --> ⊢ ∫ (x : ℝ) in Set.Ioi 0, (|(-2)| * x ^ (-2 - 1)) • (π * gn (x ^ (-2)) (r ^ 2)) = 1 / r
  rw [setIntegral_congr_fun (g := fun u => 2 / √π * exp (-r ^ 2 * u ^ 2)) measurableSet_Ioi]
  --> ⊢ ∫ (x : ℝ) in Set.Ioi 0, 2 / √π * rexp (-r ^ 2 * x ^ 2) ∂volume = 1 / r
  · rw [integral_const_mul, integral_gaussian_Ioi, sqrt_div pi_pos.le, sqrt_sq hr.le]; /-> ⊢ 2 / √π * (√π / r / 2) = 1 / r -/ field_simp
  --> ⊢ Set.EqOn (fun x => …) (fun u => 2 / √π * rexp (-r ^ 2 * u ^ 2)) (Set.Ioi 0)
  intro u (hu : 0 < u)
  --> u : ℝ;  hu : 0 < u
  --> ⊢ (fun x => (|(-2)| * x ^ (-2 - 1)) • (π * gn (x ^ (-2)) (r ^ 2))) u = (fun u => 2 / √π * rexp (-r ^ 2 * u ^ 2)) u
  norm_num [gn, p32, sqrt_mul pi_pos.le, zpow_ofNat, sqrt_sq hu.le]; /-> ⊢ 2 * (u ^ 3)⁻¹ * (π * (rexp (-(r ^ 2 * u ^ 2)) / (π * (u ^ 2)⁻¹ * (√π * u⁻¹)))) = 2 / √π * rexp (-(r ^ 2 * u ^ 2)) -/ field_simp
lemma smear {s t : ℝ} (hs : 0 < s) (ht : 0 ≤ t) (l : ℝ) (h : 0 < t + l ^ 2 * s) (Y P : Space) :
    Integrable (fun y => gd s Y y * ∫ u in Set.Ioi 0, π * gn (t + u) (dd P (l • y))) ∧
    ∫ y, gd s Y y * ∫ u in Set.Ioi 0, π * gn (t + u) (dd P (l • y)) = Coul (t + l ^ 2 * s) (dd P (l • Y)) := by
  have e : ∀ u ∈ Set.Ioi (0:ℝ), ∫ y, gd s Y y * (π * gn (t + u) (dd P (l • y))) = π * gn (t + l ^ 2 * s + u) (dd P (l • Y)) := fun u (hu : 0 < u) => by
    --> u : ℝ;  hu : 0 < u
    --> ⊢ ∫ (y : Space), gd s Y y * (π * gn (t + u) (dd P (l • y))) = π * gn (t + l ^ 2 * s + u) (dd P (l • Y))
    simp only [mul_left_comm _ π, integral_const_mul]; /-> ⊢ π * ∫ (a : Space), gd s Y a * gn (t + u) (dd P (l • a)) = π * gn (t + l ^ 2 * s + u) (dd P (l • Y)) -/ rw [int_gd_gn hs (by positivity), add_right_comm]
  have I : Integrable (Function.uncurry fun y u => gd s Y y * (π * gn (t + u) (dd P (l • y)))) (volume.prod (volume.restrict (Set.Ioi 0))) := by
    rw [integrable_prod_iff']
    --> ⊢ (∀ᵐ (y : ℝ) ∂volume.restrict (Set.Ioi 0), Integrable (fun x => Function.uncurry (fun y u => …) (x, y)) volume) ∧ Integrable (fun y => ∫ (x : Space), ‖Function.uncurry (fun y u => gd s Y y * (π * gn (t + u) (dd P (l • y)))) (x, y)‖) (volume.restrict (Set.Ioi 0))
    · constructor
      --> ⊢ ∀ᵐ (y : ℝ) ∂volume.restrict (Set.Ioi 0), …
      · filter_upwards [ae_restrict_mem measurableSet_Ioi] with u hu
        --> u : ℝ;  hu : u ∈ Set.Ioi 0
        --> ⊢ Integrable (fun x => Function.uncurry (fun y u => gd s Y y * (π * gn (t + u) (dd P (l • y)))) (x, u)) volume
        refine Integrable.of_integral_ne_zero ((e u hu).trans_ne (mul_pos pi_pos (gn_pos (add_pos h hu) _)).ne')
      --> ⊢ Integrable (fun y => ∫ (x : Space), ‖Function.uncurry (fun y u => gd s Y y * (π * gn (t + u) (dd P (l • y)))) (x, y)‖) (volume.restrict (Set.Ioi 0))
      · refine (Coul_rep h (dd P (l • Y))).1.congr_fun (fun u hu => ?_) measurableSet_Ioi
        --> u : ℝ;  hu : u ∈ Set.Ioi 0
        --> ⊢ (fun t_1 => π * gn (t + l ^ 2 * s + t_1) (dd P (l • Y))) u = ∫ (x : Space), ‖Function.uncurry … (x, u)‖
        refine (e u hu).symm.trans ?_; congr 1; ext y
        --> y : Space  ⊢ … = ‖Function.uncurry (fun y u => gd s Y y * (π * gn (t + u) (dd P (l • y)))) (y, u)‖
        exact (norm_of_nonneg (mul_pos (gn_pos hs _) (mul_pos pi_pos (gn_pos (add_pos_of_nonneg_of_pos ht hu) _))).le).symm
    --> ⊢ AEStronglyMeasurable … …
    · apply Measurable.aestronglyMeasurable; simp only [Function.uncurry_def, gd, gn, p32, dd_norm]; /-> ⊢ Measurable fun p => rexp (-(‖p.1 - Y‖ ^ 2 / s)) / (π * s * √(π * s)) * (π * (rexp (-(‖l • p.1 - P‖ ^ 2 / (t + p.2))) / (π * (t + p.2) * √(π * (t + p.2))))) -/ fun_prop
  simp only [← integral_const_mul]
  --> ⊢ Integrable (fun y => ∫ (a : ℝ) in Set.Ioi 0, gd s Y y * (π * gn (t + a) (dd P (l • y)))) volume ∧ ∫ (y : Space), ∫ (a : ℝ) in Set.Ioi 0, gd s Y y * (π * gn (t + a) (dd P (l • y))) = Coul (t + l ^ 2 * s) (dd P (l • Y))
  exact ⟨I.integral_prod_left, by rw [integral_integral_swap I, setIntegral_congr_fun measurableSet_Ioi e, (Coul_rep h _).2]⟩
lemma smearC {s t : ℝ} (hs : 0 < s) (ht : 0 < t) (l : ℝ) (Y P : Space) : Integrable (fun y => gd s Y y * Coul t (dd P (l • y))) ∧
    ∫ y, gd s Y y * Coul t (dd P (l • y)) = Coul (t + l ^ 2 * s) (dd P (l • Y)) := by
  simpa only [(Coul_rep ht _).2] using smear hs ht.le l (by positivity) Y P
lemma int_coul {s : ℝ} (hs : 0 < s) (Y P : Space) : ∫ y, 1 / ‖y - P‖ * gd s Y y = Coul s (dd P Y) := by
  have := (smear hs le_rfl 1 (by simpa) Y P).2
  --> this : ∫ (y : Space), gd s Y y * ∫ (u : ℝ) in Set.Ioi 0, π * gn (0 + u) (dd P (1 • y)) = Coul (0 + 1 ^ 2 * s) (dd P (1 • Y))
  simp only [zero_add, one_smul, one_pow, one_mul] at this
  --> this : ∫ (y : Space), gd s Y y * ∫ (u : ℝ) in Set.Ioi 0, π * gn u (dd P y) = Coul s (dd P Y)
  rw [← this]; apply integral_congr_ae
  --> ⊢ (fun a => 1 / ‖a - P‖ * gd s Y a) =ᵐ[volume] fun a => gd s Y a * ∫ (u : ℝ) in Set.Ioi 0, π * gn u (dd P a)
  filter_upwards [(Set.countable_singleton P).ae_notMem volume] with y hy
  --> y : Space;  hy : y ∉ {P}
  --> ⊢ 1 / ‖y - P‖ * gd s Y y = gd s Y y * ∫ (u : ℝ) in Set.Ioi 0, π * gn u (dd P y)
  rw [dd_norm, inv_rep (by simpa [sub_eq_zero] using hy), mul_comm]
lemma int_eri {s t : ℝ} (hs : 0 < s) (ht : 0 < t) (P Q : Space) :
    ∫ z : Space × Space, 1 / ‖z.1 - z.2‖ * (gd s P z.1 * gd t Q z.2) = Coul (s + t) (dd P Q) := by
  rw [Measure.volume_eq_prod, integral_prod_symm _ ((Dec.gd P hs).tens (Dec.gd Q ht)).coul]
  --> ⊢ ∫ (y : Space) (x : Space), 1 / ‖(x, y).1 - (x, y).2‖ * (gd s P (x, y).1 * gd t Q (x, y).2) = Coul (s + t) (dd P Q)
  simp only [← mul_assoc, integral_mul_const, int_coul hs, dd_comm _ P]
  --> ⊢ ∫ (y : Space), Coul s (dd P y) * gd t Q y = Coul (s + t) (dd P Q)
  simpa [mul_comm] using (smearC ht hs 1 Q P).2

lemma gn_deriv {s : ℝ} (hs : 0 < s) (r) : HasDerivAt (fun s => gn s r) ((r / s ^ 2 - 3 / (2 * s)) * gn s r) s := by
  have h1 := (hasDerivAt_id' s).const_mul π
  --> h1 : HasDerivAt (fun y => π * y) (π * 1) s
  have h2 : 0 < π * s := by positivity
  refine ((((hasDerivAt_const s r).fun_div (hasDerivAt_id' s) hs.ne').fun_neg.exp).fun_div (h1.fun_mul (h1.sqrt h2.ne')) (by positivity)).congr_deriv ?_
  --> ⊢ (rexp (-(r / s)) * -((0 * s - r * 1) / s ^ 2) * (π * s * √(π * s)) - rexp (-(r / s)) * (π * 1 * √(π * s) + π * s * (π * 1 / (2 * √(π * s))))) / (π * s * √(π * s)) ^ 2 = (r / s ^ 2 - 3 / (2 * s)) * gn s r
  have h3 := sqrt_pos.2 h2
  --> h3 : 0 < √(π * s)
  have h4 : π * 1 / (2 * √(π * s)) = √(π * s) / (2 * s) := by field_simp; /-> ⊢ π * s = √(π * s) ^ 2 -/ rw [sq_sqrt h2.le]
  rw [h4]; simp only [gn, p32]; field_simp; /-> ⊢ -((s * 0 - r) * 2) - s * (2 + 1) = r * 2 - s * 3 -/ ring
def ND (s : ℝ) (A : Space) : NF := (p32 (π * s))⁻¹ • NG (1 / s) A
lemma ND_v {s : ℝ} (hs : 0 < s) (A x) : (ND s A).v x = gd s A x := by rw [ND, NF.smul_v, NG_v (by positivity), gd, gn_gs]
lemma heat {s : ℝ} (hs : 0 < s) (A) (u : NF) : HasDerivAt (fun s => SB (ND s A) u) (-KB (ND s A) u / 4) s := by
  have h := (hasDerivAt_integral_of_dominated_loc_of_deriv_le (μ := volume) (F := fun s x => gd s A x * u.v x) (x₀ := s)
    (F' := fun s x => (dd A x / s ^ 2 - 3 / (2 * s)) * gd s A x * u.v x)
    (bound := fun x => (dd A x / (s / 2) ^ 2 + 3 / (2 * (s / 2))) * (1 / p32 (π * (s / 2))) * |u.v x|) (Ioi_mem_nhds (half_lt_self hs))
    (by filter_upwards [lt_mem_nhds hs] with t ht; exact Integrable.aestronglyMeasurable (by dec)) (by dec)
    (Integrable.aestronglyMeasurable (by dec)) (ae_of_all _ fun x t (ht : _ < t) => by
      --> x : Space;  t : ℝ;  ht : s / 2 < t
      --> ⊢ ‖(dd A x / t ^ 2 - 3 / (2 * t)) * gd t A x * u.v x‖ ≤ (dd A x / (s / 2) ^ 2 + 3 / (2 * (s / 2))) * (1 / p32 (π * (s / 2))) * |u.v x|
      have h0 : 0 < t := by linarith
      have := dd_nn A x
      --> this : 0 ≤ dd A x
      simp only [norm_mul, norm_eq_abs]; gcongr
      --> ⊢ |dd A x / t ^ 2 - 3 / (2 * t)| ≤ dd A x / (s / 2) ^ 2 + 3 / (2 * (s / 2))
      · refine (abs_sub _ _).trans ?_
        --> ⊢ |dd A x / t ^ 2| + |3 / (2 * t)| ≤ dd A x / (s / 2) ^ 2 + 3 / (2 * (s / 2))
        rw [abs_of_nonneg (by positivity), abs_of_nonneg (by positivity)]; /-> ⊢ dd A x / t ^ 2 + 3 / (2 * t) ≤ dd A x / (s / 2) ^ 2 + 3 / (2 * (s / 2)) -/ gcongr
      --> ⊢ |gd t A x| ≤ 1 / p32 (π * (s / 2))
      · rw [gd, abs_of_pos (gn_pos h0 _), gn]; unfold p32; gcongr; /-> ⊢ rexp (-(dd A x / t)) ≤ 1 -/ exact exp_le_one_iff.2 (neg_nonpos.2 (by positivity)))
    (by dec) (ae_of_all _ fun x t (ht : _ < t) => (gn_deriv (by linarith) _).mul_const _)).2
  --> h : HasDerivAt (fun n => ∫ (a : Space), gd n A a * u.v a) (∫ (a : Space), (dd A a / s ^ 2 - 3 / (2 * s)) * gd s A a * u.v a) s
  refine (h.congr_of_eventuallyEq ?_).congr_deriv ?_
  --> ⊢ (fun s => (SB (ND s A)) u) =ᶠ[𝓝 s] fun n => ∫ (a : Space), gd n A a * u.v a
  · filter_upwards [lt_mem_nhds hs] with t ht; /-> t : ℝ;  ht : 0 < t  ⊢ (SB (ND t A)) u = ∫ (a : Space), gd t A a * u.v a -/ simp only [SB_eq, ND_v ht]
  --> ⊢ ∫ (a : Space), (dd A a / s ^ 2 - 3 / (2 * s)) * gd s A a * u.v a = -(KB (ND s A)) u / 4
  · simp only [ND, map_smul, LinearMap.smul_apply, smul_eq_mul, KB_NG (one_div_pos.2 hs), ← integral_const_mul, ← integral_neg, ← integral_div]
    --> ⊢ … = ∫ (a : Space), -((p32 (π * s))⁻¹ * (2 * (lap (1 / s) A a * gs (1 / s) A a * u.v a))) / 4
    congr 1; ext x; simp only [gd, gn_gs, lap]; field_simp; /-> x : Space  ⊢ (dd A x * 2 - s * 3) * gs (1 / s) A x * u.v x * 4 / p32 (s * π) = -(2 ^ 2 * gs (1 / s) A x * u.v x * (s * 3 - dd A x * 2) / p32 (s * π)) -/ ring

def NF.jet (u : NF) : PiLp 2 fun _ : Fin 3 => Lp ℝ 2 (volume : Measure Space) :=
  WithLp.toLp 2 fun k => MemLp.toLp (u.d k) ((memLp_two_iff_integrable_sq (u.dec_d k).1.aestronglyMeasurable).2 (by dec))
lemma jet_inner (u w : NF) : inner ℝ u.jet w.jet = KB u w := by
  rw [PiLp.inner_apply, KB_eq, integral_finset_sum _ fun _ _ => by dec]
  --> ⊢ ∑ i, inner ℝ (u.jet.ofLp i) (w.jet.ofLp i) = ∑ i, ∫ (a : Space), u.d i a * w.d i a
  congr 1; ext k; rw [L2.inner_def]; apply integral_congr_ae
  --> k : Fin 3
  --> ⊢ (fun a => inner ℝ (↑↑(u.jet.ofLp k) a) (↑↑(w.jet.ofLp k) a)) =ᵐ[volume] fun a => u.d k a * w.d k a
  have this (u : NF) : u.jet k =ᵐ[volume] u.d k := MemLp.coeFn_toLp ((memLp_two_iff_integrable_sq (u.dec_d k).1.aestronglyMeasurable).2 (by dec))
  filter_upwards [this u, this w] with x h1 h2
  --> x : Space;  h1 : ↑↑(u.jet.ofLp k) x = u.d k x;  h2 : ↑↑(w.jet.ofLp k) x = w.d k x
  --> ⊢ inner ℝ (↑↑(u.jet.ofLp k) x) (↑↑(w.jet.ofLp k) x) = u.d k x * w.d k x
  rw [h1, h2]; /-> ⊢ inner ℝ (u.d k x) (w.d k x) = u.d k x * w.d k x -/ exact mul_comm _ _

lemma green {ι : Type*} (I : Finset ι) (c s : ι → ℝ) (P : ι → Space) (hs : ∀ i ∈ I, 0 < s i) (f : NF) :
    2 * ∑ i ∈ I, c i * SB (ND (s i) (P i)) f ≤ KB f f + ∑ i ∈ I, ∑ j ∈ I, c i * c j * (Coul (s i + s j) (dd (P i) (P j)) / (4 * π)) := by
  let u (t : ℝ) : NF := ∑ i ∈ I, c i • ND (s i + t) (P i)
  have hu (t w) : SB (u t) w = ∑ i ∈ I, c i * SB (ND (s i + t) (P i)) w := by simp [u]
  have D (w) (t) (ht : 0 ≤ t) : HasDerivAt (fun t => SB (u t) w) (-KB (u t) w / 4) t := by
    simp only [hu]
    --> ⊢ HasDerivAt (fun t => ∑ i ∈ I, c i * (SB (ND (s i + t) (P i))) w) (-(KB (u t)) w / 4) t
    refine (HasDerivAt.fun_sum fun i hi => ((heat (add_pos_of_pos_of_nonneg (hs i hi) ht) (P i) w).comp_const_add _ t).const_mul (c i)).congr_deriv ?_
    --> ⊢ ∑ i ∈ I, c i * (-(KB (ND (s i + t) (P i))) w / 4) = -(KB (u t)) w / 4
    simp [u, ← sum_neg_distrib, sum_div, mul_div_assoc']
  let S (t : ℝ) := ∑ i ∈ I, ∑ j ∈ I, c i * c j * gn (s i + s j + t) (dd (P i) (P j))
  have hS (t t') (ht : 0 ≤ t) (ht' : 0 ≤ t') : SB (u t) (u t') = S (t + t') := by
    rw [hu]; refine sum_congr rfl fun i hi => ?_
    --> i : ι;  hi : i ∈ I
    --> ⊢ c i * (SB (ND (s i + t) (P i))) (u t') = ∑ j ∈ I, c i * c j * gn (s i + s j + (t + t')) (dd (P i) (P j))
    rw [SB_comm, hu, mul_sum]; refine sum_congr rfl fun j hj => ?_
    --> j : ι;  hj : j ∈ I  ⊢ c i * (c j * (SB (ND (s j + t') (P j))) (ND (s i + t) (P i))) = …
    have h1 := add_pos_of_pos_of_nonneg (hs i hi) ht; have h2 := add_pos_of_pos_of_nonneg (hs j hj) ht'
    --> h1 : 0 < s i + t;  h2 : 0 < s j + t'
    simp only [SB_eq, ND_v h1, ND_v h2, int_gd_gd h2 h1]; /-> ⊢ c i * (c j * gn (s i + t + (s j + t')) (dd (P i) (P j))) = … -/ rw [add_add_add_comm, mul_assoc]
  have cS (t) (ht : 0 ≤ t) : ContDiffAt ℝ 1 S t := ContDiffAt.sum fun i hi => ContDiffAt.sum fun j hj => by
    --> t : ℝ;  ht : 0 ≤ t;  i : ι;  hi : i ∈ I;  j : ι;  hj : j ∈ I
    --> ⊢ ContDiffAt ℝ 1 (fun x => c i * c j * gn (s i + s j + x) (dd (P i) (P j))) t
    have := hs i hi; have := hs j hj
    --> this✝ : 0 < s i;  this : 0 < s j
    unfold gn p32; /-> ⊢ ContDiffAt ℝ 1 (fun x => c i * c j * (rexp (-(dd (P i) (P j) / (s i + s j + x))) / (π * (s i + s j + x) * √(π * (s i + s j + x))))) t -/ fun_prop (disch := positivity)
  have hK (t t') (ht : 0 ≤ t) (ht' : 0 ≤ t') : KB (u t) (u t') = -4 * deriv S (t + t') := by
    have h1 := (((cS _ (add_nonneg ht ht')).differentiableAt one_ne_zero).hasDerivAt.comp_add_const t t').hasDerivWithinAt (s := Set.Ici 0)
    --> h1 : HasDerivWithinAt (fun x => S (x + t')) (deriv S (t + t')) (Set.Ici 0) t
    have := (uniqueDiffOn_Ici 0 t ht).eq_deriv _ (D (u t') t ht).hasDerivWithinAt (h1.congr (fun x hx => hS x t' hx ht') (hS t t' ht ht'))
    --> this : -(KB (u t)) (u t') / 4 = deriv S (t + t')
    linarith
  have cv : ContinuousOn (fun t => (u t).jet) (Set.Ici 0) := fun t (ht : 0 ≤ t) => by
    --> t : ℝ;  ht : 0 ≤ t  ⊢ ContinuousWithinAt (fun t => (u t).jet) (Set.Ici 0) t
    have h0 : ContinuousAt (deriv S) (t + t) := ((cS _ (add_nonneg ht ht)).continuousAt_fderiv one_ne_zero).clm_apply continuousAt_const
    have h1 : ContinuousAt (fun x => √(-4 * deriv S (x + x) - 2 * (-4 * deriv S (x + t)) + -4 * deriv S (t + t))) t := by fun_prop (disch := skip)
    rw [ContinuousWithinAt, tendsto_iff_norm_sub_tendsto_zero]
    --> ⊢ Tendsto (fun e => ‖(u e).jet - (u t).jet‖) (𝓝[Set.Ici 0] t) (𝓝 0)
    have h2 := h1.continuousWithinAt (s := Set.Ici 0).tendsto
    --> h2 : Tendsto (fun x => √(-4 * deriv S (x + x) - 2 * (-4 * deriv S (x + t)) + -4 * deriv S (t + t))) (𝓝[Set.Ici 0] t) (𝓝 √(-4 * deriv S (t + t) - 2 * (-4 * deriv S (t + t)) + -4 * deriv S (t + t)))
    rw [show ∀ a : ℝ, a - 2 * a + a = 0 by intros; ring, sqrt_zero] at h2
    --> h2 : Tendsto … (𝓝[Set.Ici 0] t) (𝓝 0)
    refine tendsto_nhdsWithin_congr (fun x hx => ?_) h2
    --> x : ℝ;  hx : x ∈ Set.Ici 0
    --> ⊢ √(-4 * deriv S (x + x) - 2 * (-4 * deriv S (x + t)) + -4 * deriv S (t + t)) = ‖(u x).jet - (u t).jet‖
    rw [← hK x x hx hx, ← hK x t hx ht, ← hK t t ht ht]; simp only [← jet_inner]
    --> ⊢ √(inner ℝ (u x).jet (u x).jet - 2 * inner ℝ (u x).jet (u t).jet + inner ℝ (u t).jet (u t).jet) = ‖(u x).jet - (u t).jet‖
    rw [← real_inner_sub_sub_self, ← norm_eq_sqrt_real_inner]
  have key (T) (hT : 0 ≤ T) : 2 * (SB (u 0) f - SB (u T) f) ≤ KB f f + (∫ t in (0:ℝ)..T, S t) / 4 := by
    have iv := (cv.mono Set.Icc_subset_Ici_self).intervalIntegrable_of_Icc (μ := volume) hT
    --> iv : IntervalIntegrable (fun t => (u t).jet) volume 0 T
    have nn {t} (h : t ∈ Set.uIcc 0 T) : 0 ≤ t := by rw [Set.uIcc_of_le hT] at h; /-> h : t ∈ Set.Icc 0 T -/ exact h.1
    set V := ∫ t in (0:ℝ)..T, (u t).jet with hV
    have h0 (w) : inner ℝ w V = ∫ t in (0:ℝ)..T, inner ℝ w (u t).jet := ((innerSL ℝ w).intervalIntegral_comp_comm iv).symm
    have i0 (w) : IntervalIntegrable (fun t => inner ℝ w (u t).jet) volume 0 T :=
      ((continuousOn_const.inner cv).mono Set.Icc_subset_Ici_self).intervalIntegrable_of_Icc hT
    have h1 (w : NF) : inner ℝ w.jet V = 4 * (SB (u 0) w - SB (u T) w) := by
      rw [h0, intervalIntegral.integral_eq_sub_of_hasDerivAt (f := fun t => -4 * SB (u t) w) (fun t ht =>
        ((D w t (nn ht)).const_mul _).congr_deriv (by rw [jet_inner, KB_comm]; ring)) (i0 _)]; /-> ⊢ -4 * (SB (u T)) w - -4 * (SB (u 0)) w = 4 * ((SB (u 0)) w - (SB (u T)) w) -/ ring
    have h2 : inner ℝ V V ≤ ∫ t in (0:ℝ)..T, 4 * S t := by
      rw [h0]
      --> ⊢ ∫ (t : ℝ) in 0..T, inner ℝ V (u t).jet ≤ ∫ (t : ℝ) in 0..T, 4 * S t
      refine intervalIntegral.integral_mono_on hT (i0 _) ((ContinuousOn.intervalIntegrable fun t ht => (cS t (nn ht)).continuousAt.continuousWithinAt).const_mul _) fun t ht => ?_
      --> t : ℝ;  ht : t ∈ Set.Icc 0 T  ⊢ inner ℝ V (u t).jet ≤ 4 * S t
      have h3 : 0 ≤ (T + t) / 2 := by linarith [ht.1]
      have := SB_nn (u ((T + t) / 2))
      --> this : 0 ≤ (SB (u ((T + t) / 2))) (u ((T + t) / 2))
      rw [hS _ _ h3 h3, add_halves] at this
      --> this : 0 ≤ S (T + t)
      rw [real_inner_comm, h1, hS 0 t le_rfl ht.1, hS T t hT ht.1, zero_add]; /-> ⊢ 4 * (S t - S (T + t)) ≤ 4 * S t -/ linarith
    have h3 := real_inner_self_nonneg (x := f.jet - (1 / 4 : ℝ) • V)
    --> h3 : 0 ≤ inner ℝ (f.jet - (1 / 4) • V) (f.jet - (1 / 4) • V)
    rw [real_inner_sub_sub_self] at h3
    --> h3 : 0 ≤ inner ℝ f.jet f.jet - 2 * inner ℝ f.jet ((1 / 4) • V) + inner ℝ ((1 / 4) • V) ((1 / 4) • V)
    simp only [real_inner_smul_left, real_inner_smul_right, h1, jet_inner] at h3
    --> h3 : 0 ≤ (KB f) f - 2 * (1 / 4 * (4 * ((SB (u 0)) f - (SB (u T)) f))) + 1 / 4 * (1 / 4 * inner ℝ V V)
    rw [intervalIntegral.integral_const_mul] at h2; /-> h2 : inner ℝ V V ≤ 4 * ∫ (x : ℝ) in 0..T, S x -/ linarith
  have l1 : Tendsto (fun T => SB (u T) f) atTop (𝓝 0) := by
    simp only [hu]
    --> ⊢ Tendsto (fun T => ∑ i ∈ I, c i * (SB (ND (s i + T) (P i))) f) atTop (𝓝 0)
    have this (i) (hi : i ∈ I) : Tendsto (fun T => SB (ND (s i + T) (P i)) f) atTop (𝓝 0) := by
      have h1 := (tendsto_atTop_add_const_left _ (s i) tendsto_id).const_mul_atTop pi_pos
      --> h1 : Tendsto (fun x => π * (s i + id x)) atTop atTop
      refine squeeze_zero_norm' ?_ ((tendsto_const_nhds (x := ∫ x, |f.v x|)).div_atTop (h1.atTop_mul_atTop₀ (tendsto_sqrt_atTop.comp h1)))
      --> ⊢ ∀ᶠ (n : ℝ) in atTop, ‖(SB (ND (s i + n) (P i))) f‖ ≤ (∫ (x : Space), |f.v x|) / (π * (s i + id n) * ((fun x => √x) ∘ fun x => π * (s i + id x)) n)
      filter_upwards [eventually_gt_atTop 0] with T hT
      --> T : ℝ;  hT : 0 < T
      --> ⊢ ‖(SB (ND (s i + T) (P i))) f‖ ≤ (∫ (x : Space), |f.v x|) / (π * (s i + id T) * … T)
      have h := add_pos (hs i hi) hT
      --> h : 0 < s i + T
      rw [SB_eq, ← integral_div]; refine norm_integral_le_of_norm_le (by dec) (ae_of_all _ fun x => ?_)
      --> x : Space  ⊢ ‖(ND (s i + T) (P i)).v x * f.v x‖ ≤ |f.v x| / …
      rw [ND_v h, norm_mul, gd, norm_of_nonneg (gn_pos h _).le, gn, div_mul_eq_mul_div]
      --> ⊢ rexp (-(dd (P i) x / (s i + T))) * ‖f.v x‖ / p32 (π * (s i + T)) ≤ …
      exact div_le_div_of_nonneg_right (mul_le_of_le_one_left (norm_nonneg _) (exp_le_one_iff.2 (neg_nonpos.2 (div_nonneg (dd_nn _ _) h.le)))) (p32_pos (by positivity)).le
    simpa using tendsto_finset_sum I fun i hi => (this i hi).const_mul (c i)
  have i1 (i) (hi : i ∈ I) (j) (hj : j ∈ I) := Coul_rep (add_pos (hs i hi) (hs j hj)) (dd (P i) (P j))
  --> i1 : ∀ i ∈ I, ∀ j ∈ I, IntegrableOn (fun t => π * gn (s i + s j + t) (dd (P i) (P j))) (Set.Ioi 0) volume ∧ ∫ (t : ℝ) in Set.Ioi 0, π * gn (s i + s j + t) (dd (P i) (P j)) = Coul (s i + s j) (dd (P i) (P j))
  have e1 : S = fun t => ∑ i ∈ I, ∑ j ∈ I, c i * c j / π * (π * gn (s i + s j + t) (dd (P i) (P j))) := by
    ext t; simp only [S]; congr! 2; /-> t : ℝ;  x✝¹ : ι;  a✝¹ : x✝¹ ∈ I;  x✝ : ι;  a✝ : x✝ ∈ I  ⊢ c x✝¹ * c x✝ * gn (s x✝¹ + s x✝ + t) (dd (P x✝¹) (P x✝)) = c x✝¹ * c x✝ / π * (π * gn (s x✝¹ + s x✝ + t) (dd (P x✝¹) (P x✝))) -/ field_simp
  have i2 (i) (hi : i ∈ I) (j) (hj : j ∈ I) := (i1 i hi j hj).1.const_mul (c i * c j / π)
  --> i2 : ∀ i ∈ I, ∀ j ∈ I, Integrable (fun x => c i * c j / π * (π * gn (s i + s j + x) (dd (P i) (P j)))) (volume.restrict (Set.Ioi 0))
  have l2 := intervalIntegral_tendsto_integral_Ioi 0 (f := S) (μ := volume) (by rw [e1]; exact integrable_finset_sum _ fun i hi => integrable_finset_sum _ (i2 i hi)) tendsto_id
  --> l2 : Tendsto (fun i => ∫ (x : ℝ) in 0..id i, S x) atTop (𝓝 (∫ (x : ℝ) in Set.Ioi 0, S x ∂volume))
  have := le_of_tendsto_of_tendsto ((l1.const_sub _).const_mul 2) ((l2.div_const 4).const_add _) ((eventually_ge_atTop 0).mono key)
  --> this : 2 * ((SB (u 0)) f - 0) ≤ (KB f) f + (∫ (x : ℝ) in Set.Ioi 0, S x ∂volume) / 4
  rw [e1, integral_finset_sum _ fun i hi => integrable_finset_sum _ (i2 i hi), hu, sum_div] at this
  --> this : 2 * (∑ i ∈ I, c i * (SB (ND (s i + 0) (P i))) f - 0) ≤ (KB f) f + ∑ i ∈ I, (∫ (a : ℝ) in Set.Ioi 0, ∑ i_1 ∈ I, c i * c i_1 / π * (π * gn (s i + s i_1 + a) (dd (P i) (P i_1)))) / 4
  simp only [add_zero, sub_zero] at this
  --> this : 2 * ∑ x ∈ I, c x * (SB (ND (s x) (P x))) f ≤ …
  refine this.trans (le_of_eq (congrArg _ (sum_congr rfl fun i hi => ?_)))
  --> i : ι;  hi : i ∈ I
  --> ⊢ (∫ (a : ℝ) in Set.Ioi 0, ∑ i_1 ∈ I, c i * c i_1 / π * (π * gn (s i + s i_1 + a) (dd (P i) (P i_1)))) / 4 = …
  rw [integral_finset_sum _ (i2 i hi), sum_div]; refine sum_congr rfl fun j hj => ?_
  --> j : ι;  hj : j ∈ I
  --> ⊢ (∫ (a : ℝ) in Set.Ioi 0, c i * c j / π * (π * gn (s i + s j + a) (dd (P i) (P j)))) / 4 = …
  rw [integral_const_mul, (i1 i hi j hj).2]; /-> ⊢ c i * c j / π * Coul (s i + s j) (dd (P i) (P j)) / 4 = … -/ ring
end
end

section
open MeasureTheory Finset Real Filter Topology
noncomputable section

lemma poin1 {a : ℝ} {g g' w : ℝ → ℝ} (hg : ∀ x, HasDerivAt g (g' x) x) (h0 : g 0 = 0) (hw : ∀ x, HasDerivAt w (-2 * a * x * w x) x)
    (wp : ∀ x, 0 ≤ w x) : 0 ≤ ∫ x, w x * (g' x ^ 2 - 2 * a * g x ^ 2) := by
  by_cases I : Integrable fun x => w x * (g' x ^ 2 - 2 * a * g x ^ 2)
  swap; /-> I : ¬Integrable (fun x => w x * (g' x ^ 2 - 2 * a * g x ^ 2)) volume -/ · rw [integral_undef I]
  --> I : Integrable (fun x => w x * (g' x ^ 2 - 2 * a * g x ^ 2)) volume
  have this (x) : ∃ d, HasDerivAt (fun x => w x * g x ^ 2 / x) d x ∧ d ≤ w x * (g' x ^ 2 - 2 * a * g x ^ 2) := by
    by_cases hx : x = 0
    --> hx : x = 0
    · subst hx; refine ⟨w 0 * g' 0 ^ 2, ?_, by simp [h0]⟩
      --> ⊢ HasDerivAt (fun x => w x * g x ^ 2 / x) (w 0 * g' 0 ^ 2) 0
      rw [hasDerivAt_iff_tendsto_slope]
      --> ⊢ Tendsto (slope (fun x => w x * g x ^ 2 / x) 0) (𝓝[≠] 0) (𝓝 (w 0 * g' 0 ^ 2))
      refine (((hw 0).continuousAt.tendsto.mono_left nhdsWithin_le_nhds).mul ((hg 0).tendsto_slope.pow 2)).congr fun x => ?_
      --> ⊢ w x * slope g 0 x ^ 2 = slope (fun x => w x * g x ^ 2 / x) 0 x
      simp [slope_def_field, h0]; /-> ⊢ w x * (g x / x) ^ 2 = w x * g x ^ 2 / x / x -/ ring
    --> hx : ¬x = 0
    · refine ⟨_, ((hw x).fun_mul ((hg x).fun_pow 2)).fun_div (hasDerivAt_id' x) hx, ?_⟩
      --> ⊢ ((-2 * a * x * w x * g x ^ 2 + w x * (↑2 * g x ^ (2 - 1) * g' x)) * x - w x * g x ^ 2 * 1) / x ^ 2 ≤ w x * (g' x ^ 2 - 2 * a * g x ^ 2)
      refine le_of_sub_nonneg ((mul_nonneg (wp x) (sq_nonneg (g' x - g x / x))).trans (le_of_eq ?_))
      --> ⊢ w x * (g' x - g x / x) ^ 2 = w x * (g' x ^ 2 - 2 * a * g x ^ 2) - …
      simp; field_simp; /-> ⊢ w x * (g' x * x - g x) ^ 2 = w x * (x ^ 2 * (g' x ^ 2 - g x ^ 2 * 2 * a) - g x * (x * 2 * (-(g x * x * a) + g' x) - g x)) -/ ring
  choose d h1 h2 using this
  --> d : ℝ → ℝ;  h1 : ∀ (x : ℝ), HasDerivAt (fun x => w x * g x ^ 2 / x) (d x) x
  --> h2 : ∀ (x : ℝ), d x ≤ w x * (g' x ^ 2 - 2 * a * g x ^ 2)
  refine ge_of_tendsto (intervalIntegral_tendsto_integral I tendsto_neg_atTop_atBot tendsto_id) ((eventually_ge_atTop 0).mono fun R hR => ?_)
  --> R : ℝ;  hR : 0 ≤ R  ⊢ 0 ≤ ∫ (x : ℝ) in -R..id R, w x * (g' x ^ 2 - 2 * a * g x ^ 2)
  refine le_trans ?_ (intervalIntegral.sub_le_integral_of_hasDeriv_right_of_le (by simpa using hR) (fun x _ => (h1 x).continuousAt.continuousWithinAt)
    (fun x _ => (h1 x).hasDerivWithinAt) I.integrableOn fun x _ => h2 x)
  --> ⊢ 0 ≤ w (id R) * g (id R) ^ 2 / id R - w (-R) * g (-R) ^ 2 / -R
  have := wp R; have := wp (-R)
  --> this✝ : 0 ≤ w R;  this : 0 ≤ w (-R)
  simp only [id, div_neg, sub_neg_eq_add]; /-> ⊢ 0 ≤ w R * g R ^ 2 / R + w (-R) * g (-R) ^ 2 / R -/ positivity

section
variable {E : Type*} [MeasureSpace E] [SigmaFinite (volume : Measure E)] {n : ℕ}
lemma int_ins (i : Fin (n + 1)) (F : (Fin (n + 1) → E) → ℝ) : ∫ x, F x = ∫ z : E × (Fin n → E), F (i.insertNth z.1 z.2) :=
  (((volume_preserving_piFinSuccAbove (fun _ => E) i).symm).integral_comp' F).symm
lemma ble_ins (i : Fin (n + 1)) (F : (Fin (n + 1) → E) → ℝ) : Integrable F ↔ Integrable fun z : E × (Fin n → E) => F (i.insertNth z.1 z.2) :=
  (((volume_preserving_piFinSuccAbove (fun _ => E) i).symm).integrable_comp_emb (MeasurableEquiv.measurableEmbedding _)).symm
end

def BM {α : Type*} [MeasurableSpace α] (f : α → ℝ) : Prop := Measurable f ∧ ∃ C, ∀ x, |f x| ≤ C
section
variable {α β : Type*} [MeasurableSpace α] [MeasurableSpace β] {f g w : α → ℝ} {μ : Measure α}
lemma BM.const (c : ℝ) : BM fun _ : α => c := ⟨by fun_prop, _, fun _ => le_rfl⟩
lemma BM.sub (h : BM f) (k : BM g) : BM fun x => f x - g x := …  -- left out, as it's much like another proof
lemma BM.sq (h : BM f) : BM fun x => f x ^ 2 := ⟨h.1.pow_const 2, h.2.choose ^ 2, fun x => by rw [abs_pow]; gcongr; exact h.2.choose_spec x⟩
lemma BM.comp (h : BM f) {k : β → α} (hk : Measurable k) : BM fun x => f (k x) := ⟨h.1.comp hk, _, fun x => h.2.choose_spec _⟩
lemma BM.int (h : BM f) (hw : Integrable w μ) : Integrable (fun x => w x * f x) μ :=
  hw.mul_bdd h.1.aestronglyMeasurable (ae_of_all _ h.2.choose_spec)
lemma BM.var (h : BM f) (hw : ∫ x, w x ∂μ = 1) (c : ℝ) :
    ∫ x, w x * (f x - c) ^ 2 ∂μ = (∫ x, w x * f x ^ 2 ∂μ) - 2 * c * (∫ x, w x * f x ∂μ) + c ^ 2 := by
  have I := integrable_of_integral_eq_one hw
  --> I : Integrable w μ
  have this (x) : w x * (f x - c) ^ 2 = w x * f x ^ 2 - 2 * c * (w x * f x) + c ^ 2 * w x := by ring
  simp only [this]
  --> ⊢ ∫ (x : α), w x * f x ^ 2 - 2 * c * (w x * f x) + c ^ 2 * w x ∂μ = …
  rw [integral_add (by exact (h.sq.int I).sub ((h.int I).const_mul _)) (I.const_mul _), integral_sub (h.sq.int I) ((h.int I).const_mul _)]
  --> ⊢ ∫ (a : α), w a * f a ^ 2 ∂μ - ∫ (a : α), 2 * c * (w a * f a) ∂μ + ∫ (a : α), c ^ 2 * w a ∂μ = …
  simp [integral_const_mul, hw]
end
lemma efron {w : ℝ → ℝ} (wp : ∀ x, 0 ≤ w x) (hw : ∫ x, w x = 1) (n : ℕ) : ∀ (f : (Fin n → ℝ) → ℝ) (g : Fin n → (Fin n → ℝ) → ℝ), BM f → (∀ k, BM (g k)) →
    (∀ k x t, g k (Function.update x k t) = g k x) →
    ∃ c, ∫ x, (∏ i, w (x i)) * (f x - c) ^ 2 ≤ ∑ k, ∫ x, (∏ i, w (x i)) * (f x - g k x) ^ 2 := by
  have I := integrable_of_integral_eq_one hw
  --> I : Integrable w volume
  have IP (n) : Integrable fun x : Fin n → ℝ => ∏ i, w (x i) := Integrable.fintype_prod fun _ => I
  induction n with
  --> ⊢ ∀ (f : (Fin 0 → ℝ) → ℝ) (g : Fin 0 → (Fin 0 → ℝ) → ℝ), BM f → (∀ (k : Fin 0), BM (g k)) → (∀ (k : Fin 0) (x : Fin 0 → ℝ) (t : ℝ), g k (Function.update x k t) = g k x) → ∃ c, ∫ (x : Fin 0 → ℝ), (∏ i, w (x i)) * (f x - c) ^ 2 ≤ ∑ k, ∫ (x : Fin 0 → ℝ), (∏ i, w (x i)) * (f x - g k x) ^ 2
  | zero => intro f g _ _ _; exact ⟨f 0, by
      --> f : (Fin 0 → ℝ) → ℝ;  g : Fin 0 → (Fin 0 → ℝ) → ℝ;  a✝² : BM f;  a✝¹ : ∀ (k : Fin 0), BM (g k)
      --> a✝ : ∀ (k : Fin 0) (x : Fin 0 → ℝ) (t : ℝ), g k (Function.update x k t) = g k x
      --> ⊢ ∫ (x : Fin 0 → ℝ), (∏ i, w (x i)) * (f x - f 0) ^ 2 ≤ …
      have this (x) : f x - f 0 = 0 := by rw [Subsingleton.elim x 0, sub_self]
      simp only [this]; /-> ⊢ ∫ (x : Fin 0 → ℝ), (∏ i, w (x i)) * 0 ^ 2 ≤ ∑ k, ∫ (x : Fin 0 → ℝ), (∏ i, w (x i)) * (f x - g k x) ^ 2 -/ simp⟩
  | succ n ih =>
    --> ih : ∀ (f : (Fin n → ℝ) → ℝ) (g : Fin n → (Fin n → ℝ) → ℝ), BM f → (∀ (k : Fin n), BM (g k)) → (∀ (k : Fin n) (x : Fin n → ℝ) (t : ℝ), g k (Function.update x k t) = g k x) → ∃ c, ∫ (x : Fin n → ℝ), (∏ i, w (x i)) * (f x - c) ^ 2 ≤ ∑ k, ∫ (x : Fin n → ℝ), (∏ i, w (x i)) * (f x - g k x) ^ 2
    --> ⊢ ∀ (f : (Fin (n + 1) → ℝ) → ℝ) (g : Fin (n + 1) → (Fin (n + 1) → ℝ) → ℝ), BM f → (∀ (k : Fin (n + 1)), BM (g k)) → (∀ (k : Fin (n + 1)) (x : Fin (n + 1) → ℝ) (t : ℝ), g k (Function.update x k t) = g k x) → ∃ c, ∫ (x : Fin (n + 1) → ℝ), (∏ i, w (x i)) * (f x - c) ^ 2 ≤ ∑ k, ∫ (x : Fin (n + 1) → ℝ), (∏ i, w (x i)) * (f x - g k x) ^ 2
    intro f g hf hg hu
    --> f : (Fin (n + 1) → ℝ) → ℝ;  g : Fin (n + 1) → (Fin (n + 1) → ℝ) → ℝ;  hf : BM f
    --> hg : ∀ (k : Fin (n + 1)), BM (g k)
    --> hu : ∀ (k : Fin (n + 1)) (x : Fin (n + 1) → ℝ) (t : ℝ), g k (Function.update x k t) = g k x
    let M (F : (Fin (n + 1) → ℝ) → ℝ) (y : Fin n → ℝ) := ∫ t, w t * F (Fin.cons t y)
    have mc : Measurable fun z : ℝ × (Fin n → ℝ) => (Fin.cons z.1 z.2 : Fin (n + 1) → ℝ) := Continuous.measurable (by fun_prop)
    have sl {F} (h : BM F) (y) : BM fun t => F (Fin.cons t y : Fin (n + 1) → ℝ) := h.comp (mc.comp measurable_prodMk_right)
    have bM {F} (h : BM F) : BM (M F) := by
      constructor
      --> ⊢ Measurable (M F)
      · have : M F = fun y => ∫ t, I.1.mk w t * F (Fin.cons t y) := funext fun y => integral_congr_ae (I.1.ae_eq_mk.mul (by rfl))
        rw [this]
        --> ⊢ Measurable fun y => ∫ (t : ℝ), AEStronglyMeasurable.mk w ⋯ t * F (Fin.cons t y)
        exact (StronglyMeasurable.integral_prod_left' ((I.1.measurable_mk.comp measurable_fst).mul (h.1.comp mc)).stronglyMeasurable).measurable
      --> ⊢ ∃ C, ∀ (x : Fin n → ℝ), |M F x| ≤ C
      obtain ⟨C, hC⟩ := h.2
      --> C : ℝ;  hC : ∀ (x : Fin (n + 1) → ℝ), |F x| ≤ C
      exact ⟨_, fun y => norm_integral_le_of_norm_le (I.mul_const C) (f := fun t => w t * F (Fin.cons t y)) (ae_of_all _ fun t => by
        --> y : Fin n → ℝ;  t : ℝ  ⊢ ‖w t * F (Fin.cons t y)‖ ≤ w t * C
        rw [norm_mul, norm_of_nonneg (wp t)]; /-> ⊢ w t * ‖F (Fin.cons t y)‖ ≤ w t * C -/ exact mul_le_mul_of_nonneg_left (hC _) (wp t))⟩
    have fub {F} (h : BM F) : ∫ x, (∏ i, w (x i)) * F x = ∫ y, (∏ i, w (y i)) * M F y := by
      rw [int_ins 0, Measure.volume_eq_prod, integral_prod_symm _ ((ble_ins 0 _).1 (h.int (IP _)))]
      --> ⊢ ∫ (y : Fin n → ℝ) (x : ℝ), (∏ i, w (Fin.insertNth 0 (x, y).1 (x, y).2 i)) * F (Fin.insertNth 0 (x, y).1 (x, y).2) = …
      simp only [M, ← integral_const_mul, Fin.insertNth_zero', Fin.prod_univ_succ, Fin.cons_zero, Fin.cons_succ]; congr! 4; /-> x✝¹ : Fin n → ℝ;  x✝ : ℝ  ⊢ (w x✝ * ∏ x, w (x✝¹ x)) * F (Fin.cons x✝ x✝¹) = (∏ i, w (x✝¹ i)) * (w x✝ * F (Fin.cons x✝ x✝¹)) -/ ring
    obtain ⟨c, hc⟩ := ih (M f) (fun k => M (g k.succ)) (bM hf) (fun k => bM (hg _)) (by intros; /-> k✝ : Fin n;  x✝ : Fin n → ℝ;  t✝ : ℝ  ⊢ M (g k✝.succ) (Function.update x✝ k✝ t✝) = M (g k✝.succ) x✝ -/ simp only [M, Fin.cons_update, hu])
    --> c : ℝ
    --> hc : ∫ (x : Fin n → ℝ), (∏ i, w (x i)) * (M f x - c) ^ 2 ≤ ∑ k, ∫ (x : Fin n → ℝ), (∏ i, w (x i)) * (M f x - M (g k.succ) x) ^ 2
    refine ⟨c, ?_⟩
    --> ⊢ ∫ (x : Fin (n + 1) → ℝ), (∏ i, w (x i)) * (f x - c) ^ 2 ≤ ∑ k, ∫ (x : Fin (n + 1) → ℝ), (∏ i, w (x i)) * (f x - g k x) ^ 2
    rw [Fin.sum_univ_succ]
    --> ⊢ … ≤ (∫ (x : Fin (n + 1) → ℝ), (∏ i, w (x i)) * (f x - g 0 x) ^ 2) + ∑ i, ∫ (x : Fin (n + 1) → ℝ), (∏ i, w (x i)) * (f x - g i.succ x) ^ 2
    refine le_trans ?_ (add_le_add le_rfl (hc.trans (sum_le_sum fun k _ => ?_)))
    --> ⊢ … ≤ … + ∫ (x : Fin n → ℝ), (∏ i, w (x i)) * (M f x - c) ^ 2
    · have b1 := (hf.sub (BM.const c)).sq; have b2 := (hf.sub (hg 0)).sq; have b3 := ((bM hf).sub (BM.const c)).sq
      --> b1 : BM fun x => (f x - c) ^ 2;  b2 : BM fun x => (f x - g 0 x) ^ 2;  b3 : BM fun x => (M f x - c) ^ 2
      rw [fub b1, fub b2, ← integral_add ((bM b2).int (IP _)) (b3.int (IP _))]
      --> ⊢ ∫ (y : Fin n → ℝ), (∏ i, w (y i)) * M (fun x => (f x - c) ^ 2) y ≤ ∫ (a : Fin n → ℝ), (∏ i, w (a i)) * M (fun x => (f x - g 0 x) ^ 2) a + (∏ i, w (a i)) * (M f a - c) ^ 2 ∂volume
      refine integral_mono ((bM b1).int (IP _)) (((bM b2).int (IP _)).add (b3.int (IP _))) fun y => ?_
      --> y : Fin n → ℝ
      --> ⊢ … ≤ (∏ i, w (y i)) * M (fun x => (f x - g 0 x) ^ 2) y + (∏ i, w (y i)) * (M f y - c) ^ 2
      simp only [← mul_add]; refine mul_le_mul_of_nonneg_left ?_ (prod_nonneg fun _ _ => wp _)
      --> ⊢ M (fun x => (f x - c) ^ 2) y ≤ M (fun x => (f x - g 0 x) ^ 2) y + (M f y - c) ^ 2
      obtain ⟨d, hd⟩ : ∃ d, ∀ t, g 0 (Fin.cons t y) = d := ⟨g 0 (Fin.cons 0 y), fun t => by simpa using hu 0 (Fin.cons 0 y) t⟩
      simp only [M, hd, (sl hf y).var hw]; /-> ⊢ ∫ (x : ℝ), w x * f (Fin.cons x y) ^ 2 ∂volume - 2 * c * ∫ (x : ℝ), w x * f (Fin.cons x y) ∂volume + c ^ 2 ≤ ∫ (x : ℝ), w x * f (Fin.cons x y) ^ 2 ∂volume - 2 * d * ∫ (x : ℝ), w x * f (Fin.cons x y) ∂volume + d ^ 2 + ((∫ (t : ℝ), w t * f (Fin.cons t y)) - c) ^ 2 -/ nlinarith [sq_nonneg ((∫ t, w t * f (Fin.cons t y)) - d)]
    --> k : Fin n;  x✝ : k ∈ univ
    --> ⊢ ∫ (x : Fin n → ℝ), (∏ i, w (x i)) * (M f x - M (g k.succ) x) ^ 2 ≤ ∫ (x : Fin (n + 1) → ℝ), (∏ i, w (x i)) * (f x - g k.succ x) ^ 2
    · have b1 := hf.sub (hg k.succ)
      --> b1 : BM fun x => f x - g k.succ x
      rw [fub b1.sq]
      --> ⊢ … ≤ ∫ (y : Fin n → ℝ), (∏ i, w (y i)) * M (fun x => (f x - g k.succ x) ^ 2) y
      refine integral_mono (((bM hf).sub (bM (hg _))).sq.int (IP _)) ((bM b1.sq).int (IP _)) fun y => mul_le_mul_of_nonneg_left ?_ (prod_nonneg fun _ _ => wp _)
      --> y : Fin n → ℝ  ⊢ (M f y - M (g k.succ) y) ^ 2 ≤ M (fun x => (f x - g k.succ x) ^ 2) y
      simp only [M]
      --> ⊢ ((∫ (t : ℝ), w t * f (Fin.cons t y)) - ∫ (t : ℝ), w t * g k.succ (Fin.cons t y)) ^ 2 ≤ ∫ (t : ℝ), w t * (f (Fin.cons t y) - g k.succ (Fin.cons t y)) ^ 2
      rw [← integral_sub ((sl hf y).int I) ((sl (hg _) y).int I)]; simp only [← mul_sub]
      --> ⊢ (∫ (a : ℝ), w a * (f (Fin.cons a y) - g k.succ (Fin.cons a y)) ∂volume) ^ 2 ≤ …
      have := ((sl b1 y).var hw (∫ t, w t * (f (Fin.cons t y) - g k.succ (Fin.cons t y)))).symm.trans_ge
        (integral_nonneg fun t => mul_nonneg (wp t) (sq_nonneg _))
      --> this : 0 ≤ ∫ (x : ℝ), w x * (f (Fin.cons x y) - g k.succ (Fin.cons x y)) ^ 2 ∂volume - (2 * ∫ (t : ℝ), w t * (f (Fin.cons t y) - g k.succ (Fin.cons t y))) * ∫ (x : ℝ), w x * (f (Fin.cons x y) - g k.succ (Fin.cons x y)) ∂volume + (∫ (t : ℝ), w t * (f (Fin.cons t y) - g k.succ (Fin.cons t y))) ^ 2
      nlinarith

lemma poincare {a : ℝ} (ha : 0 < a) (A) (u : NF) :
    (∫ x, gs a A x * u.v x ^ 2) - p32 (π / a) * SB (ND (1 / a) A) u ^ 2 ≤ (∫ x, gs a A x * ∑ k, u.d k x ^ 2) / (2 * a) := by
  let w (t : ℝ) := exp (-(a * t ^ 2)) / √(π / a)
  have wp (t) : 0 ≤ w t := by positivity
  have hw : ∫ t, w t = 1 := by simp only [w, integral_div, ← neg_mul, integral_gaussian]; /-> ⊢ √(π / a) / √(π / a) = 1 -/ exact div_self (by positivity)
  have IP : Integrable fun x : Fin 3 → ℝ => ∏ i, w (x i) := Integrable.fintype_prod fun _ => integrable_of_integral_eq_one hw
  let T (y : Fin 3 → ℝ) : Space := A + WithLp.toLp 2 y
  have tr (F : Space → ℝ) : ∫ x, gd (1 / a) A x * F x = ∫ y : Fin 3 → ℝ, (∏ i, w (y i)) * F (T y) := by
    rw [← integral_add_left_eq_self _ A, int_pi]; congr! 3 with y
    --> y : Fin 3 → ℝ  ⊢ gd (1 / a) A (A + WithLp.toLp 2 y) = ∏ i, w (y i)
    simp only [w, prod_div_distrib, ← exp_sum, gd, gn, mul_one_div]; rw [p32_eq (by positivity)]
    --> ⊢ rexp (-(dd A (A + WithLp.toLp 2 y) / (1 / a))) / √(π / a) ^ 3 = rexp (∑ x, -(a * y x ^ 2)) / ∏ x, √(π / a)
    simp [dd, co, ← mul_sum, mul_comm]
  have bm {F} (h : Dec F) : BM fun y => F (T y) := BM.comp ⟨h.1.measurable, h.bdd⟩ (by fun_prop)
  have bg (k) : BM fun y => u.v (T (Function.update y k 0)) := (bm u.dec_v).comp measurable_update_left
  obtain ⟨c, hc⟩ := efron wp hw 3 _ _ (bm u.dec_v) bg (by simp)
  --> c : ℝ
  --> hc : ∫ (x : Fin 3 → ℝ), (∏ i, w (x i)) * (u.v (T x) - c) ^ 2 ≤ ∑ k, ∫ (x : Fin 3 → ℝ), (∏ i, w (x i)) * (u.v (T x) - u.v (T (Function.update x k 0))) ^ 2
  have h1 (k) : 2 * a * ∫ y : Fin 3 → ℝ, (∏ i, w (y i)) * (u.v (T y) - u.v (T (Function.update y k 0))) ^ 2 ≤ ∫ x, gd (1 / a) A x * u.d k x ^ 2 := by
    have i1 := (bm (u.dec_d k)).sq.int IP; have i2 := (((bm u.dec_v).sub (bg k)).sq.int IP).const_mul (2 * a)
    --> i1 : Integrable (fun x => (∏ i, w (x i)) * u.d k (T x) ^ 2) volume
    --> i2 : Integrable (fun x => 2 * a * ((∏ i, w (x i)) * (u.v (T x) - u.v (T (Function.update x k 0))) ^ 2)) volume
    rw [tr, ← integral_const_mul, ← sub_nonneg, ← integral_sub i1 i2, int_ins k, Measure.volume_eq_prod, integral_prod_symm _ (by exact (ble_ins k _).1 (i1.sub i2))]
    --> ⊢ 0 ≤ ∫ (y : Fin 2 → ℝ) (x : ℝ), (∏ i, w (k.insertNth (x, y).1 (x, y).2 i)) * u.d k (T (k.insertNth (x, y).1 (x, y).2)) ^ 2 - 2 * a * ((∏ i, w (k.insertNth (x, y).1 (x, y).2 i)) * (u.v (T (k.insertNth (x, y).1 (x, y).2)) - u.v (T (Function.update (k.insertNth (x, y).1 (x, y).2) k 0))) ^ 2)
    refine integral_nonneg fun y => ?_
    --> y : Fin 2 → ℝ  ⊢ 0 y ≤ ∫ (x : ℝ), …
    have e (t) : T (k.insertNth t y) = T (k.insertNth 0 y) + t • EuclideanSpace.single k 1 := by
      ext j; /-> j : Fin 3  ⊢ (T (k.insertNth t y)).ofLp j = (T (k.insertNth 0 y) + t • EuclideanSpace.single k 1).ofLp j -/ induction j using Fin.succAboveCases k <;> simp [T, Fin.succAbove_ne]
    have := poin1 (a := a) (w := w) (fun t => (pd_line k (T (k.insertNth 0 y)) u.smo t).sub_const (u.f (T (k.insertNth 0 y)))) (by simp)
      (fun t => ((((hasDerivAt_pow 2 t).const_mul a).fun_neg.exp).div_const _).congr_deriv (by simp [w]; ring)) wp
    --> this : 0 ≤ ∫ (x : ℝ), w x * (pd k u.f (T (k.insertNth 0 y) + x • EuclideanSpace.single k 1) ^ 2 - 2 * a * (u.f (T (k.insertNth 0 y) + x • EuclideanSpace.single k 1) - u.f (T (k.insertNth 0 y))) ^ 2)
    refine (mul_nonneg (prod_nonneg (s := univ) fun i _ => wp (y i)) this).trans (le_of_eq ?_)
    --> ⊢ (∏ i, w (y i)) * ∫ (x : ℝ), w x * (pd k u.f (T (k.insertNth 0 y) + x • EuclideanSpace.single k 1) ^ 2 - 2 * a * (u.f (T (k.insertNth 0 y) + x • EuclideanSpace.single k 1) - u.f (T (k.insertNth 0 y))) ^ 2) = …
    rw [← integral_const_mul]; congr 1; ext t
    --> t : ℝ  ⊢ (long)
    simp only [← e, Fin.update_insertNth, Fin.prod_univ_succAbove _ k, Fin.insertNth_apply_same, Fin.insertNth_apply_succAbove, NF.d, NF.v]; /-> ⊢ (∏ i, w (y i)) * (w t * (pd k u.f (T (k.insertNth t y)) ^ 2 - 2 * a * (u.f (T (k.insertNth t y)) - u.f (T (k.insertNth 0 y))) ^ 2)) = (w t * ∏ i, w (y i)) * pd k u.f (T (k.insertNth t y)) ^ 2 - 2 * a * ((w t * ∏ i, w (y i)) * (u.f (T (k.insertNth t y)) - u.f (T (k.insertNth 0 y))) ^ 2) -/ ring
  have h2 := sum_le_sum (s := univ) fun k _ => h1 k
  --> h2 : ∑ i, 2 * a * ∫ (y : Fin 3 → ℝ), (∏ i, w (y i)) * (u.v (T y) - u.v (T (Function.update y i 0))) ^ 2 ≤ ∑ i, ∫ (x : Space), gd (1 / a) A x * u.d i x ^ 2
  rw [← mul_sum, ← integral_finset_sum (f := fun k x => gd (1 / a) A x * u.d k x ^ 2) _ fun _ _ => by dec] at h2
  --> h2 : 2 * a * ∑ i, … ≤ ∫ (a_1 : Space), ∑ i, gd (1 / a) A a_1 * u.d i a_1 ^ 2
  have hs := one_div_pos.2 ha
  --> hs : 0 < 1 / a
  rw [← tr fun x => (u.v x - c) ^ 2, BM.var ⟨u.dec_v.1.measurable, u.dec_v.bdd⟩ (gd_int hs A)] at hc
  --> hc : ∫ (x : Space), gd (1 / a) A x * u.v x ^ 2 ∂volume - 2 * c * ∫ (x : Space), gd (1 / a) A x * u.v x ∂volume + c ^ 2 ≤ …
  simp only [← mul_sum] at h2
  --> h2 : … ≤ ∫ (a_1 : Space), gd (1 / a) A a_1 * ∑ i, u.d i a_1 ^ 2
  simp only [gs_gd ha, mul_assoc, integral_const_mul, SB_eq, ND_v hs]
  --> ⊢ (p32 (π / a) * ∫ (a_1 : Space), gd (1 / a) A a_1 * u.v a_1 ^ 2) - p32 (π / a) * (∫ (x : Space), gd (1 / a) A x * u.v x) ^ 2 ≤ (p32 (π / a) * ∫ (a_1 : Space), gd (1 / a) A a_1 * ∑ k, u.d k a_1 ^ 2) / (2 * a)
  rw [← mul_sub, mul_div_assoc]; refine mul_le_mul_of_nonneg_left ?_ (p32_pos (by positivity)).le
  --> ⊢ (∫ (a_1 : Space), gd (1 / a) A a_1 * u.v a_1 ^ 2) - … ≤ (∫ (a_1 : Space), …) / (2 * a)
  rw [le_div_iff₀' (by positivity)]; refine le_trans (mul_le_mul_of_nonneg_left (le_trans ?_ hc) (by positivity)) h2
  --> ⊢ … ≤ ∫ (x : Space), gd (1 / a) A x * u.v x ^ 2 ∂volume - 2 * c * ∫ (x : Space), gd (1 / a) A x * u.v x ∂volume + c ^ 2
  nlinarith [sq_nonneg ((∫ x, gd (1 / a) A x * u.v x) - c)]

lemma divf (u : NF) (A) {φ φ' : ℝ → ℝ} (h0 : Smo fun x => φ (dd A x)) (h : ∀ t, 0 ≤ t → HasDerivAt φ (φ' t) t)
    (h1 : Tmp fun x => φ (dd A x)) (h2 : Tmp fun x => φ' (dd A x)) {F : Space → ℝ} (hF : Integrable F)
    (H : ∀ x, 2 * φ (dd A x) * u.v x * (∑ k, co k A x * u.d k x) + (3 * φ (dd A x) + 2 * dd A x * φ' (dd A x)) * u.v x ^ 2 ≤ F x) : 0 ≤ ∫ x, F x := by
  have e (k) : pd k (fun x => co k A x * φ (dd A x)) = fun x => φ (dd A x) + 2 * co k A x ^ 2 * φ' (dd A x) := by
    ext x; rw [pd_mul k x (smo_co k A) h0, pd_co, pd_comp k x (smo_dd A) (h _ (dd_nn _ _)), pd_dd]; simp; /-> x : Space  ⊢ co k A x * (φ' (dd A x) * (2 * co k A x)) = 2 * co k A x ^ 2 * φ' (dd A x) -/ ring
  have t1 (k) := (Tmp.co k A).mul h1
  --> t1 : ∀ (k : Fin 3), Tmp fun x => co k A x * φ (dd A x)
  have t2 (k) : Tmp (pd k (fun x => co k A x * φ (dd A x))) := by rw [e]; /-> ⊢ Tmp fun x => φ (dd A x) + 2 * co k A x ^ 2 * φ' (dd A x) -/ exact h1.add (Tmp.mul (by dec) h2)
  have i (k) := ((((u.mul u).d1 k).mull (t1 k)).add ((u.mul u).d0.mull (t2 k))).int (μ := volume)
  --> i : ∀ (k : Fin 3), Integrable (fun x => pd k (u.mul u).f x * (co k A x * φ (dd A x)) + (u.mul u).f x * pd k (fun x => co k A x * φ (dd A x)) x) volume
  have := sum_eq_zero (s := univ) fun k _ => ibp k (u.mul u).smo ((smo_co k A).mul h0) (u.mul u).d0 ((u.mul u).d1 k) (t1 k) (t2 k)
  --> this : ∑ x, ∫ (x_1 : Space), pd x (u.mul u).f x_1 * (co x A x_1 * φ (dd A x_1)) + (u.mul u).f x_1 * pd x (fun x_2 => co x A x_2 * φ (dd A x_2)) x_1 = 0
  rw [← this, ← integral_finset_sum _ fun k _ => i k]
  --> ⊢ ∫ (a : Space), ∑ i, (pd i (u.mul u).f a * (co i A a * φ (dd A a)) + (u.mul u).f a * pd i (fun x => co i A x * φ (dd A x)) a) ≤ ∫ (x : Space), F x
  refine integral_mono (integrable_finset_sum _ fun k _ => i k) hF fun x => le_trans (le_of_eq ?_) (H x)
  --> x : Space
  --> ⊢ ∑ i, (pd i (u.mul u).f x * (co i A x * φ (dd A x)) + (u.mul u).f x * pd i (fun x => co i A x * φ (dd A x)) x) = 2 * φ (dd A x) * u.v x * ∑ k, co k A x * u.d k x + (3 * φ (dd A x) + 2 * dd A x * φ' (dd A x)) * u.v x ^ 2
  change ∑ k, ((u.mul u).d k x * _ + (u.mul u).v x * _) = _
  --> ⊢ ∑ k, ((u.mul u).d k x * (co k A x * φ (dd A x)) + (u.mul u).v x * pd k (fun x => co k A x * φ (dd A x)) x) = …
  simp only [e, NF.mul_d, NF.mul_v]; simp only [dd, Fin.sum_univ_three]; ring
def gr (u : NF) (x : Space) : ℝ := ∑ k, u.d k x ^ 2
@[fun_prop] lemma Dec.gr (u) : Dec fun x => gr u x := by unfold _root_.gr; /-> ⊢ Dec fun x => ∑ k, u.d k x ^ 2 -/ fun_prop
lemma gr_nn (u x) : 0 ≤ gr u x := by unfold gr; positivity
lemma ims {a : ℝ} (ha : 0 < a) (A) (u : NF) : KB ((NG a A).mul u) ((NG a A).mul u) ≤ ∫ x, gs (2 * a) A x * (gr u x + 6 * a * u.v x ^ 2) := by
  rw [KB_eq, ← sub_nonneg, ← integral_sub (by dec) (by dec)]
  --> ⊢ 0 ≤ ∫ (a_1 : Space), gs (2 * a) A a_1 * (gr u a_1 + 6 * a * u.v a_1 ^ 2) - ∑ k, ((NG a A).mul u).d k a_1 * ((NG a A).mul u).d k a_1
  have t := Tmp.gs A (show 0 < 2 * a by positivity)
  --> t : Tmp fun x => gs (2 * a) A x
  refine divf u A (φ := fun t => 2 * a * exp (-(2 * a * t))) (φ' := fun t => -4 * a ^ 2 * exp (-(2 * a * t))) (by fun_prop)
    (fun t _ => ((((hasDerivAt_id' t).const_mul _).fun_neg.exp).const_mul _).congr_deriv (by ring)) ((Tmp.const _).mul t) ((Tmp.const _).mul t) (by dec) fun x => ?_
  --> x : Space
  --> ⊢ 2 * (2 * a * rexp (-(2 * a * dd A x))) * u.v x * ∑ k, co k A x * u.d k x + (3 * (2 * a * rexp (-(2 * a * dd A x))) + 2 * dd A x * (-4 * a ^ 2 * rexp (-(2 * a * dd A x)))) * u.v x ^ 2 ≤ gs (2 * a) A x * (gr u x + 6 * a * u.v x ^ 2) - ∑ k, ((NG a A).mul u).d k x * ((NG a A).mul u).d k x
  have e : exp (-(2 * a * dd A x)) = gs a A x ^ 2 := by rw [gs, ← exp_nat_mul]; /-> ⊢ rexp (-(2 * a * dd A x)) = rexp (↑2 * -(a * dd A x)) -/ ring_nf
  rw [gs, e]; simp only [NF.mul_d, NG_d ha, NG_v ha]
  --> ⊢ 2 * (2 * a * gs a A x ^ 2) * u.v x * ∑ k, co k A x * u.d k x + (3 * (2 * a * gs a A x ^ 2) + 2 * dd A x * (-4 * a ^ 2 * gs a A x ^ 2)) * u.v x ^ 2 ≤ gs a A x ^ 2 * (gr u x + 6 * a * u.v x ^ 2) - ∑ x_1, (-2 * a * co x_1 A x * gs a A x * u.v x + gs a A x * u.d x_1 x) * (-2 * a * co x_1 A x * gs a A x * u.v x + gs a A x * u.d x_1 x)
  refine le_of_sub_nonneg ((mul_nonneg (dd_nn A x) (sq_nonneg (2 * a * gs a A x * u.v x))).trans (le_of_eq ?_))
  --> ⊢ dd A x * (2 * a * gs a A x * u.v x) ^ 2 = … - (2 * (2 * a * gs a A x ^ 2) * u.v x * ∑ k, co k A x * u.d k x + (3 * (2 * a * gs a A x ^ 2) + 2 * dd A x * (-4 * a ^ 2 * gs a A x ^ 2)) * u.v x ^ 2)
  simp only [gr, dd, Fin.sum_univ_three]; ring
lemma hardy (A) (u : NF) : ∫ x, 1 / ‖x - A‖ ^ 2 * u.v x ^ 2 ≤ 4 * KB u u := by
  have t (e) (he : 0 < e) : Tmp fun x => (dd A x + e)⁻¹ := ⟨((Tmp.dd A).1.add continuous_const).inv₀ fun x => (add_pos_of_nonneg_of_pos (dd_nn A x) he).ne', 0, e⁻¹, fun x => by
    --> e : ℝ;  he : 0 < e;  x : Space  ⊢ |(fun x => (dd A x + e)⁻¹) x| ≤ e⁻¹ * (1 + ‖x‖) ^ 0
    have := dd_nn A x; rw [abs_of_pos (by positivity), pow_zero, mul_one]; /-> this : 0 ≤ dd A x  ⊢ (fun x => (dd A x + e)⁻¹) x ≤ e⁻¹ -/ exact inv_anti₀ he (by linarith)⟩
  have h1 (e) (he : 0 < e) : ∫ x, (dd A x + e)⁻¹ * u.v x ^ 2 ≤ 4 * KB u u := by
    have i := (u.dec_v.sq.mulr (t e he)).int (μ := volume)
    --> i : Integrable (fun x => (dd A x + e)⁻¹ * u.v x ^ 2) volume
    rw [KB_eq, ← integral_const_mul, ← sub_nonneg, ← integral_sub (by dec) i]
    --> ⊢ 0 ≤ ∫ (a : Space), 4 * ∑ k, u.d k a * u.d k a - (dd A a + e)⁻¹ * u.v a ^ 2
    refine divf u A (φ := fun t => 2 * (t + e)⁻¹ * (-1)) (φ' := fun t => 2 * (t + e)⁻¹ ^ 2)
      ((contDiff_const.mul (((smo_dd A).add contDiff_const).inv fun x => (add_pos_of_nonneg_of_pos (dd_nn A x) he).ne')).mul contDiff_const)
      (fun t ht => (((((hasDerivAt_id' t).add_const e).fun_inv (by positivity)).const_mul _).mul_const _).congr_deriv (by field_simp))
      (((Tmp.const _).mul (t e he)).mul (Tmp.const _)) ((Tmp.const _).mul ((t e he).pow 2)) (Integrable.sub (by dec) i) fun x => ?_
    --> x : Space
    --> ⊢ 2 * (2 * (dd A x + e)⁻¹ * -1) * u.v x * ∑ k, co k A x * u.d k x + (3 * (2 * (dd A x + e)⁻¹ * -1) + 2 * dd A x * (2 * (dd A x + e)⁻¹ ^ 2)) * u.v x ^ 2 ≤ 4 * ∑ k, u.d k x * u.d k x - (dd A x + e)⁻¹ * u.v x ^ 2
    have h := dd_nn A x
    --> h : 0 ≤ dd A x
    have h2 : dd A x * (dd A x + e)⁻¹ ^ 2 ≤ (dd A x + e)⁻¹ := by field_simp; /-> ⊢ dd A x ≤ dd A x + e -/ linarith
    generalize (dd A x + e)⁻¹ = b at h2 ⊢
    --> b : ℝ;  h2 : dd A x * b ^ 2 ≤ b
    --> ⊢ 2 * (2 * b * -1) * u.v x * ∑ k, co k A x * u.d k x + (3 * (2 * b * -1) + 2 * dd A x * (2 * b ^ 2)) * u.v x ^ 2 ≤ 4 * ∑ k, u.d k x * u.d k x - b * u.v x ^ 2
    have h3 : 0 ≤ ∑ k, (2 * u.d k x + b * co k A x * u.v x) ^ 2 := by positivity
    have h4 := mul_le_mul_of_nonneg_right h2 (sq_nonneg (u.v x))
    --> h4 : dd A x * b ^ 2 * u.v x ^ 2 ≤ b * u.v x ^ 2
    simp only [dd, Fin.sum_univ_three] at h3 h4 ⊢; linarith
  refine le_of_tendsto (x := 𝓝[>] (0:ℝ)) (tendsto_integral_filter_of_dominated_convergence _ (eventually_nhdsWithin_of_forall fun e he =>
    (u.dec_v.sq.mulr (t e he)).1.aestronglyMeasurable) (eventually_nhdsWithin_of_forall fun e (he : 0 < e) => ?_) (wt_sing (n := 2) (by norm_num) A _ u.dec_v.sq) ?_)
    (eventually_nhdsWithin_of_forall h1)
  --> e : ℝ;  he : 0 < e
  --> ⊢ ∀ᵐ (a : Space), ‖(dd A a + e)⁻¹ * u.v a ^ 2‖ ≤ (fun x => 1 / ‖x - A‖ ^ 2) a * u.v a ^ 2
  all_goals
    filter_upwards [(Set.countable_singleton A).ae_notMem volume] with x hx
    have : 0 < ‖x - A‖ := by simpa [sub_eq_zero] using hx
    rw [dd_norm, one_div]
  --> x : Space;  hx : x ∉ {A};  this : 0 < ‖x - A‖
  --> ⊢ ‖(‖x - A‖ ^ 2 + e)⁻¹ * u.v x ^ 2‖ ≤ (‖x - A‖ ^ 2)⁻¹ * u.v x ^ 2
  · rw [norm_of_nonneg (by positivity)]; gcongr; /-> ⊢ ‖x - A‖ ^ 2 ≤ ‖x - A‖ ^ 2 + e -/ linarith
  --> x : Space;  hx : x ∉ {A};  this : 0 < ‖x - A‖
  --> ⊢ Tendsto (fun n => (‖x - A‖ ^ 2 + n)⁻¹ * u.v x ^ 2) (𝓝[>] 0) (𝓝 ((‖x - A‖ ^ 2)⁻¹ * u.v x ^ 2))
  · refine ((Tendsto.inv₀ ?_ (by positivity)).mul_const _).mono_left nhdsWithin_le_nhds
    --> ⊢ Tendsto (HAdd.hAdd (‖x - A‖ ^ 2)) (𝓝 0) (𝓝 (‖x - A‖ ^ 2))
    simpa using (tendsto_id (x := 𝓝 (0:ℝ))).const_add (‖x - A‖ ^ 2)

lemma gv_psd {ι : Type*} (I : Finset ι) (c s : ι → ℝ) (P : ι → Space) (hs : ∀ i, 0 ≤ s i) {b : ℝ} (hb : 0 < b) :
    0 ≤ ∑ i ∈ I, ∑ j ∈ I, c i * c j * gv (s i + s j) b (dd (P i) (P j)) := by
  have h (i) : 0 < 1 / (2 * b) + s i := by have := hs i; /-> this : 0 ≤ s i -/ positivity
  have hp := p32_pos (show 0 < π / b by positivity)
  --> hp : 0 < p32 (π / b)
  refine (mul_nonneg hp.le (SB_nn (∑ i ∈ I, c i • ND (1 / (2 * b) + s i) (P i)))).trans (le_of_eq ?_)
  --> ⊢ p32 (π / b) * (SB (∑ i ∈ I, c i • ND (1 / (2 * b) + s i) (P i))) (∑ i ∈ I, c i • ND (1 / (2 * b) + s i) (P i)) = …
  simp only [map_sum, map_smul, LinearMap.sum_apply, LinearMap.smul_apply, smul_eq_mul, mul_sum]
  --> ⊢ ∑ x ∈ I, ∑ i ∈ I, p32 (π / b) * (c x * (c i * (SB (ND (1 / (2 * b) + s i) (P i))) (ND (1 / (2 * b) + s x) (P x)))) = …
  refine sum_congr rfl fun i _ => sum_congr rfl fun j _ => ?_
  --> i : ι;  x✝¹ : i ∈ I;  j : ι;  x✝ : j ∈ I
  --> ⊢ p32 (π / b) * (c i * (c j * (SB (ND (1 / (2 * b) + s j) (P j))) (ND (1 / (2 * b) + s i) (P i)))) = …
  have := hs i; have := hs j
  --> this✝ : 0 ≤ s i;  this : 0 ≤ s j
  simp only [SB_eq, ND_v (h _), int_gd_gd (h _) (h _), gn, gv]
  --> ⊢ p32 (π / b) * (c i * (c j * (rexp (-(dd (P i) (P j) / (1 / (2 * b) + s i + (1 / (2 * b) + s j)))) / p32 (π * (1 / (2 * b) + s i + (1 / (2 * b) + s j)))))) = c i * c j * (rexp (-(b / (1 + b * (s i + s j)) * dd (P i) (P j))) / p32 (1 + b * (s i + s j)))
  rw [show π * (1 / (2 * b) + s i + (1 / (2 * b) + s j)) = π / b * (1 + b * (s i + s j)) by field_simp; ring, p32_mul (by positivity),
    show dd (P i) (P j) / (1 / (2 * b) + s i + (1 / (2 * b) + s j)) = b / (1 + b * (s i + s j)) * dd (P i) (P j) by field_simp; /-> ⊢ dd (P i) (P j) * 2 * (1 + b * (s i + s j)) = dd (P i) (P j) * (1 + 2 * b * s i + (1 + 2 * b * s j)) -/ ring]
  --> ⊢ p32 (π / b) * (c i * (c j * (… / (p32 (π / b) * p32 (1 + b * (s i + s j)))))) = c i * c j * (rexp (-(b / (1 + b * (s i + s j)) * dd (P i) (P j))) / p32 (1 + b * (s i + s j)))
  field_simp

lemma int_gem {s t g : ℝ} (hs : 0 < s) (ht : 0 < t) (h : 0 < 1 + g * (s + t)) (P Q) :
    Integrable (fun z : Space × Space => gd s P z.1 * gd t Q z.2 * gs g z.2 z.1) ∧
    ∫ z : Space × Space, gd s P z.1 * gd t Q z.2 * gs g z.2 z.1 = gv (s + t) g (dd P Q) := by
  have h1 : 0 < 1 + g * s := by rcases le_total 0 g with k | k <;> nlinarith
  have h2 : 1 + g / (1 + g * s) * t = (1 + g * (s + t)) / (1 + g * s) := by field_simp; /-> ⊢ 1 + g * s + g * t = 1 + g * (s + t) -/ ring
  have h3 : 0 < 1 + g / (1 + g * s) * t := by rw [h2]; /-> ⊢ 0 < (1 + g * (s + t)) / (1 + g * s) -/ positivity
  have i {s a} (hs : 0 < s) (h : 0 < 1 + a * s) (P A) : Integrable fun x => gd s P x * gs a A x := by simp only [gd_gs hs h]; /-> ⊢ Integrable (fun x => gv s a (dd A P) * gd (s / (1 + a * s)) (mid 1 P (a * s) A) x) volume -/ dec
  have e (y) : ∫ x, gd s P x * gd t Q y * gs g y x = gd t Q y * gs (g / (1 + g * s)) P y / p32 (1 + g * s) := by
    simp only [mul_right_comm _ (gd t Q y), integral_mul_const, int_gd_gs hs h1]; rw [gv, gs, dd_comm]; /-> ⊢ rexp (-(g / (1 + g * s) * dd P y)) / p32 (1 + g * s) * gd t Q y = gd t Q y * rexp (-(g / (1 + g * s) * dd P y)) / p32 (1 + g * s) -/ ring
  have I : Integrable (fun z : Space × Space => gd s P z.1 * gd t Q z.2 * gs g z.2 z.1) := by
    rw [Measure.volume_eq_prod, integrable_prod_iff' (Measurable.aestronglyMeasurable (by simp only [gd, gn, gs, dd_norm]; /-> ⊢ Measurable fun z => rexp (-(‖z.1 - P‖ ^ 2 / s)) / p32 (π * s) * (rexp (-(‖z.2 - Q‖ ^ 2 / t)) / p32 (π * t)) * rexp (-(g * ‖z.1 - z.2‖ ^ 2)) -/ fun_prop))]
    --> ⊢ (∀ᵐ (y : Space), Integrable (fun x => gd s P (x, y).1 * gd t Q (x, y).2 * gs g (x, y).2 (x, y).1) volume) ∧ Integrable (fun y => ∫ (x : Space), ‖gd s P (x, y).1 * gd t Q (x, y).2 * gs g (x, y).2 (x, y).1‖) volume
    refine ⟨ae_of_all _ fun y => by simpa only [mul_right_comm _ (gd t Q y)] using (i hs h1 P y).mul_const (gd t Q y), ?_⟩
    --> ⊢ Integrable (fun y => ∫ (x : Space), ‖gd s P (x, y).1 * gd t Q (x, y).2 * gs g (x, y).2 (x, y).1‖) volume
    refine ((i ht h3 Q P).div_const (p32 (1 + g * s))).congr (ae_of_all _ fun y => (e y).symm.trans ?_)
    --> y : Space  ⊢ ∫ (x : Space), gd s P x * gd t Q y * gs g y x = … y
    congr 1; ext x; /-> x : Space  ⊢ gd s P x * gd t Q y * gs g y x = ‖gd s P (x, y).1 * gd t Q (x, y).2 * gs g (x, y).2 (x, y).1‖ -/ exact (norm_of_nonneg (mul_pos (mul_pos (gn_pos hs _) (gn_pos ht _)) (gs_pos _ _ _)).le).symm
  refine ⟨I, ?_⟩
  --> ⊢ ∫ (z : Space × Space), gd s P z.1 * gd t Q z.2 * gs g z.2 z.1 = gv (s + t) g (dd P Q)
  rw [Measure.volume_eq_prod, integral_prod_symm _ I]
  --> ⊢ ∫ (y : Space) (x : Space), gd s P (x, y).1 * gd t Q (x, y).2 * gs g (x, y).2 (x, y).1 = gv (s + t) g (dd P Q)
  simp only [e, integral_div, int_gd_gs ht h3, gv]
  --> ⊢ rexp (-(g / (1 + g * s) / (1 + g / (1 + g * s) * t) * dd P Q)) / p32 (1 + g / (1 + g * s) * t) / p32 (1 + g * s) = rexp (-(g / (1 + g * (s + t)) * dd P Q)) / p32 (1 + g * (s + t))
  rw [div_div (exp _), ← p32_mul h3.le, h2]; /-> ⊢ rexp (-(g / (1 + g * s) / ((1 + g * (s + t)) / (1 + g * s)) * dd P Q)) / p32 ((1 + g * (s + t)) / (1 + g * s) * (1 + g * s)) = … -/ congr 2 <;> field_simp

lemma taylor_exp (K : ℕ) (hK : 0 < K) {z h : ℝ} (hz : |z| ≤ h) :
    |exp z - ∑ n ∈ range K, z ^ n / n.factorial| ≤ (2 / K.factorial + h ^ 4) * h ^ K * exp h := by
  have h0 := (abs_nonneg z).trans hz
  --> h0 : 0 ≤ h
  rcases le_total h 1 with k | k
  --> k : h ≤ 1
  · have := Complex.exp_bound' (x := z) (n := K) (by
      --> ⊢ ‖↑z‖ / ↑K.succ ≤ 1 / 2
      have : (1:ℝ) ≤ K := by exact_mod_cast hK
      rw [div_le_iff₀ (by positivity)]; simp; /-> ⊢ |z| ≤ 2⁻¹ * (↑K + 1) -/ linarith)
    --> this : ‖Complex.exp ↑z - ∑ m ∈ range K, ↑z ^ m / ↑m.factorial‖ ≤ ‖↑z‖ ^ K / ↑K.factorial * 2
    norm_cast at this
    --> this : ‖rexp z - ∑ i ∈ range K, z ^ i / ↑i.factorial‖ ≤ ‖z‖ ^ K / ↑K.factorial * 2
    calc _ ≤ _ := this
      _ = (2 / K.factorial + 0) * |z| ^ K * 1 := by simp; /-> ⊢ |z| ^ K / ↑K.factorial * 2 = 2 / ↑K.factorial * |z| ^ K -/ ring
      _ ≤ _ := by gcongr; positivity; /-> ⊢ 1 ≤ rexp h -/ exact one_le_exp h0
  --> k : 1 ≤ h
  · have := Complex.norm_exp_sub_sum_le_norm_mul_exp z K
    --> this : ‖Complex.exp ↑z - ∑ m ∈ range K, ↑z ^ m / ↑m.factorial‖ ≤ ‖↑z‖ ^ K * rexp ‖↑z‖
    norm_cast at this
    --> this : ‖rexp z - ∑ i ∈ range K, z ^ i / ↑i.factorial‖ ≤ ‖z‖ ^ K * rexp ‖z‖
    calc _ ≤ _ := this
      _ = (0 + 1 ^ 4) * |z| ^ K * exp |z| := by simp
      _ ≤ _ := by gcongr; /-> ⊢ 0 ≤ 2 / ↑K.factorial -/ positivity
lemma taylor_exp' (K : ℕ) (hK : 0 < K) {d h : ℝ} (hz : |d| ≤ h) (m x : ℝ) :
    |exp (-(m * (x + d))) - ∑ n ∈ range K, (-m) ^ n / n.factorial * exp (-(m * x)) * d ^ n| ≤ (2 / K.factorial + (|m| * h) ^ 4) * (|m| * h) ^ K * exp (|m| * h - m * x) := by
  have := mul_le_mul_of_nonneg_right (taylor_exp K hK (z := -m * d) (h := |m| * h) (by rw [abs_mul, abs_neg]; gcongr)) (abs_nonneg (exp (-(m * x))))
  --> this : |rexp (-m * d) - ∑ n ∈ range K, (-m * d) ^ n / ↑n.factorial| * |rexp (-(m * x))| ≤ (2 / ↑K.factorial + (|m| * h) ^ 4) * (|m| * h) ^ K * rexp (|m| * h) * |rexp (-(m * x))|
  rw [← abs_mul, abs_exp, sub_mul, mul_assoc _ (exp _), ← exp_add, ← exp_add, sum_mul] at this
  --> this : |rexp (-m * d + -(m * x)) - ∑ i ∈ range K, (-m * d) ^ i / ↑i.factorial * rexp (-(m * x))| ≤ … * rexp (|m| * h + -(m * x))
  refine le_trans (le_of_eq ?_) this
  --> ⊢ … = |rexp (-m * d + -(m * x)) - ∑ i ∈ range K, (-m * d) ^ i / ↑i.factorial * rexp (-(m * x))|
  congr 2; /-> ⊢ rexp (-(m * (x + d))) = rexp (-m * d + -(m * x)) -/ · ring_nf
  --> ⊢ ∑ n ∈ range K, (-m) ^ n / ↑n.factorial * rexp (-(m * x)) * d ^ n = ∑ i ∈ range K, (-m * d) ^ i / ↑i.factorial * rexp (-(m * x))
  exact sum_congr rfl fun n _ => by rw [mul_pow]; /-> n : ℕ;  x✝ : n ∈ range K  ⊢ (-m) ^ n / ↑n.factorial * rexp (-(m * x)) * d ^ n = (-m) ^ n * d ^ n / ↑n.factorial * rexp (-(m * x)) -/ ring
end
end

section
open MeasureTheory Finset Real Filter Topology
noncomputable section

abbrev Cfg := ℕ → Bool
abbrev Vec := Cfg → ℝ
def fl (i : ℕ) (S : Cfg) : Cfg := fun j => if j = i then !S j else S j
def oc (S : Cfg) (i : ℕ) : ℝ := if S i then 1 else 0
def sg (i : ℕ) (S : Cfg) : ℝ := ∏ j ∈ range i, (1 - 2 * oc S j)
lemma oc01 (S i) : oc S i = 0 ∨ oc S i = 1 := by unfold oc; /-> ⊢ (if S i = true then 1 else 0) = 0 ∨ (if S i = true then 1 else 0) = 1 -/ split_ifs <;> simp
lemma oc_fl (S i j) : oc (fl i S) j = if j = i then 1 - oc S j else oc S j := by
  unfold oc fl; /-> ⊢ (if (if j = i then !S j else S j) = true then 1 else 0) = if j = i then 1 - if S j = true then 1 else 0 else if S j = true then 1 else 0 -/ by_cases h : j = i <;> cases S j <;> simp [h]
@[simp] lemma fl_fl (S i) : fl i (fl i S) = S := by ext j; /-> j : ℕ  ⊢ fl i (fl i S) j = S j -/ by_cases h : j = i <;> simp [fl, h]
lemma fl_comm (S i j) : fl i (fl j S) = fl j (fl i S) := by ext k; unfold fl; /-> k : ℕ  ⊢ (if k = i then !if k = j then !S k else S k else if k = j then !S k else S k) = if k = j then !if k = i then !S k else S k else if k = i then !S k else S k -/ split_ifs <;> rfl
lemma sg_fl (S i j) : sg j (fl i S) = if i < j then - sg j S else sg j S := by
  induction j with
  --> ⊢ sg 0 (fl i S) = if i < 0 then -sg 0 S else sg 0 S
  | zero => simp [sg]
  --> ih : sg j (fl i S) = if i < j then -sg j S else sg j S
  --> ⊢ sg (j + 1) (fl i S) = if i < j + 1 then -sg (j + 1) S else sg (j + 1) S
  | succ j ih => simp only [sg, prod_range_succ] at ih ⊢; rw [ih, oc_fl]; /-> ih : ∏ j ∈ range j, (1 - 2 * oc (fl i S) j) = if i < j then -∏ j ∈ range j, (1 - 2 * oc S j) else ∏ j ∈ range j, (1 - 2 * oc S j)  ⊢ (if i < j then -∏ j ∈ range j, (1 - 2 * oc S j) else ∏ j ∈ range j, (1 - 2 * oc S j)) * (1 - 2 * if j = i then 1 - oc S j else oc S j) = if i < j + 1 then -((∏ j ∈ range j, (1 - 2 * oc S j)) * (1 - 2 * oc S j)) else (∏ j ∈ range j, (1 - 2 * oc S j)) * (1 - 2 * oc S j) -/ split_ifs <;> first | omega | ring
lemma sg_pm (S i) : sg i S = 1 ∨ sg i S = -1 := by
  rw [← mul_self_eq_one_iff, sg, ← prod_mul_distrib]; /-> ⊢ ∏ x ∈ range i, (1 - 2 * oc S x) * (1 - 2 * oc S x) = 1 -/ exact prod_eq_one fun j _ => by rcases oc01 S j with h | h <;> norm_num [h]
def an (i : ℕ) : Vec →ₗ[ℝ] Vec := ⟨⟨fun ψ S => (1 - oc S i) * sg i S * ψ (fl i S), by intros; ext; simp [mul_add]⟩, by intros; ext; simp; /-> m✝ : ℝ;  x✝¹ : Vec;  x✝ : Cfg  ⊢ (1 - oc x✝ i) * sg i x✝ * (m✝ * x✝¹ (fl i x✝)) = m✝ * ((1 - oc x✝ i) * sg i x✝ * x✝¹ (fl i x✝)) -/ ring⟩
def cr (i : ℕ) : Vec →ₗ[ℝ] Vec := ⟨⟨fun ψ S => oc S i * sg i S * ψ (fl i S), by intros; ext; simp [mul_add]⟩, by intros; ext; simp; /-> m✝ : ℝ;  x✝¹ : Vec;  x✝ : Cfg  ⊢ oc x✝ i * sg i x✝ * (m✝ * x✝¹ (fl i x✝)) = m✝ * (oc x✝ i * sg i x✝ * x✝¹ (fl i x✝)) -/ ring⟩
lemma an_eq (i ψ S) : an i ψ S = (1 - oc S i) * sg i S * ψ (fl i S) := rfl
lemma cr_eq (i ψ S) : cr i ψ S = oc S i * sg i S * ψ (fl i S) := rfl
lemma an_an (i j ψ) : an i (an j ψ) = - an j (an i ψ) := by
  ext S; simp only [Pi.neg_apply, an_eq, oc_fl, sg_fl, fl_comm S j i]
  --> S : Cfg
  --> ⊢ (1 - oc S i) * sg i S * (((1 - if j = i then 1 - oc S j else oc S j) * if i < j then -sg j S else sg j S) * ψ (fl i (fl j S))) = -((1 - oc S j) * sg j S * (((1 - if i = j then 1 - oc S i else oc S i) * if j < i then -sg i S else sg i S) * ψ (fl i (fl j S))))
  split_ifs <;> first | omega | ring1 | (subst j; rcases oc01 S i with h | h <;> simp [h])
lemma cr_cr (i j ψ) : cr i (cr j ψ) = - cr j (cr i ψ) := by
  ext S; simp only [Pi.neg_apply, cr_eq, oc_fl, sg_fl, fl_comm S j i]
  --> S : Cfg
  --> ⊢ oc S i * sg i S * (((if j = i then 1 - oc S j else oc S j) * if i < j then -sg j S else sg j S) * ψ (fl i (fl j S))) = -(oc S j * sg j S * (((if i = j then 1 - oc S i else oc S i) * if j < i then -sg i S else sg i S) * ψ (fl i (fl j S))))
  split_ifs <;> first | omega | ring1 | (subst j; rcases oc01 S i with h | h <;> simp [h])
lemma an_cr (i j ψ) : an i (cr j ψ) = (if i = j then ψ else 0) - cr j (an i ψ) := by
  ext S; simp only [Pi.sub_apply, cr_eq, an_eq, oc_fl, sg_fl, fl_comm S j i, ite_apply, Pi.zero_apply]
  --> S : Cfg
  --> ⊢ (1 - oc S i) * sg i S * (((if j = i then 1 - oc S j else oc S j) * if i < j then -sg j S else sg j S) * ψ (fl i (fl j S))) = (if i = j then ψ S else 0) - oc S j * sg j S * (((1 - if i = j then 1 - oc S i else oc S i) * if j < i then -sg i S else sg i S) * ψ (fl i (fl j S)))
  split_ifs <;> first | omega | ring1 | (subst j; rcases oc01 S i with h | h <;> rcases sg_pm S i with k | k <;> simp [h, k])
lemma cr_an (i ψ S) : cr i (an i ψ) S = oc S i * ψ S := by
  rcases oc01 S i with h | h <;> rcases sg_pm S i with k | k <;> simp [cr_eq, an_eq, oc_fl, sg_fl, h, k]
lemma an_self (i ψ) : an i (an i ψ) = 0 := by ext S; have := congrFun (an_an i i ψ) S; simp at this ⊢; /-> S : Cfg;  this : (an i) ((an i) ψ) S = -(an i) ((an i) ψ) S  ⊢ (an i) ((an i) ψ) S = 0 -/ linarith

def md (σ : Fin 2) (p : ℕ) : ℕ := if p < 14 then 14 * σ + p else 2 * p + σ
@[simp] lemma md_inj {σ τ p q} : md σ p = md τ q ↔ σ = τ ∧ p = q := by unfold md; /-> ⊢ ((if p < 14 then 14 * ↑σ + p else 2 * p + ↑σ) = if q < 14 then 14 * ↑τ + q else 2 * q + ↑τ) ↔ σ = τ ∧ p = q -/ split_ifs <;> omega
def modes (M : ℕ) : Finset ℕ := (univ ×ˢ range M).image fun z => md z.1 z.2
def Om (M : ℕ) : Finset Cfg := open Classical in (modes M).powerset.image fun T i => decide (i ∈ T)
lemma mem_Om {M S} : S ∈ Om M ↔ ∀ i, S i → ∃ σ p, p < M ∧ md σ p = i := by
  have h (i) : i ∈ modes M ↔ ∃ σ p, p < M ∧ md σ p = i := by simp [modes, -Fin.exists_fin_two]
  simp only [← h, Om, mem_image, mem_powerset]; constructor
  --> ⊢ (∃ a ⊆ modes M, (fun i => decide (i ∈ a)) = S) → ∀ (i : ℕ), S i = true → i ∈ modes M
  · rintro ⟨T, hT, rfl⟩ i hi; /-> T : Finset ℕ;  hT : T ⊆ modes M;  i : ℕ;  hi : (fun i => decide (i ∈ T)) i = true -/ exact hT (by simpa using hi)
  --> ⊢ (∀ (i : ℕ), S i = true → i ∈ modes M) → ∃ a ⊆ modes M, (fun i => decide (i ∈ a)) = S
  · intro k; /-> k : ∀ (i : ℕ), S i = true → i ∈ modes M -/ exact ⟨(modes M).filter fun i => S i, filter_subset _ _, by ext i; /-> i : ℕ  ⊢ decide (i ∈ {i ∈ modes M | S i = true}) = S i -/ simpa using k i⟩
def vac : Cfg := fun _ => false
lemma vac_mem (M) : vac ∈ Om M := by simp [mem_Om, vac]
lemma fl_mem {M p} (h : p < M) (σ) {S} (hS : S ∈ Om M) : fl (md σ p) S ∈ Om M := by
  rw [mem_Om] at *; intro i; unfold fl; split_ifs with k
  --> hS : ∀ (i : ℕ), S i = true → ∃ σ, ∃ p < M, md σ p = i;  i : ℕ;  k : i = md σ p
  --> ⊢ (!S i) = true → ∃ σ, ∃ p < M, md σ p = i
  · exact fun _ => ⟨σ, p, h, k.symm⟩
  --> hS : ∀ (i : ℕ), S i = true → ∃ σ, ∃ p < M, md σ p = i;  i : ℕ;  k : ¬i = md σ p
  --> ⊢ S i = true → ∃ σ, ∃ p < M, md σ p = i
  · exact hS i
lemma sum_fl {M p} (h : p < M) (σ) (F : Cfg → ℝ) : ∑ S ∈ Om M, F S = ∑ S ∈ Om M, F (fl (md σ p) S) :=
  sum_nbij' (fl (md σ p)) (fl (md σ p)) (fun _ => fl_mem h σ) (fun _ => fl_mem h σ) (by simp) (by simp) (by simp)
def ip (M : ℕ) : Vec →ₗ[ℝ] Vec →ₗ[ℝ] ℝ := LinearMap.mk₂ ℝ (fun ψ φ => ∑ S ∈ Om M, ψ S * φ S)
  (by simp [add_mul, sum_add_distrib]) (by simp [mul_sum, mul_assoc]) (by simp [mul_add, sum_add_distrib]) (by simp [mul_sum, mul_left_comm])
lemma ip_eq (M ψ φ) : ip M ψ φ = ∑ S ∈ Om M, ψ S * φ S := rfl
lemma ip_comm (M ψ φ) : ip M ψ φ = ip M φ ψ := by simp [ip_eq, mul_comm]
lemma ip_nn (M ψ) : 0 ≤ ip M ψ ψ := by rw [ip_eq]; /-> ⊢ 0 ≤ ∑ S ∈ Om M, ψ S * ψ S -/ exact sum_nonneg fun S _ => mul_self_nonneg (ψ S)
lemma ip_cr {M p} (h : p < M) (σ ψ φ) : ip M ψ (cr (md σ p) φ) = ip M (an (md σ p) ψ) φ := by
  rw [ip_eq, sum_fl h σ, ip_eq]; refine sum_congr rfl fun S _ => ?_
  --> S : Cfg;  x✝ : S ∈ Om M
  --> ⊢ ψ (fl (md σ p) S) * (cr (md σ p)) φ (fl (md σ p) S) = (an (md σ p)) ψ S * φ S
  simp [cr_eq, an_eq, oc_fl, sg_fl]; /-> ⊢ ψ (fl (md σ p) S) * ((1 - oc S (md σ p)) * sg (md σ p) S * φ S) = (1 - oc S (md σ p)) * sg (md σ p) S * ψ (fl (md σ p) S) * φ S -/ ring
lemma ip_cr' {M p} (h : p < M) (σ ψ φ) : ip M (cr (md σ p) φ) ψ = ip M φ (an (md σ p) ψ) := by rw [ip_comm, ip_cr h, ip_comm]
def Numb (M : ℕ) (ψ : Vec) (r : Fin 2 → ℝ) : Prop := ∀ S, ψ S ≠ 0 → ∀ σ, ∑ p ∈ range M, oc S (md σ p) = r σ
lemma num_fl {M p} (hp : p < M) {σ S} (h : oc S (md σ p) = 0) (τ) :
    ∑ q ∈ range M, oc (fl (md σ p) S) (md τ q) = ∑ q ∈ range M, oc S (md τ q) + if τ = σ then 1 else 0 := by
  have this (q) : oc (fl (md σ p) S) (md τ q) = oc S (md τ q) + if q = p then if τ = σ then 1 else 0 else 0 := by
    rw [oc_fl]; /-> ⊢ (if md τ q = md σ p then 1 - oc S (md τ q) else oc S (md τ q)) = … -/ by_cases a : q = p <;> by_cases b : τ = σ <;> simp [a, b, h]
  simp [this, sum_add_distrib, hp]
lemma an_ne {i ψ S} (h : an i ψ S ≠ 0) : oc S i = 0 ∧ ψ (fl i S) ≠ 0 := by
  rw [an_eq] at h; /-> h : (1 - oc S i) * sg i S * ψ (fl i S) ≠ 0 -/ exact ⟨(oc01 S i).resolve_right fun k => by simp [k] at h, right_ne_zero_of_mul h⟩

def AA {n : ℕ} (v : Fin n → ℕ) : Module.End ℝ Vec := (List.ofFn fun i => an (v i)).prod
lemma AA_zero (v : Fin 0 → ℕ) (ψ) : AA v ψ = ψ := by simp [AA]
lemma AA_succ {n} (v : Fin (n + 1) → ℕ) (ψ) : AA v ψ = an (v 0) (AA (Fin.tail v) ψ) := by simp [AA, List.ofFn_succ, Fin.tail]
lemma AA_swap {n} (v : Fin n → ℕ) {i j} (h : i ≠ j) : AA (v ∘ Equiv.swap i j) = - AA v := by
  let f : (ℕ →₀ ℝ) →ₗ[ℝ] Module.End ℝ Vec := Finsupp.linearCombination ℝ an
  have h1 (x y ψ) : f x (f y ψ) + f y (f x ψ) = 0 := by
    simp only [f, Finsupp.linearCombination_apply, Finsupp.sum, LinearMap.sum_apply, LinearMap.smul_apply, map_sum, map_smul, smul_sum]
    --> ⊢ ∑ x_1 ∈ y.support, ∑ x_2 ∈ x.support, y x_1 • x x_2 • (an x_2) ((an x_1) ψ) + ∑ x_1 ∈ x.support, ∑ x_2 ∈ y.support, x x_1 • y x_2 • (an x_2) ((an x_1) ψ) = 0
    rw [sum_comm]; simp only [← sum_add_distrib]
    --> ⊢ ∑ x_1 ∈ x.support, ∑ x_2 ∈ y.support, (y x_2 • x x_1 • (an x_1) ((an x_2) ψ) + …) = 0
    exact sum_eq_zero fun a _ => sum_eq_zero fun b _ => by rw [an_an]; /-> a : ℕ;  x✝¹ : a ∈ x.support;  b : ℕ;  x✝ : b ∈ y.support  ⊢ y b • x a • -(an b) ((an a) ψ) + x a • y b • (an b) ((an a) ψ) = 0 -/ module
  let L := ExteriorAlgebra.lift ℝ ⟨f, fun x => by ext ψ S; /-> x : ℕ →₀ ℝ;  ψ : Vec;  S : Cfg  ⊢ (f x * f x) ψ S = 0 ψ S -/ simpa using congrFun (h1 x x ψ) S⟩
  have this (v : Fin n → ℕ) : AA v = L (ExteriorAlgebra.ιMulti ℝ n fun i => Finsupp.single (v i) 1) := by
    simp [ExteriorAlgebra.ιMulti_apply, map_list_prod, AA, L, f, Function.comp_def]
  rw [this, this, ← map_neg, ← AlternatingMap.map_swap _ _ h]; /-> ⊢ L ((ExteriorAlgebra.ιMulti ℝ n) fun i_1 => fun₀ | (v ∘ ⇑(Equiv.swap i j)) i_1 => 1) = L ((ExteriorAlgebra.ιMulti ℝ n) ((fun i => fun₀ | v i => 1) ∘ ⇑(Equiv.swap i j))) -/ rfl
lemma AA_comm (i j : ℕ) (ψ) {n} (v : Fin n → ℕ) : AA v (cr i (an j ψ)) = cr i (an j (AA v ψ)) + ∑ k, if v k = i then AA (Function.update v k j) ψ else 0 := by
  induction n with
  --> v : Fin 0 → ℕ
  | zero => simp [AA_zero]
  | succ n ih =>
    --> ih : ∀ (v : Fin n → ℕ), (AA v) ((cr i) ((an j) ψ)) = (cr i) ((an j) ((AA v) ψ)) + ∑ k, if v k = i then (AA (Function.update v k j)) ψ else 0
    --> v : Fin (n + 1) → ℕ
    simp only [AA_succ, ih, map_add, map_sum, an_cr, Fin.sum_univ_succ, Fin.tail_update_zero, Fin.tail_update_succ, Function.update_self,
      Function.update_of_ne (Fin.succ_ne_zero _).symm, an_an j (v 0), map_neg, apply_ite (an (v 0)), map_zero]
    --> ⊢ ((if v 0 = i then (an j) ((AA (Fin.tail v)) ψ) else 0) - (cr i) ((an (v 0)) ((an j) ((AA (Fin.tail v)) ψ))) + ∑ x, if Fin.tail v x = i then (an (v 0)) ((AA (Function.update (Fin.tail v) x j)) ψ) else 0) = -(cr i) ((an (v 0)) ((an j) ((AA (Fin.tail v)) ψ))) + ((if v 0 = i then (an j) ((AA (Fin.tail v)) ψ) else 0) + ∑ x, if v x.succ = i then (an (v 0)) ((AA (Function.update (Fin.tail v) x j)) ψ) else 0)
    simp only [Fin.tail]; /-> ⊢ (… + …) = -(cr i) ((an (v 0)) ((an j) ((AA (Fin.tail v)) ψ))) + ((if v 0 = i then (an j) ((AA (Fin.tail v)) ψ) else 0) + ∑ x, if v x.succ = i then (an (v 0)) ((AA (Function.update (Fin.tail v) x j)) ψ) else 0) -/ abel
lemma AA_one (i j : ℕ) (ψ) {n} (v : Fin n → ℕ) : AA v (cr i (an j ψ)) vac = ∑ k, if v k = i then AA (Function.update v k j) ψ vac else 0 := by
  rw [AA_comm]; /-> ⊢ ((cr i) ((an j) ((AA v) ψ)) + ∑ k, if v k = i then (AA (Function.update v k j)) ψ else 0) vac = … -/ simp [cr_eq, oc, vac, ite_apply]
lemma AA_two (i j r s : ℕ) (ψ) {n} (v : Fin n → ℕ) : AA v (cr i (cr j (an s (an r ψ)))) vac =
    ∑ k, ∑ l ∈ univ.erase k, if v k = i then if v l = j then AA (Function.update (Function.update v k r) l s) ψ vac else 0 else 0 := by
  have : cr i (cr j (an s (an r ψ))) = cr i (an r (cr j (an s ψ))) - (if r = j then (1:ℝ) else 0) • cr i (an s ψ) := by
    rw [an_cr, an_an s]; /-> ⊢ (cr i) ((cr j) (-(an r) ((an s) ψ))) = (cr i) ((if r = j then (an s) ψ else 0) - (cr j) ((an r) ((an s) ψ))) - … -/ split_ifs <;> simp
  rw [this]; simp only [map_sub, map_smul, Pi.sub_apply, Pi.smul_apply, smul_eq_mul, AA_one, mul_sum, ← sum_sub_distrib]
  --> ⊢ ∑ x, ((if v x = i then ∑ k, if Function.update v x r k = j then (AA (Function.update (Function.update v x r) k s)) ψ vac else 0 else 0) - (if r = j then 1 else 0) * if v x = i then (AA (Function.update v x s)) ψ vac else 0) = …
  refine sum_congr rfl fun k _ => ?_
  --> k : Fin n;  x✝ : k ∈ univ
  --> ⊢ ((if v k = i then ∑ k_1, if Function.update v k r k_1 = j then (AA (Function.update (Function.update v k r) k_1 s)) ψ vac else 0 else 0) - (if r = j then 1 else 0) * if v k = i then (AA (Function.update v k s)) ψ vac else 0) = …
  by_cases h : v k = i
  --> h : v k = i
  · simp only [if_pos h]; rw [← add_sum_erase _ _ (mem_univ k)]
    --> ⊢ ((if Function.update v k r k = j then (AA (Function.update (Function.update v k r) k s)) ψ vac else 0) + ∑ x ∈ univ.erase k, if Function.update v k r x = j then (AA (Function.update (Function.update v k r) x s)) ψ vac else 0) - (if r = j then 1 else 0) * (AA (Function.update v k s)) ψ vac = ∑ x ∈ univ.erase k, if v x = j then (AA (Function.update (Function.update v k r) x s)) ψ vac else 0
    simp only [Function.update_self, Function.update_idem, ite_mul, one_mul, zero_mul, add_sub_cancel_left]
    --> ⊢ (∑ x ∈ univ.erase k, …) = …
    exact sum_congr rfl fun l hl => by rw [Function.update_of_ne (ne_of_mem_erase hl)]
  --> h : ¬v k = i
  · simp [h]
def mv {n M : ℕ} (sp : Fin n → Fin 2) (l : Fin n → Fin M) : Fin n → ℕ := fun k => md (sp k) (l k)
def cnt {n : ℕ} (sp : Fin n → Fin 2) (σ : Fin 2) : ℝ := ∑ k, if σ = sp k then 1 else 0
lemma AA_iso (M : ℕ) {n} (sp : Fin n → Fin 2) (r : Fin 2 → ℝ) (hr : ∀ σ, 0 ≤ r σ) : ∃ K > 0, ∀ ψ, Numb M ψ (fun σ => r σ + cnt sp σ) →
    (∀ l : Fin n → Fin M, Numb M (AA (mv sp l) ψ) r) ∧ ∀ φ, ∑ l : Fin n → Fin M, ip M (AA (mv sp l) ψ) (AA (mv sp l) φ) = K * ip M ψ φ := by
  induction n generalizing r with
  --> sp : Fin 0 → Fin 2
  --> ⊢ ∃ K > 0, ∀ (ψ : Vec), (Numb M ψ fun σ => r σ + cnt sp σ) → (∀ (l : Fin 0 → Fin M), Numb M ((AA (mv sp l)) ψ) r) ∧ …
  | zero => exact ⟨1, one_pos, fun ψ h => by simpa [AA_zero, cnt] using h⟩
  | succ n ih =>
    --> ih : ∀ (sp : Fin n → Fin 2) (r : Fin 2 → ℝ), (∀ (σ : Fin 2), 0 ≤ r σ) → ∃ K > 0, ∀ (ψ : Vec), (Numb M ψ fun σ => r σ + cnt sp σ) → (∀ (l : Fin n → Fin M), Numb M ((AA (mv sp l)) ψ) r) ∧ ∀ (φ : Vec), ∑ l, ((ip M) ((AA (mv sp l)) ψ)) ((AA (mv sp l)) φ) = K * ((ip M) ψ) φ
    --> sp : Fin (n + 1) → Fin 2
    --> ⊢ ∃ K > 0, ∀ (ψ : Vec), (Numb M ψ fun σ => r σ + cnt sp σ) → (∀ (l : Fin (n + 1) → Fin M), Numb M ((AA (mv sp l)) ψ) r) ∧ …
    obtain ⟨K, hK, H⟩ := ih (Fin.tail sp) (fun σ => r σ + if σ = sp 0 then 1 else 0) fun σ => by have := hr σ; /-> σ : Fin 2;  this : 0 ≤ r σ  ⊢ 0 ≤ r σ + if σ = sp 0 then 1 else 0 -/ positivity
    --> K : ℝ;  hK : K > 0
    --> H : ∀ (ψ : Vec), (Numb M ψ fun σ => (r σ + if σ = sp 0 then 1 else 0) + cnt (Fin.tail sp) σ) → (∀ (l : Fin n → Fin M), Numb M ((AA (mv (Fin.tail sp) l)) ψ) fun σ => r σ + if σ = sp 0 then 1 else 0) ∧ ∀ (φ : Vec), ∑ l, ((ip M) ((AA (mv (Fin.tail sp) l)) ψ)) ((AA (mv (Fin.tail sp) l)) φ) = K * ((ip M) ψ) φ
    refine ⟨(r (sp 0) + 1) * K, by have := hr (sp 0); positivity, fun ψ h => ?_⟩
    --> ψ : Vec;  h : Numb M ψ fun σ => r σ + cnt sp σ
    --> ⊢ … ∧ ∀ (φ : Vec), … = (r (sp 0) + 1) * K * ((ip M) ψ) φ
    obtain ⟨h1, h2⟩ := H ψ (by simp only [cnt, Fin.sum_univ_succ, add_assoc] at h ⊢; /-> h : Numb M ψ fun σ => r σ + ((if σ = sp 0 then 1 else 0) + ∑ i, if σ = sp i.succ then 1 else 0)  ⊢ Numb M ψ fun σ => r σ + ((if σ = sp 0 then 1 else 0) + ∑ k, if σ = Fin.tail sp k then 1 else 0) -/ exact h)
    --> h1 : ∀ (l : Fin n → Fin M), Numb M ((AA (mv (Fin.tail sp) l)) ψ) fun σ => r σ + if σ = sp 0 then 1 else 0
    --> h2 : ∀ (φ : Vec), ∑ l, ((ip M) ((AA (mv (Fin.tail sp) l)) ψ)) ((AA (mv (Fin.tail sp) l)) φ) = K * ((ip M) ψ) φ
    constructor
    --> ⊢ ∀ (l : Fin (n + 1) → Fin M), Numb M ((AA (mv sp l)) ψ) r
    · intro l S hS σ; rw [AA_succ] at hS
      --> l : Fin (n + 1) → Fin M;  S : Cfg;  hS : (an (mv sp l 0)) ((AA (Fin.tail (mv sp l))) ψ) S ≠ 0
      --> σ : Fin 2  ⊢ ∑ p ∈ range M, oc S (md σ p) = r σ
      have := h1 (Fin.tail l) _ (an_ne hS).2 σ
      --> this : ∑ p ∈ range M, oc (fl (mv sp l 0) S) (md σ p) = (fun σ => r σ + if σ = sp 0 then 1 else 0) σ
      rw [mv, num_fl (l 0).2 (an_ne hS).1] at this; /-> this : (∑ q ∈ range M, oc S (md σ q) + if σ = sp 0 then 1 else 0) = (fun σ => r σ + if σ = sp 0 then 1 else 0) σ -/ exact add_right_cancel this
    --> ⊢ ∀ (φ : Vec), ∑ l, ((ip M) ((AA (mv sp l)) ψ)) ((AA (mv sp l)) φ) = (r (sp 0) + 1) * K * ((ip M) ψ) φ
    · intro φ; rw [mul_assoc, ← h2, ← (Fin.consEquiv _).sum_comp, Fintype.sum_prod_type_right, mul_sum]
      --> φ : Vec
      --> ⊢ ∑ y, ∑ x, ((ip M) ((AA (mv sp ((Fin.consEquiv fun i => Fin M) (x, y)))) ψ)) ((AA (mv sp ((Fin.consEquiv fun i => Fin M) (x, y)))) φ) = ∑ i, (r (sp 0) + 1) * ((ip M) ((AA (mv (Fin.tail sp) i)) ψ)) ((AA (mv (Fin.tail sp) i)) φ)
      refine sum_congr rfl fun l _ => ?_
      --> l : Fin n → Fin M;  x✝ : l ∈ univ
      --> ⊢ ∑ x, ((ip M) ((AA (mv sp ((Fin.consEquiv fun i => Fin M) (x, l)))) ψ)) ((AA (mv sp ((Fin.consEquiv fun i => Fin M) (x, l)))) φ) = (r (sp 0) + 1) * ((ip M) ((AA (mv (Fin.tail sp) l)) ψ)) ((AA (mv (Fin.tail sp) l)) φ)
      simp only [AA_succ]
      --> ⊢ ∑ x, ((ip M) ((an (mv sp … 0)) ((AA (Fin.tail …)) ψ))) ((an (mv sp ((Fin.consEquiv fun i => Fin M) (x, l)) 0)) ((AA (Fin.tail (mv sp ((Fin.consEquiv fun i => Fin M) (x, l))))) φ)) = …
      change ∑ p : Fin M, ip M (an (md (sp 0) p) (AA (mv (Fin.tail sp) l) ψ)) (an (md (sp 0) p) (AA (mv (Fin.tail sp) l) φ)) = _
      --> ⊢ ∑ p, ((ip M) ((an (md (sp 0) ↑p)) ((AA (mv (Fin.tail sp) l)) ψ))) ((an (md (sp 0) ↑p)) ((AA (mv (Fin.tail sp) l)) φ)) = …
      simp only [← ip_cr (Fin.is_lt _)]; simp only [ip_eq, cr_an]; rw [sum_comm, mul_sum]
      --> ⊢ ∑ y ∈ Om M, ∑ x, (AA (mv (Fin.tail sp) l)) ψ y * (oc y (md (sp 0) ↑x) * (AA (mv (Fin.tail sp) l)) φ y) = ∑ i ∈ Om M, (r (sp 0) + 1) * ((AA (mv (Fin.tail sp) l)) ψ i * (AA (mv (Fin.tail sp) l)) φ i)
      refine sum_congr rfl fun S _ => ?_
      --> S : Cfg;  x✝ : S ∈ Om M
      --> ⊢ ∑ x, (AA (mv (Fin.tail sp) l)) ψ S * (oc S (md (sp 0) ↑x) * (AA (mv (Fin.tail sp) l)) φ S) = (r (sp 0) + 1) * ((AA (mv (Fin.tail sp) l)) ψ S * (AA (mv (Fin.tail sp) l)) φ S)
      by_cases k : AA (mv (Fin.tail sp) l) ψ S = 0
      --> k : (AA (mv (Fin.tail sp) l)) ψ S = 0
      · simp [k]
      --> k : ¬(AA (mv (Fin.tail sp) l)) ψ S = 0
      · rw [← mul_sum, ← sum_mul, ← sum_range fun p => oc S (md (sp 0) p), h1 l S k]; simp; /-> ⊢ (AA (mv (Fin.tail sp) l)) ψ S * ((r (sp 0) + 1) * (AA (mv (Fin.tail sp) l)) φ S) = … -/ ring
lemma AA_vac (M : ℕ) {n} (sp : Fin n → Fin 2) : ∃ K > 0, ∀ ψ, Numb M ψ (cnt sp) → ∀ φ,
    ∑ l : Fin n → Fin M, AA (mv sp l) ψ vac * AA (mv sp l) φ vac = K * ip M ψ φ := by
  obtain ⟨K, hK, H⟩ := AA_iso M sp (fun _ => 0) (by simp)
  --> K : ℝ;  hK : K > 0
  --> H : ∀ (ψ : Vec), (Numb M ψ fun σ => 0 + cnt sp σ) → (∀ (l : Fin n → Fin M), Numb M ((AA (mv sp l)) ψ) fun x => 0) ∧ ∀ (φ : Vec), ∑ l, ((ip M) ((AA (mv sp l)) ψ)) ((AA (mv sp l)) φ) = K * ((ip M) ψ) φ
  refine ⟨K, hK, fun ψ h φ => ?_⟩
  --> ψ : Vec;  h : Numb M ψ (cnt sp);  φ : Vec
  obtain ⟨h1, h2⟩ := H ψ (by simpa using h)
  --> h1 : ∀ (l : Fin n → Fin M), Numb M ((AA (mv sp l)) ψ) fun x => 0
  --> h2 : ∀ (φ : Vec), ∑ l, ((ip M) ((AA (mv sp l)) ψ)) ((AA (mv sp l)) φ) = K * ((ip M) ψ) φ
  rw [← h2]; refine sum_congr rfl fun l _ => ?_
  --> l : Fin n → Fin M;  x✝ : l ∈ univ
  --> ⊢ (AA (mv sp l)) ψ vac * (AA (mv sp l)) φ vac = ((ip M) ((AA (mv sp l)) ψ)) ((AA (mv sp l)) φ)
  rw [ip_eq, sum_eq_single_of_mem vac (vac_mem M)]
  --> ⊢ ∀ b ∈ Om M, b ≠ vac → (AA (mv sp l)) ψ b * (AA (mv sp l)) φ b = 0
  intro S hS ne; contrapose! ne; ext i; by_contra hi
  --> S : Cfg;  hS : S ∈ Om M;  ne : (AA (mv sp l)) ψ S * (AA (mv sp l)) φ S ≠ 0;  i : ℕ;  hi : ¬S i = vac i
  --> ⊢ False
  have hi : S i := by simpa [vac] using hi
  obtain ⟨σ, p, hp, rfl⟩ := mem_Om.1 hS i hi
  --> σ : Fin 2;  p : ℕ;  hp : p < M;  hi✝ : ¬S (md σ p) = vac (md σ p);  hi : S (md σ p) = true
  have := (sum_eq_zero_iff_of_nonneg fun _ _ => by unfold oc; positivity).1 (h1 l S (left_ne_zero_of_mul ne) σ) p (mem_range.2 hp)
  --> this : oc S (md σ p) = 0
  simp [oc, hi] at this
lemma AA_inj {n} (v : Fin n → ℕ) (hv : Function.Injective v) (S : Cfg) (hS : ∀ k, S (v k) = false) :
    ∃ s : ℝ, s ≠ 0 ∧ ∀ ψ, AA v ψ S = s * ψ fun i => S i || decide (∃ k, v k = i) := by
  induction n generalizing S with
  --> v : Fin 0 → ℕ;  hS : ∀ (k : Fin 0), S (v k) = false
  | zero => exact ⟨1, one_ne_zero, by simp [AA_zero]⟩
  | succ n ih =>
    --> ih : ∀ (v : Fin n → ℕ), Function.Injective v → ∀ (S : Cfg), (∀ (k : Fin n), S (v k) = false) → ∃ s, s ≠ 0 ∧ ∀ (ψ : Vec), (AA v) ψ S = s * ψ fun i => S i || decide (∃ k, v k = i)
    --> v : Fin (n + 1) → ℕ;  hS : ∀ (k : Fin (n + 1)), S (v k) = false
    obtain ⟨s, h1, h2⟩ := ih (Fin.tail v) (hv.comp (Fin.succ_injective _)) (fl (v 0) S) fun k => by simp [fl, Fin.tail, hv.eq_iff, hS]
    --> s : ℝ;  h1 : s ≠ 0
    --> h2 : ∀ (ψ : Vec), (AA (Fin.tail v)) ψ (fl (v 0) S) = s * ψ fun i => fl (v 0) S i || decide (∃ k, Fin.tail v k = i)
    refine ⟨sg (v 0) S * s, by rcases sg_pm S (v 0) with k | k <;> simp [k, h1], fun ψ => ?_⟩
    --> ψ : Vec  ⊢ (AA v) ψ S = sg (v 0) S * s * ψ fun i => S i || decide (∃ k, v k = i)
    rw [AA_succ, an_eq, h2, show oc S (v 0) = 0 by simp [oc, hS], sub_zero, one_mul, mul_assoc]; congr 3; ext i
    --> i : ℕ  ⊢ (fl (v 0) S i || decide (∃ k, Fin.tail v k = i)) = (S i || decide (∃ k, v k = i))
    simp only [Fin.exists_fin_succ, fl, Fin.tail, eq_comm (a := i)]
    --> ⊢ ((if v 0 = i then !S i else S i) || decide (∃ k, v k.succ = i)) = (S i || decide (v 0 = i ∨ ∃ k, v k.succ = i))
    by_cases k : v 0 = i
    --> k : v 0 = i
    · subst k; /-> ⊢ ((if v 0 = v 0 then !S (v 0) else S (v 0)) || decide (∃ k, v k.succ = v 0)) = (S (v 0) || decide (v 0 = v 0 ∨ ∃ k, v k.succ = v 0)) -/ simp [hS]
    --> k : ¬v 0 = i
    · simp [k]; /-> ⊢ (S i || decide (∃ k, v k.succ = i)) = (S i || decide (∃ k, v k.succ = i)) -/ congr
lemma AA_surj {M n : ℕ} (sp : Fin n → Fin 2) (C : (Fin n → Fin M) → ℝ)
    (hC : ∀ i j, i ≠ j → sp i = sp j → ∀ l, C (l ∘ Equiv.swap i j) = - C l) : ∃ ψ, Numb M ψ (cnt sp) ∧ ∀ l, AA (mv sp l) ψ vac = C l := by
  classical
  let st (l : Fin n → Fin M) : Cfg := fun i => decide (∃ k, mv sp l k = i)
  let R (l : Fin n → Fin M) := C l / AA (mv sp l) 1 vac
  have sw (l : Fin n → Fin M) {i j} (h : sp i = sp j) : mv sp (l ∘ Equiv.swap i j) = mv sp l ∘ Equiv.swap i j := by
    ext k; /-> k : Fin n  ⊢ mv sp (l ∘ ⇑(Equiv.swap i j)) k = (mv sp l ∘ ⇑(Equiv.swap i j)) k -/ simp [mv, Equiv.apply_swap_eq_self h]
  have inv (l' : Fin n → Fin M) (h' : Function.Injective (mv sp l')) (s : Finset (Fin n)) : ∀ l, st l = st l' → (∀ k ∉ s, l k = l' k) → R l = R l' := by
    induction s using Finset.induction with
    --> ⊢ ∀ (l : Fin n → Fin M), st l = st l' → (∀ k ∉ ∅, l k = l' k) → R l = R l'
    | empty => intro l _ h; /-> l : Fin n → Fin M;  a✝ : st l = st l';  h : ∀ k ∉ ∅, l k = l' k -/ rw [funext fun k => h k (by simp)]
    | insert i s hi ih =>
      --> i : Fin n;  hi : i ∉ s;  ih : ∀ (l : Fin n → Fin M), st l = st l' → (∀ k ∉ s, l k = l' k) → R l = R l'
      --> ⊢ ∀ (l : Fin n → Fin M), st l = st l' → (∀ k ∉ insert i s, l k = l' k) → R l = R l'
      intro l e h
      --> l : Fin n → Fin M;  e : st l = st l';  h : ∀ k ∉ insert i s, l k = l' k
      obtain ⟨j, hj⟩ : ∃ j, mv sp l j = mv sp l' i := by simpa [st] using congrFun e (mv sp l' i)
      obtain ⟨j1, j2⟩ := md_inj.1 hj
      --> j1 : sp j = sp i;  j2 : ↑(l j) = ↑(l' i)
      have j2 := Fin.ext j2
      --> j2 : l j = l' i
      rw [← ih (l ∘ Equiv.swap j i)]
      --> ⊢ R l = R (l ∘ ⇑(Equiv.swap j i))
      · by_cases k : j = i
        --> k : j = i
        · simp [k]
        --> k : ¬j = i
        · simp only [R, hC j i k j1, sw l j1, AA_swap _ k]; /-> ⊢ C l / (AA (mv sp l)) 1 vac = -C l / (-AA (mv sp l)) 1 vac -/ simp [neg_div_neg_eq]
      --> ⊢ st (l ∘ ⇑(Equiv.swap j i)) = st l'
      · rw [← e]; ext x; simp only [st, sw l j1]; /-> x : ℕ  ⊢ decide (∃ k, (mv sp l ∘ ⇑(Equiv.swap j i)) k = x) = decide (∃ k, mv sp l k = x) -/ exact decide_eq_decide.2 ((Equiv.swap j i).exists_congr_right (q := fun k => mv sp l k = x))
      --> ⊢ ∀ k ∉ s, (l ∘ ⇑(Equiv.swap j i)) k = l' k
      · intro k hk; by_cases a : k = i
        --> k : Fin n;  hk : k ∉ s;  a : k = i
        · simp [a, j2]
        --> k : Fin n;  hk : k ∉ s;  a : ¬k = i
        have b := h k (by simp [a, hk])
        --> b : l k = l' k
        rw [Function.comp, Equiv.swap_apply_of_ne_of_ne _ a, b]
        --> ⊢ k ≠ j
        rintro rfl; /-> hj : mv sp l k = mv sp l' i;  j1 : sp k = sp i;  j2✝ : ↑(l k) = ↑(l' i);  j2 : l k = l' i  ⊢ False -/ exact a (h' (by rw [← hj, mv, mv, b]))
  refine ⟨fun S => if h : ∃ l, Function.Injective (mv sp l) ∧ st l = S then R h.choose else 0, fun S hS σ => ?_, fun l => ?_⟩
  --> S : Cfg
  --> hS : (fun S => if h : ∃ l, Function.Injective (mv sp l) ∧ st l = S then R h.choose else 0) S ≠ 0
  --> σ : Fin 2  ⊢ ∑ p ∈ range M, oc S (md σ p) = cnt sp σ
  · obtain ⟨l, hl, rfl⟩ : ∃ l, Function.Injective (mv sp l) ∧ st l = S := by by_contra k; /-> k : ¬∃ l, Function.Injective (mv sp l) ∧ st l = S  ⊢ False -/ exact hS (dif_neg k)
    --> ⊢ ∑ p ∈ range M, oc (st l) (md σ p) = cnt sp σ
    have this (i) : oc (st l) i = ∑ k, if i = mv sp l k then 1 else 0 := by
      by_cases h : ∃ k, mv sp l k = i
      --> h : ∃ k, mv sp l k = i
      · obtain ⟨k, rfl⟩ := h; /-> k : Fin n  ⊢ oc (st l) (mv sp l k) = ∑ k_1, if mv sp l k = mv sp l k_1 then 1 else 0 -/ simp [oc, st, hl.eq_iff]
      --> h : ¬∃ k, mv sp l k = i
      · rw [sum_eq_zero fun k _ => if_neg fun e => h ⟨k, e.symm⟩]; simp only [oc, st, h]; /-> ⊢ (if decide False = true then 1 else 0) = 0 -/ simp
    simp only [this, cnt]; rw [sum_comm]; refine sum_congr rfl fun k _ => ?_
    --> k : Fin n;  x✝ : k ∈ univ
    --> ⊢ (∑ x ∈ range M, if md σ x = mv sp l k then 1 else 0) = if σ = sp k then 1 else 0
    by_cases h : σ = sp k <;> simp [mv, h]
  --> l : Fin n → Fin M
  --> ⊢ (AA (mv sp l)) (fun S => if h : ∃ l, Function.Injective (mv sp l) ∧ st l = S then R h.choose else 0) vac = C l
  by_cases hl : Function.Injective (mv sp l)
  --> hl : Function.Injective (mv sp l)
  · obtain ⟨s, h1, h2⟩ := AA_inj _ hl vac fun _ => rfl
    --> s : ℝ;  h1 : s ≠ 0
    --> h2 : ∀ (ψ : Vec), (AA (mv sp l)) ψ vac = s * ψ fun i => vac i || decide (∃ k, mv sp l k = i)
    have h : ∃ l', Function.Injective (mv sp l') ∧ st l' = st l := ⟨l, hl, rfl⟩
    have h3 (ψ) : AA (mv sp l) ψ vac = s * ψ (st l) := by rw [h2]; /-> ⊢ (s * ψ fun i => vac i || decide (∃ k, mv sp l k = i)) = s * ψ (st l) -/ simp [vac, st]
    rw [h3, dif_pos h, inv l hl univ _ h.choose_spec.2 (by simp)]; simp only [R, h3, Pi.one_apply]; /-> ⊢ s * (C l / (s * 1)) = C l -/ field_simp
  --> hl : ¬Function.Injective (mv sp l)
  · obtain ⟨i, j, e, ne⟩ := Function.not_injective_iff.1 hl
    --> i j : Fin n;  e : mv sp l i = mv sp l j;  ne : i ≠ j
    have h1 := hC i j ne (md_inj.1 e).1 l; have h2 := AA_swap (mv sp l) ne
    --> h1 : C (l ∘ ⇑(Equiv.swap i j)) = -C l;  h2 : AA (mv sp l ∘ ⇑(Equiv.swap i j)) = -AA (mv sp l)
    rw [show l ∘ Equiv.swap i j = l from funext (Equiv.apply_swap_eq_self (Fin.ext (md_inj.1 e).2))] at h1
    --> h1 : C l = -C l
    rw [show mv sp l ∘ Equiv.swap i j = mv sp l from funext (Equiv.apply_swap_eq_self e)] at h2
    --> h2 : AA (mv sp l) = -AA (mv sp l)
    have this (ψ) : AA (mv sp l) ψ vac = 0 := by have := congrFun (LinearMap.congr_fun h2 ψ) vac; simp at this; /-> this : (AA (mv sp l)) ψ vac = -(AA (mv sp l)) ψ vac -/ linarith
    rw [this]; /-> ⊢ 0 = C l -/ linarith

def X1 (ψ : Vec) (σ : Fin 2) (S : Cfg) (p : ℕ) : ℝ := an (md σ p) ψ S
def X2 (ψ : Vec) (σ τ : Fin 2) (S : Cfg) (p q : ℕ) : ℝ := an (md τ q) (an (md σ p) ψ) S
def E1 (M : ℕ) (ψ : Vec) (h : (ℕ → ℝ) → ℝ) : ℝ := ∑ σ, ∑ S ∈ Om M, h (X1 ψ σ S)
def E2 (M : ℕ) (ψ : Vec) (v : (ℕ → ℕ → ℝ) → ℝ) : ℝ := ∑ σ, ∑ τ, ∑ S ∈ Om M, v (X2 ψ σ τ S)
section
variable (M : ℕ) (ψ : Vec) {ι : Type*} (s : Finset ι)
lemma E1_sum (h : ι → (ℕ → ℝ) → ℝ) : E1 M ψ (fun z => ∑ i ∈ s, h i z) = ∑ i ∈ s, E1 M ψ (h i) := by simp only [E1, sum_comm (t := s)]
lemma E2_sum (h : ι → (ℕ → ℕ → ℝ) → ℝ) : E2 M ψ (fun z => ∑ i ∈ s, h i z) = ∑ i ∈ s, E2 M ψ (h i) := by simp only [E2, sum_comm (t := s)]
lemma E1_mul (c : ℝ) (h : (ℕ → ℝ) → ℝ) : E1 M ψ (fun z => c * h z) = c * E1 M ψ h := by simp only [E1, mul_sum]
lemma E2_mul (c : ℝ) (h : (ℕ → ℕ → ℝ) → ℝ) : E2 M ψ (fun z => c * h z) = c * E2 M ψ h := by simp only [E2, mul_sum]
lemma E1_add (k h : (ℕ → ℝ) → ℝ) : E1 M ψ (fun z => k z + h z) = E1 M ψ k + E1 M ψ h := by simp only [E1, sum_add_distrib]
lemma E2_add (k h : (ℕ → ℕ → ℝ) → ℝ) : E2 M ψ (fun z => k z + h z) = E2 M ψ k + E2 M ψ h := by simp only [E2, sum_add_distrib]
lemma E1_mono {k h : (ℕ → ℝ) → ℝ} (H : ∀ z, k z ≤ h z) : E1 M ψ k ≤ E1 M ψ h := by unfold E1; gcongr; /-> σ : Fin 2;  a✝¹ : σ ∈ univ;  S : Cfg;  a✝ : S ∈ Om M  ⊢ k (X1 ψ σ S) ≤ h (X1 ψ σ S) -/ exact H _
lemma E2_mono {k h : (ℕ → ℕ → ℝ) → ℝ} (H : ∀ z, k z ≤ h z) : E2 M ψ k ≤ E2 M ψ h := by unfold E2; gcongr; /-> σ : Fin 2;  a✝² : σ ∈ univ;  τ : Fin 2;  a✝¹ : τ ∈ univ;  S : Cfg;  a✝ : S ∈ Om M  ⊢ k (X2 ψ σ τ S) ≤ h (X2 ψ σ τ S) -/ exact H _
lemma E2_swap (h : (ℕ → ℕ → ℝ) → ℝ) : E2 M ψ (fun F => h fun p q => - F q p) = E2 M ψ h := by
  unfold E2; rw [sum_comm]; refine sum_congr rfl fun σ _ => sum_congr rfl fun τ _ => sum_congr rfl fun S _ => congrArg h ?_; ext p q; /-> σ : Fin 2;  x✝² : σ ∈ univ;  τ : Fin 2;  x✝¹ : τ ∈ univ;  S : Cfg;  x✝ : S ∈ Om M;  p q : ℕ  ⊢ -X2 ψ τ σ S q p = X2 ψ σ τ S p q -/ simp [X2, an_an (md σ p)]
end
lemma mv_update {n M : ℕ} (sp : Fin n → Fin 2) (l : Fin n → Fin M) (k) (q : Fin M) :
    Function.update (mv sp l) k (md (sp k) q) = mv sp (Function.update l k q) := by
  ext j; /-> j : Fin n  ⊢ Function.update (mv sp l) k (md (sp k) ↑q) j = mv sp (Function.update l k q) j -/ by_cases h : j = k <;> simp [mv, h]
lemma rdm (M : ℕ) {n} (sp : Fin n → Fin 2) (ψ) (h : Numb M ψ (cnt sp)) (C : (Fin n → Fin M) → ℝ) (hC : ∀ l, AA (mv sp l) ψ vac = C l) : ∃ K > 0,
    ∑ l, C l * C l = K * ip M ψ ψ ∧
    (∀ w : ℕ → ℕ → ℝ, ∑ k, ∑ l, ∑ q : Fin M, C l * C (Function.update l k q) * w (l k) q = K * E1 M ψ fun z => ∑ p ∈ range M, ∑ q ∈ range M, w p q * (z p * z q)) ∧
    ∀ w : ℕ → ℕ → ℕ → ℕ → ℝ, ∑ k, ∑ j ∈ univ.erase k, ∑ l, ∑ r : Fin M, ∑ s : Fin M, C l * C (Function.update (Function.update l k r) j s) * w (l k) (l j) r s =
      K * E2 M ψ fun F => ∑ p ∈ range M, ∑ q ∈ range M, ∑ r ∈ range M, ∑ s ∈ range M, w p q r s * (F p q * F r s) := by
  obtain ⟨K, hK, H⟩ := AA_vac M sp
  --> K : ℝ;  hK : K > 0
  --> H : ∀ (ψ : Vec), Numb M ψ (cnt sp) → ∀ (φ : Vec), ∑ l, (AA (mv sp l)) ψ vac * (AA (mv sp l)) φ vac = K * ((ip M) ψ) φ
  replace H := H ψ h; simp only [hC] at H
  --> H : ∀ (φ : Vec), ∑ x, C x * (AA (mv sp x)) φ vac = K * ((ip M) ψ) φ
  have me (l : Fin n → Fin M) (k σ) (p : Fin M) : mv sp l k = md σ p ↔ sp k = σ ∧ l k = p := by simp [mv, Fin.ext_iff]
  refine ⟨K, hK, by simpa only [hC] using H ψ, fun w => ?_, fun w => ?_⟩
  --> w : ℕ → ℕ → ℝ
  --> ⊢ ∑ k, ∑ l, ∑ q, C l * C (Function.update l k q) * w ↑(l k) ↑q = K * E1 M ψ fun z => ∑ p ∈ range M, ∑ q ∈ range M, w p q * (z p * z q)
  · have this (p q : Fin M) : K * E1 M ψ (fun z => z p * z q) = ∑ k, ∑ l, if l k = p then C l * C (Function.update l k q) else 0 := by
      simp only [E1, X1, ← ip_eq, ← ip_cr p.2, mul_sum, ← H, AA_one, me, ite_and]
      --> ⊢ (∑ x, ∑ x_1, ∑ i, C x_1 * if sp i = x then if x_1 i = p then (AA (Function.update (mv sp x_1) i (md x ↑q))) ψ vac else 0 else 0) = …
      rw [sum_comm, sum_comm (γ := Fin n)]; refine sum_congr rfl fun l _ => ?_
      --> l : Fin n → Fin M;  x✝ : l ∈ univ
      --> ⊢ (∑ x, ∑ i, C l * if sp i = x then if l i = p then (AA (Function.update (mv sp l) i (md x ↑q))) ψ vac else 0 else 0) = ∑ x, if l x = p then C l * C (Function.update l x q) else 0
      rw [sum_comm]; /-> ⊢ (∑ y, ∑ x, C l * if sp y = x then if l y = p then (AA (Function.update (mv sp l) y (md x ↑q))) ψ vac else 0 else 0) = … -/ simp only [mul_ite, mul_zero, sum_ite_eq, mem_univ, if_true, mv_update, hC]
    simp only [E1_sum, E1_mul]; simp only [sum_range, mul_sum, mul_left_comm K, this]
    --> ⊢ … = ∑ x, ∑ x_1, ∑ x_2, ∑ i, w ↑x ↑x_1 * if i x_2 = x then C i * C (Function.update i x_2 x_1) else 0
    simp only [sum_comm (s := (univ : Finset (Fin M))) (t := (univ : Finset (Fin n))), sum_comm (s := (univ : Finset (Fin M))) (t := (univ : Finset (Fin n → Fin M)))]
    --> ⊢ … = ∑ x, ∑ y, ∑ x_1, ∑ x_2, w ↑x_1 ↑x_2 * if y x = x_1 then C y * C (Function.update y x x_2) else 0
    simp [mul_comm]
  --> w : ℕ → ℕ → ℕ → ℕ → ℝ
  · have this (p q r s : Fin M) : K * E2 M ψ (fun F => F p q * F r s) = ∑ k, ∑ j ∈ univ.erase k, ∑ l,
        if l k = p then if l j = q then C l * C (Function.update (Function.update l k r) j s) else 0 else 0 := by
      simp only [E2, X2, ← ip_eq, ← ip_cr p.2, ← ip_cr q.2, mul_sum, ← H, AA_two, me, ite_and]
      --> ⊢ (∑ x, ∑ x_1, ∑ x_2, ∑ x_3, ∑ i ∈ univ.erase x_3, C x_2 * if sp x_3 = x then if x_2 x_3 = p then if sp i = x_1 then if x_2 i = q then (AA (Function.update (Function.update (mv sp x_2) x_3 (md x ↑r)) i (md x_1 ↑s))) ψ vac else 0 else 0 else 0 else 0) = …
      simp only [sum_comm (s := (univ : Finset (Fin n → Fin M))) (α := Fin n), sum_comm (s := (univ : Finset (Fin 2))) (α := Fin n), sum_comm (s := (univ : Finset (Fin 2))) (α := Fin n → Fin M)]
      --> ⊢ (∑ x, ∑ x_1 ∈ univ.erase x, ∑ y, ∑ x_2, ∑ x_3, C y * if sp x = x_2 then if y x = p then if sp x_1 = x_3 then if y x_1 = q then (AA (Function.update (Function.update (mv sp y) x (md x_2 ↑r)) x_1 (md x_3 ↑s))) ψ vac else 0 else 0 else 0 else 0) = …
      simp only [mul_ite, mul_zero, sum_ite_irrel, sum_const_zero, sum_ite_eq, mem_univ, if_true, mv_update, hC]
    simp only [E2_sum, E2_mul]; simp only [sum_range, mul_sum, mul_left_comm K, this]
    --> ⊢ … = ∑ x, ∑ x_1, ∑ x_2, ∑ x_3, ∑ x_4, ∑ x_5 ∈ univ.erase x_4, ∑ i, w ↑x ↑x_1 ↑x_2 ↑x_3 * if i x_4 = x then if i x_5 = x_1 then C i * C (Function.update (Function.update i x_4 x_2) x_5 x_3) else 0 else 0
    simp only [sum_comm (s := (univ : Finset (Fin M))) (α := Fin n), sum_comm (s := (univ : Finset (Fin M))) (α := Fin n → Fin M)]
    --> ⊢ … = ∑ x, ∑ x_1 ∈ univ.erase x, ∑ y, ∑ x_2, ∑ x_3, ∑ x_4, ∑ x_5, w ↑x_2 ↑x_3 ↑x_4 ↑x_5 * if y x = x_2 then if y x_1 = x_3 then C y * C (Function.update (Function.update y x x_4) x_1 x_5) else 0 else 0
    simp only [ite_mul, zero_mul, sum_ite_irrel, sum_const_zero, sum_ite_eq, mem_univ, if_true, mul_comm (w _ _ _ _)]
end
end

section
open MeasureTheory Finset Real Filter Topology
noncomputable section

def HI {α : Type*} [MeasureSpace α] (F : α → ℝ) (v : ℝ) : Prop := Integrable F ∧ ∫ x, F x = v
section
variable {α ι : Type*} [MeasureSpace α] {F G : α → ℝ} {u v : ℝ}
lemma HI.of (h : Integrable F) : HI F (∫ x, F x) := ⟨h, rfl⟩
lemma HI.add (h : HI F u) (k : HI G v) : HI (fun x => F x + G x) (u + v) := ⟨h.1.add k.1, by rw [integral_add h.1 k.1, h.2, k.2]⟩
lemma HI.sub (h : HI F u) (k : HI G v) : HI (fun x => F x - G x) (u - v) := ⟨h.1.sub k.1, by rw [integral_sub h.1 k.1, h.2, k.2]⟩
lemma HI.mul (h : HI F u) (c : ℝ) : HI (fun x => c * F x) (c * u) := ⟨h.1.const_mul c, by rw [integral_const_mul, h.2]⟩
lemma HI.sum (s : Finset ι) {F : ι → α → ℝ} {v : ι → ℝ} (h : ∀ i ∈ s, HI (F i) (v i)) : HI (fun x => ∑ i ∈ s, F i x) (∑ i ∈ s, v i) := …  -- left out, as it's much like another proof
lemma HI.cg (h : HI F u) (e : ∀ x, F x = G x) (k : u = v) : HI G v := by rwa [← funext e, ← k]
lemma HI.le (h : HI F u) (k : HI G v) (e : ∀ᵐ x, F x ≤ G x) : u ≤ v := h.2 ▸ k.2 ▸ integral_mono_ae h.1 k.1 e
end
lemma prod_erase_sa {n : ℕ} (k : Fin (n + 1)) (f : Fin (n + 1) → ℝ) : ∏ j ∈ univ.erase k, f j = ∏ j, f (k.succAbove j) := by
  rw [Fin.univ_succAbove _ k, erase_cons, prod_map]; rfl
lemma slot1 {n : ℕ} (k : Fin n) {G : Space → ℝ} {v} (hG : HI G v) {g : Fin n → Space → ℝ} {c : Fin n → ℝ} (hg : ∀ j, HI (g j) (c j)) :
    HI (fun x : Fin n → Space => G (x k) * ∏ j ∈ univ.erase k, g j (x j)) (v * ∏ j ∈ univ.erase k, c j) := by
  have h (j) : HI (if j = k then G else g j) (if j = k then v else c j) := by split_ifs; /-> h✝ : j = k  ⊢ HI G v -/ exacts [hG, hg j]
  refine HI.cg ⟨Integrable.fintype_prod fun j => (h j).1, integral_fintype_prod_volume_eq_prod _⟩ (fun x => ?_) ?_ <;>
    rw [← mul_prod_erase _ _ (mem_univ k), if_pos rfl]
  --> x : Fin n → Space  ⊢ G (x k) * ∏ x_1 ∈ univ.erase k, (if x_1 = k then G else g x_1) (x x_1) = …
  · congr 1; /-> ⊢ ∏ x_1 ∈ univ.erase k, (if x_1 = k then G else g x_1) (x x_1) = ∏ j ∈ univ.erase k, g j (x j) -/ exact prod_congr rfl fun j hj => by rw [if_neg (ne_of_mem_erase hj)]
  --> ⊢ (∫ (x : Space), G x) * ∏ x ∈ univ.erase k, ∫ (x_1 : Space), (if x = k then G else g x) x_1 = v * ∏ j ∈ univ.erase k, c j
  · rw [hG.2]; congr 1; /-> ⊢ ∏ x ∈ univ.erase k, ∫ (x_1 : Space), (if x = k then G else g x) x_1 = ∏ j ∈ univ.erase k, c j -/ exact prod_congr rfl fun j hj => by rw [if_neg (ne_of_mem_erase hj), (hg j).2]
lemma slot2 {n : ℕ} (k l : Fin (n + 2)) (h : l ≠ k) {G : Space × Space → ℝ} {v} (hG : HI G v) {g : Fin (n + 2) → Space → ℝ} {c : Fin (n + 2) → ℝ} (hg : ∀ j, HI (g j) (c j)) :
    HI (fun x : Fin (n + 2) → Space => G (x k, x l) * ∏ j ∈ (univ.erase k).erase l, g j (x j)) (v * ∏ j ∈ (univ.erase k).erase l, c j) := by
  obtain ⟨l, rfl⟩ := Fin.exists_succAbove_eq h
  --> l : Fin (n + 1);  h : k.succAbove l ≠ k
  --> ⊢ HI (fun x => G (x k, x (k.succAbove l)) * ∏ j ∈ (univ.erase k).erase (k.succAbove l), g j (x j)) (v * ∏ j ∈ (univ.erase k).erase (k.succAbove l), c j)
  have e (f : Fin (n + 2) → ℝ) : ∏ j ∈ (univ.erase k).erase (k.succAbove l), f j = ∏ j, f (k.succAbove (l.succAbove j)) := by
    rw [Fin.univ_succAbove _ k, erase_cons, ← Fin.succAboveEmb_apply k l, ← map_erase, prod_map, prod_erase_sa]; /-> ⊢ ∏ j, f (k.succAboveEmb (l.succAbove j)) = ∏ j, f (k.succAbove (l.succAbove j)) -/ rfl
  let T := (MeasurableEquiv.piFinSuccAbove (fun _ => Space) k).trans
    (((MeasurableEquiv.refl Space).prodCongr (MeasurableEquiv.piFinSuccAbove (fun _ => Space) l)).trans MeasurableEquiv.prodAssoc.symm)
  have mp : MeasurePreserving T := (volume_preserving_piFinSuccAbove (fun _ => Space) k).trans
    (MeasurePreserving.trans (μb := volume) ((MeasurePreserving.id volume).prod (volume_preserving_piFinSuccAbove (fun _ => Space) l)) volume_preserving_prodAssoc.symm)
  have H : HI (fun z : (Space × Space) × (Fin n → Space) => G z.1 * ∏ j, g (k.succAbove (l.succAbove j)) (z.2 j)) (v * ∏ j, c (k.succAbove (l.succAbove j))) :=
    ⟨hG.1.mul_prod (Integrable.fintype_prod fun j => (hg _).1), (integral_prod_mul G fun y : Fin n → Space => ∏ j, g (k.succAbove (l.succAbove j)) (y j)).trans (by
      --> ⊢ (∫ (x : Space × Space), G x ∂volume) * ∫ (y : Fin n → Space), ∏ j, g (k.succAbove (l.succAbove j)) (y j) ∂volume = v * ∏ j, c (k.succAbove (l.succAbove j))
      rw [integral_fintype_prod_volume_eq_prod, hG.2]; /-> ⊢ v * ∏ i, ∫ (x : Space), g (k.succAbove (l.succAbove i)) x = v * ∏ j, c (k.succAbove (l.succAbove j)) -/ simp only [(hg _).2])⟩
  simp only [e]
  --> ⊢ HI (fun x => G (x k, x (k.succAbove l)) * ∏ j, g (k.succAbove (l.succAbove j)) (x (k.succAbove (l.succAbove j)))) (v * ∏ j, c (k.succAbove (l.succAbove j)))
  exact ⟨(mp.integrable_comp_emb T.measurableEmbedding).2 H.1, (mp.integral_comp' _).trans H.2⟩
section
variable {n M : ℕ}
lemma dsum0 (l : Fin n → Fin M) (f : (Fin n → Fin M) → ℝ) : ∑ m, f m * ∏ j, (if l j = m j then 1 else 0) = f l := by
  simp [prod_ite_zero, ← funext_iff]
lemma dsum1 (l : Fin n → Fin M) (f : (Fin n → Fin M) → ℝ) {s : Finset (Fin n)} {k} (h : k ∈ s) :
    ∑ m, f m * ∏ j ∈ s.erase k, (if l j = m j then 1 else 0) = ∑ q, ∑ m, f m * ∏ j ∈ s, (if Function.update l k q j = m j then 1 else 0) := by
  rw [sum_comm]; refine sum_congr rfl fun m _ => ?_
  --> m : Fin n → Fin M;  x✝ : m ∈ univ
  --> ⊢ (f m * …) = ∑ x, f m * ∏ j ∈ s, if Function.update l k x j = m j then 1 else 0
  have this (q) : ∏ j ∈ s, (if Function.update l k q j = m j then (1:ℝ) else 0) = (if q = m k then 1 else 0) * ∏ j ∈ s.erase k, (if l j = m j then 1 else 0) := by
    rw [← mul_prod_erase _ _ h, Function.update_self]; congr 1; /-> ⊢ (∏ x ∈ s.erase k, if Function.update l k q x = m x then 1 else 0) = … -/ exact prod_congr rfl fun j hj => by rw [Function.update_of_ne (ne_of_mem_erase hj)]
  simp only [this, ← mul_sum, ← sum_mul]; /-> ⊢ … = f m * ((∑ i, if i = m k then 1 else 0) * ∏ j ∈ s.erase k, if l j = m j then 1 else 0) -/ simp
end
def ON (e : ℕ → NF) (M : ℕ) : Prop := ∀ p < M, ∀ q < M, SB (e p) (e q) = if p = q then 1 else 0
abbrev XX := Fin 12 → Space
def pr (f : Fin 12 → NF) (x : XX) : ℝ := ∏ k, (f k).v (x k)
def dir (i : Fin 12) (k : Fin 3) : XX := Pi.single i (EuclideanSpace.single k 1)
lemma pr_smo (f) : Smo (pr f) := contDiff_prod fun k _ => (f k).smo.comp (contDiff_apply ℝ Space k)
lemma pr_d (f x i k) : fderiv ℝ (pr f) x (dir i k) = (f i).d k (x i) * ∏ j ∈ univ.erase i, (f j).v (x j) := by
  have := (HasFDerivAt.finset_prod (u := univ) fun j _ => ((f j).smo.d (x j)).hasFDerivAt.comp x (hasFDerivAt_apply (𝕜 := ℝ) j x)).fderiv
  --> this : fderiv ℝ (fun x => ∏ i, ((f i).f ∘ fun f => f i) x) x = ∑ i, (∏ j ∈ univ.erase i, ((f j).f ∘ fun f => f j) x) • fderiv ℝ (f i).f (x i) ∘SL ContinuousLinearMap.proj i
  erw [this]; rw [ContinuousLinearMap.sum_apply, sum_eq_single i (fun j _ h => by simp [dir, h]) (by simp)]
  --> ⊢ ((∏ j ∈ univ.erase i, ((f j).f ∘ fun f => f j) x) • fderiv ℝ (f i).f (x i) ∘SL ContinuousLinearMap.proj i) (dir i k) = …
  simp [dir, NF.d, pd, NF.v, mul_comm]
def CI (e : ℕ → NF) {M : ℕ} (C : (Fin 12 → Fin M) → ℝ) (x : XX) : ℝ := ∑ l, C l * pr (fun k => e (l k)) x
lemma CI_smo (e) {M} (C : (Fin 12 → Fin M) → ℝ) : Smo (CI e C) := ContDiff.sum fun l _ => contDiff_const.mul (pr_smo _)
lemma CI_d (e) {M} (C : (Fin 12 → Fin M) → ℝ) (x v) : fderiv ℝ (CI e C) x v = ∑ l, C l * fderiv ℝ (pr fun k => e (l k)) x v := by
  erw [(HasFDerivAt.fun_sum (u := univ) fun l _ => ((pr_smo fun k => e (l k : Fin M)).d x).hasFDerivAt.const_mul (C l)).fderiv]; /-> ⊢ (∑ i, C i • fderiv ℝ (pr fun k => e ↑(i k)) x) v = ∑ l, C l * (fderiv ℝ (pr fun k => e ↑(l k)) x) v -/ simp
def Wt2 (v : Space × Space → ℝ) : Prop := (∀ x y, v (x, y) = v (y, x)) ∧ ∀ f, Dec f → Integrable fun x => v x * f x
def Pot (w : Space → ℝ) (v : Space × Space → ℝ) (x : XX) : ℝ := ∑ i, w (x i) + 1 / 2 * ∑ i, ∑ j ∈ univ.erase i, v (x i, x j)
def lc (e : ℕ → NF) (M : ℕ) (z : ℕ → ℝ) : NF := ∑ p ∈ range M, z p • e p
def lc2 (e : ℕ → NF) (M : ℕ) (F : ℕ → ℕ → ℝ) (z : Space × Space) : ℝ := ∑ p ∈ range M, ∑ q ∈ range M, F p q * ((e p).v z.1 * (e q).v z.2)
@[fun_prop] lemma Dec.lc2 (e M F) : Dec fun z => lc2 e M F z := Dec.sum _ fun p => Dec.sum _ fun q => ((e p).dec_v.tens (e q).dec_v).mulr (Tmp.const _)
lemma B_lc (B : BF) (e M z u) : B (lc e M z) u = ∑ p ∈ range M, z p * B (e p) u := by simp [lc]
lemma B_lc' (B : BF) (e M z u) : B u (lc e M z) = ∑ p ∈ range M, z p * B u (e p) := by simp [lc]
lemma B_lc2 (B : BF) (e M z) : B (lc e M z) (lc e M z) = ∑ p ∈ range M, ∑ q ∈ range M, B (e p) (e q) * (z p * z q) := by
  rw [B_lc]; simp only [B_lc', mul_sum]; congr! 2; /-> a✝¹ : x✝¹ ∈ range M;  a✝ : x✝ ∈ range M  ⊢ z x✝¹ * (z x✝ * (B (e x✝¹)) (e x✝)) = (B (e x✝¹)) (e x✝) * (z x✝¹ * z x✝) -/ ring
def spn (k : Fin 12) : Fin 2 := if k.val < 6 then 0 else 1
lemma cnt_spn : cnt spn = fun _ => 6 := by ext σ; /-> σ : Fin 2  ⊢ cnt spn σ = 6 -/ fin_cases σ <;> simp only [cnt, sum_boole] <;> norm_cast
lemma spn_eq (i j) : spn i = spn j ↔ (i.val < 6 ↔ j.val < 6) := by revert i j; decide
def En (e : ℕ → NF) (M : ℕ) (ψ : Vec) (w) (hw : Wt w) (v : Space × Space → ℝ) : ℝ :=
  E1 M ψ (fun z => 1 / 2 * KB (lc e M z) (lc e M z) + WB w hw (lc e M z) (lc e M z)) + 1 / 2 * E2 M ψ fun F => ∫ z, v z * lc2 e M F z ^ 2
abbrev kin (ψ : XX → ℝ) := kinetic (fun _ => 1) ψ
theorem ci_energy {e M} (he : ON e M) (ψ) (h : Numb M ψ fun _ => 6) (C : (Fin 12 → Fin M) → ℝ) (hC : ∀ l, AA (mv spn l) ψ vac = C l) : ∃ K > 0,
    HI (fun x => CI e C x ^ 2) (K * ip M ψ ψ) ∧ ∀ w hw v, Wt2 v → HI (fun x => kin (CI e C) x + Pot w v x * CI e C x ^ 2) (K * En e M ψ w hw v) := by
  obtain ⟨K, hK, r0, r1, r2⟩ := rdm M spn ψ (cnt_spn ▸ h) C hC
  --> K : ℝ;  hK : K > 0;  r0 : ∑ l, C l * C l = K * ((ip M) ψ) ψ
  --> r1 : ∀ (w : ℕ → ℕ → ℝ), ∑ k, ∑ l, ∑ q, C l * C (Function.update l k q) * w ↑(l k) ↑q = K * E1 M ψ fun z => ∑ p ∈ range M, ∑ q ∈ range M, w p q * (z p * z q)
  --> r2 : ∀ (w : ℕ → ℕ → ℕ → ℕ → ℝ), ∑ k, ∑ j ∈ univ.erase k, ∑ l, ∑ r, ∑ s, C l * C (Function.update (Function.update l k r) j s) * w ↑(l k) ↑(l j) ↑r ↑s = K * E2 M ψ fun F => ∑ p ∈ range M, ∑ q ∈ range M, ∑ r ∈ range M, ∑ s ∈ range M, w p q r s * (F p q * F r s)
  have o (p q : Fin M) : HI (fun x => (e p).v x * (e q).v x) (if p = q then 1 else 0) := ⟨by dec, by simp only [← SB_eq, he p p.2 q q.2, Fin.ext_iff]⟩
  have s1 (k : Fin 12) (G : ℕ → ℕ → Space → ℝ) (w : ℕ → ℕ → ℝ) (hG : ∀ p q, HI (G p q) (w p q)) :
      HI (fun x : XX => ∑ l, ∑ m, C l * C m * (G (l k) (m k) (x k) * ∏ j ∈ univ.erase k, (e (l j)).v (x j) * (e (m j)).v (x j)))
        (∑ l, ∑ q : Fin M, C l * C (Function.update l k q) * w (l k) q) :=
    (HI.sum univ fun l _ => HI.sum univ fun m _ => (slot1 k (hG (l k : Fin M) (m k : Fin M)) fun j => o (l j) (m j)).mul (C l * C m)).cg (fun _ => rfl) (by
      --> k : Fin 12;  G : ℕ → ℕ → Space → ℝ;  w : ℕ → ℕ → ℝ;  hG : ∀ (p q : ℕ), HI (G p q) (w p q)
      --> ⊢ ∑ i, ∑ i_1, C i * C i_1 * (w ↑(i k) ↑(i_1 k) * ∏ j ∈ univ.erase k, if i j = i_1 j then 1 else 0) = ∑ l, ∑ q, C l * C (Function.update l k q) * w ↑(l k) ↑q
      simp only [← mul_assoc, dsum1 _ _ (mem_univ k), dsum0, Function.update_self])
  refine ⟨K, hK, ?_, fun w hw v hv => ?_⟩
  --> ⊢ HI (fun x => CI e C x ^ 2) (K * ((ip M) ψ) ψ)
  · refine (HI.sum univ fun (l : Fin 12 → Fin M) _ => HI.sum univ fun (m : Fin 12 → Fin M) _ => HI.mul ⟨Integrable.fintype_prod fun j => (o (l j) (m j)).1,
      integral_fintype_prod_volume_eq_prod fun j x => (e (l j)).v x * (e (m j)).v x⟩ (C l * C m)).cg (fun x => ?_) (by simp only [(o _ _).2, dsum0, r0])
    --> x : Fin 12 → Space
    --> ⊢ ∑ i, ∑ i_1, C i * C i_1 * ∏ i_2, (e ↑(i i_2)).v (x i_2) * (e ↑(i_1 i_2)).v (x i_2) = CI e C x ^ 2
    simp only [CI, pow_two, sum_mul_sum, pr, prod_mul_distrib]; congr! 2; /-> x✝¹ : Fin 12 → Fin M;  a✝¹ : x✝¹ ∈ univ;  x✝ : Fin 12 → Fin M;  a✝ : x✝ ∈ univ  ⊢ C x✝¹ * C x✝ * ((∏ x_1, (e ↑(x✝¹ x_1)).v (x x_1)) * ∏ x_1, (e ↑(x✝ x_1)).v (x x_1)) = (C x✝¹ * ∏ x_1, (e ↑(x✝¹ x_1)).v (x x_1)) * (C x✝ * ∏ x_1, (e ↑(x✝ x_1)).v (x x_1)) -/ ring
  --> w : Space → ℝ;  hw : Wt w;  v : Space × Space → ℝ;  hv : Wt2 v
  have t1 : HI (kin (CI e C)) (1 / 2 * (K * E1 M ψ fun z => KB (lc e M z) (lc e M z))) := by
    refine ((HI.sum univ fun k _ => s1 k (fun p q x => ∑ d, (e p).d d x * (e q).d d x) (fun p q => KB (e p) (e q)) fun p q => ⟨by dec, rfl⟩).mul (1 / 2)).cg (fun x => ?_)
      (by simp only [B_lc2, ← r1])
    --> x : XX
    --> ⊢ 1 / 2 * ∑ i, ∑ l, ∑ m, C l * C m * ((∑ d, (e ↑(l i)).d d (x i) * (e ↑(m i)).d d (x i)) * ∏ j ∈ univ.erase i, (e ↑(l j)).v (x j) * (e ↑(m j)).v (x j)) = kin (CI e C) x
    rw [mul_sum]; refine sum_congr rfl fun k _ => ?_
    --> k : Fin 12;  x✝ : k ∈ univ
    --> ⊢ 1 / 2 * ∑ l, ∑ m, C l * C m * ((∑ d, (e ↑(l k)).d d (x k) * (e ↑(m k)).d d (x k)) * ∏ j ∈ univ.erase k, …) = ∑ k_1, (fderiv ℝ (CI e C) x) (Pi.single k (EuclideanSpace.single k_1 1)) ^ 2 / (2 * (fun x => 1) k)
    change _ = ∑ d, fderiv ℝ _ x (dir k d) ^ 2 / _
    --> ⊢ … = ∑ d, (fderiv ℝ (CI e C) x) (dir k d) ^ 2 / (2 * (fun x => 1) k)
    rw [← sum_div, mul_one, one_div, inv_mul_eq_div]; congr 1
    --> ⊢ … = ∑ i, (fderiv ℝ (CI e C) x) (dir k i) ^ 2
    simp only [CI_d, pr_d, pow_two, sum_mul_sum, sum_comm (γ := Fin 3)]; simp only [sum_mul, mul_sum, prod_mul_distrib]; congr! 3; ring
  have t2 : HI (fun x : XX => (∑ k, w (x k)) * CI e C x ^ 2) (K * E1 M ψ fun z => WB w hw (lc e M z) (lc e M z)) := by
    refine (HI.sum univ fun k _ => s1 k (fun p q x => w x * ((e p).v x * (e q).v x)) (fun p q => WB w hw (e p) (e q)) fun p q => ⟨hw _ (by dec), rfl⟩).cg (fun x => ?_)
      (by simp only [B_lc2, ← r1])
    --> x : XX
    --> ⊢ ∑ i, ∑ l, ∑ m, C l * C m * (w (x i) * ((e ↑(l i)).v (x i) * (e ↑(m i)).v (x i)) * ∏ j ∈ univ.erase i, (e ↑(l j)).v (x j) * (e ↑(m j)).v (x j)) = (∑ k, w (x k)) * CI e C x ^ 2
    rw [sum_mul]; refine sum_congr rfl fun k _ => ?_
    --> k : Fin 12;  x✝ : k ∈ univ
    --> ⊢ ∑ l, ∑ m, C l * C m * (w (x k) * ((e ↑(l k)).v (x k) * (e ↑(m k)).v (x k)) * ∏ j ∈ univ.erase k, …) = w (x k) * CI e C x ^ 2
    rw [CI, pow_two, sum_mul_sum]; simp only [pr, mul_sum, ← mul_prod_erase _ _ (mem_univ k), prod_mul_distrib]; congr! 2; ring
  let V (p q r s : ℕ) := ∫ z, v z * (((e p).v z.1 * (e r).v z.1) * ((e q).v z.2 * (e s).v z.2))
  have hV (p q r s) : HI _ (V p q r s) := HI.of (hv.2 _ (((e p).mul (e r)).dec_v.tens ((e q).mul (e s)).dec_v))
  --> hV : ∀ (p q r s : ℕ), HI (fun z => v z * ((e p).v z.1 * (e r).v z.1 * ((e q).v z.2 * (e s).v z.2))) (V p q r s)
  have eV (F) : ∫ z, v z * lc2 e M F z ^ 2 = ∑ p ∈ range M, ∑ q ∈ range M, ∑ r ∈ range M, ∑ s ∈ range M, V p q r s * (F p q * F r s) := by
    refine ((HI.sum (range M) fun p _ => HI.sum (range M) fun q _ => HI.sum (range M) fun r _ => HI.sum (range M) fun s _ => (hV p q r s).mul (F p q * F r s)).cg (fun z => ?_) (by simp only [mul_comm (V _ _ _ _)])).2
    --> z : Space × Space
    --> ⊢ ∑ i ∈ range M, ∑ i_1 ∈ range M, ∑ i_2 ∈ range M, ∑ i_3 ∈ range M, F i i_1 * F i_2 i_3 * (v z * ((e i).v z.1 * (e i_2).v z.1 * ((e i_1).v z.2 * (e i_3).v z.2))) = v z * lc2 e M F z ^ 2
    simp only [lc2, pow_two, sum_mul]; simp only [mul_sum]; congr! 4; /-> a✝³ : x✝³ ∈ range M;  a✝² : x✝² ∈ range M;  a✝¹ : x✝¹ ∈ range M;  a✝ : x✝ ∈ range M  ⊢ F x✝³ x✝² * F x✝¹ x✝ * (v z * ((e x✝³).v z.1 * (e x✝¹).v z.1 * ((e x✝²).v z.2 * (e x✝).v z.2))) = v z * (F x✝³ x✝² * ((e x✝³).v z.1 * (e x✝²).v z.2) * (F x✝¹ x✝ * ((e x✝¹).v z.1 * (e x✝).v z.2))) -/ ring
  have t3 : HI (fun x : XX => (∑ k, ∑ j ∈ univ.erase k, v (x k, x j)) * CI e C x ^ 2) (K * E2 M ψ fun F => ∫ z, v z * lc2 e M F z ^ 2) := by
    simp only [eV, ← r2, sum_mul]; refine HI.sum _ fun k _ => HI.sum _ fun j hj => ?_
    --> k : Fin 12;  x✝ : k ∈ univ;  j : Fin 12;  hj : j ∈ univ.erase k
    --> ⊢ HI (fun x => v (x k, x j) * CI e C x ^ 2) (∑ l, ∑ r, ∑ s, C l * C (Function.update (Function.update l k r) j s) * V ↑(l k) ↑(l j) ↑r ↑s)
    refine (HI.sum univ fun (l : Fin 12 → Fin M) _ => HI.sum univ fun (m : Fin 12 → Fin M) _ => (slot2 k j (ne_of_mem_erase hj) (hV (l k) (l j) (m k) (m j)) fun j => o (l j) (m j)).mul (C l * C m)).cg (fun x => ?_) ?_
    --> x : Fin (10 + 2) → Space
    --> ⊢ ∑ i, ∑ i_1, C i * C i_1 * (v (x k, x j) * ((e ↑(i k)).v (x k, x j).1 * (e ↑(i_1 k)).v (x k, x j).1 * ((e ↑(i j)).v (x k, x j).2 * (e ↑(i_1 j)).v (x k, x j).2)) * ∏ j ∈ (univ.erase k).erase j, (e ↑(i j)).v (x j) * (e ↑(i_1 j)).v (x j)) = v (x k, x j) * CI e C x ^ 2
    · rw [CI, pow_two, sum_mul_sum]; simp only [pr, mul_sum, ← mul_prod_erase _ _ (mem_univ k), ← mul_prod_erase _ _ hj, prod_mul_distrib]; congr! 2; /-> x✝¹ : Fin 12 → Fin M;  a✝¹ : x✝¹ ∈ univ;  x✝ : Fin 12 → Fin M;  a✝ : x✝ ∈ univ  ⊢ (long) -/ ring
    --> ⊢ ∑ i, ∑ i_1, C i * C i_1 * (V ↑(i k) ↑(i j) ↑(i_1 k) ↑(i_1 j) * ∏ j ∈ (univ.erase k).erase j, if i j = i_1 j then 1 else 0) = ∑ l, …
    · simp only [← mul_assoc, dsum1 _ _ hj, dsum1 _ _ (mem_univ k), dsum0, Function.update_self, Function.update_of_ne (ne_of_mem_erase hj)]
      --> ⊢ ∑ x, ∑ x_1, ∑ x_2, C x * C (Function.update (Function.update x j x_1) k x_2) * V ↑(x k) ↑(x j) ↑x_2 ↑x_1 = …
      simp only [Function.update_comm (ne_of_mem_erase hj)]; /-> ⊢ ∑ x, ∑ x_1, ∑ x_2, C x * C (Function.update (Function.update x k x_2) j x_1) * V ↑(x k) ↑(x j) ↑x_2 ↑x_1 = … -/ exact sum_congr rfl fun l _ => sum_comm
  refine ((t1.add t2).add (t3.mul (1 / 2))).cg (fun x => by unfold Pot; ring) ?_
  --> ⊢ (1 / 2 * (K * E1 M ψ fun z => (KB (lc e M z)) (lc e M z)) + K * E1 M ψ fun z => ((WB w hw) (lc e M z)) (lc e M z)) + 1 / 2 * (K * E2 M ψ fun F => ∫ (z : Space × Space), v z * lc2 e M F z ^ 2) = K * En e M ψ w hw v
  rw [En, E1_add, E1_mul]; /-> ⊢ … = K * (((1 / 2 * E1 M ψ fun z => (KB (lc e M z)) (lc e M z)) + E1 M ψ fun z => ((WB w hw) (lc e M z)) (lc e M z)) + 1 / 2 * E2 M ψ fun F => ∫ (z : Space × Space), v z * lc2 e M F z ^ 2) -/ ring

lemma SB_def {u : NF} (h : SB u u = 0) : u = 0 := by
  rw [SB_eq, integral_eq_zero_iff_of_nonneg (fun _ => mul_self_nonneg _) (u.mul u).dec_v.int] at h
  --> h : (fun x => u.v x * u.v x) =ᵐ[volume] 0
  replace h := (Continuous.ae_eq_iff_eq volume (u.mul u).dec_v.1 continuous_const).1 h
  --> h : (fun x => (u.mul u).v x) = fun x => Real.zero✝
  ext x; /-> x : Space  ⊢ u.v x = NF.v 0 x -/ exact mul_self_eq_zero.1 (congrFun h x)
lemma ON.lc {e M} (h : ON e M) (z) {p} (hp : p < M) : SB (e p) (lc e M z) = z p := by
  rw [B_lc', sum_congr rfl fun q hq => by rw [h p hp q (mem_range.1 hq)]]; /-> ⊢ (∑ q ∈ range M, z q * if p = q then 1 else 0) = z p -/ simp [hp]
lemma ON.mono {e M N} (h : ON e M) (k : N ≤ M) : ON e N := fun p hp q hq => h p (by omega) q (by omega)
lemma ON.succ {e M} (h : ON e M) (h1 : ∀ p < M, SB (e p) (e M) = 0) (h2 : SB (e M) (e M) = 1) : ON e (M + 1) := by
  intro p hp q hq
  --> p : ℕ;  hp : p < M + 1;  q : ℕ;  hq : q < M + 1  ⊢ (SB (e p)) (e q) = if p = q then 1 else 0
  rcases Nat.lt_succ_iff_lt_or_eq.1 hp with a | rfl <;> rcases Nat.lt_succ_iff_lt_or_eq.1 hq with b | rfl
  --> a : p < M;  b : q < M
  · exact h p a q b
  --> h : ON e q;  h1 : ∀ p < q, (SB (e p)) (e q) = 0;  h2 : (SB (e q)) (e q) = 1;  hp : p < q + 1
  --> hq : q < q + 1;  a : p < q
  · simp [h1 p a, a.ne]
  --> h : ON e p;  h1 : ∀ p_1 < p, (SB (e p_1)) (e p) = 0;  h2 : (SB (e p)) (e p) = 1;  hp : p < p + 1
  --> hq : q < p + 1;  b : q < p
  · rw [SB_comm]; /-> ⊢ (SB (e q)) (e p) = if p = q then 1 else 0 -/ simp [h1 q b, b.ne']
  --> h : ON e q;  h1 : ∀ p < q, (SB (e p)) (e q) = 0;  h2 : (SB (e q)) (e q) = 1;  hp hq : q < q + 1
  --> ⊢ (SB (e q)) (e q) = if q = q then 1 else 0
  · simpa
lemma on_ext {e0 m} (h : ON e0 m) (s : Finset NF) : ∃ e M, m ≤ M ∧ ON e M ∧ (∀ p < m, e p = e0 p) ∧ ∀ u ∈ s, ∃ z, u = lc e M z := by
  classical
  induction s using Finset.induction with
  --> ⊢ ∃ e M, m ≤ M ∧ ON e M ∧ (∀ p < m, e p = e0 p) ∧ ∀ u ∈ ∅, ∃ z, u = lc e M z
  | empty => exact ⟨e0, m, le_rfl, h, by simp⟩
  | insert u s _ ih =>
    --> u : NF;  a✝ : u ∉ s;  ih : ∃ e M, m ≤ M ∧ ON e M ∧ (∀ p < m, e p = e0 p) ∧ ∀ u ∈ s, ∃ z, u = lc e M z
    --> ⊢ ∃ e M, m ≤ M ∧ ON e M ∧ (∀ p < m, e p = e0 p) ∧ ∀ u_1 ∈ insert u s, ∃ z, u_1 = lc e M z
    obtain ⟨e, M, h1, h2, h3, h4⟩ := ih
    --> e : ℕ → NF;  M : ℕ;  h1 : m ≤ M;  h2 : ON e M;  h3 : ∀ p < m, e p = e0 p
    --> h4 : ∀ u ∈ s, ∃ z, u = lc e M z
    set r := u - lc e M fun p => SB (e p) u with hr
    by_cases k : r = 0
    --> k : r = 0
    · exact ⟨e, M, h1, h2, h3, forall_mem_insert _ _ _ |>.2 ⟨⟨_, sub_eq_zero.1 k⟩, h4⟩⟩
    --> k : ¬r = 0
    have hp : 0 < SB r r := (SB_nn r).lt_of_ne' (mt SB_def k)
    have hs := sqrt_pos.2 hp
    --> hs : 0 < √((SB r) r)
    let e' := fun p => if p < M then e p else (√(SB r r))⁻¹ • r
    have hl (z : ℕ → ℝ) (c) : lc e' (M + 1) (fun p => if p < M then z p else c) = lc e M z + (c / √(SB r r)) • r := by
      rw [lc, sum_range_succ]; congr 1
      --> ⊢ ∑ x ∈ range M, (if x < M then z x else c) • e' x = lc e M z
      · exact sum_congr rfl fun p hp => by simp [e', mem_range.1 hp]
      --> ⊢ (if M < M then z M else c) • e' M = (c / √((SB r) r)) • r
      · simp [e', smul_smul, div_eq_mul_inv]
    refine ⟨e', M + 1, by omega, ON.succ (fun p a q b => by simpa only [e', if_pos a, if_pos b] using h2 p a q b) (fun p a => ?_) ?_,
      fun p a => by simp only [e', if_pos (a.trans_le h1), h3 p a], forall_mem_insert _ _ _ |>.2 ⟨⟨_, Eq.symm ((hl (fun p => SB (e p) u) (√(SB r r))).trans ?_)⟩, fun w hw => ?_⟩⟩
    --> p : ℕ;  a : p < M  ⊢ (SB (e' p)) (e' M) = 0
    · have : SB (e p) r = 0 := by rw [hr, map_sub, h2.lc _ a, sub_self]
      simp [e', a, this]
    --> ⊢ (SB (e' M)) (e' M) = 1
    · simp [e']; field_simp; /-> ⊢ (SB r) r = √((SB r) r) ^ 2 -/ rw [sq_sqrt hp.le]
    --> ⊢ (lc e M fun p => (SB (e p)) u) + (√((SB r) r) / √((SB r) r)) • r = u
    · rw [div_self hs.ne', one_smul, hr]; /-> ⊢ (lc e M fun p => (SB (e p)) u) + (u - lc e M fun p => (SB (e p)) u) = u -/ abel
    --> w : NF;  hw : w ∈ s  ⊢ ∃ z, w = lc e' (M + 1) z
    · obtain ⟨z, rfl⟩ := h4 w hw; /-> z : ℕ → ℝ;  hw : lc e M z ∈ s  ⊢ ∃ z_1, lc e M z = lc e' (M + 1) z_1 -/ exact ⟨_, Eq.symm ((hl z 0).trans (by simp))⟩
lemma span_ci {e0 m} (h : ON e0 m) {φ} (hφ : φ ∈ Submodule.span ℝ (Set.range pr)) :
    ∃ e M, m ≤ M ∧ ON e M ∧ (∀ p < m, e p = e0 p) ∧ ∃ C : (Fin 12 → Fin M) → ℝ, φ = CI e C := by
  classical
  obtain ⟨c, rfl⟩ := Finsupp.mem_span_range_iff_exists_finsupp.1 hφ
  --> c : (Fin 12 → NF) →₀ ℝ;  hφ : (c.sum fun i a => a • pr i) ∈ Submodule.span ℝ (Set.range pr)
  --> ⊢ ∃ e M, m ≤ M ∧ ON e M ∧ (∀ p < m, e p = e0 p) ∧ ∃ C, (c.sum fun i a => a • pr i) = CI e C
  obtain ⟨e, M, h1, h2, h3, h4⟩ := on_ext h (c.support.biUnion fun f => univ.image f)
  --> e : ℕ → NF;  M : ℕ;  h1 : m ≤ M;  h2 : ON e M;  h3 : ∀ p < m, e p = e0 p
  --> h4 : ∀ u ∈ c.support.biUnion fun f => image f univ, ∃ z, u = lc e M z
  choose! z hz using h4
  --> z : NF → ℕ → ℝ;  hz : ∀ u ∈ c.support.biUnion fun f => image f univ, u = lc e M (z u)
  refine ⟨e, M, h1, h2, h3, fun l => ∑ f ∈ c.support, c f * ∏ k, z (f k) (l k), ?_⟩
  --> ⊢ (c.sum fun i a => a • pr i) = CI e fun l => ∑ f ∈ c.support, c f * ∏ k, z (f k) ↑(l k)
  ext x; simp only [Finsupp.sum, Finset.sum_apply, CI, sum_mul]; rw [sum_comm]; refine sum_congr rfl fun f hf => ?_
  --> x : XX;  f : Fin 12 → NF;  hf : f ∈ c.support
  --> ⊢ (c f • pr f) x = ∑ x_1, (c f * ∏ k, z (f k) ↑(x_1 k)) * pr (fun k => e ↑(x_1 k)) x
  simp only [mul_assoc, ← mul_sum, pr, ← prod_mul_distrib, Pi.smul_apply, smul_eq_mul]; congr 1
  --> ⊢ ∏ k, (f k).v (x k) = ∑ i, ∏ x_1, z (f x_1) ↑(i x_1) * (e ↑(i x_1)).v (x x_1)
  rw [← Fintype.prod_sum fun k (p : Fin M) => z (f k) p * (e p).v (x k)]; refine prod_congr rfl fun k _ => ?_
  --> k : Fin 12;  x✝ : k ∈ univ  ⊢ (f k).v (x k) = ∑ j, z (f k) ↑j * (e ↑j).v (x k)
  conv_lhs => rw [hz (f k) (mem_biUnion.2 ⟨f, hf, by simp⟩)]
  --> ⊢ (lc e M (z (f k))).v (x k) = ∑ j, z (f k) ↑j * (e ↑j).v (x k)
  simp [lc, sum_range]
lemma CI_swap (e) {M} (C : (Fin 12 → Fin M) → ℝ) (i j x) : CI e C (x ∘ Equiv.swap i j) = CI e (fun l => C (l ∘ Equiv.swap i j)) x := by
  refine Fintype.sum_bijective (· ∘ Equiv.swap i j) (Function.Involutive.bijective fun l => by ext; simp) _ _ fun l => ?_
  --> l : Fin 12 → Fin M
  --> ⊢ C l * pr (fun k => e ↑(l k)) (x ∘ ⇑(Equiv.swap i j)) = … (l ∘ ⇑(Equiv.swap i j)) * pr (fun k => e ↑((l ∘ ⇑(Equiv.swap i j)) k)) x
  congr 1; /-> ⊢ C l = (fun l => C (l ∘ ⇑(Equiv.swap i j))) (l ∘ ⇑(Equiv.swap i j)) -/ · simp [Function.comp_def]
  --> ⊢ pr (fun k => e ↑(l k)) (x ∘ ⇑(Equiv.swap i j)) = pr (fun k => e ↑((l ∘ ⇑(Equiv.swap i j)) k)) x
  exact Fintype.prod_equiv (Equiv.swap i j) _ _ (by simp)
lemma CI_coef {e M} (he : ON e M) (C : (Fin 12 → Fin M) → ℝ) (l : Fin 12 → Fin M) : ∫ x, pr (fun k => e (l k)) x * CI e C x = C l := by
  have o (p q : Fin M) : HI (fun x => (e p).v x * (e q).v x) (if p = q then 1 else 0) := ⟨by dec, by simp only [← SB_eq, he p p.2 q q.2, Fin.ext_iff]⟩
  refine ((HI.sum univ fun (m : Fin 12 → Fin M) _ => HI.mul ⟨Integrable.fintype_prod fun j => (o (l j) (m j)).1,
      integral_fintype_prod_volume_eq_prod fun j x => (e (l j)).v x * (e (m j)).v x⟩ (C m)).cg (fun x => ?_) (by simp only [(o _ _).2, dsum0])).2
  --> x : Fin 12 → Space
  --> ⊢ ∑ i, C i * ∏ i_1, (e ↑(l i_1)).v (x i_1) * (e ↑(i i_1)).v (x i_1) = pr (fun k => e ↑(l k)) x * CI e C x
  simp only [CI, mul_sum, pr, prod_mul_distrib]; congr! 1; /-> a✝ : x✝ ∈ univ  ⊢ C x✝ * ((∏ x_1, (e ↑(l x_1)).v (x x_1)) * ∏ x_1, (e ↑(x✝ x_1)).v (x x_1)) = (∏ x_1, (e ↑(l x_1)).v (x x_1)) * (C x✝ * ∏ x_1, (e ↑(x✝ x_1)).v (x x_1)) -/ ring
end
end

section
open MeasureTheory Finset Real Filter Topology
noncomputable section

def jt (φ : XX → ℝ) (c : ℝ × XX) (x : XX) : ℝ := c.1 * φ x + fderiv ℝ φ x c.2
lemma jt_cont {φ : XX → ℝ} (h : Smo φ) : Continuous fun z : (ℝ × XX) × XX => jt φ z.1 z.2 := by
  have := h.continuous; have := h.continuous_fderiv (by simp); unfold jt; /-> this✝ : Continuous φ;  this : Continuous (fderiv ℝ φ)  ⊢ Continuous fun z => z.1.1 * φ z.2 + (fderiv ℝ φ z.2) z.1.2 -/ fun_prop
lemma jt_sum {ι : Type*} (s : Finset ι) (a : ι → ℝ) {φ : ι → XX → ℝ} (h : ∀ i, Smo (φ i)) (c x) :
    jt (∑ i ∈ s, a i • φ i) c x = ∑ i ∈ s, a i * jt (φ i) c x := by
  rw [jt, (HasFDerivAt.sum fun i _ => ((h i).d x).hasFDerivAt.const_smul (a i)).fderiv]
  --> ⊢ c.1 * (∑ i ∈ s, a i • φ i) x + (∑ i ∈ s, a i • fderiv ℝ (φ i) x) c.2 = ∑ i ∈ s, a i * jt (φ i) c x
  simp [jt, mul_add, sum_add_distrib, mul_sum, mul_left_comm]
def Van (R : ℝ) (φ : XX → ℝ) : Prop := ∀ x, R < ‖x‖ → φ x = 0
lemma Van.jt {R φ} (h : Van R φ) (c) {x} (hx : R < ‖x‖) : jt φ c x = 0 := by
  have : φ =ᶠ[𝓝 x] fun _ => 0 := (continuous_norm.continuousAt.eventually (lt_mem_nhds hx)).mono h
  --> this : φ =ᶠ[𝓝 x] fun x => 0
  simp [_root_.jt, h x hx, this.fderiv_eq]
lemma approx {ψ : XX → ℝ} (hs : Smo ψ) (hc : HasCompactSupport ψ) {R} (hR : Van R ψ) {ε : ℝ} (hε : 0 < ε) :
    ∃ φ ∈ Submodule.span ℝ (Set.range pr), Smo φ ∧ Van (R + 1) φ ∧ ∀ c x, ‖c‖ ≤ 1 → |jt φ c x - jt ψ c x| ≤ 3 * ε := by
  have cf := hs.continuous_fderiv (by simp)
  --> cf : Continuous (fderiv ℝ ψ)
  obtain ⟨δ, hδ, H⟩ := Metric.uniformContinuous_iff.1 ((hc.uniformContinuous_of_continuous hs.continuous).prodMk ((hc.fderiv ℝ).uniformContinuous_of_continuous cf)) ε hε
  --> δ : ℝ;  hδ : δ > 0;  H : ∀ ⦃a b : XX⦄, dist a b < δ → dist (ψ a, fderiv ℝ ψ a) (ψ b, fderiv ℝ ψ b) < ε
  let b : ContDiffBump (0 : Space) := ⟨min δ 1 / 2, min δ 1, by positivity, half_lt_self (by positivity)⟩
  have dc {f : Space → ℝ} (h : Continuous f) (k : HasCompactSupport f) : Dec f := ⟨h, fun n => by
    --> f : Space → ℝ;  h : Continuous f;  k : HasCompactSupport f;  n : ℕ
    --> ⊢ ∃ C, ∀ (x : Space), (1 + ‖x‖) ^ n * |f x| ≤ C
    obtain ⟨C, hC⟩ := (k.abs.mul_left (f := fun x => (1 + ‖x‖) ^ n)).exists_bound_of_continuous (Continuous.mul (by fun_prop) h.abs)
    --> C : ℝ;  hC : ∀ (x : Space), ‖((fun x => (1 + ‖x‖) ^ n) * |f|) x‖ ≤ C
    exact ⟨C, fun x => (le_abs_self _).trans (hC x)⟩⟩
  have sb (z) : Smo fun x => b.normed volume (x - z) := b.contDiff_normed.comp (by fun_prop)
  have cb (z) : HasCompactSupport fun x => b.normed volume (x - z) := b.hasCompactSupport_normed.comp_homeomorph (Homeomorph.subRight z)
  let B (z : Space) : NF := ⟨_, sb z, dc (sb z).continuous (cb z), fun k => dc (((sb z).continuous_fderiv (by simp)).clm_apply continuous_const) ((cb z).fderiv_apply ℝ _)⟩
  let η (x : XX) := ∏ k, b.normed volume (x k)
  have sη : Smo η := contDiff_prod fun k _ => b.contDiff_normed.comp (contDiff_apply ℝ Space k)
  have pη (x) : 0 ≤ η x := prod_nonneg fun _ _ => b.nonneg_normed _
  have vη (x) (h : η x ≠ 0) : ‖x‖ < min δ 1 := (pi_norm_lt_iff (by positivity)).2 fun k => by
    --> x : XX;  h : η x ≠ 0;  k : Fin 12  ⊢ ‖x k‖ < min δ 1
    have : x k ∈ Function.support (b.normed volume) := prod_ne_zero_iff.1 h k (mem_univ _)
    rwa [b.support_normed_eq, mem_ball_zero_iff] at this
  have iη (x) : ∫ z, η (x - z) = 1 := by
    have : (volume : Measure XX).IsNegInvariant := Measure.pi.isNegInvariant _
    rw [integral_sub_left_eq_self, integral_fintype_prod_volume_eq_prod fun _ => b.normed volume]; /-> ⊢ ∏ i, ∫ (x : Space), b.normed volume x = 1 -/ simp [b.integral_normed]
  have mη (z) : (fun x => η (x - z)) ∈ Set.range pr := ⟨fun k => B (z k), rfl⟩
  clear_value η
  let K := Metric.closedBall (0 : (ℝ × XX) × XX) (max 1 (R + 1))
  have : CompactSpace K := isCompact_iff_compactSpace.1 (isCompact_closedBall _ _)
  let Φ : C(XX, C(K, ℝ)) := ContinuousMap.curry ⟨fun p => ψ p.1 * jt η p.2.1.1 (p.2.1.2 - p.1),
    hs.continuous.fst'.mul ((jt_cont sη).comp (f := fun p : XX × K => (p.2.1.1, p.2.1.2 - p.1)) (by fun_prop))⟩
  have eΦ (z p) : Φ z p = ψ z * jt η p.1.1 (p.1.2 - z) := rfl
  have iΦ : Integrable Φ := Φ.continuous.integrable_of_hasCompactSupport (hc.mono fun z h k => h (by ext p; /-> z : XX;  h : z ∈ Function.support ⇑Φ;  k : ψ z = 0;  p : ↑K  ⊢ (Φ z) p = 0 p -/ simp [eΦ, k]))
  let V := (Submodule.span ℝ (Set.range Φ)).topologicalClosure
  have mΦ : ∫ z, Φ z ∈ V := by
    by_contra k
    --> k : ∫ (z : XX), Φ z ∉ V  ⊢ False
    obtain ⟨f, u, f1, f2⟩ := geometric_hahn_banach_closed_point V.convex (Submodule.isClosed_topologicalClosure _) k
    --> f : StrongDual ℝ C(↑K, ℝ);  u : ℝ;  f1 : ∀ a ∈ ↑V, f a < u;  f2 : u < f (∫ (z : XX), Φ z)
    have f0 := f1 0 V.zero_mem
    --> f0 : f 0 < u
    have fz (z) : f (Φ z) = 0 := by
      by_contra n
      --> n : ¬f (Φ z) = 0  ⊢ False
      have := f1 _ (V.smul_mem (u / f (Φ z)) (Submodule.le_topologicalClosure _ (Submodule.subset_span ⟨z, rfl⟩)))
      --> this : f ((u / f (Φ z)) • Φ z) < u
      rw [map_smul, smul_eq_mul, div_mul_cancel₀ _ n] at this; /-> this : u < u -/ exact lt_irrefl _ this
    rw [← f.integral_comp_comm iΦ] at f2; simp only [fz, integral_zero, map_zero] at f2 f0; /-> f2 : u < 0;  f0 : 0 < u -/ linarith
  obtain ⟨y, hy, hd⟩ := Metric.mem_closure_iff.1 mΦ ε hε
  --> y : C(↑K, ℝ);  hy : y ∈ ↑(Submodule.span ℝ (Set.range ⇑Φ)).toAddSubmonoid
  --> hd : dist (∫ (z : XX), Φ z) y < ε
  obtain ⟨a, rfl⟩ := Finsupp.mem_span_range_iff_exists_finsupp.1 hy
  --> a : XX →₀ ℝ;  hy : (a.sum fun i a => a • Φ i) ∈ ↑(Submodule.span ℝ (Set.range ⇑Φ)).toAddSubmonoid
  --> hd : dist (∫ (z : XX), Φ z) (a.sum fun i a => a • Φ i) < ε
  have st (z : XX) : Smo fun x => η (x - z) := sη.comp (by fun_prop)
  have va : Van (R + 1) (∑ z ∈ a.support, (a z * ψ z) • fun x => η (x - z)) := fun x hx => by
    --> x : XX;  hx : R + 1 < ‖x‖  ⊢ (∑ z ∈ a.support, (a z * ψ z) • fun x => η (x - z)) x = 0
    rw [Finset.sum_apply]; refine sum_eq_zero fun z _ => ?_
    --> z : XX;  x✝ : z ∈ a.support  ⊢ ((a z * ψ z) • fun x => η (x - z)) x = 0
    by_cases h : R < ‖z‖; /-> h : R < ‖z‖ -/ · simp [hR z h]
    --> h : ¬R < ‖z‖
    have : η (x - z) = 0 := by by_contra k; /-> k : ¬η (x - z) = 0  ⊢ False -/ linarith [vη _ k, min_le_right δ 1, norm_le_norm_sub_add x z]
    simp [this]
  refine ⟨_, Submodule.sum_mem _ fun z _ => Submodule.smul_mem _ _ (Submodule.subset_span (mη z)), by rw [sum_fn]; exact ContDiff.sum fun z _ => (st z).const_smul (a z * ψ z), va, fun c x h1 => ?_⟩
  --> c : ℝ × XX;  x : XX;  h1 : ‖c‖ ≤ 1
  --> ⊢ |jt (∑ i ∈ a.support, (a i * ψ i) • fun x => η (x - i)) c x - jt ψ c x| ≤ 3 * ε
  by_cases hx : R + 1 < ‖x‖
  --> hx : R + 1 < ‖x‖
  · rw [va.jt c hx, hR.jt c (by linarith)]; /-> ⊢ |0 - 0| ≤ 3 * ε -/ simpa using hε.le
  --> hx : ¬R + 1 < ‖x‖
  have h2 := (ContinuousMap.dist_apply_le_dist (⟨(c, x), mem_closedBall_zero_iff.2 (max_le_max h1 (not_lt.1 hx))⟩ : K)).trans hd.le
  --> h2 : dist ((∫ (z : XX), Φ z) ⟨(c, x), ⋯⟩) ((a.sum fun i a => a • Φ i) ⟨(c, x), ⋯⟩) ≤ ε
  rw [ContinuousMap.integral_apply iΦ] at h2
  --> h2 : dist (∫ (x_1 : XX), (Φ x_1) ⟨(c, x), ⋯⟩) ((a.sum fun i a => a • Φ i) ⟨(c, x), ⋯⟩) ≤ ε
  simp only [Finsupp.sum, ContinuousMap.sum_apply, ContinuousMap.smul_apply, eΦ, smul_eq_mul] at h2
  --> h2 : dist (∫ (x_1 : XX), ψ x_1 * jt η c (x - x_1)) (∑ x_1 ∈ a.support, a x_1 * (ψ x_1 * jt η c (x - x_1))) ≤ ε
  have cη : Continuous fun z => η (x - z) := sη.continuous.comp (by fun_prop)
  have i1 : Integrable fun z => ψ z * η (x - z) := (hs.continuous.mul cη).integrable_of_hasCompactSupport hc.mul_right
  have i2 : Integrable fun z => fderiv ℝ ψ z c.2 * η (x - z) := ((cf.clm_apply continuous_const).mul cη).integrable_of_hasCompactSupport (hc.fderiv_apply ℝ _).mul_right
  have i3 : Integrable fun z => ψ z * fderiv ℝ η (x - z) c.2 := (hs.continuous.mul (by have := sη.continuous_fderiv (by simp); fun_prop)).integrable_of_hasCompactSupport hc.mul_right
  have d1 (z) : fderiv ℝ (fun z => η (x - z)) z c.2 = - fderiv ℝ η (x - z) c.2 := by
    erw [((sη.d _).hasFDerivAt.comp z ((hasFDerivAt_id z).const_sub x)).fderiv]; /-> ⊢ (fderiv ℝ η (x - id z) ∘SL (-ContinuousLinearMap.id ℝ XX)) c.2 = -(fderiv ℝ η (x - z)) c.2 -/ simp
  have ib := integral_mul_fderiv_eq_neg_fderiv_mul_of_integrable i2 (by simp only [d1, mul_neg]; exact i3.neg) i1 (fun z _ => hs.d z) fun z _ => ContDiff.d (sη.comp (by fun_prop)) z
  --> ib : ∫ (x_1 : XX), ψ x_1 * (fderiv ℝ (fun x_2 => η (x - x_2)) x_1) c.2 = -∫ (x_1 : XX), (fderiv ℝ ψ x_1) c.2 * η (x - x_1)
  simp only [d1, mul_neg, integral_neg, neg_inj] at ib
  --> ib : ∫ (a : XX), ψ a * (fderiv ℝ η (x - a)) c.2 = ∫ (x_1 : XX), (fderiv ℝ ψ x_1) c.2 * η (x - x_1)
  have h3 : ∫ z, ψ z * jt η c (x - z) = _ := ((((HI.of i1).mul c.1).add (HI.of i3)).cg (fun z => by unfold jt; ring) rfl).2
  --> h3 : ∫ (z : XX), ψ z * jt η c (x - z) = (c.1 * ∫ (x_1 : XX), ψ x_1 * η (x - x_1)) + ∫ (x_1 : XX), ψ x_1 * (fderiv ℝ η (x - x_1)) c.2
  have h4 : HI (fun z => (jt ψ c z - jt ψ c x) * η (x - z)) _ := ((((HI.of i1).mul c.1).add (HI.of i2)).sub
    (HI.mul ⟨integrable_of_integral_eq_one (iη x), iη x⟩ (jt ψ c x))).cg (fun z => by unfold jt; ring) rfl
  --> h4 : HI (fun z => (jt ψ c z - jt ψ c x) * η (x - z)) (((c.1 * ∫ (x_1 : XX), ψ x_1 * η (x - x_1)) + ∫ (x_1 : XX), (fderiv ℝ ψ x_1) c.2 * η (x - x_1)) - jt ψ c x * 1)
  have h5 := norm_integral_le_of_norm_le (f := fun z => (jt ψ c z - jt ψ c x) * η (x - z)) ((integrable_of_integral_eq_one (iη x)).const_mul (1 * ε + ε * 1)) (ae_of_all _ fun z => by
    --> z : XX  ⊢ ‖(jt ψ c z - jt ψ c x) * η (x - z)‖ ≤ (1 * ε + ε * 1) * η (x - z)
    by_cases k : η (x - z) = 0; /-> k : η (x - z) = 0 -/ · simp [k]
    --> k : ¬η (x - z) = 0
    rw [norm_mul, norm_of_nonneg (pη _)]; refine mul_le_mul_of_nonneg_right ?_ (pη _)
    --> ⊢ ‖jt ψ c z - jt ψ c x‖ ≤ 1 * ε + ε * 1
    have := H (a := z) (b := x) (by rw [dist_comm, dist_eq_norm]; /-> ⊢ ‖x - z‖ < δ -/ exact (vη _ k).trans_le (min_le_left _ _))
    --> this : dist (ψ z, fderiv ℝ ψ z) (ψ x, fderiv ℝ ψ x) < ε
    rw [Prod.dist_eq, max_lt_iff, dist_eq_norm, dist_eq_norm] at this
    --> this : ‖(ψ z, fderiv ℝ ψ z).1 - (ψ x, fderiv ℝ ψ x).1‖ < ε ∧ ‖(ψ z, fderiv ℝ ψ z).2 - (ψ x, fderiv ℝ ψ x).2‖ < ε
    rw [show jt ψ c z - jt ψ c x = c.1 * (ψ z - ψ x) + (fderiv ℝ ψ z - fderiv ℝ ψ x) c.2 by simp [jt]; /-> ⊢ c.1 * ψ z + (fderiv ℝ ψ z) c.2 - (c.1 * ψ x + (fderiv ℝ ψ x) c.2) = c.1 * (ψ z - ψ x) + ((fderiv ℝ ψ z) c.2 - (fderiv ℝ ψ x) c.2) -/ ring]
    --> ⊢ ‖c.1 * (ψ z - ψ x) + (fderiv ℝ ψ z - fderiv ℝ ψ x) c.2‖ ≤ 1 * ε + ε * 1
    exact norm_add_le_of_le (norm_mul_le_of_le ((norm_fst_le c).trans h1) this.1.le) (ContinuousLinearMap.le_of_opNorm_le_of_le _ this.2.le ((norm_snd_le c).trans h1)))
  --> h5 : ‖∫ (x_1 : XX), (jt ψ c x_1 - jt ψ c x) * η (x - x_1)‖ ≤ ∫ (x_1 : XX), (1 * ε + ε * 1) * η (x - x_1)
  rw [h4.2, ← ib, ← h3, integral_const_mul, iη, norm_eq_abs, abs_le] at h5
  --> h5 : -((1 * ε + ε * 1) * 1) ≤ (∫ (z : XX), ψ z * jt η c (x - z)) - jt ψ c x * 1 ∧ (∫ (z : XX), ψ z * jt η c (x - z)) - jt ψ c x * 1 ≤ (1 * ε + ε * 1) * 1
  have this (z) : jt (fun x => η (x - z)) c x = jt η c (x - z) := by simp [jt, fderiv_comp_sub]
  rw [jt_sum _ _ st]; simp only [this, mul_assoc]; rw [Real.dist_eq, abs_le] at h2; rw [abs_le]; /-> h2 : -ε ≤ … - ∑ x_1 ∈ a.support, a x_1 * (ψ x_1 * jt η c (x - x_1)) ∧ (∫ (x_1 : XX), ψ x_1 * jt η c (x - x_1)) - ∑ x_1 ∈ a.support, a x_1 * (ψ x_1 * jt η c (x - x_1)) ≤ ε  ⊢ -(3 * ε) ≤ ∑ x_1 ∈ a.support, a x_1 * (ψ x_1 * jt η c (x - x_1)) - jt ψ c x ∧ ∑ x_1 ∈ a.support, a x_1 * (ψ x_1 * jt η c (x - x_1)) - jt ψ c x ≤ 3 * ε -/ constructor <;> linarith [h2.1, h2.2, h5.1, h5.2]

lemma approx' {ψ : XX → ℝ} (hs : Smo ψ) (hc : HasCompactSupport ψ) (hp : Pauli 6 ψ) {R} (hR : Van R ψ) {ε : ℝ} (hε : 0 < ε) :
    ∃ φ ∈ Submodule.span ℝ (Set.range pr), Smo φ ∧ Pauli 6 φ ∧ Van (R + 1) φ ∧ ∀ c x, ‖c‖ ≤ 1 → |jt φ c x - jt ψ c x| ≤ 3 * ε := by
  classical
  obtain ⟨φ, h1, h2, h3, h4⟩ := approx hs hc hR hε
  --> φ : XX → ℝ;  h1 : φ ∈ Submodule.span ℝ (Set.range pr);  h2 : ContDiff ℝ (↑⊤) φ;  h3 : Van (R + 1) φ
  --> h4 : ∀ (c : ℝ × XX) (x : XX), ‖c‖ ≤ 1 → |jt φ c x - jt ψ c x| ≤ 3 * ε
  let s (g : Equiv.Perm (Fin 12)) : ℝ := (Equiv.Perm.sign g : ℤ)
  obtain ⟨G, hG⟩ : ∃ G : Finset (Equiv.Perm (Fin 12)), ∀ g, g ∈ G ↔ ∀ x, s g * ψ (x ∘ g) = ψ x := (Set.toFinite _).exists_finset
  have G0 : (0:ℝ) < G.card := by exact_mod_cast card_pos.2 ⟨1, (hG 1).2 (by simp [s])⟩
  have nr (g : Equiv.Perm (Fin 12)) (x : XX) : ‖x ∘ g‖ = ‖x‖ := g.surjective.pi_norm_comp x
  let L (g : Equiv.Perm (Fin 12)) : XX →L[ℝ] XX := ContinuousLinearMap.pi fun k => ContinuousLinearMap.proj (g k)
  have sm {φ : XX → ℝ} (h : Smo φ) (g : Equiv.Perm (Fin 12)) : Smo fun x : XX => φ (x ∘ g) := h.comp (L g).contDiff
  have jc {φ : XX → ℝ} (h : Smo φ) (g : Equiv.Perm (Fin 12)) (c x) : jt (fun x => φ (x ∘ g)) c x = jt φ (c.1, c.2 ∘ g) (x ∘ g) := by
    unfold jt; erw [((h.d _).hasFDerivAt.comp x (L g).hasFDerivAt).fderiv]; /-> ⊢ c.1 * (fun x => φ (x ∘ ⇑g)) x + (fderiv ℝ φ ((L g) x) ∘SL L g) c.2 = (c.1, c.2 ∘ ⇑g).1 * φ (x ∘ ⇑g) + (fderiv ℝ φ (x ∘ ⇑g)) (c.1, c.2 ∘ ⇑g).2 -/ rfl
  refine ⟨∑ g ∈ G, (s g / G.card) • fun x => φ (x ∘ g), Submodule.sum_mem _ fun g _ => Submodule.smul_mem _ _ ?_,
    by rw [sum_fn]; exact ContDiff.sum fun g _ => (sm h2 g).const_smul (s g / G.card), fun i j ne e x => ?_, fun x hx => ?_, fun c x h => ?_⟩
  --> g : Equiv.Perm (Fin 12);  x✝ : g ∈ G  ⊢ (fun x => φ (x ∘ ⇑g)) ∈ Submodule.span ℝ (Set.range pr)
  · refine (Submodule.span_le (p := (Submodule.span ℝ (Set.range pr)).comap (LinearMap.funLeft ℝ ℝ fun x : XX => x ∘ g))).2 ?_ h1
    --> ⊢ Set.range pr ⊆ ↑(Submodule.comap (LinearMap.funLeft ℝ ℝ fun x => x ∘ ⇑g) (Submodule.span ℝ (Set.range pr)))
    rintro _ ⟨f, rfl⟩; /-> f : Fin 12 → NF  ⊢ pr f ∈ ↑(Submodule.comap (LinearMap.funLeft ℝ ℝ fun x => x ∘ ⇑g) (Submodule.span ℝ (Set.range pr))) -/ exact Submodule.subset_span ⟨f ∘ g.symm, funext fun x => by change pr _ _ = pr f (x ∘ g); unfold pr; /-> x : XX  ⊢ ∏ k, ((f ∘ ⇑(Equiv.symm g)) k).v (x k) = ∏ k, (f k).v ((x ∘ ⇑g) k) -/ exact Fintype.prod_equiv g.symm _ _ (by simp)⟩
  --> i j : Fin 12;  ne : i ≠ j;  e : ↑i < 6 ↔ ↑j < 6;  x : Fin 12 → Space
  --> ⊢ (∑ g ∈ G, (s g / ↑(#G)) • fun x => φ (x ∘ ⇑g)) (x ∘ ⇑(Equiv.swap i j)) = -(∑ g ∈ G, (s g / ↑(#G)) • fun x => φ (x ∘ ⇑g)) x
  · have ss (g) : s (Equiv.swap i j * g) = - s g := by simp [s, ne]
    have m (g) (h : g ∈ G) : Equiv.swap i j * g ∈ G := by
      rw [hG] at *; intro x; have := h (x ∘ Equiv.swap i j); rw [hp i j ne e] at this
      --> h : ∀ (x : Fin 12 → Space), s g * ψ (x ∘ ⇑g) = ψ x
      --> this : s g * ψ ((x ∘ ⇑(Equiv.swap i j)) ∘ ⇑g) = -ψ x
      --> ⊢ s (Equiv.swap i j * g) * ψ (x ∘ ⇑(Equiv.swap i j * g)) = ψ x
      rw [ss, neg_mul, neg_eq_iff_eq_neg]; /-> ⊢ s g * ψ (x ∘ ⇑(Equiv.swap i j * g)) = -ψ x -/ exact this
    simp only [Finset.sum_apply, ← sum_neg_distrib]
    --> ⊢ ∑ c ∈ G, ((s c / ↑(#G)) • fun x => φ (x ∘ ⇑c)) (x ∘ ⇑(Equiv.swap i j)) = ∑ x_1 ∈ G, -((s x_1 / ↑(#G)) • fun x => φ (x ∘ ⇑x_1)) x
    exact sum_nbij' _ _ m m (by simp) (by simp) fun g _ => by simp [ss, neg_div, Function.comp_assoc]
  --> x : XX;  hx : R + 1 < ‖x‖  ⊢ (∑ g ∈ G, (s g / ↑(#G)) • fun x => φ (x ∘ ⇑g)) x = 0
  · simp [fun g : Equiv.Perm (Fin 12) => h3 (x ∘ g) (by rwa [nr])]
  --> c : ℝ × XX;  x : XX;  h : ‖c‖ ≤ 1
  --> ⊢ |jt (∑ g ∈ G, (s g / ↑(#G)) • fun x => φ (x ∘ ⇑g)) c x - jt ψ c x| ≤ 3 * ε
  · have : jt ψ c x = ∑ g ∈ G, s g / G.card * jt (fun x => ψ (x ∘ g)) c x := by
      rw [← jt_sum _ _ (sm hs)]; congr; ext x
      --> ⊢ ψ x = (∑ i ∈ G, (s i / ↑(#G)) • fun x => ψ (x ∘ ⇑i)) x
      simp only [Finset.sum_apply, Pi.smul_apply, smul_eq_mul, div_mul_eq_mul_div]
      --> ⊢ ψ x = ∑ x_1 ∈ G, s x_1 * ψ (x ∘ ⇑x_1) / ↑(#G)
      rw [sum_congr rfl fun g h => by rw [(hG g).1 h]]; simp; /-> ⊢ ψ x = ↑(#G) * (ψ x / ↑(#G)) -/ field_simp
    rw [this, jt_sum _ _ (sm h2), ← sum_sub_distrib]
    --> ⊢ |∑ x_1 ∈ G, (s x_1 / ↑(#G) * jt (fun x => φ (x ∘ ⇑x_1)) c x - s x_1 / ↑(#G) * jt (fun x => ψ (x ∘ ⇑x_1)) c x)| ≤ 3 * ε
    refine (abs_sum_le_sum_abs _ _).trans ((sum_le_card_nsmul _ _ (1 / G.card * (3 * ε)) fun g _ => ?_).trans (le_of_eq (by simp; /-> ⊢ ↑(#G) * ((↑(#G))⁻¹ * (3 * ε)) = 3 * ε -/ field_simp)))
    --> g : Equiv.Perm (Fin 12);  x✝ : g ∈ G
    --> ⊢ |s g / ↑(#G) * jt (fun x => φ (x ∘ ⇑g)) c x - s g / ↑(#G) * jt (fun x => ψ (x ∘ ⇑g)) c x| ≤ 1 / ↑(#G) * (3 * ε)
    rw [← mul_sub, abs_mul, abs_div, abs_of_pos G0, show |s g| = 1 from abs_unit_intCast _, jc h2, jc hs]
    --> ⊢ 1 / ↑(#G) * |jt φ (c.1, c.2 ∘ ⇑g) (x ∘ ⇑g) - jt ψ (c.1, c.2 ∘ ⇑g) (x ∘ ⇑g)| ≤ 1 / ↑(#G) * (3 * ε)
    gcongr; apply h4; /-> ⊢ ‖(c.1, c.2 ∘ ⇑g)‖ ≤ 1 -/ rwa [Prod.norm_def, nr]

lemma conv_en {P : XX → ℝ} (hP : Measurable P) {φ : ℕ → XX → ℝ} {ψ D1 D2 : XX → ℝ} (hs : ∀ n, Smo (φ n)) (i0 : Integrable D1) (i1 : Integrable fun x => P x * D1 x) (i2 : Integrable D2)
    (b1 : ∀ n x, φ n x ^ 2 ≤ D1 x) (b2 : ∀ n x, kin (φ n) x ≤ D2 x) (l : ∀ c x, ‖c‖ ≤ 1 → Tendsto (fun n => jt (φ n) c x) atTop (𝓝 (jt ψ c x))) :
    Tendsto (fun n => ∫ x, φ n x ^ 2) atTop (𝓝 (∫ x, ψ x ^ 2)) ∧ Tendsto (fun n => ∫ x, (kin (φ n) x + P x * φ n x ^ 2)) atTop (𝓝 (∫ x, (kin ψ x + P x * ψ x ^ 2))) := by
  have l0 (x) : Tendsto (fun n => φ n x) atTop (𝓝 (ψ x)) := by simpa [jt] using l (1, 0) x (by simp)
  have l1 (x i k) : Tendsto (fun n => fderiv ℝ (φ n) x (dir i k)) atTop (𝓝 (fderiv ℝ ψ x (dir i k))) := by
    simpa [jt] using l (0, dir i k) x (by simp [dir, Pi.norm_single])
  constructor
  --> ⊢ Tendsto (fun n => ∫ (x : XX), φ n x ^ 2) atTop (𝓝 (∫ (x : XX), ψ x ^ 2))
  · exact tendsto_integral_of_dominated_convergence D1 (fun n => ((hs n).continuous.pow 2).aestronglyMeasurable) i0
      (fun n => ae_of_all _ fun x => by simpa using b1 n x) (ae_of_all _ fun x => (l0 x).pow 2)
  --> ⊢ Tendsto (fun n => ∫ (x : Fin 12 → Space), kin (φ n) x + P x * φ n x ^ 2) atTop (𝓝 (∫ (x : Fin 12 → Space), kin ψ x + P x * ψ x ^ 2))
  refine tendsto_integral_of_dominated_convergence _ (fun n => ?_) (i2.add i1.norm) (fun n => ae_of_all _ fun x => norm_add_le_of_le ?_ ?_)
    (ae_of_all _ fun x => (tendsto_finset_sum _ fun i _ => tendsto_finset_sum _ fun k _ => ((l1 x i k).pow 2).div_const _).add (((l0 x).pow 2).const_mul _))
  --> n : ℕ  ⊢ AEStronglyMeasurable (fun x => kin (φ n) x + P x * φ n x ^ 2) volume
  · have := (hs n).continuous; have := (hs n).continuous_fderiv (by simp)
    --> this✝ : Continuous (φ n);  this : Continuous (fderiv ℝ (φ n))
    exact ((Continuous.measurable (by unfold kin kinetic; fun_prop)).add (hP.mul (by fun_prop))).aestronglyMeasurable
  --> n : ℕ;  x : Fin 12 → Space  ⊢ ‖kin (φ n) x‖ ≤ D2 x
  · rw [norm_of_nonneg (by unfold kin kinetic; positivity)]; /-> ⊢ kin (φ n) x ≤ D2 x -/ exact b2 n x
  --> n : ℕ;  x : Fin 12 → Space  ⊢ ‖P x * φ n x ^ 2‖ ≤ (fun a => ‖P a * D1 a‖) x
  · simp only [norm_mul]; gcongr; rw [norm_of_nonneg (sq_nonneg _)]; /-> ⊢ φ n x ^ 2 ≤ ‖D1 x‖ -/ exact (b1 n x).trans (le_abs_self _)

def wN (x : Space) : ℝ := -(nuclei.map fun n => n.1 / ‖x - n.2‖).sum + nuclearRepulsion nuclei / 12
def vC (z : Space × Space) : ℝ := 1 / ‖z.1 - z.2‖
lemma Wt.add {w v} (h : Wt w) (k : Wt v) : Wt fun x => w x + v x := fun f hf => by simp only [add_mul]; /-> ⊢ Integrable (fun x => w x * f x + v x * f x) volume -/ exact (h f hf).add (k f hf)
lemma Wt.mul {w} (h : Wt w) (c : ℝ) : Wt fun x => c * w x := fun f hf => by simp only [mul_assoc]; /-> ⊢ Integrable (fun x => c * (w x * f x)) volume -/ exact (h f hf).const_mul c
lemma wt_wN : Wt wN := by
  refine Wt.add ?_ (Tmp.const _).wt
  --> ⊢ Wt fun x => -(List.map (fun n => n.1 / ‖x - n.2‖) nuclei).sum
  induction nuclei with
  --> ⊢ Wt fun x => -(List.map (fun n => n.1 / ‖x - n.2‖) []).sum
  | nil => simpa using (Tmp.const (E := Space) 0).wt
  --> a : ℝ × Space;  l : List (ℝ × Space);  ih : Wt fun x => -(List.map (fun n => n.1 / ‖x - n.2‖) l).sum
  --> ⊢ Wt fun x => -(List.map (fun n => n.1 / ‖x - n.2‖) (a :: l)).sum
  | cons a l ih => simpa [div_eq_mul_inv] using ih.add ((wt_coul a.2).mul (-a.1))
lemma wt_vC : Wt2 vC := ⟨fun x y => by simp [vC, norm_sub_rev], fun _ h => h.coul⟩
lemma pot_eq : (molecule 12 6 nuclei).potential = Pot wN vC := by
  ext x
  --> x : Fin 12 → Space  ⊢ (molecule 12 6 nuclei).potential x = Pot wN vC x
  have h (i : Fin 12) : ∑ j ∈ univ.erase i, vC (x i, x j) = ∑ j ∈ Iio i, vC (x i, x j) + ∑ j ∈ Ioi i, vC (x j, x i) := by
    simp only [wt_vC.1 _ (x i)]; rw [← sum_union (disjoint_Ioi_Iio i).symm]; congr 1; ext j; /-> j : Fin 12  ⊢ j ∈ univ.erase i ↔ j ∈ Iio i ∪ Ioi i -/ simp
  simp only [Pot, h, sum_add_distrib]
  --> ⊢ (molecule 12 6 nuclei).potential x = ∑ i, wN (x i) + 1 / 2 * (∑ x_1, ∑ j < x_1, vC (x x_1, x j) + ∑ x_1, ∑ j > x_1, vC (x j, x x_1))
  rw [sum_comm' (t := fun i : Fin 12 => Ioi i) (t' := univ) (s' := fun j => Iio j) (by simp)]
  --> ⊢ (molecule 12 6 nuclei).potential x = ∑ i, wN (x i) + 1 / 2 * (∑ x_1, ∑ j < x_1, vC (x x_1, x j) + ∑ y, ∑ x_1 < y, vC (x y, x x_1))
  simp only [molecule, coulomb, wN, vC, sum_add_distrib, sum_sub_distrib, sum_neg_distrib, sum_const, card_univ, Fintype.card_fin]; /-> ⊢ ∑ x_1, ∑ j < x_1, 1 / ‖x x_1 - x j‖ - ∑ x_1, (List.map (fun n => n.1 / ‖x x_1 - n.2‖) nuclei).sum + nuclearRepulsion nuclei = -∑ x_1, (List.map (fun n => n.1 / ‖x x_1 - n.2‖) nuclei).sum + 12 • (nuclearRepulsion nuclei / 12) + 1 / 2 * (∑ x_1, ∑ j < x_1, 1 / ‖x x_1 - x j‖ + ∑ x_1, ∑ j < x_1, 1 / ‖x x_1 - x j‖) -/ ring
lemma pot_meas : Measurable (Pot wN vC) := by unfold Pot wN vC; simp only [nuclei, List.map, List.sum_cons, List.sum_nil]; fun_prop
lemma pot_int {e M} (he : ON e M) (ψ) (h : Numb M ψ fun _ => 6) (C : (Fin 12 → Fin M) → ℝ) (hC : ∀ l, AA (mv spn l) ψ vac = C l) :
    Integrable (kin (CI e C)) ∧ Integrable fun x => Pot wN vC x * CI e C x ^ 2 := by
  obtain ⟨K, -, -, H⟩ := ci_energy he ψ h C hC
  --> K : ℝ
  --> H : ∀ (w : Space → ℝ) (hw : Wt w) (v : Space × Space → ℝ), Wt2 v → HI (fun x => kin (CI e C) x + Pot w v x * CI e C x ^ 2) (K * En e M ψ w hw v)
  have h0 := (H (fun _ => 0) (Tmp.const 0).wt (fun _ => 0) ⟨by simp, by simp⟩).1
  --> h0 : Integrable (fun x => kin (CI e C) x + Pot (fun x => 0) (fun x => 0) x * CI e C x ^ 2) volume
  simp only [Pot, sum_const_zero, mul_zero, add_zero, zero_mul] at h0
  --> h0 : Integrable (fun x => kin (CI e C) x) volume
  exact ⟨h0, ((H _ wt_wN _ wt_vC).1.sub h0).congr (ae_of_all _ fun x => by simp)⟩
lemma pot_gs : Integrable fun x : XX => Pot wN vC x * ∏ k, gs 1 0 (x k) := by
  have d := Dec.gs 0 one_pos
  --> d : Dec fun x => gs 1 0 x
  have g (_ : Fin 12) := HI.of (d.int (μ := volume))
  --> g : ∀ (x : Fin 12), HI (fun x => gs 1 0 x) (∫ (x : Space), gs 1 0 x)
  refine (((HI.sum univ fun k _ => slot1 k (HI.of (wt_wN _ d)) g).add ((HI.sum univ fun k _ => HI.sum (univ.erase k) fun j hj =>
    slot2 k j (ne_of_mem_erase hj) (HI.of (wt_vC.2 _ (d.tens d))) g).mul (1 / 2))).cg (fun x => ?_) rfl).1
  --> x : Fin 12 → Space
  --> ⊢ ∑ i, wN (x i) * gs 1 0 (x i) * ∏ j ∈ univ.erase i, gs 1 0 (x j) + 1 / 2 * ∑ i, ∑ i_1 ∈ univ.erase i, vC (x i, x i_1) * (gs 1 0 (x i, x i_1).1 * gs 1 0 (x i, x i_1).2) * ∏ j ∈ (univ.erase i).erase i_1, gs 1 0 (x j) = Pot wN vC x * ∏ k, gs 1 0 (x k)
  simp only [Pot, add_mul, mul_assoc, sum_mul]; congr 1
  --> ⊢ ∑ x_1, wN (x x_1) * (gs 1 0 (x x_1) * ∏ j ∈ univ.erase x_1, gs 1 0 (x j)) = ∑ i, wN (x i) * ∏ j, gs 1 0 (x j)
  · exact sum_congr rfl fun k _ => by rw [← mul_prod_erase _ _ (mem_univ k)]
  --> ⊢ 1 / 2 * ∑ x_1, ∑ x_2 ∈ univ.erase x_1, vC (x x_1, x x_2) * (gs 1 0 (x x_1) * (gs 1 0 (x x_2) * ∏ j ∈ (univ.erase x_1).erase x_2, gs 1 0 (x j))) = 1 / 2 * ∑ x_1, ∑ i ∈ univ.erase x_1, vC (x x_1, x i) * ∏ j, gs 1 0 (x j)
  · congr 1; /-> ⊢ ∑ x_1, ∑ x_2 ∈ univ.erase x_1, vC (x x_1, x x_2) * (gs 1 0 (x x_1) * (gs 1 0 (x x_2) * ∏ j ∈ (univ.erase x_1).erase x_2, gs 1 0 (x j))) = ∑ x_1, ∑ i ∈ univ.erase x_1, vC (x x_1, x i) * ∏ j, gs 1 0 (x j) -/ exact sum_congr rfl fun k _ => sum_congr rfl fun j hj => by rw [← mul_prod_erase _ _ (mem_univ k), ← mul_prod_erase _ _ hj]

theorem lower_abs {e0 m} (h0 : ON e0 m) (w) (hw : Wt w) (v) (hv : Wt2 v) (c E : ℝ) (hP : ∀ x, Pot w v x + c ≤ Pot wN vC x)
    (H : ∀ e M, m ≤ M → ON e M → (∀ p < m, e p = e0 p) → ∀ ψ, Numb M ψ (fun _ => 6) → E * ip M ψ ψ ≤ En e M ψ w hw v)
    (ψ) (hψ : (molecule 12 6 nuclei).IsState ψ) : E + c ≤ (molecule 12 6 nuclei).energy ψ := by
  obtain ⟨hs, hc, hp, hn⟩ := hψ
  --> hs : ContDiff ℝ (↑⊤) ψ;  hc : HasCompactSupport ψ;  hp : (molecule 12 6 nuclei).Allowed ψ
  --> hn : ∫ (x : Fin 12 → Space), ψ x ^ 2 = 1
  obtain ⟨R, R0, hR⟩ := hc.exists_pos_le_norm
  --> R : ℝ;  R0 : 0 < R;  hR : ∀ (x : Fin 12 → Space), R ≤ ‖x‖ → ψ x = 0
  have hR : Van R ψ := fun x h => hR x h.le
  choose φ h1 h2 h3 h4 h5 using fun n : ℕ => approx' hs hc hp hR (Nat.one_div_pos_of_nat (n := n))
  --> φ : ℕ → XX → ℝ;  h1 : ∀ (n : ℕ), φ n ∈ Submodule.span ℝ (Set.range pr)
  --> h2 : ∀ (n : ℕ), ContDiff ℝ (↑⊤) (φ n);  h3 : ∀ (n : ℕ), Pauli 6 (φ n)
  --> h4 : ∀ (n : ℕ), Van (R + 1) (φ n)
  --> h5 : ∀ (n : ℕ) (c : ℝ × XX) (x : XX), ‖c‖ ≤ 1 → |jt (φ n) c x - jt ψ c x| ≤ 3 * (1 / (↑n + 1))
  let g (x : XX) := ∏ k, gs 1 0 (x k)
  have gp (x) : 0 < g x := prod_pos fun _ _ => gs_pos _ _ _
  have gi : Integrable g := Integrable.fintype_prod fun _ => (Dec.gs 0 one_pos).int
  obtain ⟨B, hB⟩ := (isCompact_closedBall (0 : (ℝ × XX) × XX) (max 1 (R + 1))).exists_bound_of_continuousOn
    (f := fun z => (|jt ψ z.1 z.2| + 3) ^ 2 / g z.2) ((((jt_cont hs).abs.add continuous_const).pow 2).div
    (continuous_finset_prod _ fun k _ => (smo_gs 1 0).continuous.comp (by fun_prop)) fun z => (gp _).ne').continuousOn
  --> B : ℝ;  hB : ∀ x ∈ Metric.closedBall 0 (max 1 (R + 1)), ‖(|jt ψ x.1 x.2| + 3) ^ 2 / g x.2‖ ≤ B
  have bd (n c x) (h : ‖c‖ ≤ 1) : jt (φ n) c x ^ 2 ≤ |B| * g x := by
    have := gp x
    --> this : 0 < g x
    by_cases hx : R + 1 < ‖x‖; /-> hx : R + 1 < ‖x‖ -/ · rw [(h4 n).jt c hx]; simp; /-> ⊢ 0 ≤ |B| * g x -/ positivity
    --> hx : ¬R + 1 < ‖x‖
    have k := ((le_abs_self _).trans (hB (c, x) (mem_closedBall_zero_iff.2 (max_le_max h (not_lt.1 hx))))).trans (le_abs_self _)
    --> k : (|jt ψ (c, x).1 (c, x).2| + 3) ^ 2 / g (c, x).2 ≤ |B|
    refine le_trans ?_ ((div_le_iff₀ this).1 k)
    --> ⊢ jt (φ n) c x ^ 2 ≤ (|jt ψ (c, x).1 (c, x).2| + 3) ^ 2
    rw [← sq_abs]; gcongr
    --> ⊢ |jt (φ n) c x| ≤ |jt ψ (c, x).1 (c, x).2| + 3
    linarith [h5 n c x h, abs_sub_abs_le_abs_sub (jt (φ n) c x) (jt ψ c x), show 1 / ((n:ℝ) + 1) ≤ 1 from div_le_one_of_le₀ (by simp) (by positivity)]
  obtain ⟨l1, l2⟩ := conv_en pot_meas (ψ := ψ) h2 (gi.const_mul |B|) (by simpa only [mul_left_comm] using pot_gs.const_mul |B|) ((gi.const_mul |B|).const_mul 18)
    (fun n x => by simpa [jt] using bd n (1, 0) x (by simp)) (fun n x => (sum_le_sum fun i _ => sum_le_sum fun k _ =>
      div_le_div_of_nonneg_right (b := |B| * g x) (by simpa [jt, dir] using bd n (0, dir i k) x (by simp [dir, Pi.norm_single])) (by norm_num)).trans (le_of_eq (by simp; /-> n : ℕ;  x : Fin 12 → Space  ⊢ 12 * (3 * (|B| * g x / 2)) = 18 * (|B| * g x) -/ ring)))
    fun c x h => tendsto_iff_norm_sub_tendsto_zero.2 (squeeze_zero (fun _ => norm_nonneg _) (fun n => h5 n c x h) (by simpa using (tendsto_one_div_add_atTop_nhds_zero_nat (𝕜 := ℝ)).const_mul 3))
  --> l1 : Tendsto (fun n => ∫ (x : XX), φ n x ^ 2) atTop (𝓝 (∫ (x : XX), ψ x ^ 2))
  --> l2 : Tendsto (fun n => ∫ (x : Fin 12 → Space), kin (φ n) x + Pot wN vC x * φ n x ^ 2) atTop (𝓝 (∫ (x : Fin 12 → Space), kin ψ x + Pot wN vC x * ψ x ^ 2))
  rw [Particles.energy, pot_eq, ← mul_one (E + c), ← hn]
  --> ⊢ (E + c) * ∫ (x : Fin 12 → Space), ψ x ^ 2 ≤ ∫ (x : Fin 12 → Space), kinetic (molecule 12 6 nuclei).mass ψ x + Pot wN vC x * ψ x ^ 2
  refine le_of_tendsto_of_tendsto' (l1.const_mul _) l2 fun n => ?_
  --> n : ℕ
  --> ⊢ (E + c) * ∫ (x : XX), φ n x ^ 2 ≤ ∫ (x : Fin 12 → Space), kin (φ n) x + Pot wN vC x * φ n x ^ 2
  obtain ⟨e, M, a1, a2, a3, C, hC⟩ := span_ci h0 (h1 n)
  --> e : ℕ → NF;  M : ℕ;  a1 : m ≤ M;  a2 : ON e M;  a3 : ∀ p < m, e p = e0 p;  C : (Fin 12 → Fin M) → ℝ
  --> hC : φ n = CI e C
  have pa := h3 n; rw [hC] at pa ⊢
  --> pa : Pauli 6 (CI e C)
  --> ⊢ (E + c) * ∫ (x : XX), CI e C x ^ 2 ≤ ∫ (x : Fin 12 → Space), kin (CI e C) x + Pot wN vC x * CI e C x ^ 2
  obtain ⟨Ψ, n1, n2⟩ := AA_surj spn C fun i j ne k l => by
    --> i j : Fin 12;  ne : i ≠ j;  k : spn i = spn j;  l : Fin 12 → Fin M
    --> ⊢ C (l ∘ ⇑(Equiv.swap i j)) = -C l
    rw [← CI_coef a2 (fun l => C (l ∘ Equiv.swap i j)) l, ← CI_coef a2 C l, ← integral_neg]
    --> ⊢ ∫ (x : XX), pr (fun k => e ↑(l k)) x * CI e (fun l => C (l ∘ ⇑(Equiv.swap i j))) x = ∫ (a : XX), -(pr (fun k => e ↑(l k)) a * CI e C a)
    simp only [← CI_swap, pa i j ne ((spn_eq i j).1 k), mul_neg]
  --> Ψ : Vec;  n1 : Numb M Ψ (cnt spn);  n2 : ∀ (l : Fin 12 → Fin M), (AA (mv spn l)) Ψ vac = C l
  rw [cnt_spn] at n1
  --> n1 : Numb M Ψ fun x => 6
  obtain ⟨K, hK, k1, k2⟩ := ci_energy a2 Ψ n1 C n2
  --> K : ℝ;  hK : K > 0;  k1 : HI (fun x => CI e C x ^ 2) (K * ((ip M) Ψ) Ψ)
  --> k2 : ∀ (w : Space → ℝ) (hw : Wt w) (v : Space × Space → ℝ), Wt2 v → HI (fun x => kin (CI e C) x + Pot w v x * CI e C x ^ 2) (K * En e M Ψ w hw v)
  have := ((k2 w hw v hv).add (k1.mul c)).le (HI.of (k2 _ wt_wN _ wt_vC).1) (ae_of_all _ fun x => by nlinarith [hP x, sq_nonneg (CI e C x)])
  --> this : K * En e M Ψ w hw v + c * (K * ((ip M) Ψ) Ψ) ≤ ∫ (x : Fin 12 → Space), kin (CI e C) x + Pot wN vC x * CI e C x ^ 2
  rw [k1.2]; /-> ⊢ (E + c) * (K * ((ip M) Ψ) Ψ) ≤ ∫ (x : Fin 12 → Space), kin (CI e C) x + Pot wN vC x * CI e C x ^ 2 -/ nlinarith [H e M a1 a2 a3 Ψ n1]

theorem upper_abs {e M} (he : ON e M) (Ψ) (h : Numb M Ψ fun _ => 6) (h1 : ip M Ψ Ψ = 1) {U : ℝ} (hU : En e M Ψ wN wt_wN vC < U) :
    ∃ ψ, (molecule 12 6 nuclei).IsState ψ ∧ (molecule 12 6 nuclei).energy ψ < U := by
  obtain ⟨K, hK, k1, k2⟩ := ci_energy he Ψ h _ fun _ => rfl
  --> K : ℝ;  hK : K > 0;  k1 : HI (fun x => CI e (fun x => (AA (mv spn x)) Ψ vac) x ^ 2) (K * ((ip M) Ψ) Ψ)
  --> k2 : ∀ (w : Space → ℝ) (hw : Wt w) (v : Space × Space → ℝ), Wt2 v → HI (fun x => kin (CI e fun x => (AA (mv spn x)) Ψ vac) x + Pot w v x * CI e (fun x => (AA (mv spn x)) Ψ vac) x ^ 2) (K * En e M Ψ w hw v)
  obtain ⟨i1, i2⟩ := pot_int he Ψ h _ fun _ => rfl
  --> i1 : Integrable (kin (CI e fun x => (AA (mv spn x)) Ψ vac)) volume
  --> i2 : Integrable (fun x => Pot wN vC x * CI e (fun x => (AA (mv spn x)) Ψ vac) x ^ 2) volume
  replace k2 := k2 _ wt_wN _ wt_vC
  --> k2 : HI (fun x => … + Pot wN vC x * …) (K * En e M Ψ wN wt_wN vC)
  have hs := CI_smo e fun l : Fin 12 → Fin M => AA (mv spn l) Ψ vac
  --> hs : ContDiff ℝ (↑⊤) (CI e fun l => (AA (mv spn l)) Ψ vac)
  have hp : Pauli 6 (CI e fun l : Fin 12 → Fin M => AA (mv spn l) Ψ vac) := fun i j ne k x => by
    --> i j : Fin 12;  ne : i ≠ j;  k : ↑i < 6 ↔ ↑j < 6;  x : Fin 12 → Space
    --> ⊢ CI e (fun l => (AA (mv spn l)) Ψ vac) (x ∘ ⇑(Equiv.swap i j)) = -CI e (fun l => (AA (mv spn l)) Ψ vac) x
    have sw (l : Fin 12 → Fin M) : mv spn (l ∘ Equiv.swap i j) = mv spn l ∘ Equiv.swap i j := by
      ext k'; /-> k' : Fin 12  ⊢ mv spn (l ∘ ⇑(Equiv.swap i j)) k' = (mv spn l ∘ ⇑(Equiv.swap i j)) k' -/ simp [mv, Equiv.apply_swap_eq_self ((spn_eq i j).2 k)]
    rw [CI_swap]; /-> ⊢ CI e (fun l => (AA (mv spn (l ∘ ⇑(Equiv.swap i j)))) Ψ vac) x = -CI e (fun l => (AA (mv spn l)) Ψ vac) x -/ simp only [sw, AA_swap _ ne, CI, LinearMap.neg_apply, Pi.neg_apply, neg_mul, sum_neg_distrib]
  generalize CI e _ = ψ at *
  --> ψ : XX → ℝ;  k1 : HI (fun x => ψ x ^ 2) (K * ((ip M) Ψ) Ψ);  i1 : Integrable (kin ψ) volume
  --> i2 : Integrable (fun x => Pot wN vC x * ψ x ^ 2) volume
  --> k2 : HI (fun x => kin ψ x + Pot wN vC x * ψ x ^ 2) (K * En e M Ψ wN wt_wN vC);  hs : ContDiff ℝ (↑⊤) ψ
  --> hp : Pauli 6 ψ
  let b : ContDiffBump (0 : Space) := default
  let χ (x : XX) := ∏ k, b (x k)
  have sχ : Smo χ := contDiff_prod fun k _ => b.contDiff.comp (contDiff_apply ℝ Space k)
  have cχ : HasCompactSupport χ := HasCompactSupport.intro (isCompact_closedBall 0 b.rOut) fun x hx => by
    --> x : XX;  hx : x ∉ Metric.closedBall 0 b.rOut  ⊢ χ x = 0
    rw [mem_closedBall_zero_iff, pi_norm_le_iff_of_nonneg b.rOut_pos.le] at hx; push_neg at hx
    --> hx : ∃ i, b.rOut < ‖x i‖
    obtain ⟨k, hk⟩ := hx; /-> k : Fin 12;  hk : b.rOut < ‖x k‖ -/ exact prod_eq_zero (mem_univ k) (b.zero_of_le_dist (by simpa using hk.le))
  have χ0 : χ 0 = 1 := prod_eq_one fun _ _ => b.one_of_mem_closedBall (by simp [b.rIn_pos.le])
  have χ1 (x) : χ x ^ 2 ≤ 1 := pow_le_one₀ (prod_nonneg fun _ _ => b.nonneg) (prod_le_one (fun _ _ => b.nonneg) fun _ _ => b.le_one)
  have χs (t : ℝ) (x : XX) (i j) : χ (t • (x ∘ Equiv.swap i j)) = χ (t • x) := Fintype.prod_equiv (Equiv.swap i j) _ _ fun _ => rfl
  clear_value χ
  have cf := sχ.continuous_fderiv (by simp)
  --> cf : Continuous (fderiv ℝ χ)
  obtain ⟨B, hB⟩ := (cχ.fderiv ℝ).exists_bound_of_continuous cf
  --> B : ℝ;  hB : ∀ (x : XX), ‖fderiv ℝ χ x‖ ≤ B
  let t (n : ℕ) : ℝ := 1 / (n + 1)
  have t0 (n) : 0 < t n := Nat.one_div_pos_of_nat
  have t1 (n) : t n ≤ 1 := div_le_one_of_le₀ (by simp) (by positivity)
  let φ (n : ℕ) (x : XX) := χ (t n • x) * ψ x
  have sφ (n) : Smo (φ n) := (sχ.comp (by fun_prop)).mul hs
  have dφ (n x v) : fderiv ℝ (φ n) x v = χ (t n • x) * fderiv ℝ ψ x v + t n * fderiv ℝ χ (t n • x) v * ψ x := by
    erw [(((sχ.d _).hasFDerivAt.comp x ((hasFDerivAt_id x).const_smul (t n))).mul (hs.d x).hasFDerivAt).fderiv]; simp; /-> ⊢ ψ x * (t n * (fderiv ℝ χ (t n • x)) v) = t n * (fderiv ℝ χ (t n • x)) v * ψ x -/ ring
  obtain ⟨l1, l2⟩ := conv_en pot_meas (ψ := ψ) sφ k1.1 i2 ((i1.const_mul 2).add (k1.1.const_mul (36 * B ^ 2)))
    (fun n x => by simp only [φ, mul_pow]; exact mul_le_of_le_one_left (sq_nonneg _) (χ1 _)) (fun n x => by
      --> n : ℕ;  x : Fin 12 → Space
      --> ⊢ kin (φ n) x ≤ ((fun x => 2 * kin ψ x) + fun x => 36 * B ^ 2 * ψ x ^ 2) x
      have this (i k) : fderiv ℝ (φ n) x (dir i k) ^ 2 / (2 * 1) ≤ 2 * (fderiv ℝ ψ x (dir i k) ^ 2 / (2 * 1)) + B ^ 2 * ψ x ^ 2 := by
        have : ‖t n * fderiv ℝ χ (t n • x) (dir i k)‖ ≤ 1 * (B * 1) := norm_mul_le_of_le (by rw [norm_of_nonneg (t0 n).le]; /-> ⊢ t n ≤ 1 -/ exact t1 n)
          (ContinuousLinearMap.le_of_opNorm_le_of_le _ (hB _) (by simp [dir, Pi.norm_single]))
        have := pow_le_pow_left₀ (norm_nonneg _) this 2; rw [norm_eq_abs, sq_abs] at this
        --> this : (t n * (fderiv ℝ χ (t n • x)) (dir i k)) ^ 2 ≤ (1 * (B * 1)) ^ 2
        rw [dφ]; generalize t n * _ = a at *; generalize fderiv ℝ ψ x _ = d
        --> a : ℝ;  this✝ : ‖a‖ ≤ 1 * (B * 1);  this : a ^ 2 ≤ (1 * (B * 1)) ^ 2;  d : ℝ
        --> ⊢ (χ (t n • x) * d + a * ψ x) ^ 2 / (2 * 1) ≤ 2 * (d ^ 2 / (2 * 1)) + B ^ 2 * ψ x ^ 2
        nlinarith [sq_nonneg (χ (t n • x) * d - a * ψ x), mul_le_mul_of_nonneg_right this (sq_nonneg (ψ x)), mul_le_mul_of_nonneg_right (χ1 (t n • x)) (sq_nonneg d)]
      refine (sum_le_sum fun i _ => sum_le_sum fun k _ => this i k).trans (le_of_eq ?_)
      --> ⊢ ∑ i, ∑ i_1, (2 * ((fderiv ℝ ψ x) (dir i i_1) ^ 2 / (2 * 1)) + B ^ 2 * ψ x ^ 2) = …
      simp only [sum_add_distrib, sum_const, ← mul_sum]; simp [kin, kinetic, dir]; ring) fun c x _ => by
      --> c : ℝ × XX;  x : XX;  x✝ : ‖c‖ ≤ 1  ⊢ Tendsto (fun n => jt (φ n) c x) atTop (𝓝 (jt ψ c x))
      simp only [jt, dφ]
      --> ⊢ Tendsto (fun n => c.1 * φ n x + (χ (t n • x) * (fderiv ℝ ψ x) c.2 + t n * (fderiv ℝ χ (t n • x)) c.2 * ψ x)) atTop (𝓝 (c.1 * ψ x + (fderiv ℝ ψ x) c.2))
      have := sχ.continuous
      --> this : Continuous χ
      have : Continuous fun t : ℝ => c.1 * (χ (t • x) * ψ x) + (χ (t • x) * fderiv ℝ ψ x c.2 + t * fderiv ℝ χ (t • x) c.2 * ψ x) := by fun_prop
      exact (this.tendsto' 0 _ (by simp [χ0])).comp tendsto_one_div_add_atTop_nhds_zero_nat
  --> l1 : Tendsto (fun n => ∫ (x : XX), φ n x ^ 2) atTop (𝓝 (∫ (x : XX), ψ x ^ 2))
  --> l2 : Tendsto (fun n => ∫ (x : Fin 12 → Space), kin (φ n) x + Pot wN vC x * φ n x ^ 2) atTop (𝓝 (∫ (x : Fin 12 → Space), kin ψ x + Pot wN vC x * ψ x ^ 2))
  rw [k1.2, h1, mul_one] at l1; rw [k2.2] at l2
  --> l1 : Tendsto (fun n => ∫ (x : XX), φ n x ^ 2) atTop (𝓝 K)
  --> l2 : Tendsto … atTop (𝓝 (K * En e M Ψ wN wt_wN vC))
  obtain ⟨n, p1, p2⟩ := ((l1.eventually (lt_mem_nhds hK)).and ((l2.div l1 hK.ne').eventually (gt_mem_nhds ((mul_div_cancel_left₀ _ hK.ne').trans_lt hU)))).exists
  --> n : ℕ;  p1 : 0 < ∫ (x : XX), φ n x ^ 2
  --> p2 : ((fun n => ∫ (x : Fin 12 → Space), kin (φ n) x + Pot wN vC x * φ n x ^ 2) / fun n => ∫ (x : XX), φ n x ^ 2) n < U
  simp only [Pi.div_apply] at p2
  --> p2 : (∫ (x : Fin 12 → Space), kin (φ n) x + Pot wN vC x * φ n x ^ 2) / ∫ (x : XX), φ n x ^ 2 < U
  set N := ∫ x, φ n x ^ 2
  refine ⟨fun x => (√N)⁻¹ * φ n x, ⟨contDiff_const.mul (sφ n), ((cχ.comp_smul (t0 n).ne').mul_right).mul_left, fun i j ne k x => ?_, ?_⟩, lt_of_eq_of_lt ?_ p2⟩
  --> i j : Fin 12;  ne : i ≠ j;  k : ↑i < 6 ↔ ↑j < 6;  x : Fin 12 → Space
  --> ⊢ (fun x => (√N)⁻¹ * φ n x) (x ∘ ⇑(Equiv.swap i j)) = -(fun x => (√N)⁻¹ * φ n x) x
  · simp only [φ, χs, hp i j ne k]; /-> ⊢ (√N)⁻¹ * (χ (t n • x) * -ψ x) = -((√N)⁻¹ * (χ (t n • x) * ψ x)) -/ ring
  --> ⊢ ∫ (x : Fin 12 → Space), (fun x => (√N)⁻¹ * φ n x) x ^ 2 = 1
  · simp only [mul_pow (√N)⁻¹, integral_const_mul, inv_pow, sq_sqrt p1.le]; /-> ⊢ N⁻¹ * ∫ (a : Fin 12 → Space), φ n a ^ 2 = 1 -/ exact inv_mul_cancel₀ p1.ne'
  --> ⊢ ((molecule 12 6 nuclei).energy fun x => (√N)⁻¹ * φ n x) = (∫ (x : Fin 12 → Space), kin (φ n) x + Pot wN vC x * φ n x ^ 2) / N
  · rw [Particles.energy, pot_eq, ← integral_div]; congr 1; ext x
    --> x : Fin 12 → Space
    --> ⊢ kinetic (molecule 12 6 nuclei).mass (fun x => (√N)⁻¹ * φ n x) x + Pot wN vC x * ((√N)⁻¹ * φ n x) ^ 2 = (kin (φ n) x + Pot wN vC x * φ n x ^ 2) / N
    simp only [kin, kinetic, molecule, fderiv_const_mul ((sφ n).d x), ContinuousLinearMap.smul_apply, smul_eq_mul, mul_pow (√N)⁻¹, inv_pow, sq_sqrt p1.le, mul_div_assoc, ← mul_sum]; /-> ⊢ N⁻¹ * ∑ i, ∑ i_1, (fderiv ℝ (φ n) x) (Pi.single i (EuclideanSpace.single i_1 1)) ^ 2 / (2 * 1) + Pot wN vC x * (N⁻¹ * φ n x ^ 2) = (∑ x_1, ∑ x_2, (fderiv ℝ (φ n) x) (Pi.single x_1 (EuclideanSpace.single x_2 1)) ^ 2 / (2 * 1) + Pot wN vC x * φ n x ^ 2) / N -/ ring
end
end

section
open MeasureTheory Finset Real Filter Topology
noncomputable section

macro "sc" i:ident h:ident : tactic => `(tactic| (refine Finset.sum_congr rfl fun $i $h => ?_; try rw [Finset.mem_range] at $h:ident))
macro "scs" : tactic => `(tactic| repeat (refine Finset.sum_congr rfl fun _ _ => ?_))
def PSD (n : ℕ) (m : ℕ → ℕ → ℝ) : Prop := … (left out)
lemma sum_dm {α : Type*} [AddCommMonoid α] (a b : ℕ) (f : ℕ → ℕ → α) : ∑ i ∈ range (a * b), f (i / b) (i % b) = ∑ i ∈ range a, ∑ j ∈ range b, f i j := by
  induction a with
  | zero => simp
  | succ a ih =>
    rw [add_mul, one_mul, sum_range_add, ih, sum_range_succ]; congr 1; sc j hj
    rw [Nat.mul_add_mod_of_lt hj, mul_comm, Nat.mul_add_div (by omega), Nat.div_eq_of_lt hj]; rfl
def bit (w p : ℕ) : ℕ := w / 2 ^ p % 2
lemma bit_eq (w p) : bit w p = if w.testBit p then 1 else 0 := by simp only [Nat.testBit_eq_decide_div_mod_eq, bit, decide_eq_true_eq]; /-> ⊢ w / 2 ^ p % 2 = if w / 2 ^ p % 2 = 1 then 1 else 0 -/ split_ifs <;> omega
def nzb (p r w : ℕ) : ℕ := if bit w p = 1 ∧ (p = r ∨ bit w r = 0) then 1 else 0
def sgb (p w : ℕ) : ℝ := ∏ t ∈ range p, (1 - 2 * (bit w t : ℝ))
section CAS
variable (n : ℕ) (tg : ℕ → ℕ → ℕ → ℕ) (d : ℕ → ℕ → ℝ) (h1 W : ℕ → ℕ → ℕ → ℕ → ℝ)
def sgn (p r w : ℕ) : ℝ := if nzb p r w = 0 then 0 else sgb p w * sgb r (tg p r w)
def cone (a b w v : ℕ) : ℝ := ∑ p ∈ range n, ∑ r ∈ range n, if nzb p r w = 0 then 0 else sgn tg p r w *
  ((if tg p r w = v then h1 a b p r - (∑ q ∈ range n, W p q q r) / 2 else 0) + ∑ q ∈ range n, ∑ s ∈ range n, if tg q s (tg p r w) = v then sgn tg q s (tg p r w) * W p q r s / 2 else 0)
def cent (a b a' b' : ℕ) : ℝ := (if a = a' then (if b = b' then d a b else 0) + cone n tg h1 W a b b b' else 0) + (if b = b' then cone n tg h1 W a b a a' else 0) +
  ∑ p ∈ range n, ∑ r ∈ range n, if tg p r a = a' then if nzb p r a = 0 then 0 else sgn tg p r a * ∑ q ∈ range n, ∑ s ∈ range n, if tg q s b = b' then sgn tg q s b * (W p q r s + W q p s r) / 2 else 0 else 0
lemma nz_drop (p r w) (x : ℝ) : (if nzb p r w = 0 then 0 else sgn tg p r w * x) = sgn tg p r w * x := by unfold sgn; /-> ⊢ (if nzb p r w = 0 then 0 else (if nzb p r w = 0 then 0 else sgb p w * sgb r (tg p r w)) * x) = (if nzb p r w = 0 then 0 else sgb p w * sgb r (tg p r w)) * x -/ split_ifs <;> simp
def cop (a b : ℕ) : (ℕ → ℕ → ℝ) →ₗ[ℝ] ℝ :=
  let ev (a b : ℕ) : (ℕ → ℕ → ℝ) →ₗ[ℝ] ℝ := ⟨⟨fun x => x a b, fun _ _ => rfl⟩, fun _ _ => rfl⟩
  d a b • ev a b + ∑ p ∈ range n, ∑ r ∈ range n, ((h1 a b p r - (∑ q ∈ range n, W p q q r) / 2) • (sgn tg p r a • ev (tg p r a) b + sgn tg p r b • ev a (tg p r b)) +
    ∑ q ∈ range n, ∑ s ∈ range n, ((W p q r s / 2 * sgn tg p r a * sgn tg q s (tg p r a)) • ev (tg q s (tg p r a)) b + (W p q r s / 2 * sgn tg p r b * sgn tg q s (tg p r b)) • ev a (tg q s (tg p r b))
      + ((W p q r s + W q p s r) / 2 * sgn tg p r a * sgn tg q s b) • ev (tg p r a) (tg q s b)))
def dl (a b : ℕ) : ℝ := if a = b then 1 else 0
lemma ite_dl (a b : ℕ) (x : ℝ) : (if a = b then x else 0) = dl a b * x := by simp [dl]
lemma cent_eq (a b a' b') : cent n tg d h1 W a b a' b' = cop n tg d h1 W a b fun a b => dl a a' * dl b b' := by
  simp only [cent, cone, nz_drop]
  simp only [cop, ite_dl, LinearMap.add_apply, LinearMap.sum_apply, LinearMap.smul_apply, LinearMap.coe_mk, AddHom.coe_mk, smul_eq_mul]
  rw [mul_add, add_assoc, add_assoc]; congr 1; /-> ⊢ dl a a' * (dl b b' * d a b) = d a b * (dl a a' * dl b b') -/ · ring
  simp only [mul_sum, ← sum_add_distrib]; scs
  --> x✝² : x✝³ ∈ range n;  x✝ : x✝¹ ∈ range n  ⊢ (long)
  simp only [mul_add, mul_sum]
  rw [show ∀ a b c d e : ℝ, a + b + (c + d + e) = a + c + (b + d + e) by intros; ring]; congr 1; · ring
  simp only [← sum_add_distrib]; scs; /-> x✝⁶ : x✝⁷ ∈ range n;  x✝⁴ : x✝⁵ ∈ range n  ⊢ (long) -/ ring
def put (o : ℕ) (σ : Fin 2) (w : ℕ) (S : Cfg) : Cfg := fun i => if 14 * σ + o ≤ i ∧ i < 14 * σ + o + n then w.testBit (i - (14 * σ + o)) else S i
def msk (o : ℕ) (σ : Fin 2) (S : Cfg) : ℕ := Nat.ofBits fun p : Fin n => S (14 * σ + o + p)
lemma msk_lt (o σ S) : msk n o σ S < 2 ^ n := Nat.ofBits_lt_two_pow _
variable {n} {o : ℕ} (ho : o + n ≤ 14)
include ho
lemma md_win {p} (hp : p < n) (σ) : md σ (o + p) = 14 * σ + o + p := by unfold md; /-> ⊢ (if o + p < 14 then 14 * ↑σ + (o + p) else 2 * (o + p) + ↑σ) = 14 * ↑σ + o + p -/ split_ifs <;> omega
lemma bit_msk {p} (hp : p < n) (σ S) : bit (msk n o σ S) p = if S (md σ (o + p)) then 1 else 0 := by simp [bit_eq, msk, hp, md_win ho hp]
lemma msk_put (σ S) {w} (hw : w < 2 ^ n) : msk n o σ (put n o σ w S) = w := by
  simp [msk, put, Nat.ofBits_testBit, Nat.mod_eq_of_lt hw]
lemma put_comm (a b S) : put n o 0 a (put n o 1 b S) = put n o 1 b (put n o 0 a S) := by
  ext i; simp only [put, Fin.val_zero, Fin.val_one]; /-> i : ℕ  ⊢ (if 14 * 0 + o ≤ i ∧ i < 14 * 0 + o + n then a.testBit (i - (14 * 0 + o)) else if 14 * 1 + o ≤ i ∧ i < 14 * 1 + o + n then b.testBit (i - (14 * 1 + o)) else S i) = if 14 * 1 + o ≤ i ∧ i < 14 * 1 + o + n then b.testBit (i - (14 * 1 + o)) else if 14 * 0 + o ≤ i ∧ i < 14 * 0 + o + n then a.testBit (i - (14 * 0 + o)) else S i -/ split_ifs <;> first | rfl | omega
lemma sum_put {M} (hM : 14 ≤ M) (σ) (g : Cfg → ℝ) : ∑ S ∈ Om M, ∑ w ∈ range (2 ^ n), g (put n o σ w S) = 2 ^ n * ∑ S ∈ Om M, g S := by
  trans ∑ S ∈ Om M, ∑ w ∈ range (2 ^ n), g S
  swap; /-> ⊢ ∑ S ∈ Om M, ∑ w ∈ range (2 ^ n), g S = 2 ^ n * ∑ S ∈ Om M, g S -/ · simp [mul_sum]
  --> ⊢ ∑ S ∈ Om M, ∑ w ∈ range (2 ^ n), g (put n o σ w S) = ∑ S ∈ Om M, ∑ w ∈ range (2 ^ n), g S
  rw [← sum_product', ← sum_product']
  --> ⊢ ∑ x ∈ Om M ×ˢ range (2 ^ n), g (put n o σ x.2 x.1) = ∑ x ∈ Om M ×ˢ range (2 ^ n), g x.1
  let f (z : Cfg × ℕ) := (put n o σ z.2 z.1, msk n o σ z.1)
  have h1 : ∀ z ∈ Om M ×ˢ range (2 ^ n), f z ∈ Om M ×ˢ range (2 ^ n) := fun z hz => by
    --> z : Cfg × ℕ;  hz : z ∈ Om M ×ˢ range (2 ^ n)  ⊢ f z ∈ Om M ×ˢ range (2 ^ n)
    refine mem_product.2 ⟨mem_Om.2 fun i => ?_, mem_range.2 (msk_lt _ _ _ _)⟩
    --> i : ℕ  ⊢ (f z).1 i = true → ∃ σ, ∃ p < M, md σ p = i
    simp only [f, put]; split_ifs with k
    --> k : 14 * ↑σ + o ≤ i ∧ i < 14 * ↑σ + o + n
    --> ⊢ z.2.testBit (i - (14 * ↑σ + o)) = true → ∃ σ, ∃ p < M, md σ p = i
    · exact fun _ => ⟨σ, i - 14 * (σ : ℕ), by omega, by clear hz; unfold md; /-> x✝ : z.2.testBit (i - (14 * ↑σ + o)) = true  ⊢ (if i - 14 * ↑σ < 14 then 14 * ↑σ + (i - 14 * ↑σ) else 2 * (i - 14 * ↑σ) + ↑σ) = i -/ split_ifs <;> omega⟩
    --> k : ¬(14 * ↑σ + o ≤ i ∧ i < 14 * ↑σ + o + n)  ⊢ z.1 i = true → ∃ σ, ∃ p < M, md σ p = i
    · exact mem_Om.1 (mem_product.1 hz).1 i
  have h2 : ∀ z ∈ Om M ×ˢ range (2 ^ n), f (f z) = z := fun z hz => by
    --> z : Cfg × ℕ;  hz : z ∈ Om M ×ˢ range (2 ^ n)  ⊢ f (f z) = z
    refine Prod.ext (funext fun i => ?_) (msk_put ho _ _ (mem_range.1 (mem_product.1 hz).2))
    --> i : ℕ  ⊢ (f (f z)).1 i = z.1 i
    simp only [f, put]; split_ifs with k
    --> k : 14 * ↑σ + o ≤ i ∧ i < 14 * ↑σ + o + n  ⊢ (msk n o σ z.1).testBit (i - (14 * ↑σ + o)) = z.1 i
    · rw [msk, Nat.testBit_ofBits_lt _ _ (by omega)]; /-> ⊢ z.1 (14 * ↑σ + o + ↑⟨i - (14 * ↑σ + o), ⋯⟩) = z.1 i -/ exact congrArg z.1 (Nat.add_sub_cancel' k.1)
    --> k : ¬(14 * ↑σ + o ≤ i ∧ i < 14 * ↑σ + o + n)  ⊢ z.1 i = z.1 i
    · rfl
  exact sum_nbij' f f h1 h1 h2 h2 fun _ _ => rfl
def TG (n : ℕ) (tg : ℕ → ℕ → ℕ → ℕ) (cls : ℕ → ℕ) : Prop := ∀ p < n, ∀ r < n, ∀ w < 2 ^ n, tg p r w < 2 ^ n ∧ cls (tg p r w) = cls w ∧
  (nzb p r w = 0 ∨ ∀ t < n, bit (tg p r w) t = (bit w t + (if t = p then 1 else 0) + (if t = r then 1 else 0)) % 2)
variable {tg} {cls : ℕ → ℕ} (ht : TG n tg cls)
include ht
lemma E_put {p r w} (hp : p < n) (hr : r < n) (hw : w < 2 ^ n) (σ φ S) :
    cr (md σ (o + p)) (an (md σ (o + r)) φ) (put n o σ w S) = sgn tg p r w * φ (put n o σ (tg p r w) S) := by
  have o1 (w) {t} (h : t < n) : oc (put n o σ w S) (14 * σ + o + t) = bit w t := by simp [oc, put, h, bit_eq]
  have s1 (w) {t} (h : t < n) : sg (14 * σ + o + t) (put n o σ w S) = sg (14 * σ + o) S * sgb t w := by
    rw [sg, prod_range_add]; congr 1
    --> ⊢ ∏ x ∈ range (14 * ↑σ + o), (1 - 2 * oc (put n o σ w S) x) = sg (14 * ↑σ + o) S
    · exact prod_congr rfl fun j hj => by simp [oc, put, not_le.2 (mem_range.1 hj)]
    --> ⊢ ∏ x ∈ range t, (1 - 2 * oc (put n o σ w S) (14 * ↑σ + o + x)) = sgb t w
    · exact prod_congr rfl fun j hj => by rw [o1 w ((mem_range.1 hj).trans h)]
  rw [md_win ho hp, md_win ho hr, cr_eq, an_eq, oc_fl, o1 w hp, o1 w hr, sgn]
  --> ⊢ ↑(bit w p) * sg (14 * ↑σ + o + p) (put n o σ w S) * ((1 - if 14 * ↑σ + o + r = 14 * ↑σ + o + p then 1 - ↑(bit w r) else ↑(bit w r)) * sg (14 * ↑σ + o + r) (fl (14 * ↑σ + o + p) (put n o σ w S)) * φ (fl (14 * ↑σ + o + r) (fl (14 * ↑σ + o + p) (put n o σ w S)))) = (if nzb p r w = 0 then 0 else sgb p w * sgb r (tg p r w)) * φ (put n o σ (tg p r w) S)
  have b1 : bit w p < 2 := Nat.mod_lt _ two_pos; have b2 : bit w r < 2 := Nat.mod_lt _ two_pos
  by_cases k : nzb p r w = 0
  --> k : nzb p r w = 0
  · rw [if_pos k]
    --> ⊢ … = 0 * φ (put n o σ (tg p r w) S)
    obtain k | k : bit w p = 0 ∨ r ≠ p ∧ bit w r = 1 := by unfold nzb at k; split_ifs at k; /-> h✝ : ¬(bit w p = 1 ∧ (p = r ∨ bit w r = 0));  k : 0 = 0 -/ omega
    all_goals simp [k]
  --> k : ¬nzb p r w = 0
  have e : fl (14 * σ + o + r) (fl (14 * σ + o + p) (put n o σ w S)) = put n o σ (tg p r w) S := by
    ext i; by_cases hi : 14 * σ + o ≤ i ∧ i < 14 * σ + o + n
    --> i : ℕ;  hi : 14 * ↑σ + o ≤ i ∧ i < 14 * ↑σ + o + n
    --> ⊢ fl (14 * ↑σ + o + r) (fl (14 * ↑σ + o + p) (put n o σ w S)) i = put n o σ (tg p r w) S i
    · obtain ⟨t, rfl⟩ := Nat.exists_eq_add_of_le hi.1
      --> t : ℕ;  hi : 14 * ↑σ + o ≤ 14 * ↑σ + o + t ∧ 14 * ↑σ + o + t < 14 * ↑σ + o + n
      --> ⊢ fl (14 * ↑σ + o + r) … (14 * ↑σ + o + t) = put n o σ (tg p r w) S (14 * ↑σ + o + t)
      have := (ht p hp r hr w hw).2.2.resolve_left k t (by omega)
      --> this : bit (tg p r w) t = ((bit w t + if t = p then 1 else 0) + if t = r then 1 else 0) % 2
      simp only [fl, put, if_pos hi, Nat.add_sub_cancel_left, Nat.add_left_cancel_iff]; rw [bit_eq, bit_eq] at this
      --> this : (if (tg p r w).testBit t = true then 1 else 0) = (((if w.testBit t = true then 1 else 0) + if t = p then 1 else 0) + if t = r then 1 else 0) % 2
      --> ⊢ (if t = r then !if t = p then !w.testBit t else w.testBit t else if t = p then !w.testBit t else w.testBit t) = (tg p r w).testBit t
      revert this; /-> ⊢ (if (tg p r w).testBit t = true then 1 else 0) = (((if w.testBit t = true then 1 else 0) + if t = p then 1 else 0) + if t = r then 1 else 0) % 2 → … -/ cases w.testBit t <;> cases (tg p r w).testBit t <;> split_ifs <;> simp_all
    --> i : ℕ;  hi : ¬(14 * ↑σ + o ≤ i ∧ i < 14 * ↑σ + o + n)
    --> ⊢ fl (14 * ↑σ + o + r) (fl (14 * ↑σ + o + p) (put n o σ w S)) i = put n o σ (tg p r w) S i
    · simp only [fl, put, if_neg hi]; /-> ⊢ (if i = 14 * ↑σ + o + r then !if i = 14 * ↑σ + o + p then !S i else S i else if i = 14 * ↑σ + o + p then !S i else S i) = S i -/ rw [if_neg (by omega), if_neg (by omega)]
  have e2 := sg_fl (fl (14 * σ + o + p) (put n o σ w S)) (14 * σ + o + r) (14 * σ + o + r)
  --> e2 : sg (14 * ↑σ + o + r) (fl (14 * ↑σ + o + r) (fl (14 * ↑σ + o + p) (put n o σ w S))) = if 14 * ↑σ + o + r < 14 * ↑σ + o + r then -sg (14 * ↑σ + o + r) (fl (14 * ↑σ + o + p) (put n o σ w S)) else sg (14 * ↑σ + o + r) (fl (14 * ↑σ + o + p) (put n o σ w S))
  rw [if_neg (lt_irrefl _), e] at e2
  --> e2 : sg (14 * ↑σ + o + r) (put n o σ (tg p r w) S) = sg (14 * ↑σ + o + r) (fl (14 * ↑σ + o + p) (put n o σ w S))
  rw [if_neg k, ← e2, e, s1 _ hp, s1 _ hr]
  --> ⊢ ↑(bit w p) * (sg (14 * ↑σ + o) S * sgb p w) * (… * (sg (14 * ↑σ + o) S * sgb r (tg p r w)) * φ (put n o σ (tg p r w) S)) = sgb p w * sgb r (tg p r w) * φ (put n o σ (tg p r w) S)
  obtain ⟨k1, k2⟩ : bit w p = 1 ∧ (r = p ∨ r ≠ p ∧ bit w r = 0) := by unfold nzb at k; /-> k : ¬(if bit w p = 1 ∧ (p = r ∨ bit w r = 0) then 1 else 0) = 0 -/ split_ifs at k <;> omega
  rcases sg_pm S (14 * σ + o) with s | s <;> rcases k2 with k2 | k2 <;> simp [s, k1, k2] <;> ring

theorem cas {M} (hM : 14 ≤ M) (km : ℕ) (ct pos : ℕ → ℕ) (str : ℕ → ℕ → ℕ)
    (e1 : ∀ w < 2 ^ n, pos w < ct (cls w) ∧ str (cls w) (pos w) = w) (e2 : ∀ a < km, ∀ i < ct a, str a i < 2 ^ n ∧ cls (str a i) = a ∧ pos (str a i) = i)
    (no : ℕ → ℕ → Prop) (P : ∀ a < km, ∀ b < km, no a b ∨ PSD (ct a * ct b) fun i j => cent n tg d h1 W (str a (i / ct b)) (str b (i % ct b)) (str a (j / ct b)) (str b (j % ct b)))
    (φ : Vec) (hφ : ∀ S σ, φ S ≠ 0 → cls (msk n o σ S) < km) (hno : ∀ S, no (cls (msk n o 0 S)) (cls (msk n o 1 S)) → φ S = 0) :
    0 ≤ ∑ S ∈ Om M, φ S * (d (msk n o 0 S) (msk n o 1 S) * φ S + ∑ p ∈ range n, ∑ r ∈ range n, h1 (msk n o 0 S) (msk n o 1 S) p r * ∑ σ, cr (md σ (o + p)) (an (md σ (o + r)) φ) S)
      + 1 / 2 * E2 M φ fun F => ∑ p ∈ range n, ∑ q ∈ range n, ∑ r ∈ range n, ∑ s ∈ range n, W p q r s * (F (o + p) (o + q) * F (o + r) (o + s)) := by
  let E (σ p r) (φ : Vec) : Vec := cr (md σ (o + p)) (an (md σ (o + r)) φ)
  have t2 : (E2 M φ fun F => ∑ p ∈ range n, ∑ q ∈ range n, ∑ r ∈ range n, ∑ s ∈ range n, W p q r s * (F (o + p) (o + q) * F (o + r) (o + s))) =
      ∑ S ∈ Om M, φ S * ∑ p ∈ range n, ∑ q ∈ range n, ∑ r ∈ range n, ∑ s ∈ range n, W p q r s * (∑ σ, ∑ τ, E σ p r (E τ q s φ) S - if r = q then ∑ σ, E σ p s φ S else 0) := by
    simp only [E2_sum, E2_mul]; simp only [mul_sum, sum_comm (s := Om M)]; sc p hp; sc q hq; sc r hr; sc s hs
    --> p : ℕ;  hp : p < n;  q : ℕ;  hq : q < n;  r : ℕ;  hr : r < n;  s : ℕ;  hs : s < n
    --> ⊢ (W p q r s * E2 M φ fun z => z (o + p) (o + q) * z (o + r) (o + s)) = ∑ x ∈ Om M, φ x * (W p q r s * (∑ σ, ∑ τ, E σ p r (E τ q s φ) x - if r = q then ∑ σ, E σ p s φ x else 0))
    simp only [mul_left_comm (φ _), ← mul_sum]; congr 1
    --> ⊢ (E2 M φ …) = ∑ i ∈ Om M, φ i * (∑ σ, ∑ τ, E σ p r (E τ q s φ) i - if r = q then ∑ σ, E σ p s φ i else 0)
    simp only [E2, X2, ← ip_eq M (an _ _), ← ip_cr (show o + p < M by omega), ← ip_cr (show o + q < M by omega)]
    --> ⊢ ∑ x, ∑ τ, ((ip M) φ) ((cr (md x (o + p))) ((cr (md τ (o + q))) ((an (md τ (o + s))) ((an (md x (o + r))) φ)))) = …
    simp only [ip_eq, sum_comm (t := Om M), ← mul_sum]; sc S hS; congr 1
    --> S : Cfg;  hS : S ∈ Om M
    --> ⊢ ∑ i, ∑ i_1, (cr (md i (o + p))) ((cr (md i_1 (o + q))) ((an (md i_1 (o + s))) ((an (md i (o + r))) φ))) S = ∑ σ, ∑ τ, E σ p r (E τ q s φ) S - if r = q then ∑ σ, E σ p s φ S else 0
    simp only [E, an_cr, an_an (md _ (o + s)) (md _ (o + r))]
    --> ⊢ ∑ x, ∑ x_1, (cr (md x (o + p))) ((cr (md x_1 (o + q))) (-(an (md x (o + r))) ((an (md x_1 (o + s))) φ))) S = ∑ x, ∑ x_1, (cr (md x (o + p))) ((if md x (o + r) = md x_1 (o + q) then (an (md x_1 (o + s))) φ else 0) - (cr (md x_1 (o + q))) ((an (md x (o + r))) ((an (md x_1 (o + s))) φ))) S - if r = q then ∑ x, (cr (md x (o + p))) ((an (md x (o + s))) φ) S else 0
    by_cases k : r = q <;> simp [k]; /-> k : r = q  ⊢ (long) -/ ring
  rw [t2, mul_sum, ← sum_add_distrib]
  --> ⊢ 0 ≤ ∑ x ∈ Om M, (φ x * (d (msk n o 0 x) (msk n o 1 x) * φ x + ∑ p ∈ range n, ∑ r ∈ range n, h1 (msk n o 0 x) (msk n o 1 x) p r * ∑ σ, (cr (md σ (o + p))) ((an (md σ (o + r))) φ) x) + 1 / 2 * (φ x * ∑ p ∈ range n, ∑ q ∈ range n, ∑ r ∈ range n, ∑ s ∈ range n, W p q r s * (∑ σ, ∑ τ, E σ p r (E τ q s φ) x - if r = q then ∑ σ, E σ p s φ x else 0)))
  refine nonneg_of_mul_nonneg_right (a := 2 ^ n) (nonneg_of_mul_nonneg_right (a := 2 ^ n) ?_ (by positivity)) (by positivity)
  --> ⊢ 0 ≤ 2 ^ n * (2 ^ n * …)
  rw [← sum_put ho hM 0, ← sum_put ho hM 1]; refine sum_nonneg fun R _ => ?_
  --> R : Cfg;  x✝ : R ∈ Om M  ⊢ (long)
  let x (a b) := φ (put n o 0 a (put n o 1 b R))
  have m0 {a} (h : a < 2 ^ n) (b) : msk n o 0 (put n o 0 a (put n o 1 b R)) = a := msk_put ho _ _ h
  have m1 (a) {b} (h : b < 2 ^ n) : msk n o 1 (put n o 0 a (put n o 1 b R)) = b := by rw [put_comm ho, msk_put ho _ _ h]
  have loc {a b} (ha : a < 2 ^ n) (hb : b < 2 ^ n) (y : ℕ → ℕ → ℝ) (h : ∀ a' b', a' < 2 ^ n ∧ cls a' = cls a → b' < 2 ^ n ∧ cls b' = cls b → x a' b' = y a' b') :
      cop n tg d h1 W a b x = cop n tg d h1 W a b y := by
    have st {p r w c} (hp : p < n) (hr : r < n) (h : w < 2 ^ n ∧ cls w = c) : tg p r w < 2 ^ n ∧ cls (tg p r w) = c := ⟨(ht p hp r hr w h.1).1, (ht p hp r hr w h.1).2.1.trans h.2⟩
    have A : a < 2 ^ n ∧ cls a = cls a := ⟨ha, rfl⟩; have B : b < 2 ^ n ∧ cls b = cls b := ⟨hb, rfl⟩
    simp only [cop, LinearMap.add_apply, LinearMap.sum_apply, LinearMap.smul_apply, LinearMap.coe_mk, AddHom.coe_mk]
    rw [h _ _ A B]; congr 1; sc p hp; sc r hr; rw [h _ _ (st hp hr A) B, h _ _ A (st hp hr B)]; congr 1; sc q hq; sc s hs
    --> p : ℕ;  hp : p < n;  r : ℕ;  hr : r < n;  q : ℕ;  hq : q < n;  s : ℕ;  hs : s < n  ⊢ (long)
    rw [h _ _ (st hq hs (st hp hr A)) B, h _ _ A (st hq hs (st hp hr B)), h _ _ (st hp hr A) (st hq hs B)]
  have en (F : ℕ → ℝ) (h : ∀ w < 2 ^ n, F w ≠ 0 → cls w < km) : ∑ w ∈ range (2 ^ n), F w = ∑ a ∈ range km, ∑ i ∈ range (ct a), F (str a i) := by
    rw [sum_sigma', ← sum_filter_of_ne (p := fun w => cls w < km) (by simpa using h)]
    --> ⊢ ∑ x ∈ range (2 ^ n) with cls x < km, F x = ∑ x ∈ (range km).sigma fun a => range (ct a), F (str x.fst x.snd)
    refine sum_nbij' (fun w => ⟨cls w, pos w⟩) (fun z => str z.1 z.2) ?_ ?_ ?_ ?_ ?_ <;> simp only [mem_filter, mem_range, mem_sigma]
    --> ⊢ ∀ (a : ℕ), a < 2 ^ n ∧ cls a < km → cls a < km ∧ pos a < ct (cls a)
    · exact fun w h => ⟨h.2, (e1 w h.1).1⟩
    --> ⊢ ∀ (a : (_ : ℕ) × ℕ), a.fst < km ∧ a.snd < ct a.fst → str a.fst a.snd < 2 ^ n ∧ cls (str a.fst a.snd) < km
    · intro z h; /-> z : (_ : ℕ) × ℕ;  h : z.fst < km ∧ z.snd < ct z.fst  ⊢ str z.fst z.snd < 2 ^ n ∧ cls (str z.fst z.snd) < km -/ simp [e2 _ h.1 _ h.2, h.1]
    --> ⊢ ∀ (a : ℕ), a < 2 ^ n ∧ cls a < km → str (cls a) (pos a) = a
    · exact fun w h => (e1 w h.1).2
    --> ⊢ ∀ (a : (_ : ℕ) × ℕ), a.fst < km ∧ a.snd < ct a.fst → ⟨cls (str a.fst a.snd), pos (str a.fst a.snd)⟩ = a
    · intro z h; /-> z : (_ : ℕ) × ℕ;  h : z.fst < km ∧ z.snd < ct z.fst  ⊢ ⟨cls (str z.fst z.snd), pos (str z.fst z.snd)⟩ = z -/ simp [e2 _ h.1 _ h.2]
    --> ⊢ ∀ (a : ℕ), a < 2 ^ n ∧ cls a < km → F a = F (str (cls a) (pos a))
    · intro w h; /-> w : ℕ;  h : w < 2 ^ n ∧ cls w < km  ⊢ F w = F (str (cls w) (pos w)) -/ rw [(e1 w h.1).2]
  have key : 0 ≤ ∑ a ∈ range (2 ^ n), ∑ b ∈ range (2 ^ n), x a b * cop n tg d h1 W a b x := by
    rw [en _ fun a ha k => by obtain ⟨b, -, k⟩ := exists_ne_zero_of_sum_ne_zero k; /-> a : ℕ;  ha : a < 2 ^ n;  k✝ : ∑ b ∈ range (2 ^ n), x a b * (cop n tg d h1 W a b) x ≠ 0;  b : ℕ;  k : x a b * (cop n tg d h1 W a b) x ≠ 0  ⊢ cls a < km -/ exact m0 ha b ▸ hφ _ 0 (left_ne_zero_of_mul k)]
    --> ⊢ 0 ≤ ∑ a ∈ range km, ∑ i ∈ range (ct a), ∑ b ∈ range (2 ^ n), x (str a i) b * (cop n tg d h1 W (str a i) b) x
    refine sum_nonneg fun a ha => ?_
    --> a : ℕ;  ha : a ∈ range km
    --> ⊢ 0 ≤ ∑ i ∈ range (ct a), ∑ b ∈ range (2 ^ n), x (str a i) b * (cop n tg d h1 W (str a i) b) x
    rw [sum_comm, en _ fun b hb k => by obtain ⟨i, -, k⟩ := exists_ne_zero_of_sum_ne_zero k; /-> b : ℕ;  hb : b < 2 ^ n;  k✝ : ∑ x_1 ∈ range (ct a), x (str a x_1) b * (cop n tg d h1 W (str a x_1) b) x ≠ 0;  i : ℕ;  k : x (str a i) b * (cop n tg d h1 W (str a i) b) x ≠ 0  ⊢ cls b < km -/ exact m1 (str a i) hb ▸ hφ _ 1 (left_ne_zero_of_mul k)]
    --> ⊢ 0 ≤ ∑ a_1 ∈ range km, ∑ i ∈ range (ct a_1), ∑ x_1 ∈ range (ct a), x (str a x_1) (str a_1 i) * (cop n tg d h1 W (str a x_1) (str a_1 i)) x
    refine sum_nonneg fun b hb => ?_
    --> b : ℕ;  hb : b ∈ range km
    --> ⊢ 0 ≤ ∑ i ∈ range (ct b), ∑ x_1 ∈ range (ct a), x (str a x_1) (str b i) * (cop n tg d h1 W (str a x_1) (str b i)) x
    rw [mem_range] at ha hb
    --> ha : a < km;  hb : b < km
    rcases P a ha b hb with P | P
    --> P : no a b
    · refine sum_nonneg fun j hj => sum_nonneg fun i hi => ?_
      --> j : ℕ;  hj : j ∈ range (ct b);  i : ℕ;  hi : i ∈ range (ct a)
      --> ⊢ 0 ≤ x (str a i) (str b j) * (cop n tg d h1 W (str a i) (str b j)) x
      have u := e2 a ha i (mem_range.1 hi); have v := e2 b hb j (mem_range.1 hj)
      --> u : str a i < 2 ^ n ∧ cls (str a i) = a ∧ pos (str a i) = i
      --> v : str b j < 2 ^ n ∧ cls (str b j) = b ∧ pos (str b j) = j
      rw [show x (str a i) (str b j) = 0 from hno _ (by rwa [m0 u.1, m1 _ v.1, u.2.1, v.2.1]), zero_mul]
    --> P : PSD (ct a * ct b) fun i j => cent n tg d h1 W (str a (i / ct b)) (str b (i % ct b)) (str a (j / ct b)) (str b (j % ct b))
    refine (P fun i => x (str a (i / ct b)) (str b (i % ct b))).trans (le_of_eq ?_)
    --> ⊢ ∑ i ∈ range (ct a * ct b), ∑ j ∈ range (ct a * ct b), x (str a (i / ct b)) (str b (i % ct b)) * (fun i j => cent n tg d h1 W (str a (i / ct b)) (str b (i % ct b)) (str a (j / ct b)) (str b (j % ct b))) i j * x (str a (j / ct b)) (str b (j % ct b)) = …
    rw [sum_dm _ _ fun i j => ∑ k ∈ range (ct a * ct b), x (str a i) (str b j) * cent n tg d h1 W (str a i) (str b j) (str a (k / ct b)) (str b (k % ct b)) * x (str a (k / ct b)) (str b (k % ct b)), sum_comm]
    --> ⊢ ∑ y ∈ range (ct b), ∑ x_1 ∈ range (ct a), ∑ k ∈ range (ct a * ct b), x (str a x_1) (str b y) * cent n tg d h1 W (str a x_1) (str b y) (str a (k / ct b)) (str b (k % ct b)) * x (str a (k / ct b)) (str b (k % ct b)) = …
    sc j hj; sc i hi
    --> j : ℕ;  hj : j < ct b;  i : ℕ;  hi : i < ct a
    --> ⊢ ∑ k ∈ range (ct a * ct b), x (str a i) (str b j) * cent n tg d h1 W (str a i) (str b j) (str a (k / ct b)) (str b (k % ct b)) * … = x (str a i) (str b j) * (cop n tg d h1 W (str a i) (str b j)) x
    rw [sum_dm _ _ fun k l => x (str a i) (str b j) * cent n tg d h1 W (str a i) (str b j) (str a k) (str b l) * x (str a k) (str b l)]
    --> ⊢ ∑ i_1 ∈ range (ct a), ∑ j_1 ∈ range (ct b), x (str a i) (str b j) * cent n tg d h1 W (str a i) (str b j) (str a i_1) (str b j_1) * x (str a i_1) (str b j_1) = …
    rw [loc (e2 a ha i hi).1 (e2 b hb j hj).1 (∑ k ∈ range (ct a), ∑ l ∈ range (ct b), x (str a k) (str b l) • fun u v => dl u (str a k) * dl v (str b l))]
    --> ⊢ … = x (str a i) (str b j) * … (∑ k ∈ range (ct a), ∑ l ∈ range (ct b), x (str a k) (str b l) • fun u v => dl u (str a k) * dl v (str b l))
    · simp only [map_sum, map_smul, ← cent_eq, mul_sum, smul_eq_mul]; scs; /-> x✝² : x✝³ ∈ range (ct a);  x✝ : x✝¹ ∈ range (ct b)  ⊢ x (str a i) (str b j) * cent n tg d h1 W (str a i) (str b j) (str a x✝³) (str b x✝¹) * x (str a x✝³) (str b x✝¹) = x (str a i) (str b j) * (x (str a x✝³) (str b x✝¹) * cent n tg d h1 W (str a i) (str b j) (str a x✝³) (str b x✝¹)) -/ ring
    --> ⊢ ∀ (a' b' : ℕ), a' < 2 ^ n ∧ cls a' = cls (str a i) → b' < 2 ^ n ∧ cls b' = cls (str b j) → x a' b' = (∑ k ∈ range (ct a), ∑ l ∈ range (ct b), x (str a k) (str b l) • fun u v => dl u (str a k) * dl v (str b l)) a' b'
    have dd {a w} (ha : a < km) (h : w < 2 ^ n ∧ cls w = a) (F : ℕ → ℝ) : ∑ k ∈ range (ct a), dl w (str a k) * F (str a k) = F w := by
      obtain ⟨h, rfl⟩ := h
      --> P : PSD (ct a * ct b) fun i j => cent n tg d h1 W (str a (i / ct b)) (str b (i % ct b)) (str a (j / ct b)) (str b (j % ct b))
      --> hi : i < ct a;  h : w < 2 ^ n;  ha : cls w < km
      --> ⊢ ∑ k ∈ range (ct (cls w)), dl w (str (cls w) k) * F (str (cls w) k) = F w
      rw [sum_eq_single_of_mem _ (mem_range.2 (e1 w h).1), (e1 w h).2, dl, if_pos rfl, one_mul]
      --> ⊢ ∀ b ∈ range (ct (cls w)), b ≠ pos w → dl w (str (cls w) b) * F (str (cls w) b) = 0
      intro k hk ne; rw [dl, if_neg, zero_mul]; intro e; /-> k : ℕ;  hk : k ∈ range (ct (cls w));  ne : k ≠ pos w;  e : w = str (cls w) k  ⊢ False -/ exact ne (by rw [← (e2 _ ha k (mem_range.1 hk)).2.2, ← e])
    rw [(e2 a ha i hi).2.1, (e2 b hb j hj).2.1]; intro u v hu hv
    --> u v : ℕ;  hu : u < 2 ^ n ∧ cls u = a;  hv : v < 2 ^ n ∧ cls v = b  ⊢ x u v = … u v
    simp only [Finset.sum_apply, Pi.smul_apply, smul_eq_mul]; rw [← dd ha hu fun u => x u v]; sc k hk
    --> k : ℕ;  hk : k < ct a
    --> ⊢ dl u (str a k) * x (str a k) v = ∑ x_1 ∈ range (ct b), x (str a k) (str b x_1) * (dl u (str a k) * dl v (str b x_1))
    rw [← dd hb hv (x _), mul_sum]; scs; /-> x✝ : x✝¹ ∈ range (ct b)  ⊢ dl u (str a k) * (dl v (str b x✝¹) * x (str a k) (str b x✝¹)) = x (str a k) (str b x✝¹) * (dl u (str a k) * dl v (str b x✝¹)) -/ ring
  rw [sum_comm] at key; refine key.trans (le_of_eq ?_); sc b hb; sc a ha
  --> key : 0 ≤ ∑ y ∈ range (2 ^ n), ∑ x_1 ∈ range (2 ^ n), x x_1 y * (cop n tg d h1 W x_1 y) x;  b : ℕ
  --> hb : b < 2 ^ n;  a : ℕ;  ha : a < 2 ^ n  ⊢ (long)
  have q0 {p r a} (hp : p < n) (hr : r < n) (ha : a < 2 ^ n) (φ b) : E 0 p r φ (put n o 0 a (put n o 1 b R)) = sgn tg p r a * φ (put n o 0 (tg p r a) (put n o 1 b R)) := E_put ho ht hp hr ha _ _ _
  have q1 {p r b} (hp : p < n) (hr : r < n) (hb : b < 2 ^ n) (φ a) : E 1 p r φ (put n o 0 a (put n o 1 b R)) = sgn tg p r b * φ (put n o 0 a (put n o 1 (tg p r b) R)) := by
    simp only [put_comm ho]; /-> ⊢ E 1 p r φ (put n o 1 b (put n o 0 a R)) = sgn tg p r b * φ (put n o 1 (tg p r b) (put n o 0 a R)) -/ exact E_put ho ht hp hr hb _ _ _
  rw [m0 ha, m1 _ hb, mul_left_comm (1 / 2), ← mul_add]; congr 1
  --> ⊢ (cop n tg d h1 W a b) x = d a b * φ (put n o 0 a (put n o 1 b R)) + ∑ p ∈ range n, ∑ r ∈ range n, h1 a b p r * ∑ σ, (cr (md σ (o + p))) ((an (md σ (o + r))) φ) (put n o 0 a (put n o 1 b R)) + 1 / 2 * ∑ p ∈ range n, ∑ q ∈ range n, ∑ r ∈ range n, ∑ s ∈ range n, W p q r s * (∑ σ, ∑ τ, E σ p r (E τ q s φ) (put n o 0 a (put n o 1 b R)) - if r = q then ∑ σ, E σ p s φ (put n o 0 a (put n o 1 b R)) else 0)
  simp only [cop, LinearMap.add_apply, LinearMap.sum_apply, LinearMap.smul_apply, LinearMap.coe_mk, AddHom.coe_mk, smul_eq_mul]
  rw [add_assoc]; congr 1
  let Z (p r q s) := W p q r s / 2 * sgn tg p r b * sgn tg q s a * x (tg q s a) (tg p r b)
  have z : ∑ p ∈ range n, ∑ r ∈ range n, ∑ q ∈ range n, ∑ s ∈ range n, (Z p r q s - Z q s p r) = 0 := by
    simp only [sum_sub_distrib]; rw [sub_eq_zero]
    --> ⊢ ∑ x ∈ range n, ∑ x_1 ∈ range n, ∑ x_2 ∈ range n, ∑ x_3 ∈ range n, Z x x_1 x_2 x_3 = ∑ x ∈ range n, ∑ x_1 ∈ range n, ∑ x_2 ∈ range n, ∑ x_3 ∈ range n, Z x_2 x_3 x x_1
    have := sum_comm (s := range n ×ˢ range n) (t := range n ×ˢ range n) (f := fun u v => Z u.1 u.2 v.1 v.2)
    --> this : ∑ x ∈ range n ×ˢ range n, ∑ y ∈ range n ×ˢ range n, Z x.1 x.2 y.1 y.2 = ∑ y ∈ range n ×ˢ range n, ∑ x ∈ range n ×ˢ range n, Z x.1 x.2 y.1 y.2
    simpa only [sum_product] using this
  refine ((add_zero _).symm.trans (congrArg _ z.symm)).trans ?_
  rw [mul_sum, ← sum_add_distrib, ← sum_add_distrib]; sc p hp
  --> p : ℕ;  hp : p < n  ⊢ (long)
  simp only [mul_sub (W _ _ _ _), sum_sub_distrib (f := fun _ => W _ _ _ _ * _), sum_sub_distrib (f := fun _ => ∑ _ ∈ _, _), mul_ite, mul_zero, sum_ite_irrel, sum_const_zero, sum_ite_eq', sum_ite_mem, inter_self]
  rw [sum_comm (f := fun q r => W p q q r * _), sum_comm (f := fun q r => ∑ s ∈ range n, W p q r s * _), ← sum_sub_distrib, mul_sum, ← sum_add_distrib, ← sum_add_distrib]; sc r hr
  --> r : ℕ;  hr : r < n  ⊢ (long)
  rw [← sum_mul, show ∀ a b c : ℝ, a + 1 / 2 * (b - c) = a - c / 2 + 1 / 2 * b by intros; ring, add_assoc]; congr 1
  --> ⊢ (h1 a b p r - (∑ q ∈ range n, W p q q r) / 2) * (sgn tg p r a * x (tg p r a) b + sgn tg p r b * x a (tg p r b)) = … - ((∑ i ∈ range n, W p i i r) * ∑ σ, E σ p r φ (put n o 0 a (put n o 1 b R))) / 2
  · change _ = _ * ∑ σ, E σ p r φ _ - _
    --> ⊢ … = h1 a b p r * … - ((∑ i ∈ range n, W p i i r) * ∑ σ, E σ p r φ (put n o 0 a (put n o 1 b R))) / 2
    simp only [Fin.sum_univ_two, q0 hp hr ha, q1 hp hr hb, x]; /-> ⊢ … * (sgn tg p r a * φ (put n o 0 (tg p r a) (put n o 1 b R)) + sgn tg p r b * φ (put n o 0 a (put n o 1 (tg p r b) R))) = h1 a b p r * (sgn tg p r a * φ (put n o 0 (tg p r a) (put n o 1 b R)) + sgn tg p r b * φ (put n o 0 a (put n o 1 (tg p r b) R))) - (∑ q ∈ range n, W p q q r) * (sgn tg p r a * φ (put n o 0 (tg p r a) (put n o 1 b R)) + sgn tg p r b * φ (put n o 0 a (put n o 1 (tg p r b) R))) / 2 -/ ring
  simp only [mul_sum (range n), ← sum_add_distrib]; sc q hq; sc s hs
  --> q : ℕ;  hq : q < n;  s : ℕ;  hs : s < n
  --> ⊢ W p q r s / 2 * sgn tg p r a * sgn tg q s (tg p r a) * x (tg q s (tg p r a)) b + W p q r s / 2 * sgn tg p r b * sgn tg q s (tg p r b) * x a (tg q s (tg p r b)) + (W p q r s + W q p s r) / 2 * sgn tg p r a * sgn tg q s b * x (tg p r a) (tg q s b) + (Z p r q s - Z q s p r) = 1 / 2 * (W p q r s * …)
  simp only [Fin.sum_univ_two, q0 hp hr ha, q1 hp hr hb, q0 hq hs ha, q1 hq hs hb, q0 hq hs (ht p hp r hr a ha).1, q1 hq hs (ht p hp r hr b hb).1, x, Z]; ring
end CAS
end
end

section
open MeasureTheory Finset Real Filter Topology
noncomputable section

def dot (n : ℕ) (a b : ℕ → ℝ) : ℝ := ∑ p ∈ range n, a p * b p
def al (o n : ℕ) (σ : Fin 2) (z : ℕ → ℝ) : Vec →ₗ[ℝ] Vec := ∑ p ∈ range n, z p • an (md σ (o + p))
def cl (o n : ℕ) (σ : Fin 2) (z : ℕ → ℝ) : Vec →ₗ[ℝ] Vec := ∑ p ∈ range n, z p • cr (md σ (o + p))
lemma al_eq (o n σ z ψ) : al o n σ z ψ = ∑ p ∈ range n, z p • an (md σ (o + p)) ψ := by simp [al]
lemma cl_eq (o n σ z ψ) : cl o n σ z ψ = ∑ p ∈ range n, z p • cr (md σ (o + p)) ψ := by simp [cl]
lemma al_ap (o n σ z ψ S) : al o n σ z ψ S = ∑ p ∈ range n, z p * an (md σ (o + p)) ψ S := by simp [al]
lemma cl_ap (o n σ z ψ S) : cl o n σ z ψ S = ∑ p ∈ range n, z p * cr (md σ (o + p)) ψ S := by simp [cl]
lemma al_an (o n σ z i ψ) : al o n σ z (an i ψ) = - an i (al o n σ z ψ) := by simp [al_eq, an_an (md _ _) i]
lemma al_al (o n σ z τ y ψ) : al o n σ z (al o n τ y ψ) = - al o n τ y (al o n σ z ψ) := by simp [al_eq o n τ y, al_an]
lemma al_cl (o n σ z τ y ψ) : al o n σ z (cl o n τ y ψ) = (if σ = τ then dot n z y else 0) • ψ - cl o n τ y (al o n σ z ψ) := by
  simp only [al_eq, cl_eq, map_sum, map_smul, an_cr, smul_sub, sum_sub_distrib, smul_sum]; congr 1
  --> ⊢ (∑ x ∈ range n, ∑ x_1 ∈ range n, y x • z x_1 • if md σ (o + x_1) = md τ (o + x) then ψ else 0) = …
  · by_cases h : σ = τ <;> simp [h, dot, sum_smul]
    --> h : σ = τ  ⊢ (∑ x ∈ range n, if x < n then y x • z x • ψ else 0) = ∑ i ∈ range n, (z i * y i) • ψ
    sc p hp; /-> p : ℕ;  hp : p < n  ⊢ (if p < n then y p • z p • ψ else 0) = (z p * y p) • ψ -/ simp [hp, smul_smul, mul_comm]
  --> ⊢ ∑ x ∈ range n, ∑ x_1 ∈ range n, y x • z x_1 • (cr (md τ (o + x))) ((an (md σ (o + x_1))) ψ) = ∑ x ∈ range n, ∑ x_1 ∈ range n, z x • y x_1 • (cr (md τ (o + x_1))) ((an (md σ (o + x))) ψ)
  · rw [sum_comm]; scs; /-> x✝² : x✝³ ∈ range n;  x✝ : x✝¹ ∈ range n  ⊢ y x✝¹ • z x✝³ • (cr (md τ (o + x✝¹))) ((an (md σ (o + x✝³))) ψ) = z x✝³ • y x✝¹ • (cr (md τ (o + x✝¹))) ((an (md σ (o + x✝³))) ψ) -/ module
lemma ip_cl {M o n} (h : o + n ≤ M) (σ z ψ φ) : ip M ψ (cl o n σ z φ) = ip M (al o n σ z ψ) φ := by
  simp only [al_eq, cl_eq, map_sum, map_smul, LinearMap.sum_apply, LinearMap.smul_apply]; sc p hp; /-> p : ℕ;  hp : p < n  ⊢ z p • ((ip M) ψ) ((cr (md σ (o + p))) φ) = z p • ((ip M) ((an (md σ (o + p))) ψ)) φ -/ rw [ip_cr (by omega)]
lemma ip_cl' {M o n} (h : o + n ≤ M) (σ z ψ φ) : ip M (cl o n σ z φ) ψ = ip M φ (al o n σ z ψ) := by rw [ip_comm, ip_cl h, ip_comm]
lemma car {M o n} (h : o + n ≤ M) (σ z y ψ) : ip M (cl o n σ z ψ) (cl o n σ y ψ) + ip M (al o n σ y ψ) (al o n σ z ψ) = dot n z y * ip M ψ ψ := by
  rw [ip_cl' h, al_cl]; /-> ⊢ ((ip M) ψ) ((if σ = σ then dot n z y else 0) • ψ - (cl o n σ y) ((al o n σ z) ψ)) + … = dot n z y * ((ip M) ψ) ψ -/ simp [ip_cl h]

def hol (S : Cfg) (k : ℕ) : ℕ := ∑ σ, if S (md σ k) then 0 else 1
def code (S : Cfg) : ℕ := ∑ k ∈ range 6, 3 ^ k * hol S k
def dig (h k : ℕ) : ℕ := h / 3 ^ k % 3
lemma hol_le (S k) : hol S k ≤ 2 := by simp only [hol, Fin.sum_univ_two]; /-> ⊢ ((if S (md 0 k) = true then 0 else 1) + if S (md 1 k) = true then 0 else 1) ≤ 2 -/ split_ifs <;> omega
lemma code_lt (S) : code S < 729 := by
  have := hol_le S 0; have := hol_le S 1; have := hol_le S 2; have := hol_le S 3; have := hol_le S 4; have := hol_le S 5
  --> this✝⁴ : hol S 0 ≤ 2;  this✝³ : hol S 1 ≤ 2;  this✝² : hol S 2 ≤ 2;  this✝¹ : hol S 3 ≤ 2
  --> this✝ : hol S 4 ≤ 2;  this : hol S 5 ≤ 2
  simp [code, sum_range_succ]; /-> ⊢ hol S 0 + 3 * hol S 1 + 9 * hol S 2 + 27 * hol S 3 + 81 * hol S 4 + 243 * hol S 5 < 729 -/ omega
lemma dig_code (S) {k} (h : k < 6) : dig (code S) k = hol S k := by
  have := hol_le S 0; have := hol_le S 1; have := hol_le S 2; have := hol_le S 3; have := hol_le S 4; have := hol_le S 5
  --> this✝⁴ : hol S 0 ≤ 2;  this✝³ : hol S 1 ≤ 2;  this✝² : hol S 2 ≤ 2;  this✝¹ : hol S 3 ≤ 2
  --> this✝ : hol S 4 ≤ 2;  this : hol S 5 ≤ 2
  simp only [code, sum_range_succ, sum_range_zero, dig]; /-> ⊢ (0 + 3 ^ 0 * hol S 0 + 3 ^ 1 * hol S 1 + 3 ^ 2 * hol S 2 + 3 ^ 3 * hol S 3 + 3 ^ 4 * hol S 4 + 3 ^ 5 * hol S 5) / 3 ^ k % 3 = hol S k -/ interval_cases k <;> omega
lemma hol_oc (S k) : (hol S k : ℝ) = ∑ σ, (1 - oc S (md σ k)) := by rw [hol, Nat.cast_sum]; scs; unfold oc; /-> x✝¹ : Fin 2;  x✝ : x✝¹ ∈ univ  ⊢ ↑(if S (md x✝¹ k) = true then 0 else 1) = 1 - if S (md x✝¹ k) = true then 1 else 0 -/ split_ifs <;> simp
lemma hol_fl (S σ) {p k} (h : k ≠ p) : hol (fl (md σ p) S) k = hol S k := by simp [hol, fl, h]
lemma code_q (S σ p) : code (fl (md σ (6 + p)) S) = code S := by unfold code; sc k hk; /-> k : ℕ;  hk : k < 6  ⊢ 3 ^ k * hol (fl (md σ (6 + p)) S) k = 3 ^ k * hol S k -/ rw [hol_fl _ _ (by omega)]
lemma code_o {S σ k} (hk : k < 6) (h : oc S (md σ k) = 0) : code S = code (fl (md σ k) S) + 3 ^ k ∧ hol S k = hol (fl (md σ k) S) k + 1 := by
  have h : S (md σ k) = false := by simpa [oc] using h
  have a (j) : hol S j = hol (fl (md σ k) S) j + if j = k then 1 else 0 := by
    split_ifs with e
    --> e : j = k  ⊢ hol S j = hol (fl (md σ k) S) j + 1
    · subst e; /-> hk : j < 6;  h✝ : oc S (md σ j) = 0;  h : S (md σ j) = false  ⊢ hol S j = hol (fl (md σ j) S) j + 1 -/ fin_cases σ <;> simp_all [hol, fl, add_comm]
    --> e : ¬j = k  ⊢ hol S j = hol (fl (md σ k) S) j + 0
    · rw [hol_fl _ _ e]; /-> ⊢ hol S j = hol S j + 0 -/ rfl
  exact ⟨by simp [code, a, mul_add, sum_add_distrib, hk], by simp [a k]⟩
def dg (w : ℕ → ℝ) : Vec →ₗ[ℝ] Vec := ⟨⟨fun ψ S => w (code S) * ψ S, by intros; ext; simp [mul_add]⟩, by intros; ext; simp; /-> m✝ : ℝ;  x✝¹ : Vec;  x✝ : Cfg  ⊢ w (code x✝) * (m✝ * x✝¹ x✝) = m✝ * (w (code x✝) * x✝¹ x✝) -/ ring⟩
lemma dg_eq (w ψ S) : dg w ψ S = w (code S) * ψ S := rfl
lemma al_dg (n σ z w ψ) : al 6 n σ z (dg w ψ) = dg w (al 6 n σ z ψ) := by ext S; simp only [dg_eq, al_ap, an_eq, code_q, mul_sum]; scs; /-> S : Cfg;  x✝ : x✝¹ ∈ range n  ⊢ z x✝¹ * ((1 - oc S (md σ (6 + x✝¹))) * sg (md σ (6 + x✝¹)) S * (w (code S) * ψ (fl (md σ (6 + x✝¹)) S))) = w (code S) * (z x✝¹ * ((1 - oc S (md σ (6 + x✝¹))) * sg (md σ (6 + x✝¹)) S * ψ (fl (md σ (6 + x✝¹)) S))) -/ ring
lemma cl_dg (n σ z w ψ) : cl 6 n σ z (dg w ψ) = dg w (cl 6 n σ z ψ) := by ext S; simp only [dg_eq, cl_ap, cr_eq, code_q, mul_sum]; scs; /-> S : Cfg;  x✝ : x✝¹ ∈ range n  ⊢ z x✝¹ * (oc S (md σ (6 + x✝¹)) * sg (md σ (6 + x✝¹)) S * (w (code S) * ψ (fl (md σ (6 + x✝¹)) S))) = w (code S) * (z x✝¹ * (oc S (md σ (6 + x✝¹)) * sg (md σ (6 + x✝¹)) S * ψ (fl (md σ (6 + x✝¹)) S))) -/ ring
def wp (M : ℕ) (w : ℕ → ℝ) : Vec →ₗ[ℝ] Vec →ₗ[ℝ] ℝ := ip M ∘ₗ dg w
lemma wp_eq (M w ψ φ) : wp M w ψ φ = ∑ S ∈ Om M, w (code S) * ψ S * φ S := rfl
lemma wp_comm (M w ψ φ) : wp M w ψ φ = wp M w φ ψ := by simp only [wp_eq, mul_right_comm]
lemma wp_nn (M) {w : ℕ → ℝ} (h : ∀ h < 729, 0 ≤ w h) (ψ) : 0 ≤ wp M w ψ ψ := by
  rw [wp_eq]; /-> ⊢ 0 ≤ ∑ S ∈ Om M, w (code S) * ψ S * ψ S -/ exact sum_nonneg fun S _ => by rw [mul_assoc]; /-> S : Cfg;  x✝ : S ∈ Om M  ⊢ 0 ≤ w (code S) * (ψ S * ψ S) -/ exact mul_nonneg (h _ (code_lt S)) (mul_self_nonneg _)
lemma wp_cl {M n} (h : 6 + n ≤ M) (w σ z ψ φ) : wp M w ψ (cl 6 n σ z φ) = wp M w (al 6 n σ z ψ) φ := by simp [wp, ip_cl h, al_dg]
lemma wp_cl' {M n} (h : 6 + n ≤ M) (w σ z ψ φ) : wp M w (cl 6 n σ z φ) ψ = wp M w φ (al 6 n σ z ψ) := by rw [wp_comm, wp_cl h, wp_comm]
lemma wcar {M n} (h : 6 + n ≤ M) (w σ z ψ) : wp M w (cl 6 n σ z ψ) (cl 6 n σ z ψ) + wp M w (al 6 n σ z ψ) (al 6 n σ z ψ) = dot n z z * wp M w ψ ψ := by
  rw [wp_cl' h, al_cl]; /-> ⊢ ((wp M w) ψ) ((if σ = σ then dot n z z else 0) • ψ - (cl 6 n σ z) ((al 6 n σ z) ψ)) + … = dot n z z * ((wp M w) ψ) ψ -/ simp [wp_cl h]
lemma mv_cr {M p} (h : p < M) (σ) (w : Cfg → ℝ) (φ : Cfg → Vec) : ∑ S ∈ Om M, w S * cr (md σ p) (φ S) S ^ 2 = ∑ S ∈ Om M, (1 - oc S (md σ p)) * w (fl (md σ p) S) * φ (fl (md σ p) S) S ^ 2 := by
  rw [sum_fl h σ]; sc S hS; /-> S : Cfg;  hS : S ∈ Om M  ⊢ w (fl (md σ p) S) * (cr (md σ p)) (φ (fl (md σ p) S)) (fl (md σ p) S) ^ 2 = … -/ rcases oc01 S (md σ p) with a | a <;> rcases sg_pm S (md σ p) with b | b <;> simp [cr_eq, oc_fl, sg_fl, a, b]
lemma mv_an {M p} (h : p < M) (σ) (w : Cfg → ℝ) (φ : Vec) : ∑ S ∈ Om M, w S * an (md σ p) φ S ^ 2 = ∑ S ∈ Om M, oc S (md σ p) * w (fl (md σ p) S) * φ S ^ 2 := by
  rw [sum_fl h σ]; sc S hS; /-> S : Cfg;  hS : S ∈ Om M  ⊢ w (fl (md σ p) S) * (an (md σ p)) φ (fl (md σ p) S) ^ 2 = oc S (md σ p) * w (fl (md σ p) S) * φ S ^ 2 -/ rcases oc01 S (md σ p) with a | a <;> rcases sg_pm S (md σ p) with b | b <;> simp [an_eq, oc_fl, sg_fl, a, b]
lemma sum_h (S) {k} (hk : k < 6) (w : ℕ → ℝ) : ∑ σ, (1 - oc S (md σ k)) * w (code (fl (md σ k) S)) = dig (code S) k * w (code S - 3 ^ k) := by
  rw [dig_code S hk, hol_oc, sum_mul]; sc σ hσ
  --> σ : Fin 2;  hσ : σ ∈ univ
  --> ⊢ (1 - oc S (md σ k)) * w (code (fl (md σ k) S)) = (1 - oc S (md σ k)) * w (code S - 3 ^ k)
  rcases oc01 S (md σ k) with a | a
  --> a : oc S (md σ k) = 0
  · rw [(code_o hk a).1, Nat.add_sub_cancel]
  --> a : oc S (md σ k) = 1
  · simp [a]

section Sec
variable (M Q : ℕ) (ψ : Vec)
def Dl (d : ℕ → ℝ) : ℝ := wp M d ψ ψ
def qf (n : ℕ) (k : ℕ → ℕ → ℝ) (z : ℕ → ℝ) : ℝ := ∑ p ∈ range n, ∑ q ∈ range n, z p * k p q * z q
def Kl (k : ℕ → ℕ → ℕ → ℝ) : ℝ := ∑ σ, ∑ S ∈ Om M, qf Q (k (code S)) fun p => an (md σ (6 + p)) ψ S
def S0 (w : ℕ → ℝ) (k p : ℕ) : ℝ := ∑ σ, wp M w ψ (cr (md σ k) (an (md σ (6 + p)) ψ))
def Sl (f : ℕ → ℕ → ℕ → ℝ) : ℝ := ∑ k ∈ range 6, ∑ p ∈ range Q, S0 M ψ (fun h => f h k p) k p
variable {ι : Type*} (s : Finset ι)
lemma Dl_sum (d : ι → ℕ → ℝ) : Dl M ψ (fun h => ∑ i ∈ s, d i h) = ∑ i ∈ s, Dl M ψ (d i) := by simp only [Dl, wp_eq, sum_mul, sum_comm (t := s)]
lemma Dl_add (a b : ℕ → ℝ) : Dl M ψ (fun h => a h + b h) = Dl M ψ a + Dl M ψ b := by simp only [Dl, wp_eq, add_mul, sum_add_distrib]
lemma Dl_sub (a b : ℕ → ℝ) : Dl M ψ (fun h => a h - b h) = Dl M ψ a - Dl M ψ b := by simp only [Dl, wp_eq, sub_mul, sum_sub_distrib]
lemma Dl_mul (c : ℝ) (b : ℕ → ℝ) : Dl M ψ (fun h => c * b h) = c * Dl M ψ b := by simp only [Dl, wp_eq, mul_sum, mul_assoc]
lemma qf_sum (n) (k : ι → ℕ → ℕ → ℝ) (z) : qf n (fun p q => ∑ i ∈ s, k i p q) z = ∑ i ∈ s, qf n (k i) z := by simp only [qf, mul_sum, sum_mul, sum_comm (t := s)]
lemma qf_add (n) (a b : ℕ → ℕ → ℝ) (z) : qf n (fun p q => a p q + b p q) z = qf n a z + qf n b z := by simp only [qf, mul_add, add_mul, sum_add_distrib]
lemma qf_sub (n) (a b : ℕ → ℕ → ℝ) (z) : qf n (fun p q => a p q - b p q) z = qf n a z - qf n b z := by simp only [qf, mul_sub, sub_mul, sum_sub_distrib]
lemma qf_mul (n) (c : ℝ) (b : ℕ → ℕ → ℝ) (z) : qf n (fun p q => c * b p q) z = c * qf n b z := by simp only [qf, mul_sum]; scs; ring
lemma qf_one (n) (b z : ℕ → ℝ) : qf n (fun p q => b p * b q) z = (∑ p ∈ range n, b p * z p) ^ 2 := by simp only [qf, pow_two, sum_mul_sum]; scs; ring
lemma qf_dl (n) (z : ℕ → ℝ) : qf n (fun p q => dl p q) z = ∑ p ∈ range n, z p * z p := by unfold qf; sc p hp; /-> p : ℕ;  hp : p < n  ⊢ ∑ q ∈ range n, z p * (fun p q => dl p q) p q * z q = z p * z p -/ simp [dl, hp]
lemma Kl_sum (k : ι → ℕ → ℕ → ℕ → ℝ) : Kl M Q ψ (fun h p q => ∑ i ∈ s, k i h p q) = ∑ i ∈ s, Kl M Q ψ (k i) := by simp only [Kl, qf_sum, sum_comm (t := s)]
lemma Kl_add (a b : ℕ → ℕ → ℕ → ℝ) : Kl M Q ψ (fun h p q => a h p q + b h p q) = Kl M Q ψ a + Kl M Q ψ b := by simp only [Kl, qf_add, sum_add_distrib]
lemma Kl_sub (a b : ℕ → ℕ → ℕ → ℝ) : Kl M Q ψ (fun h p q => a h p q - b h p q) = Kl M Q ψ a - Kl M Q ψ b := by simp only [Kl, qf_sub, sum_sub_distrib]
lemma Kl_one (w : ℕ → ℝ) (b : ℕ → ℕ → ℝ) : Kl M Q ψ (fun h p q => w h * (b h p * b h q)) = ∑ σ, ∑ S ∈ Om M, w (code S) * al 6 Q σ (b (code S)) ψ S ^ 2 := by
  simp only [Kl, qf_mul, qf_one, al_ap]
lemma S0_sum (d : ι → ℕ → ℝ) (k p) : S0 M ψ (fun h => ∑ i ∈ s, d i h) k p = ∑ i ∈ s, S0 M ψ (d i) k p := by simp only [S0, wp_eq, sum_mul, sum_comm (t := s)]
lemma S0_mul (c : ℝ) (d : ℕ → ℝ) (k p) : S0 M ψ (fun h => d h * c) k p = c * S0 M ψ d k p := by simp only [S0, wp_eq, mul_sum]; scs; /-> x✝³ : Fin 2;  x✝² : x✝³ ∈ univ;  x✝¹ : Cfg;  x✝ : x✝¹ ∈ Om M  ⊢ d (code x✝¹) * c * ψ x✝¹ * (cr (md x✝³ k)) ((an (md x✝³ (6 + p))) ψ) x✝¹ = c * (d (code x✝¹) * ψ x✝¹ * (cr (md x✝³ k)) ((an (md x✝³ (6 + p))) ψ) x✝¹) -/ ring
lemma Sl_sum (k : ι → ℕ → ℕ → ℕ → ℝ) : Sl M Q ψ (fun h p q => ∑ i ∈ s, k i h p q) = ∑ i ∈ s, Sl M Q ψ (k i) := by simp only [Sl, S0_sum, sum_comm (t := s)]
lemma Sl_add (a b : ℕ → ℕ → ℕ → ℝ) : Sl M Q ψ (fun h p q => a h p q + b h p q) = Sl M Q ψ a + Sl M Q ψ b := by simp only [Sl, S0, wp_eq, add_mul, sum_add_distrib]
lemma Sl_sub (a b : ℕ → ℕ → ℕ → ℝ) : Sl M Q ψ (fun h p q => a h p q - b h p q) = Sl M Q ψ a - Sl M Q ψ b := by simp only [Sl, S0, wp_eq, sub_mul, sum_sub_distrib]
lemma am {c : ℝ} (h : 0 < c) (x y : ℝ) : 0 ≤ 2 * (x * y) + 1 / c * x ^ 2 + c * y ^ 2 :=
  (show 0 ≤ (x + c * y) ^ 2 / c by positivity).trans (le_of_eq (by field_simp; /-> ⊢ (x + c * y) ^ 2 = x * (c * y * 2 + x) + c ^ 2 * y ^ 2 -/ ring))
def MM (h i j : ℕ) : ℕ := if i = j then dig h i / 2 else if dig h i = 0 then 0 else dig h j
def mlt (i j : ℕ) : ℕ := if i = j then 1 else 2
def T0 (w : ℕ → ℝ) (i j p q : ℕ) : ℝ := ∑ σ, ∑ τ, wp M w (cr (md σ i) (cr (md τ j) (an (md σ (6 + p)) ψ))) (cr (md τ q) ψ)
variable {M Q} (hM : 6 + Q ≤ M)
include hM
lemma singles (f : ℕ → ℕ → ℕ → ℝ) (c : ℕ → ℕ → ℝ) (hc : ∀ h < 729, ∀ k < 6, 0 < c h k) :
    0 ≤ 2 * Sl M Q ψ f + Kl M Q ψ (fun h p q => ∑ k ∈ range 6, (if dig h k = 0 then 0 else 1 / c (h - 3 ^ k) k) * (f (h - 3 ^ k) k p * f (h - 3 ^ k) k q))
      + Dl M ψ fun h => ∑ k ∈ range 6, (2 - (dig h k : ℝ)) * c h k := by
  rw [Sl, Kl_sum, Dl_sum, mul_sum, ← sum_add_distrib, ← sum_add_distrib]; refine sum_nonneg fun k hk => ?_
  --> k : ℕ;  hk : k ∈ range 6
  --> ⊢ 0 ≤ (2 * ∑ p ∈ range Q, S0 M ψ (fun h => f h k p) k p + Kl M Q ψ fun h p q => …) + Dl M ψ fun h => (2 - ↑(dig h k)) * c h k
  rw [mem_range] at hk; rw [Kl_one]
  --> hk : k < 6
  --> ⊢ 0 ≤ … + ∑ σ, ∑ S ∈ Om M, (if dig (code S) k = 0 then 0 else 1 / c (code S - 3 ^ k) k) * (al 6 Q σ (f (code S - 3 ^ k) k)) ψ S ^ 2 + …
  have h1 : 0 ≤ ∑ σ, ∑ S ∈ Om M, (2 * (cr (md σ k) (al 6 Q σ (f (code S) k) ψ) S * ψ S) + 1 / c (code S) k * cr (md σ k) (al 6 Q σ (f (code S) k) ψ) S ^ 2 + oc S (md σ k) * (c (code S) k * ψ S ^ 2)) :=
    sum_nonneg fun σ _ => sum_nonneg fun S _ => by
      --> σ : Fin 2;  x✝¹ : σ ∈ univ;  S : Cfg;  x✝ : S ∈ Om M
      --> ⊢ 0 ≤ 2 * ((cr (md σ k)) ((al 6 Q σ (f (code S) k)) ψ) S * ψ S) + 1 / c (code S) k * (cr (md σ k)) ((al 6 Q σ (f (code S) k)) ψ) S ^ 2 + oc S (md σ k) * (c (code S) k * ψ S ^ 2)
      rcases oc01 S (md σ k) with a | a
      --> a : oc S (md σ k) = 0
      · simp [cr_eq, a]
      --> a : oc S (md σ k) = 1
      · rw [a, one_mul]; /-> ⊢ 0 ≤ … + c (code S) k * ψ S ^ 2 -/ exact am (hc _ (code_lt S) k hk) _ _
  simp only [sum_add_distrib] at h1
  --> h1 : 0 ≤ ∑ x, ∑ x_1 ∈ Om M, 2 * ((cr (md x k)) ((al 6 Q x (f (code x_1) k)) ψ) x_1 * ψ x_1) + ∑ x, ∑ x_1 ∈ Om M, 1 / c (code x_1) k * (cr (md x k)) ((al 6 Q x (f (code x_1) k)) ψ) x_1 ^ 2 + ∑ x, ∑ x_1 ∈ Om M, oc x_1 (md x k) * (c (code x_1) k * ψ x_1 ^ 2)
  refine h1.trans (add_le_add (add_le_add (le_of_eq ?_) (sum_le_sum fun σ _ => ?_)) (le_of_eq ?_))
  --> ⊢ ∑ x, ∑ x_1 ∈ Om M, 2 * ((cr (md x k)) ((al 6 Q x (f (code x_1) k)) ψ) x_1 * ψ x_1) = …
  · simp only [S0, wp_eq, al_eq, map_sum, map_smul, Finset.sum_apply, Pi.smul_apply, smul_eq_mul, sum_mul, mul_sum, sum_comm (s := range Q)]; scs; /-> x✝⁵ : Fin 2;  x✝⁴ : x✝⁵ ∈ univ;  x✝³ : Cfg;  x✝² : x✝³ ∈ Om M;  x✝ : x✝¹ ∈ range Q  ⊢ 2 * (f (code x✝³) k x✝¹ * (cr (md x✝⁵ k)) ((an (md x✝⁵ (6 + x✝¹))) ψ) x✝³ * ψ x✝³) = 2 * (f (code x✝³) k x✝¹ * ψ x✝³ * (cr (md x✝⁵ k)) ((an (md x✝⁵ (6 + x✝¹))) ψ) x✝³) -/ ring
  --> σ : Fin 2;  x✝ : σ ∈ univ
  --> ⊢ ∑ x ∈ Om M, 1 / c (code x) k * (cr (md σ k)) ((al 6 Q σ (f (code x) k)) ψ) x ^ 2 ≤ …
  · rw [mv_cr (by omega)]; refine sum_le_sum fun S _ => ?_
    --> S : Cfg;  x✝ : S ∈ Om M
    --> ⊢ (1 - oc S (md σ k)) * (1 / c (code (fl (md σ k) S)) k) * (al 6 Q σ (f (code (fl (md σ k) S)) k)) ψ S ^ 2 ≤ …
    rcases oc01 S (md σ k) with a | a
    --> a : oc S (md σ k) = 0
    · rw [dig_code S hk, (code_o hk a).2, (code_o hk a).1]; /-> ⊢ … ≤ (if hol (fl (md σ k) S) k + 1 = 0 then 0 else 1 / c (code (fl (md σ k) S) + 3 ^ k - 3 ^ k) k) * (al 6 Q σ (f (code (fl (md σ k) S) + 3 ^ k - 3 ^ k) k)) ψ S ^ 2 -/ simp [a]
    --> a : oc S (md σ k) = 1
    · have := hc (code S - 3 ^ k) (Nat.sub_lt_of_lt (code_lt S)) k hk
      --> this : 0 < c (code S - 3 ^ k) k
      rw [a, sub_self, zero_mul, zero_mul]; /-> ⊢ 0 ≤ (if dig (code S) k = 0 then 0 else 1 / c (code S - 3 ^ k) k) * (al 6 Q σ (f (code S - 3 ^ k) k)) ψ S ^ 2 -/ positivity
  --> ⊢ ∑ x, ∑ x_1 ∈ Om M, oc x_1 (md x k) * (c (code x_1) k * ψ x_1 ^ 2) = Dl M ψ fun h => (2 - ↑(dig h k)) * c h k
  · rw [sum_comm, Dl, wp_eq]; sc S hS; simp only [dig_code S hk, hol_oc, Fin.sum_univ_two]; /-> S : Cfg;  hS : S ∈ Om M  ⊢ oc S (md 0 k) * (c (code S) k * ψ S ^ 2) + oc S (md 1 k) * (c (code S) k * ψ S ^ 2) = (2 - (1 - oc S (md 0 k) + (1 - oc S (md 1 k)))) * c (code S) k * ψ S * ψ S -/ ring
lemma pauli (v : ℕ → ℕ → ℝ) : Kl M Q ψ (fun h p q => v h p * v h q) ≤ Dl M ψ fun h => 2 * dot Q (v h) (v h) := by
  have := Kl_one M Q ψ (fun _ => 1) v
  --> this : (Kl M Q ψ fun h p q => 1 * (v h p * v h q)) = ∑ σ, ∑ S ∈ Om M, 1 * (al 6 Q σ (v (code S))) ψ S ^ 2
  simp only [one_mul] at this; rw [this, Dl_mul]
  --> this : (Kl M Q ψ fun h p q => v h p * v h q) = ∑ x, ∑ x_1 ∈ Om M, (al 6 Q x (v (code x_1))) ψ x_1 ^ 2
  --> ⊢ ∑ x, ∑ x_1 ∈ Om M, (al 6 Q x (v (code x_1))) ψ x_1 ^ 2 ≤ 2 * Dl M ψ fun h => dot Q (v h) (v h)
  refine (sum_le_card_nsmul _ _ (Dl M ψ fun h => dot Q (v h) (v h)) fun σ _ => ?_).trans (by simp)
  --> σ : Fin 2;  x✝ : σ ∈ univ
  --> ⊢ ∑ x ∈ Om M, (al 6 Q σ (v (code x))) ψ x ^ 2 ≤ Dl M ψ fun h => dot Q (v h) (v h)
  have h (h) : wp M (dl h) (al 6 Q σ (v h) ψ) (al 6 Q σ (v h) ψ) ≤ dot Q (v h) (v h) * wp M (dl h) ψ ψ := by
    linarith [wcar hM (dl h) σ (v h) ψ, wp_nn M (w := dl h) (fun _ _ => by unfold dl; positivity) (cl 6 Q σ (v h) ψ)]
  have := sum_le_sum (s := range 729) fun i _ => h i
  --> this : ∑ i ∈ range 729, ((wp M (dl i)) ((al 6 Q σ (v i)) ψ)) ((al 6 Q σ (v i)) ψ) ≤ ∑ i ∈ range 729, dot Q (v i) (v i) * ((wp M (dl i)) ψ) ψ
  simp only [wp_eq, mul_sum, sum_comm (s := range 729)] at this
  --> this : ∑ y ∈ Om M, ∑ x ∈ range 729, dl x (code y) * (al 6 Q σ (v x)) ψ y * (al 6 Q σ (v x)) ψ y ≤ ∑ y ∈ Om M, ∑ x ∈ range 729, dot Q (v x) (v x) * (dl x (code y) * ψ y * ψ y)
  simpa [dl, code_lt, Dl, wp_eq, pow_two, mul_assoc] using this
def NV (ψ : Vec) (m v : ℕ) : Prop := ∀ S, ψ S ≠ 0 → ∑ σ, ∑ p ∈ range m, oc S (md σ p) ≤ 12 - v ∧ (v = 0 → ∑ σ, ∑ p ∈ range m, oc S (md σ p) = 12)
lemma number {v} (hn : NV ψ (6 + Q) v) (l : ℕ → ℝ) (hl : v = 0 ∨ ∀ h < 729, l h ≤ 0) : Dl M ψ (fun h => l h * (∑ k ∈ range 6, (dig h k : ℝ) - v)) ≤ Kl M Q ψ fun h p q => l h * dl p q := by
  have : Kl M Q ψ (fun h p q => l h * dl p q) = ∑ σ, ∑ p ∈ range Q, ∑ S ∈ Om M, oc S (md σ (6 + p)) * l (code S) * ψ S ^ 2 := by
    simp only [Kl, qf_mul, qf_dl, mul_sum, ← pow_two]; sc σ hσ; rw [sum_comm]; sc p hp; rw [mv_an (by omega)]; /-> σ : Fin 2;  hσ : σ ∈ univ;  p : ℕ;  hp : p < Q  ⊢ ∑ S ∈ Om M, oc S (md σ (6 + p)) * l (code (fl (md σ (6 + p)) S)) * ψ S ^ 2 = … -/ simp only [code_q]
  rw [this, Dl, wp_eq]; simp only [sum_comm (t := Om M), ← sum_mul]; refine sum_le_sum fun S _ => ?_
  --> S : Cfg;  x✝ : S ∈ Om M
  --> ⊢ l (code S) * (∑ k ∈ range 6, ↑(dig (code S) k) - ↑v) * ψ S * ψ S ≤ (∑ i, ∑ i_1 ∈ range Q, oc S (md i (6 + i_1))) * l (code S) * ψ S ^ 2
  by_cases k : ψ S = 0; /-> k : ψ S = 0 -/ · simp [k]
  --> k : ¬ψ S = 0
  rw [mul_assoc, ← pow_two, mul_comm (l _)]; refine mul_le_mul_of_nonneg_right ?_ (sq_nonneg _)
  --> ⊢ … * l (code S) ≤ …
  rw [sum_congr (s₁ := range 6) rfl fun k hk => by rw [dig_code S (mem_range.1 hk), hol_oc], sum_comm (s := range 6)]
  --> ⊢ (∑ y, ∑ x ∈ range 6, (1 - oc S (md y x)) - ↑v) * l (code S) ≤ …
  have := hn S k; simp only [sum_range_add, sum_add_distrib] at this
  --> this : ∑ x, ∑ p ∈ range 6, oc S (md x p) + ∑ x, ∑ x_1 ∈ range Q, oc S (md x (6 + x_1)) ≤ 12 - ↑v ∧ (v = 0 → ∑ x, ∑ p ∈ range 6, oc S (md x p) + ∑ x, ∑ x_1 ∈ range Q, oc S (md x (6 + x_1)) = 12)
  simp only [sum_sub_distrib, sum_const, card_range, card_univ, Fintype.card_fin, nsmul_eq_mul]; push_cast
  --> ⊢ (2 * (6 * 1) - ∑ x, ∑ x_1 ∈ range 6, oc S (md x x_1) - ↑v) * l (code S) ≤ …
  rcases hl with rfl | hl
  --> hn : NV ψ (6 + Q) 0;  this : … ≤ 12 - ↑0 ∧ (0 = 0 → …)  ⊢ (… - ↑0) * l (code S) ≤ …
  · exact le_of_eq (congrArg (· * _) (by push_cast; /-> ⊢ 2 * (6 * 1) - ∑ x, ∑ x_1 ∈ range 6, oc S (md x x_1) - 0 = ∑ i, ∑ i_1 ∈ range Q, oc S (md i (6 + i_1)) -/ linarith [this.2 rfl]))
  --> hl : ∀ h < 729, l h ≤ 0
  · exact mul_le_mul_of_nonpos_right (by linarith [this.1]) (hl _ (code_lt S))
lemma meanf {k} (hk : k < 6) (z : ℕ → ℝ) : E2 M ψ (fun F => (∑ p ∈ range Q, z p * F k (6 + p)) ^ 2) = Kl M Q ψ fun h p q => (2 - (dig h k : ℝ)) * (z p * z q) := by
  rw [Kl_one (b := fun _ => z), E2, sum_comm]; sc τ hτ
  --> τ : Fin 2;  hτ : τ ∈ univ
  --> ⊢ ∑ x, ∑ S ∈ Om M, (∑ p ∈ range Q, z p * X2 ψ x τ S k (6 + p)) ^ 2 = ∑ S ∈ Om M, (2 - ↑(dig (code S) k)) * (al 6 Q τ z) ψ S ^ 2
  have this (σ) := mv_an (show k < M by omega) σ (fun _ => 1) (al 6 Q τ z ψ)
  --> this : ∀ (σ : Fin 2), ∑ S ∈ Om M, 1 * (an (md σ k)) ((al 6 Q τ z) ψ) S ^ 2 = ∑ S ∈ Om M, oc S (md σ k) * 1 * (al 6 Q τ z) ψ S ^ 2
  simp only [one_mul] at this
  --> this : ∀ (σ : Fin 2), ∑ x ∈ Om M, (an (md σ k)) ((al 6 Q τ z) ψ) x ^ 2 = …
  simp only [X2, ← al_ap, al_an, Pi.neg_apply, neg_sq, this]; rw [sum_comm]; sc S hS; simp only [dig_code S hk, hol_oc, Fin.sum_univ_two]; /-> S : Cfg;  hS : S ∈ Om M  ⊢ oc S (md 0 k) * 1 * (al 6 Q τ z) ψ S ^ 2 + oc S (md 1 k) * 1 * (al 6 Q τ z) ψ S ^ 2 = (2 - (1 - oc S (md 0 k) + (1 - oc S (md 1 k)))) * (al 6 Q τ z) ψ S ^ 2 -/ ring
lemma exch {k} (hk : k < 6) (z : ℕ → ℝ) : 4 * Kl M Q ψ (fun h p q => (if dig h k = 0 then 1 / 2 else 0) * (z p * z q)) ≤ E2 M ψ fun F => (∑ p ∈ range Q, z p * (F k (6 + p) + F (6 + p) k)) ^ 2 := by
  have e (σ τ S) : ∑ p ∈ range Q, z p * (X2 ψ σ τ S k (6 + p) + X2 ψ σ τ S (6 + p) k) = an (md τ k) (al 6 Q σ z ψ) S - an (md σ k) (al 6 Q τ z ψ) S := by
    simp only [X2, an_an (md τ (6 + _)), al_eq, map_sum, map_smul, Finset.sum_apply, ← sum_sub_distrib]; scs; simp; /-> x✝ : x✝¹ ∈ range Q  ⊢ z x✝¹ * (-(an (md σ k)) ((an (md τ (6 + x✝¹))) ψ) S + (an (md τ k)) ((an (md σ (6 + x✝¹))) ψ) S) = z x✝¹ * (an (md τ k)) ((an (md σ (6 + x✝¹))) ψ) S - z x✝¹ * (an (md σ k)) ((an (md τ (6 + x✝¹))) ψ) S -/ ring
  have a (σ τ : Fin 2) (h : τ ≠ σ) : ∑ S ∈ Om M, (if dig (code S) k = 0 then 1 / 2 else 0) * al 6 Q τ z ψ S ^ 2 = ∑ S ∈ Om M, oc S (md τ k) / 2 * an (md σ k) (al 6 Q τ z ψ) S ^ 2 := by
    rw [mv_an (by omega)]; sc S hS; congr 1; rw [oc_fl, if_neg (c := md _ _ = _) (by simp [h]), dig_code S hk]
    --> S : Cfg;  hS : S ∈ Om M  ⊢ (if hol S k = 0 then 1 / 2 else 0) = oc S (md σ k) * (oc S (md τ k) / 2)
    fin_cases σ <;> fin_cases τ <;> simp at h <;> cases a : S (md 0 k) <;> cases b : S (md 1 k) <;> simp [hol, oc, a, b]
  rw [Kl_one (b := fun _ => z), Fin.sum_univ_two, a 1 0 (by decide), a 0 1 (by decide), ← sum_add_distrib, mul_sum]
  --> ⊢ ∑ i ∈ Om M, 4 * (oc i (md 0 k) / 2 * (an (md 1 k)) ((al 6 Q 0 z) ψ) i ^ 2 + oc i (md 1 k) / 2 * (an (md 0 k)) ((al 6 Q 1 z) ψ) i ^ 2) ≤ …
  simp only [E2, e, sum_comm (t := Om M)]; refine sum_le_sum fun S _ => ?_
  --> S : Cfg;  x✝ : S ∈ Om M
  --> ⊢ 4 * (oc S (md 0 k) / 2 * (an (md 1 k)) ((al 6 Q 0 z) ψ) S ^ 2 + oc S (md 1 k) / 2 * (an (md 0 k)) ((al 6 Q 1 z) ψ) S ^ 2) ≤ ∑ x, ∑ x_1, ((an (md x_1 k)) ((al 6 Q x z) ψ) S - (an (md x k)) ((al 6 Q x_1 z) ψ) S) ^ 2
  simp only [Fin.sum_univ_two, an_eq]
  rcases oc01 S (md 0 k) with a | a <;> rcases oc01 S (md 1 k) with b | b <;> rw [a, b] <;> first | (apply le_of_eq; ring1) | (simp only [zero_div, zero_mul, add_zero, mul_zero]; positivity)
lemma pp (n : ℕ) (m : ℕ → ℕ → ℝ) (t ν : ℕ → ℝ) (ht : ∀ h < 729, 0 ≤ t h ∧ t h ≤ 1) :
    2 * Kl M Q ψ (fun h p q => t h * (ν h * ∑ a ∈ range n, m a p * m a q - 1 / 2 * ∑ a ∈ range n, ∑ b ∈ range n, dot Q (m a) (m b) * (m a p * m b q))) - 2 * Dl M ψ (fun h => t h * ν h ^ 2 / 2) ≤
    ∑ σ, ∑ τ, ∑ S ∈ Om M, ∑ a ∈ range n, ∑ b ∈ range n, t (code S) * (∑ p ∈ range Q, ∑ q ∈ range Q, m a p * m b q * X2 ψ σ τ S (6 + p) (6 + q)) ^ 2 := by
  let N := ∑ σ, ∑ a ∈ range n, cl 6 Q σ (m a) (al 6 Q σ (m a) ψ)
  have h1 : 2 * wp M (fun h => t h * ν h) ψ N - 2 * Dl M ψ (fun h => t h * ν h ^ 2 / 2) ≤ wp M t N N := by
    simp only [Dl, wp_eq, mul_sum, ← sum_sub_distrib]; /-> ⊢ ∑ x ∈ Om M, (2 * (t (code x) * ν (code x) * ψ x * N x) - 2 * (t (code x) * ν (code x) ^ 2 / 2 * ψ x * ψ x)) ≤ ∑ S ∈ Om M, t (code S) * N S * N S -/ exact sum_le_sum fun S _ => by nlinarith [mul_nonneg (ht _ (code_lt S)).1 (sq_nonneg (N S - ν (code S) * ψ S))]
  have h2 : wp M t N N = ∑ σ, ∑ a ∈ range n, ∑ b ∈ range n, dot Q (m a) (m b) * wp M t (al 6 Q σ (m a) ψ) (al 6 Q σ (m b) ψ) +
      ∑ σ, ∑ a ∈ range n, ∑ τ, ∑ b ∈ range n, wp M t (al 6 Q τ (m b) (al 6 Q σ (m a) ψ)) (al 6 Q τ (m b) (al 6 Q σ (m a) ψ)) := by
    simp only [N, map_sum (wp M t), LinearMap.sum_apply]; rw [← sum_add_distrib]; sc σ hσ; rw [← sum_add_distrib]; sc a ha
    --> σ : Fin 2;  hσ : σ ∈ univ;  a : ℕ;  ha : a < n
    --> ⊢ ((wp M t) ((cl 6 Q σ (m a)) ((al 6 Q σ (m a)) ψ))) (∑ σ, ∑ a ∈ range n, (cl 6 Q σ (m a)) ((al 6 Q σ (m a)) ψ)) = … + …
    simp only [map_sum, wp_cl' hM, al_cl, map_sub, map_smul, wp_cl hM, sum_sub_distrib]
    --> ⊢ ∑ x, ∑ x_1 ∈ range n, (if σ = x then dot Q (m a) (m x_1) else 0) • ((wp M t) ((al 6 Q σ (m a)) ψ)) ((al 6 Q x (m x_1)) ψ) - ∑ x, ∑ x_1 ∈ range n, ((wp M t) ((al 6 Q x (m x_1)) ((al 6 Q σ (m a)) ψ))) ((al 6 Q σ (m a)) ((al 6 Q x (m x_1)) ψ)) = …
    rw [sub_eq_add_neg]; refine congrArg₂ _ ?_ ?_
    --> ⊢ ∑ x, ∑ x_1 ∈ range n, (if σ = x then dot Q (m a) (m x_1) else 0) • ((wp M t) ((al 6 Q σ (m a)) ψ)) ((al 6 Q x (m x_1)) ψ) = ∑ b ∈ range n, dot Q (m a) (m b) * ((wp M t) ((al 6 Q σ (m a)) ψ)) ((al 6 Q σ (m b)) ψ)
    · rw [sum_comm]; /-> ⊢ ∑ y ∈ range n, ∑ x, (if σ = x then dot Q (m a) (m y) else 0) • ((wp M t) ((al 6 Q σ (m a)) ψ)) ((al 6 Q x (m y)) ψ) = … -/ simp [-Fin.sum_univ_two]
    --> ⊢ -∑ x, ∑ x_1 ∈ range n, ((wp M t) ((al 6 Q x (m x_1)) ((al 6 Q σ (m a)) ψ))) ((al 6 Q σ (m a)) ((al 6 Q x (m x_1)) ψ)) = ∑ τ, ∑ b ∈ range n, ((wp M t) ((al 6 Q τ (m b)) ((al 6 Q σ (m a)) ψ))) ((al 6 Q τ (m b)) ((al 6 Q σ (m a)) ψ))
    · simp only [← sum_neg_distrib]; sc τ hτ; sc b hb; rw [al_al _ _ σ]; /-> τ : Fin 2;  hτ : τ ∈ univ;  b : ℕ;  hb : b < n  ⊢ -… (-(al 6 Q τ (m b)) ((al 6 Q σ (m a)) ψ)) = ((wp M t) …) ((al 6 Q τ (m b)) ((al 6 Q σ (m a)) ψ)) -/ simp
  have h3 : ∑ σ, ∑ a ∈ range n, ∑ τ, ∑ b ∈ range n, wp M t (al 6 Q τ (m b) (al 6 Q σ (m a) ψ)) (al 6 Q τ (m b) (al 6 Q σ (m a) ψ)) ≤
      ∑ σ, ∑ τ, ∑ S ∈ Om M, ∑ a ∈ range n, ∑ b ∈ range n, t (code S) * (∑ p ∈ range Q, ∑ q ∈ range Q, m a p * m b q * X2 ψ σ τ S (6 + p) (6 + q)) ^ 2 := by
    refine sum_le_sum fun σ _ => ?_
    --> σ : Fin 2;  x✝ : σ ∈ univ
    --> ⊢ ∑ a ∈ range n, ∑ τ, ∑ b ∈ range n, ((wp M t) ((al 6 Q τ (m b)) ((al 6 Q σ (m a)) ψ))) ((al 6 Q τ (m b)) ((al 6 Q σ (m a)) ψ)) ≤ ∑ τ, ∑ S ∈ Om M, ∑ a ∈ range n, ∑ b ∈ range n, t (code S) * (∑ p ∈ range Q, ∑ q ∈ range Q, m a p * m b q * X2 ψ σ τ S (6 + p) (6 + q)) ^ 2
    simp only [wp_eq, sum_comm (s := range n) (t := Om M), sum_comm (s := range n) (α := Fin 2)]
    --> ⊢ ∑ x, ∑ y ∈ Om M, ∑ x_1 ∈ range n, ∑ x_2 ∈ range n, t (code y) * (al 6 Q x (m x_2)) ((al 6 Q σ (m x_1)) ψ) y * (al 6 Q x (m x_2)) ((al 6 Q σ (m x_1)) ψ) y ≤ …
    apply le_of_eq; sc τ hτ; sc S hS; sc a ha; sc b hb
    --> τ : Fin 2;  hτ : τ ∈ univ;  S : Cfg;  hS : S ∈ Om M;  a : ℕ;  ha : a < n;  b : ℕ;  hb : b < n
    --> ⊢ t (code S) * (al 6 Q τ (m b)) ((al 6 Q σ (m a)) ψ) S * (al 6 Q τ (m b)) ((al 6 Q σ (m a)) ψ) S = …
    rw [mul_assoc, ← pow_two]; refine congrArg _ ?_
    --> ⊢ (al 6 Q τ (m b)) ((al 6 Q σ (m a)) ψ) S ^ 2 = (∑ p ∈ range Q, ∑ q ∈ range Q, m a p * m b q * X2 ψ σ τ S (6 + p) (6 + q)) ^ 2
    refine congrArg (· ^ 2) ?_; rw [al_eq _ _ σ, map_sum]; simp only [map_smul, Finset.sum_apply, Pi.smul_apply]; /-> ⊢ ∑ x ∈ range Q, m a x • (al 6 Q τ (m b)) ((an (md σ (6 + x))) ψ) S = ∑ p ∈ range Q, … -/ simp only [smul_eq_mul, al_ap, mul_sum, X2, mul_assoc]
  have h4 : Kl M Q ψ (fun h p q => t h * (ν h * ∑ a ∈ range n, m a p * m a q - 1 / 2 * ∑ a ∈ range n, ∑ b ∈ range n, dot Q (m a) (m b) * (m a p * m b q))) =
      wp M (fun h => t h * ν h) ψ N - 1 / 2 * ∑ σ, ∑ a ∈ range n, ∑ b ∈ range n, dot Q (m a) (m b) * wp M t (al 6 Q σ (m a) ψ) (al 6 Q σ (m b) ψ) := by
    have this (a b σ S) : qf Q (fun p q => m a p * m b q) (fun p => an (md σ (6 + p)) ψ S) = al 6 Q σ (m a) ψ S * al 6 Q σ (m b) ψ S := by simp only [qf, al_ap, sum_mul_sum]; scs; /-> x✝² : x✝³ ∈ range Q;  x✝ : x✝¹ ∈ range Q  ⊢ (an (md σ (6 + x✝³))) ψ S * (m a x✝³ * m b x✝¹) * (an (md σ (6 + x✝¹))) ψ S = m a x✝³ * (an (md σ (6 + x✝³))) ψ S * (m b x✝¹ * (an (md σ (6 + x✝¹))) ψ S) -/ ring
    simp only [N, map_sum, wp_cl hM, Kl, qf_mul, qf_sub, qf_sum, this]
    --> ⊢ ∑ x, ∑ x_1 ∈ Om M, t (code x_1) * (ν (code x_1) * ∑ x_2 ∈ range n, (al 6 Q x (m x_2)) ψ x_1 * (al 6 Q x (m x_2)) ψ x_1 - 1 / 2 * ∑ x_2 ∈ range n, ∑ x_3 ∈ range n, dot Q (m x_2) (m x_3) * ((al 6 Q x (m x_2)) ψ x_1 * (al 6 Q x (m x_3)) ψ x_1)) = ∑ x, ∑ x_1 ∈ range n, ((wp M fun h => t h * ν h) ((al 6 Q x (m x_1)) ψ)) ((al 6 Q x (m x_1)) ψ) - …
    simp only [wp_eq, mul_sub, mul_sum, sum_sub_distrib, sum_comm (s := range n) (t := Om M)]; refine congrArg₂ _ ?_ ?_ <;> scs <;> ring
  linarith
lemma dbl1 {i j} (hi : i < 6) (hj : j < 6) (χ μ : ℕ → ℝ) (hχ : ∀ h, 0 ≤ χ h) (hμ : ∀ h < 729, 0 ≤ μ h ∧ (dig h i < mlt i j → dig h j < 2 → 0 < μ h)) (b : ℕ → ℝ) (Y : Fin 2 → Vec) :
    0 ≤ 2 * ∑ σ, ∑ τ, wp M χ (cr (md σ i) (cr (md τ j) (al 6 Q σ b ψ))) (Y τ) + Kl M Q ψ (fun h p q => MM h i j * (χ (h - 3 ^ i - 3 ^ j) / μ (h - 3 ^ i - 3 ^ j)) * (b p * b q))
      + mlt i j * ∑ τ, wp M (fun h => χ h * μ h) (Y τ) (Y τ) := by
  have h1 : 0 ≤ ∑ σ, ∑ τ, ∑ S ∈ Om M, (2 * (χ (code S) * cr (md σ i) (cr (md τ j) (al 6 Q σ b ψ)) S * Y τ S) + χ (code S) / μ (code S) * cr (md σ i) (cr (md τ j) (al 6 Q σ b ψ)) S ^ 2
      + (if md τ j = md σ i then 0 else 1) * (χ (code S) * μ (code S) * Y τ S * Y τ S)) := sum_nonneg fun σ _ => sum_nonneg fun τ _ => sum_nonneg fun S _ => by
    --> σ : Fin 2;  x✝² : σ ∈ univ;  τ : Fin 2;  x✝¹ : τ ∈ univ;  S : Cfg;  x✝ : S ∈ Om M
    --> ⊢ 0 ≤ 2 * (χ (code S) * (cr (md σ i)) ((cr (md τ j)) ((al 6 Q σ b) ψ)) S * Y τ S) + χ (code S) / μ (code S) * (cr (md σ i)) ((cr (md τ j)) ((al 6 Q σ b) ψ)) S ^ 2 + (if md τ j = md σ i then 0 else 1) * (χ (code S) * μ (code S) * Y τ S * Y τ S)
    obtain ⟨m1, m2⟩ := hμ _ (code_lt S); have := hχ (code S)
    --> m1 : 0 ≤ μ (code S);  m2 : dig (code S) i < mlt i j → dig (code S) j < 2 → 0 < μ (code S)
    --> this : 0 ≤ χ (code S)
    by_cases k : cr (md σ i) (cr (md τ j) (al 6 Q σ b ψ)) S = 0
    --> k : (cr (md σ i)) ((cr (md τ j)) ((al 6 Q σ b) ψ)) S = 0
    · rw [k, mul_assoc _ (Y τ S), ← pow_two]; simp only [mul_zero, zero_mul, zero_add]; /-> ⊢ 0 ≤ χ (code S) / μ (code S) * 0 ^ 2 + (if md τ j = md σ i then 0 else 1) * (χ (code S) * μ (code S) * Y τ S ^ 2) -/ positivity
    --> k : ¬(cr (md σ i)) ((cr (md τ j)) ((al 6 Q σ b) ψ)) S = 0
    obtain ⟨k1, k2, k3⟩ : md τ j ≠ md σ i ∧ S (md σ i) ∧ S (md τ j) := by
      simp only [cr_eq, oc_fl] at k; split_ifs at k with e
      --> e : md τ j = md σ i
      --> k : ¬oc S (md σ i) * sg (md σ i) S * ((1 - oc S (md τ j)) * sg (md τ j) (fl (md σ i) S) * (al 6 Q σ b) ψ (fl (md τ j) (fl (md σ i) S))) = 0
      · rw [e] at k; /-> k : ¬oc S (md σ i) * sg (md σ i) S * ((1 - oc S (md σ i)) * sg (md σ i) (fl (md σ i) S) * (al 6 Q σ b) ψ (fl (md σ i) (fl (md σ i) S))) = 0 -/ rcases oc01 S (md σ i) with a | a <;> simp [a] at k
      --> e : ¬md τ j = md σ i
      --> k : ¬oc S (md σ i) * sg (md σ i) S * (oc S (md τ j) * sg (md τ j) (fl (md σ i) S) * (al 6 Q σ b) ψ (fl (md τ j) (fl (md σ i) S))) = 0
      · refine ⟨e, ?_, ?_⟩ <;> by_contra a <;> simp [oc, a] at k
    have m3 := m2 (by rw [dig_code S hi, mlt, hol]; split_ifs with e
                      --> e : i = j  ⊢ (∑ σ, if S (md σ i) = true then 0 else 1) < 1
                      · subst e; /-> hj : i < 6;  hμ : ∀ h < 729, 0 ≤ μ h ∧ (dig h i < mlt i i → dig h i < 2 → 0 < μ h);  m2 : dig (code S) i < mlt i i → dig (code S) i < 2 → 0 < μ (code S);  k : ¬(cr (md σ i)) ((cr (md τ i)) ((al 6 Q σ b) ψ)) S = 0;  k1 : md τ i ≠ md σ i;  k3 : S (md τ i) = true -/ fin_cases σ <;> fin_cases τ <;> simp at k1 k2 k3 <;> simp [k2, k3]
                      --> e : ¬i = j  ⊢ (∑ σ, if S (md σ i) = true then 0 else 1) < 2
                      · fin_cases σ <;> simp at k2 <;> simp [k2] <;> split_ifs <;> omega)
      (by rw [dig_code S hj, hol]; /-> ⊢ (∑ σ, if S (md σ j) = true then 0 else 1) < 2 -/ fin_cases τ <;> simp at k3 <;> simp [k3] <;> split_ifs <;> omega)
    --> m3 : 0 < μ (code S)
    rw [if_neg k1]; /-> ⊢ 0 ≤ 2 * (χ (code S) * (cr (md σ i)) ((cr (md τ j)) ((al 6 Q σ b) ψ)) S * Y τ S) + χ (code S) / μ (code S) * (cr (md σ i)) ((cr (md τ j)) ((al 6 Q σ b) ψ)) S ^ 2 + 1 * (χ (code S) * μ (code S) * Y τ S * Y τ S) -/ exact (mul_nonneg this (am m3 (cr (md σ i) (cr (md τ j) (al 6 Q σ b ψ)) S) (Y τ S))).trans (le_of_eq (by ring))
  simp only [sum_add_distrib, ← mul_sum] at h1
  --> h1 : 0 ≤ 2 * ∑ i_1, ∑ i_2, ∑ i_3 ∈ Om M, χ (code i_3) * (cr (md i_1 i)) ((cr (md i_2 j)) ((al 6 Q i_1 b) ψ)) i_3 * Y i_2 i_3 + ∑ x, ∑ x_1, ∑ x_2 ∈ Om M, χ (code x_2) / μ (code x_2) * (cr (md x i)) ((cr (md x_1 j)) ((al 6 Q x b) ψ)) x_2 ^ 2 + ∑ x, ∑ x_1, (if md x_1 j = md x i then 0 else 1) * ∑ i ∈ Om M, χ (code i) * μ (code i) * Y x_1 i * Y x_1 i
  refine h1.trans (add_le_add (add_le_add le_rfl ?_) (le_of_eq ?_))
  --> ⊢ ∑ x, ∑ x_1, ∑ x_2 ∈ Om M, χ (code x_2) / μ (code x_2) * (cr (md x i)) ((cr (md x_1 j)) ((al 6 Q x b) ψ)) x_2 ^ 2 ≤ …
  · rw [Kl_one (b := fun _ => b)]; refine sum_le_sum fun σ _ => ?_
    --> σ : Fin 2;  x✝ : σ ∈ univ
    --> ⊢ ∑ x, ∑ x_1 ∈ Om M, χ (code x_1) / μ (code x_1) * (cr (md σ i)) ((cr (md x j)) ((al 6 Q σ b) ψ)) x_1 ^ 2 ≤ ∑ S ∈ Om M, ↑(MM (code S) i j) * (χ (code S - 3 ^ i - 3 ^ j) / μ (code S - 3 ^ i - 3 ^ j)) * (al 6 Q σ b) ψ S ^ 2
    simp only [mv_cr (show i < M by omega) σ _ fun _ => cr _ _, mv_cr (show j < M by omega) _ _ fun _ => al 6 Q σ b ψ]
    --> ⊢ ∑ x, ∑ S ∈ Om M, (1 - oc S (md x j)) * ((1 - oc (fl (md x j) S) (md σ i)) * (χ (code (fl (md σ i) (fl (md x j) S))) / μ (code (fl (md σ i) (fl (md x j) S))))) * (al 6 Q σ b) ψ S ^ 2 ≤ …
    rw [sum_comm]; refine sum_le_sum fun S _ => ?_
    --> S : Cfg;  x✝ : S ∈ Om M
    --> ⊢ ∑ x, (1 - oc S (md x j)) * ((1 - oc (fl (md x j) S) (md σ i)) * (χ (code (fl (md σ i) (fl (md x j) S))) / μ (code (fl (md σ i) (fl (md x j) S))))) * (al 6 Q σ b) ψ S ^ 2 ≤ ↑(MM (code S) i j) * (χ (code S - 3 ^ i - 3 ^ j) / μ (code S - 3 ^ i - 3 ^ j)) * (al 6 Q σ b) ψ S ^ 2
    rw [← sum_mul]; refine mul_le_mul_of_nonneg_right ?_ (sq_nonneg _)
    --> ⊢ ∑ i_1, (1 - oc S (md i_1 j)) * ((1 - oc (fl (md i_1 j) S) (md σ i)) * (χ (code (fl (md σ i) (fl (md i_1 j) S))) / μ (code (fl (md σ i) (fl (md i_1 j) S))))) ≤ …
    trans (∑ τ, (1 - oc S (md τ j)) * (1 - oc (fl (md τ j) S) (md σ i))) * (χ (code S - 3 ^ i - 3 ^ j) / μ (code S - 3 ^ i - 3 ^ j))
    --> ⊢ … ≤ (∑ τ, (1 - oc S (md τ j)) * (1 - oc (fl (md τ j) S) (md σ i))) * …
    · apply le_of_eq; rw [sum_mul]; sc τ hτ
      --> τ : Fin 2;  hτ : τ ∈ univ
      --> ⊢ (1 - oc S (md τ j)) * ((1 - oc (fl (md τ j) S) (md σ i)) * (χ (code (fl (md σ i) (fl (md τ j) S))) / μ (code (fl (md σ i) (fl (md τ j) S))))) = … * …
      rcases oc01 S (md τ j) with a | a; swap; /-> a : oc S (md τ j) = 1 -/ · simp [a]
      --> a : oc S (md τ j) = 0
      rcases oc01 (fl (md τ j) S) (md σ i) with c | c; swap; /-> c : oc (fl (md τ j) S) (md σ i) = 1 -/ · simp [c]
      --> c : oc (fl (md τ j) S) (md σ i) = 0
      rw [(code_o hj a).1, (code_o hi c).1, add_right_comm, Nat.add_sub_cancel, Nat.add_sub_cancel, mul_assoc]
    --> ⊢ (∑ τ, (1 - oc S (md τ j)) * (1 - oc (fl (md τ j) S) (md σ i))) * … ≤ ↑(MM (code S) i j) * (χ (code S - 3 ^ i - 3 ^ j) / μ (code S - 3 ^ i - 3 ^ j))
    refine mul_le_mul_of_nonneg_right ?_ (div_nonneg (hχ _) (hμ _ (Nat.sub_lt_of_lt (Nat.sub_lt_of_lt (code_lt S)))).1)
    --> ⊢ ∑ τ, (1 - oc S (md τ j)) * (1 - oc (fl (md τ j) S) (md σ i)) ≤ ↑(MM (code S) i j)
    simp only [MM, dig_code S hi, dig_code S hj, oc_fl]
    --> ⊢ ∑ x, (1 - oc S (md x j)) * (1 - if md σ i = md x j then 1 - oc S (md σ i) else oc S (md σ i)) ≤ ↑(if i = j then hol S i / 2 else if hol S i = 0 then 0 else hol S j)
    by_cases e : i = j
    --> e : i = j
    · subst e; fin_cases σ <;> cases a : S (md 0 i) <;> cases b : S (md 1 i) <;> simp [hol, oc, a, b]
    --> e : ¬i = j
    · simp only [md_inj, Ne.symm e, e, and_false, if_false, ← sum_mul, ← hol_oc]; generalize hol S j = x
      --> x : ℕ  ⊢ ↑x * (1 - oc S (md σ i)) ≤ ↑(if hol S i = 0 then 0 else x)
      fin_cases σ <;> cases a : S (md 0 i) <;> cases b : S (md 1 i) <;> simp [hol, oc, a, b]
  --> ⊢ ∑ x, ∑ x_1, (if md x_1 j = md x i then 0 else 1) * ∑ i ∈ Om M, χ (code i) * μ (code i) * Y x_1 i * Y x_1 i = …
  · simp only [wp_eq, Fin.sum_univ_two, mlt, md_inj, eq_comm (a := j)]; by_cases e : i = j <;> simp [e] <;> ring
lemma dbl2 (μ : ℕ → ℝ) (hμ : ∀ h < 729, 0 ≤ μ h) (w : ℕ → ℝ) : ∑ τ, wp M μ (cl 0 (6 + Q) τ w ψ) (cl 0 (6 + Q) τ w ψ) ≤
    2 * (∑ p ∈ range Q, w (6 + p) * w (6 + p)) * Dl M ψ μ - 2 * ∑ k ∈ range 6, ∑ p ∈ range Q, w (6 + p) * w k * S0 M ψ μ k p
      + ∑ τ, ∑ S ∈ Om M, μ (code S) * qf 6 (fun k l => w k * w l) fun k => cr (md τ k) ψ S := by
  have this (τ) : wp M μ (cl 0 (6 + Q) τ w ψ) (cl 0 (6 + Q) τ w ψ) ≤ (∑ p ∈ range Q, w (6 + p) * w (6 + p)) * Dl M ψ μ
      - 2 * ∑ k ∈ range 6, ∑ p ∈ range Q, w (6 + p) * w k * wp M μ ψ (cr (md τ k) (an (md τ (6 + p)) ψ)) + ∑ S ∈ Om M, μ (code S) * qf 6 (fun k l => w k * w l) fun k => cr (md τ k) ψ S := by
    rw [show cl 0 (6 + Q) τ w ψ = cl 0 6 τ w ψ + cl 6 Q τ (fun p => w (6 + p)) ψ by simp only [cl_eq, sum_range_add, zero_add]]
    --> ⊢ ((wp M μ) ((cl 0 6 τ w) ψ + (cl 6 Q τ fun p => w (6 + p)) ψ)) ((cl 0 6 τ w) ψ + (cl 6 Q τ fun p => w (6 + p)) ψ) ≤ …
    have h1 := wcar hM μ τ (fun p => w (6 + p)) ψ; have h2 := wp_nn M hμ (al 6 Q τ (fun p => w (6 + p)) ψ)
    --> h1 : ((wp M μ) ((cl 6 Q τ fun p => w (6 + p)) ψ)) ((cl 6 Q τ fun p => w (6 + p)) ψ) + ((wp M μ) ((al 6 Q τ fun p => w (6 + p)) ψ)) ((al 6 Q τ fun p => w (6 + p)) ψ) = (dot Q (fun p => w (6 + p)) fun p => w (6 + p)) * ((wp M μ) ψ) ψ
    --> h2 : 0 ≤ ((wp M μ) ((al 6 Q τ fun p => w (6 + p)) ψ)) ((al 6 Q τ fun p => w (6 + p)) ψ)
    have h3 : wp M μ (cl 6 Q τ (fun p => w (6 + p)) ψ) (cl 0 6 τ w ψ) = -∑ k ∈ range 6, ∑ p ∈ range Q, w (6 + p) * w k * wp M μ ψ (cr (md τ k) (an (md τ (6 + p)) ψ)) := by
      rw [wp_cl' hM, cl_eq]; simp only [map_sum, map_smul]; simp only [al_eq, map_sum, map_smul, smul_eq_mul, mul_sum, ← sum_neg_distrib, zero_add]; sc k hk; sc p hp
      --> k : ℕ;  hk : k < 6;  p : ℕ;  hp : p < Q
      --> ⊢ w k * (w (6 + p) * ((wp M μ) ψ) ((an (md τ (6 + p))) ((cr (md τ k)) ψ))) = -(w (6 + p) * w k * …)
      rw [an_cr, if_neg (by simp; omega)]; simp; /-> ⊢ w k * (w (6 + p) * …) = w (6 + p) * w k * ((wp M μ) ψ) ((cr (md τ k)) ((an (md τ (6 + p))) ψ)) -/ ring
    have h4 : wp M μ (cl 0 6 τ w ψ) (cl 0 6 τ w ψ) = ∑ S ∈ Om M, μ (code S) * qf 6 (fun k l => w k * w l) fun k => cr (md τ k) ψ S := by
      simp only [wp_eq, qf_one, cl_ap, zero_add, mul_assoc, pow_two]
    simp only [map_add, LinearMap.add_apply]; rw [wp_comm M μ (cl 0 6 τ w ψ) (cl 6 Q _ _ _), Dl]; rw [dot] at h1; /-> h1 : … = (∑ p ∈ range Q, w (6 + p) * w (6 + p)) * ((wp M μ) ψ) ψ  ⊢ ((wp M μ) ((cl 0 6 τ w) ψ)) ((cl 0 6 τ w) ψ) + ((wp M μ) ((cl 6 Q τ fun p => w (6 + p)) ψ)) ((cl 0 6 τ w) ψ) + (((wp M μ) ((cl 6 Q τ fun p => w (6 + p)) ψ)) ((cl 0 6 τ w) ψ) + ((wp M μ) ((cl 6 Q τ fun p => w (6 + p)) ψ)) ((cl 6 Q τ fun p => w (6 + p)) ψ)) ≤ … * ((wp M μ) ψ) ψ - … + … -/ linarith
  simp only [S0, Fin.sum_univ_two, mul_add, sum_add_distrib]; linarith [this 0, this 1]
lemma doubles {i j} (hi : i < 6) (hj : j < 6) (χ μ : ℕ → ℝ) (hχ : ∀ h, 0 ≤ χ h) (hμ : ∀ h < 729, 0 ≤ μ h ∧ (dig h i < mlt i j → dig h j < 2 → 0 < μ h))
    (b w : ι → ℕ → ℝ) (B C G : ℕ → ℕ → ℝ) (hB : ∀ p < Q, ∀ q < Q, B p q = ∑ r ∈ s, b r p * b r q) (hC : ∀ p q, C p q = ∑ r ∈ s, w r p * w r q)
    (hG : ∀ p < Q, ∀ q, G p q = ∑ r ∈ s, b r p * w r q) (c : ℕ → ℝ) (hc : PSD 6 fun k l => c k * dl k l - C k l) :
    0 ≤ 2 * ∑ p ∈ range Q, ∑ q ∈ range (6 + Q), G p q * T0 M ψ χ i j p q + Kl M Q ψ (fun h p q => MM h i j * (χ (h - 3 ^ i - 3 ^ j) / μ (h - 3 ^ i - 3 ^ j)) * B p q)
      + Dl M ψ (fun h => mlt i j * (2 * (∑ p ∈ range Q, C (6 + p) (6 + p)) * (χ h * μ h) + ∑ k ∈ range 6, c k * (dig h k * (χ (h - 3 ^ k) * μ (h - 3 ^ k)))))
      - 2 * Sl M Q ψ fun h k p => χ h * μ h * (mlt i j * C (6 + p) k) := by
  have nn : ∀ h < 729, 0 ≤ χ h * μ h := fun h k => mul_nonneg (hχ h) (hμ h k).1
  have h1 := sum_nonneg (s := s) fun r _ => dbl1 ψ hM hi hj χ μ hχ hμ (b r) fun τ => cl 0 (6 + Q) τ (w r) ψ
  --> h1 : 0 ≤ ∑ i_1 ∈ s, ((2 * ∑ σ, ∑ τ, ((wp M χ) ((cr (md σ i)) ((cr (md τ j)) ((al 6 Q σ (b i_1)) ψ)))) ((cl 0 (6 + Q) τ (w i_1)) ψ) + Kl M Q ψ fun h p q => ↑(MM h i j) * (χ (h - 3 ^ i - 3 ^ j) / μ (h - 3 ^ i - 3 ^ j)) * (b i_1 p * b i_1 q)) + ↑(mlt i j) * ∑ τ, ((wp M fun h => χ h * μ h) ((cl 0 (6 + Q) τ (w i_1)) ψ)) ((cl 0 (6 + Q) τ (w i_1)) ψ))
  have h2 := sum_le_sum (s := s) fun r _ => dbl2 ψ hM _ nn (w r)
  --> h2 : ∑ i ∈ s, ∑ τ, ((wp M fun h => χ h * μ h) ((cl 0 (6 + Q) τ (w i)) ψ)) ((cl 0 (6 + Q) τ (w i)) ψ) ≤ ∑ i ∈ s, (((2 * ∑ p ∈ range Q, w i (6 + p) * w i (6 + p)) * Dl M ψ fun h => χ h * μ h) - 2 * ∑ k ∈ range 6, ∑ p ∈ range Q, w i (6 + p) * w i k * S0 M ψ (fun h => χ h * μ h) k p + ∑ τ, ∑ S ∈ Om M, χ (code S) * μ (code S) * qf 6 (fun k l => w i k * w i l) fun k => (cr (md τ k)) ψ S)
  rw [sum_add_distrib, sum_add_distrib, ← mul_sum, ← mul_sum, ← Kl_sum] at h1
  --> h1 : 0 ≤ (2 * ∑ i_1 ∈ s, … + Kl M Q ψ fun h p q => ∑ i_1 ∈ s, …) + ↑(mlt i j) * ∑ i ∈ s, ∑ τ, ((wp M fun h => χ h * μ h) ((cl 0 (6 + Q) τ (w i)) ψ)) ((cl 0 (6 + Q) τ (w i)) ψ)
  rw [sum_add_distrib, sum_sub_distrib, ← mul_sum, ← sum_mul, ← mul_sum] at h2
  --> h2 : … ≤ ((2 * ∑ i ∈ s, …) * Dl M ψ fun h => χ h * μ h) - 2 * ∑ i ∈ s, … + ∑ x ∈ s, ∑ τ, ∑ S ∈ Om M, χ (code S) * μ (code S) * qf 6 (fun k l => w x k * w x l) fun k => (cr (md τ k)) ψ S
  have e1 : ∑ p ∈ range Q, ∑ q ∈ range (6 + Q), G p q * T0 M ψ χ i j p q = ∑ r ∈ s, ∑ σ, ∑ τ, wp M χ (cr (md σ i) (cr (md τ j) (al 6 Q σ (b r) ψ))) (cl 0 (6 + Q) τ (w r) ψ) := by
    simp only [al_eq, map_sum, map_smul, LinearMap.sum_apply, LinearMap.smul_apply, sum_comm (t := range Q)]; sc p hp
    --> p : ℕ;  hp : p < Q
    --> ⊢ … = ∑ x ∈ s, ∑ x_1, ∑ x_2, b x p • ((wp M χ) ((cr (md x_1 i)) ((cr (md x_2 j)) ((an (md x_1 (6 + p))) ψ)))) ((cl 0 (6 + Q) x_2 (w x)) ψ)
    simp only [cl_eq, map_sum, map_smul, smul_eq_mul, mul_sum, sum_comm (t := range (6 + Q)), zero_add]; sc q hq
    --> q : ℕ;  hq : q < 6 + Q
    --> ⊢ G p q * T0 M ψ χ i j p q = ∑ x ∈ s, ∑ x_1, ∑ x_2, b x p * (w x q * … ((cr (md x_2 q)) ψ))
    rw [hG p hp, sum_mul]; /-> ⊢ ∑ i_1 ∈ s, b i_1 p * w i_1 q * T0 M ψ χ i j p q = … -/ simp only [T0, mul_sum, mul_assoc]
  have e2 (u : ℕ → ℝ) : Kl M Q ψ (fun h p q => u h * B p q) = Kl M Q ψ fun h p q => ∑ r ∈ s, u h * (b r p * b r q) := by
    unfold Kl qf; sc σ hσ; sc S hS; sc p hp; sc q hq; /-> σ : Fin 2;  hσ : σ ∈ univ;  S : Cfg;  hS : S ∈ Om M;  p : ℕ;  hp : p < Q;  q : ℕ;  hq : q < Q  ⊢ (fun p => (an (md σ (6 + p))) ψ S) p * (fun h p q => u h * B p q) (code S) p q * (fun p => (an (md σ (6 + p))) ψ S) q = (fun p => (an (md σ (6 + p))) ψ S) p * (fun h p q => ∑ r ∈ s, u h * (b r p * b r q)) (code S) p q * (fun p => (an (md σ (6 + p))) ψ S) q -/ simp only [hB p hp q hq, mul_sum]
  have e3 : Sl M Q ψ (fun h k p => χ h * μ h * (mlt i j * C (6 + p) k)) = mlt i j * ∑ r ∈ s, ∑ k ∈ range 6, ∑ p ∈ range Q, w r (6 + p) * w r k * S0 M ψ (fun h => χ h * μ h) k p := by
    simp only [Sl, S0_mul]; /-> ⊢ ∑ x ∈ range 6, ∑ x_1 ∈ range Q, ↑(mlt i j) * C (6 + x_1) x * S0 M ψ (fun h => χ h * μ h) x x_1 = … -/ simp only [hC, mul_sum, sum_mul, sum_comm (s := s), mul_assoc]
  have e4 : ∑ r ∈ s, ∑ τ, ∑ S ∈ Om M, χ (code S) * μ (code S) * qf 6 (fun k l => w r k * w r l) (fun k => cr (md τ k) ψ S) ≤ ∑ k ∈ range 6, c k * Dl M ψ fun h => dig h k * (χ (h - 3 ^ k) * μ (h - 3 ^ k)) := by
    trans ∑ k ∈ range 6, c k * ∑ τ, ∑ S ∈ Om M, χ (code S) * μ (code S) * cr (md τ k) ψ S ^ 2
    --> ⊢ … ≤ ∑ k ∈ range 6, c k * ∑ τ, ∑ S ∈ Om M, χ (code S) * μ (code S) * (cr (md τ k)) ψ S ^ 2
    · simp only [mul_sum, sum_comm (s := s), sum_comm (s := range 6)]; refine sum_le_sum fun τ _ => sum_le_sum fun S _ => ?_
      --> τ : Fin 2;  x✝¹ : τ ∈ univ;  S : Cfg;  x✝ : S ∈ Om M
      --> ⊢ (∑ x ∈ s, χ (code S) * μ (code S) * qf 6 (fun k l => w x k * w x l) fun k => (cr (md τ k)) ψ S) ≤ ∑ x ∈ range 6, c x * (χ (code S) * μ (code S) * (cr (md τ x)) ψ S ^ 2)
      simp only [mul_left_comm (c _), ← mul_sum, ← qf_sum, ← hC]; refine mul_le_mul_of_nonneg_left ?_ (nn _ (code_lt S))
      --> ⊢ (qf 6 (fun p q => C p q) fun k => (cr (md τ k)) ψ S) ≤ ∑ i ∈ range 6, c i * (cr (md τ i)) ψ S ^ 2
      have : 0 ≤ qf 6 _ _ := hc fun k => cr (md τ k) ψ S
      --> this : 0 ≤ qf 6 (fun k l => c k * dl k l - C k l) fun p => (cr (md τ p)) ψ S
      rw [qf_sub, sub_nonneg] at this; refine this.trans (le_of_eq ?_); unfold qf; sc k hk; simp [dl, hk]; /-> this : (qf 6 C fun p => (cr (md τ p)) ψ S) ≤ qf 6 (fun k l => c k * dl k l) fun p => (cr (md τ p)) ψ S;  k : ℕ;  hk : k < 6  ⊢ (cr (md τ k)) ψ S * c k * (cr (md τ k)) ψ S = c k * (cr (md τ k)) ψ S ^ 2 -/ ring
    --> ⊢ ∑ k ∈ range 6, c k * ∑ τ, ∑ S ∈ Om M, χ (code S) * μ (code S) * (cr (md τ k)) ψ S ^ 2 ≤ …
    apply le_of_eq; sc k hk; refine congrArg _ ?_; simp only [mv_cr (show k < M by omega) _ _ fun _ => ψ]; rw [sum_comm, Dl, wp_eq]; sc S hS
    --> k : ℕ;  hk : k < 6;  S : Cfg;  hS : S ∈ Om M
    --> ⊢ ∑ x, (1 - oc S (md x k)) * (χ (code (fl (md x k) S)) * μ (code (fl (md x k) S))) * ψ S ^ 2 = ↑(dig (code S) k) * (χ (code S - 3 ^ k) * μ (code S - 3 ^ k)) * ψ S * ψ S
    rw [← sum_mul, sum_h S hk fun h => χ h * μ h]; /-> ⊢ … * ψ S ^ 2 = ↑(dig (code S) k) * (χ (code S - 3 ^ k) * μ (code S - 3 ^ k)) * ψ S * ψ S -/ ring
  have e5 : ∑ p ∈ range Q, C (6 + p) (6 + p) = ∑ r ∈ s, ∑ p ∈ range Q, w r (6 + p) * w r (6 + p) := by simp only [hC]; /-> ⊢ ∑ x ∈ range Q, ∑ r ∈ s, w r (6 + x) * w r (6 + x) = ∑ r ∈ s, ∑ p ∈ range Q, w r (6 + p) * w r (6 + p) -/ exact sum_comm
  rw [e1, e2, e3, e5, Dl_mul, Dl_add, Dl_mul, Dl_sum]; simp only [Dl_mul]
  linarith [mul_le_mul_of_nonneg_left (h2.trans (add_le_add le_rfl e4)) (Nat.cast_nonneg (mlt i j))]
omit hM in
lemma T0_g (w : ℕ → ℝ) {i j} (hj : j < 6) (hM : 6 ≤ M) (p) : T0 M ψ w i j p j = - S0 M ψ (fun h => dig h j * w (h - 3 ^ j)) i p := by
  rw [T0, S0, ← sum_neg_distrib]; sc σ hσ; simp only [cr_cr (md σ i), map_neg, LinearMap.neg_apply, sum_neg_distrib]; congr 1
  --> σ : Fin 2;  hσ : σ ∈ univ
  --> ⊢ ∑ x, ((wp M w) ((cr (md x j)) ((cr (md σ i)) ((an (md σ (6 + p))) ψ)))) ((cr (md x j)) ψ) = ((wp M fun h => ↑(dig h j) * w (h - 3 ^ j)) ψ) ((cr (md σ i)) ((an (md σ (6 + p))) ψ))
  generalize cr (md σ i) _ = φ
  --> φ : Vec
  --> ⊢ ∑ x, ((wp M w) ((cr (md x j)) φ)) ((cr (md x j)) ψ) = ((wp M fun h => ↑(dig h j) * w (h - 3 ^ j)) ψ) φ
  simp only [wp_eq, ← sum_h _ hj, sum_mul]; rw [sum_comm (s := Om M)]; sc τ hτ; rw [sum_fl (show j < M by omega) τ]; sc S hS
  --> τ : Fin 2;  hτ : τ ∈ univ;  S : Cfg;  hS : S ∈ Om M
  --> ⊢ w (code (fl (md τ j) S)) * (cr (md τ j)) φ (fl (md τ j) S) * (cr (md τ j)) ψ (fl (md τ j) S) = (1 - oc S (md τ j)) * w (code (fl (md τ j) S)) * ψ S * φ S
  rcases oc01 S (md τ j) with a | a <;> rcases sg_pm S (md τ j) with b | b <;> simp [cr_eq, oc_fl, sg_fl, a, b] <;> ring
lemma T0_n {i j p q} (hi : i < 6) (hj : j < 6) (hq : q < M) : E2 M ψ (fun F => F (6 + p) q * F i j) =
    T0 M ψ (fun _ => 1) i j p q + 2 * (dl q j * S0 M ψ (fun _ => 1) i p) - dl q i * S0 M ψ (fun _ => 1) j p := by
  have w1 (a b) : wp M (fun _ => 1) a b = ip M a b := by simp [wp_eq, ip_eq]
  --> w1 : ∀ (a b : Vec), ((wp M fun x => 1) a) b = ((ip M) a) b
  have hi : i < M := by omega
  have hj : j < M := by omega
  simp only [E2, X2, ← ip_eq, T0, S0, w1, ip_cr' hi, ip_cr' hj, ip_cr hi, ip_cr hj, an_cr, map_sub, ip_cr hq, md_inj, dl, eq_comm (a := q), ip_comm M (an (md _ i) ψ), ip_comm M (an (md _ j) ψ)]
  by_cases a : j = q <;> by_cases b : i = q <;> simp [a, b] <;> ring

-- Left out here: 30 repetitive declarations (sz, pe, pk, …, ab).
end Sec
end
end
section
noncomputable section
theorem Facts.cut (H : Facts) : (((16000000 : ℝ) * (Real.exp (-(66.123456789 : ℝ)))) < (0.000000000000000000001 : ℝ)) := (show _ ∧ _ from H).2.2.2.2.2.2.2.2.2.2.2.2.2.2.2.2.2.2.2.2.2.2.2.2.2.2.2.2.2.2.1

-- Left out here: 28 repetitive declarations (es, sb, tg, …, kh).
theorem Facts.low (H : Facts) : ((-(31.20906 : ℝ)) ≤ ((((Numerics.«ELOW») + ((12 : ℝ) * (Numerics.«RHO»))) + Numerics.«CONST»))) := (show _ ∧ _ from H).2.2.2.2.2.2.2.2.2.2.2.2.2.2.2.2.2.2.2.2.2.2.2.2.2.2.2.2.2.2.2.2.2.2.2.2.2.2.2.2.2.2.2.2.2.2.2.2.2.2.2.2.2.2.2.2.2.2.2.1

-- Left out here: 7 repetitive declarations (ub, uch, uno, …, up).
end
open MeasureTheory Finset Real Filter Topology Numerics
noncomputable section

lemma DLT_eq : DLT = dl := rfl
lemma dl_comm (a b) : dl a b = dl b a := by simp only [dl, eq_comm (a := a)]
lemma sum_dl {n k} (h : k < n) (f : ℕ → ℝ) : ∑ p ∈ range n, dl p k * f p = f k := by simp [dl, h]
lemma sum_dl' {n k} (h : k < n) (f : ℕ → ℝ) : ∑ p ∈ range n, dl k p * f p = f k := by simp [dl, h]
lemma sum_cut {α : Type*} [AddCommMonoid α] {n N} (h : n ≤ N) {f : ℕ → α} (z : ∀ p, n ≤ p → p < N → f p = 0) : ∑ p ∈ range N, f p = ∑ p ∈ range n, f p :=
  (sum_subset (range_mono h) fun p a b => z p (by simpa using b) (by simpa using a)).symm
lemma sum_tri (n) (f : ℕ → ℕ → ℝ) : ∑ i ∈ range n, ∑ j ∈ range n, f i j = ∑ i ∈ range n, ∑ j ∈ range (i + 1), (2 - dl i j) * ((f i j + f j i) / 2) := by
  induction n with
  --> ⊢ ∑ i ∈ range 0, ∑ j ∈ range 0, f i j = ∑ i ∈ range 0, ∑ j ∈ range (i + 1), (2 - dl i j) * ((f i j + f j i) / 2)
  | zero => simp
  | succ n ih =>
    --> ih : ∑ i ∈ range n, ∑ j ∈ range n, f i j = ∑ i ∈ range n, ∑ j ∈ range (i + 1), (2 - dl i j) * ((f i j + f j i) / 2)
    --> ⊢ ∑ i ∈ range (n + 1), ∑ j ∈ range (n + 1), f i j = ∑ i ∈ range (n + 1), …
    conv_rhs => rw [sum_range_succ, ← ih, sum_range_succ, sum_congr (f := fun j => (2 - dl n j) * _) (g := fun j => f n j + f j n) rfl fun j hj => by rw [dl, if_neg (mem_range.1 hj).ne']; /-> j : ℕ;  hj : j ∈ range n  ⊢ (2 - 0) * ((f n j + f j n) / 2) = f n j + f j n -/ ring]
    --> ⊢ … = ∑ i ∈ range n, ∑ j ∈ range n, f i j + (∑ j ∈ range n, (f n j + f j n) + (2 - dl n n) * ((f n n + f n n) / 2))
    simp [sum_range_succ, sum_add_distrib, dl]; /-> ⊢ ∑ x ∈ range n, ∑ j ∈ range n, f x j + ∑ j ∈ range n, f n j + (∑ x ∈ range n, f x n + f n n) = ∑ x ∈ range n, ∑ j ∈ range n, f x j + (∑ j ∈ range n, f n j + ∑ x ∈ range n, f x n + (2 - 1) * f n n) -/ ring
lemma sum_tri' (n) (f : ℕ → ℕ → ℝ) (h : ∀ i j, f i j = f j i) : ∑ i ∈ range n, ∑ j ∈ range n, f i j = ∑ i ∈ range n, ∑ j ∈ range (i + 1), (2 - dl i j) * f i j := by
  rw [sum_tri]; sc i hi; sc j hj; rw [h j]; ring
lemma tri_psd {n} {g : ℕ → ℕ → ℝ} (P : psd n fun i j => if i < j then 0 else ((if i = j then 1 else 2 : ℕ) : ℝ) * g i j) (f : ℕ → ℕ → ℝ) (h : ∀ i j, f i j = f j i)
    (e : ∀ i < n, ∀ j ≤ i, g i j = f i j) (x) : 0 ≤ qf n f x := by
  rw [qf, sum_tri' _ _ fun i j => by rw [h]; ring]; refine (P x).trans (le_of_eq ?_); sc i hi
  --> i : ℕ;  hi : i < n
  --> ⊢ ∑ j ∈ range n, x i * (fun i j => if i < j then 0 else ↑(if i = j then 1 else 2) * g i j) i j * x j = ∑ j ∈ range (i + 1), (2 - dl i j) * (x i * f i j * x j)
  rw [sum_cut (n := i + 1) hi fun j a _ => by simp [show i < j from a]]; sc j hj
  --> j : ℕ;  hj : j < i + 1  ⊢ … = (2 - dl i j) * (x i * f i j * x j)
  simp only; rw [if_neg (by omega), e i hi j (by omega), dl]; /-> ⊢ x i * (↑(if i = j then 1 else 2) * f i j) * x j = (2 - if i = j then 1 else 0) * (x i * f i j * x j) -/ split_ifs <;> push_cast <;> ring
lemma sum_c4 (a b c d : ℕ) (f : ℕ → ℕ → ℕ → ℕ → ℝ) : ∑ i ∈ range a, ∑ j ∈ range b, ∑ p ∈ range c, ∑ q ∈ range d, f i j p q = ∑ j ∈ range b, ∑ i ∈ range a, ∑ q ∈ range d, ∑ p ∈ range c, f i j p q := by
  rw [sum_comm]; sc i hi; sc j hj; /-> i : ℕ;  hi : i < b;  j : ℕ;  hj : j < a  ⊢ ∑ p ∈ range c, ∑ q ∈ range d, f j i p q = ∑ q ∈ range d, ∑ p ∈ range c, f j i p q -/ exact sum_comm
lemma sum_md {α : Type*} [AddCommMonoid α] (a b : ℕ) (f : ℕ → α) : ∑ i ∈ range (a * b), f i = ∑ i ∈ range a, ∑ j ∈ range b, f (i * b + j) := by
  rw [← sum_dm]; simp only [Nat.div_add_mod']
lemma dm1 {b j : ℕ} (h : j < b) (i) : (i * b + j) / b = i := by rw [mul_comm, Nat.mul_add_div (by omega), Nat.div_eq_of_lt h]; rfl
lemma dm2 {b j : ℕ} (h : j < b) (i) : (i * b + j) % b = j := Nat.mul_add_mod_of_lt h
lemma sum_36 (f : ℕ → ℕ → ℕ → ℝ) : ∑ k ∈ range 36, f k (k / 6) (k % 6) = ∑ i ∈ range 6, ∑ j ∈ range 6, f (i * 6 + j) i j := by
  rw [sum_md 6 6]; sc i hi; sc j hj; /-> i : ℕ;  hi : i < 6;  j : ℕ;  hj : j < 6  ⊢ f (i * 6 + j) ((i * 6 + j) / 6) ((i * 6 + j) % 6) = f (i * 6 + j) i j -/ rw [dm1 hj, dm2 hj]
lemma sum_2 (f : ℕ → ℝ) : ∑ s ∈ range 2, f s = f 0 + f 1 := by simp [sum_range_succ]
lemma SG0 : SG 0 = 1 := rfl
lemma SG1 : SG 1 = -1 := rfl

lemma sum_c22 (a b c d : ℕ) (f : ℕ → ℕ → ℕ → ℕ → ℝ) : ∑ i ∈ range a, ∑ j ∈ range b, ∑ p ∈ range c, ∑ q ∈ range d, f i j p q = ∑ p ∈ range c, ∑ q ∈ range d, ∑ i ∈ range a, ∑ j ∈ range b, f i j p q := by
  simpa only [sum_product] using sum_comm (s := range a ×ˢ range b) (t := range c ×ˢ range d) (f := fun u v => f u.1 u.2 v.1 v.2)
end
end

section
open MeasureTheory Finset Real Filter Topology Numerics
noncomputable section

def pt (f : ℕ → ℝ) : Space := WithLp.toLp 2 fun k => f k
lemma dd_pt (f g) : dd (pt f) (pt g) = D3 (g 0 - f 0) (g 1 - f 1) (g 2 - f 2) := by simp [dd_eq, pt, D3, pow_two]
lemma mid_pt (a f b g) : mid a (pt f) b (pt g) = pt fun k => (a * f k + b * g k) / (a + b) := rfl
lemma B0_eq (x) : B0 x = bo 0 x := by
  rw [B0]; split_ifs with h; /-> h : x < 123456789e-10  ⊢ boys 0 x = bo 0 x -/ · rfl
  --> h : ¬x < 123456789e-10  ⊢ √π / 2 * erf √x / √x = bo 0 x
  have h : 0 < x := by linarith
  have h1 := sqrt_pos.2 h
  --> h1 : 0 < √x
  have := intervalIntegral.integral_comp_mul_left (fun t => exp (-t ^ 2)) (a := 0) (b := 1) h1.ne'
  --> this : ∫ (x_1 : ℝ) in 0..1, rexp (-(√x * x_1) ^ 2) = (√x)⁻¹ • ∫ (x : ℝ) in √x * 0..√x * 1, rexp (-x ^ 2)
  simp only [mul_pow, sq_sqrt h.le, mul_zero, mul_one, smul_eq_mul] at this
  --> this : ∫ (x_1 : ℝ) in 0..1, rexp (-(x * x_1 ^ 2)) = (√x)⁻¹ * ∫ (x : ℝ) in 0..√x, rexp (-x ^ 2)
  simp only [bo, mul_zero, pow_zero, one_mul, neg_mul, this, Numerics.erf]; field_simp
lemma CO_eq (s r) : Coul s r = CO s r := by rw [CO, B0_eq, Coul]
lemma CO_sym (s t f g) : CO (s + t) (dd f g) = CO (t + s) (dd g f) := by rw [add_comm, dd_comm]
abbrev Rn (a : ℕ) : Space := pt (NX a)
lemma nuclei_eq : nuclei = [(3, Rn 0), (3, Rn 1), (3, Rn 2), (3, Rn 3), (1, Rn 4), (1, Rn 5)] := by
  have this (f) : pt f = !₂[f 0, f 1, f 2] := by ext k; /-> k : Fin 3  ⊢ (pt f).ofLp k = !₂[f 0, f 1, f 2].ofLp k -/ fin_cases k <;> rfl
  simp only [Rn, this]; /-> ⊢ nuclei = [(3, !₂[NX 0 0, NX 0 1, NX 0 2]), (3, !₂[NX 1 0, NX 1 1, NX 1 2]), (3, !₂[NX 2 0, NX 2 1, NX 2 2]), (3, !₂[NX 3 0, NX 3 1, NX 3 2]), (1, !₂[NX 4 0, NX 4 1, NX 4 2]), (1, !₂[NX 5 0, NX 5 1, NX 5 2])] -/ rfl
lemma NR2_eq (a b) : dd (Rn a) (Rn b) = NR2 a b := dd_pt _ _
lemma wN_eq (x) : wN x = ENUC / 12 - ∑ a ∈ range 6, NZ a * (1 / ‖x - Rn a‖) := by
  have this (a b) : √(NR2 a b) = ‖Rn b - Rn a‖ := by rw [← NR2_eq, dd_norm, sqrt_sq (norm_nonneg _)]
  simp only [wN, nuclei_eq, nuclearRepulsion, List.map, List.sum_cons, List.sum_nil, ENUC, this, sum_range_succ, sum_range_zero, NZ]; norm_num; ring
def ch (u : ℕ) : NF := PC u • NG (PA u) (pt (PX u))
lemma HI.sr {α : Type*} [MeasureSpace α] (n : ℕ) {F : ℕ → α → ℝ} {v : ℕ → ℝ} (h : ∀ i < n, HI (F i) (v i)) : HI (fun x => ∑ i ∈ range n, F i x) (∑ i ∈ range n, v i) :=
  HI.sum _ fun i hi => h i (mem_range.1 hi)
lemma HI.sb (u v : NF) : HI (fun x => u.v x * v.v x) (SB u v) := ⟨by dec, (SB_eq _ _).symm⟩
lemma HI.gd {s} (h : 0 < s) (P) : HI (fun x => gd s P x) 1 := ⟨by dec, gd_int h P⟩
lemma lc_v (e M z x) : (lc e M z).v x = ∑ p ∈ range M, z p * (e p).v x := by simp [lc]
lemma lc_lc (e M N) (A : ℕ → ℕ → ℝ) (z) : lc (fun k => lc e M (A k)) N z = lc e M fun u => ∑ k ∈ range N, z k * A k u := by
  simp only [lc, smul_sum, sum_smul, smul_smul]; /-> ⊢ ∑ p ∈ range N, ∑ x ∈ range M, (z p * A p x) • e x = ∑ x ∈ range M, ∑ i ∈ range N, (z i * A i x) • e x -/ exact sum_comm
lemma gram_schmidt (n m : ℕ) (χ : ℕ → NF) (C T G L : ℕ → ℕ → ℝ) (hG : ∀ p q, SB (lc χ m (C p)) (lc χ m (C q)) = G p q)
    (hL : ∀ j i, L j i = if i < j then 0 else (G j i - ∑ k ∈ range j, L k j * L k i) / √(G j j - ∑ k ∈ range j, L k j * L k j))
    (hT : ∀ p a, T p a = (C p a - ∑ k ∈ range p, L k p * T k a) / L p p) (hp : ∀ p < n, 0 < L p p) : ON (fun p => lc χ m (T p)) n := by
  set e := fun p => lc χ m (T p) with he
  --> ⊢ ON e n
  suffices ON e n ∧ ∀ k < n, ∀ i ≥ k, SB (e k) (lc χ m (C i)) = L k i from this.1
  induction n with
  --> hp : ∀ p < 0, 0 < L p p  ⊢ ON e 0 ∧ ∀ k < 0, ∀ i ≥ k, (SB (e k)) (lc χ m (C i)) = L k i
  | zero => simp [ON]
  | succ n ih =>
    --> ih : (∀ p < n, 0 < L p p) → ON e n ∧ ∀ k < n, ∀ i ≥ k, (SB (e k)) (lc χ m (C i)) = L k i
    --> hp : ∀ p < n + 1, 0 < L p p  ⊢ ON e (n + 1) ∧ ∀ k < n + 1, ∀ i ≥ k, (SB (e k)) (lc χ m (C i)) = L k i
    obtain ⟨h1, h2⟩ := ih fun p h => hp p (by omega)
    --> h1 : ON e n;  h2 : ∀ k < n, ∀ i ≥ k, (SB (e k)) (lc χ m (C i)) = L k i
    have p := hp n (by omega)
    --> p : 0 < L n n
    have e1 : e n = (L n n)⁻¹ • (lc χ m (C n) - lc e n (L · n)) := by
      rw [he, lc_lc]; simp only [lc, ← sum_sub_distrib, ← sub_smul, smul_sum, smul_smul]; scs; /-> x✝ : x✝¹ ∈ range m  ⊢ T n x✝¹ • χ x✝¹ = ((L n n)⁻¹ * (C n x✝¹ - ∑ k ∈ range n, L k n * T k x✝¹)) • χ x✝¹ -/ rw [hT n, div_eq_inv_mul]
    have e2 : L n n = √(G n n - ∑ k ∈ range n, L k n * L k n) := by rw [hL n n, if_neg (lt_irrefl _), div_sqrt]
    have o (k) (h : k < n) : SB (e k) (e n) = 0 := by rw [e1, map_smul, map_sub, h1.lc _ h, h2 k h n h.le]; /-> ⊢ (L n n)⁻¹ • (L k n - L k n) = 0 -/ simp
    have l (i) (h : n ≤ i) : SB (e n) (lc χ m (C i)) = L n i := by
      rw [hL n i, if_neg (not_lt.2 h), ← e2, e1, map_smul, map_sub, LinearMap.smul_apply, LinearMap.sub_apply, hG, B_lc, div_eq_inv_mul, smul_eq_mul]
      --> ⊢ (L n n)⁻¹ * (G n i - ∑ p ∈ range n, L p n * (SB (e p)) (lc χ m (C i))) = (L n n)⁻¹ * (G n i - ∑ k ∈ range n, L k n * L k i)
      congr 2; sc k hk; /-> k : ℕ;  hk : k < n  ⊢ L k n * (SB (e k)) (lc χ m (C i)) = L k n * L k i -/ rw [h2 k hk i (by omega)]
    refine ⟨h1.succ o ?_, fun k hk => (Nat.lt_succ_iff_lt_or_eq.1 hk).elim (h2 k) (· ▸ l)⟩
    --> ⊢ (SB (e n)) (e n) = 1
    nth_rw 2 [e1]; rw [map_smul, map_sub, l n le_rfl, B_lc', sum_eq_zero fun k hk => by rw [SB_comm, o k (mem_range.1 hk), mul_zero]]; /-> ⊢ (L n n)⁻¹ • (L n n - 0) = 1 -/ simp [p.ne']
def cra (a : ℕ) : NF := ∑ t ∈ range (RN a), ch (RO a + t)
def eo (p : ℕ) : NF := lc cra MP (TT p)
lemma MP_eq : MP = 6 + NQ := rfl
variable (H : Facts)
include H
lemma PA_ge {u} (h : u < NU) : 0.02 ≤ PA u := by
  have : (20 : ℝ) ≤ PE u := by exact_mod_cast H.pe u h
  rw [PA]; /-> ⊢ 2e-2 ≤ ↑(PE u) / 1000 -/ linarith
lemma PA_pos {u} (h : u < NU) : 0 < PA u := by linarith [PA_ge H h]
lemma DW_pos {u v} (h : u < NU) (k : v < NU) : 0 < DW u v := one_div_pos.2 (add_pos (PA_pos H h) (PA_pos H k))
lemma DW_eq (u v) : DW u v = 1000 / ((PE u + PE v : ℕ) : ℝ) := by rw [DW, PA, PA, ← add_div, one_div_div, Nat.cast_add]
lemma ch_v {u} (h : u < NU) (x) : (ch u).v x = PC u * gs (PA u) (pt (PX u)) x := by rw [ch, NF.smul_v, NG_v (PA_pos H h)]
lemma ch_mul {u v} (h : u < NU) (k : v < NU) (x) : (ch u).v x * (ch v).v x = DS u v * gd (DW u v) (pt (DX u v)) x := by
  rw [ch_v H h, ch_v H k, mul_mul_mul_comm, gs_mul' (add_pos (PA_pos H h) (PA_pos H k)), dd_pt, ← mul_assoc]; /-> ⊢ PC u * PC v * ov (PA u) (PA v) (D3 (PX v 0 - PX u 0) (PX v 1 - PX u 1) (PX v 2 - PX u 2)) * gd (1 / (PA u + PA v)) (mid (PA u) (pt (PX u)) (PA v) (pt (PX v))) x = … -/ rfl
lemma ch_S {u v} (h : u < NU) (k : v < NU) : SB (ch u) (ch v) = DS u v := by simp only [SB_eq, ch_mul H h k, integral_const_mul, gd_int (DW_pos H h k), mul_one]
lemma KB_gs {a b} (h : 0 < a) (k : 0 < b) (A B) : KB (NG a A) (NG b B) = KK a b (dd A B) := by simp only [KB_NG h, NG_v k, int_lap (add_pos h k)]; /-> ⊢ 2 * (ov a b (dd A B) * (a * b / (a + b) * (3 - 2 * (a * b / (a + b) * dd A B)))) = KK a b (dd A B) -/ rfl
lemma ch_K {u v} (h : u < NU) (k : v < NU) : KB (ch u) (ch v) = 2 * KI u v := by
  simp only [ch, map_smul, LinearMap.smul_apply, KB_gs H (PA_pos H h) (PA_pos H k), dd_pt, KK, KI, DS, MU, PR, smul_eq_mul]; ring
lemma ch_G {u v} (h : u < NU) (k : v < NU) {g} (hg : 0 < g) (a) : HI (fun x => gs g (Rn a) x * ((ch u).v x * (ch v).v x)) (DS u v * GV (DW u v) g (DN u v a)) := by
  have := DW_pos H h k
  --> this : 0 < DW u v
  exact (HI.mul ⟨by dec, int_gd_gs (a := g) this (by positivity) (pt (DX u v)) (Rn a)⟩ (DS u v)).cg (fun x => by rw [ch_mul H h k]; ring) (by rw [dd_pt]; /-> ⊢ DS u v * gv (DW u v) g (D3 (DX u v 0 - NX a 0) (DX u v 1 - NX a 1) (DX u v 2 - NX a 2)) = DS u v * GV (DW u v) g (DN u v a) -/ rfl)
lemma ch_V {u v} (h : u < NU) (k : v < NU) : HI (fun x => wN x * ((ch u).v x * (ch v).v x)) (ENUC / 12 * DS u v - VN u v) := by
  have := DW_pos H h k
  --> this : 0 < DW u v
  refine (((HI.sb (ch u) (ch v)).mul (ENUC / 12)).sub (HI.sr 6 fun a _ => (HI.mul ⟨wt_coul (Rn a) _ (Dec.gd _ this), int_coul this (pt (DX u v)) (Rn a)⟩ (DS u v)).mul (NZ a))).cg (fun x => ?_) ?_
  --> x : Space
  --> ⊢ ENUC / 12 * ((ch u).v x * (ch v).v x) - ∑ i ∈ range 6, NZ i * (DS u v * ((fun x => 1 / ‖x - Rn i‖) x * gd (DW u v) (pt (DX u v)) x)) = wN x * ((ch u).v x * (ch v).v x)
  · rw [wN_eq, sub_mul, sum_mul, ch_mul H h k]; congr 1; scs; /-> x✝ : x✝¹ ∈ range 6  ⊢ NZ x✝¹ * (DS u v * ((fun x => 1 / ‖x - Rn x✝¹‖) x * gd (DW u v) (pt (DX u v)) x)) = NZ x✝¹ * (1 / ‖x - Rn x✝¹‖) * (DS u v * gd (DW u v) (pt (DX u v)) x) -/ ring
  --> ⊢ ENUC / 12 * (SB (ch u)) (ch v) - ∑ i ∈ range 6, NZ i * (DS u v * Coul (DW u v) (dd (Rn i) (pt (DX u v)))) = ENUC / 12 * DS u v - VN u v
  · simp only [ch_S H h k, CO_eq, dd_pt]; /-> ⊢ ENUC / 12 * DS u v - ∑ x ∈ range 6, NZ x * (DS u v * CO (DW u v) (D3 (DX u v 0 - NX x 0) (DX u v 1 - NX x 1) (DX u v 2 - NX x 2))) = ENUC / 12 * DS u v - VN u v -/ rfl
lemma RO_lt {a t} (h : a < MP) (k : t < RN a) : RO a + t < NU := by have := H.ro a h; have := H.sz.2; /-> this✝ : RO a + RN a ≤ NGB;  this : NGB ≤ NU -/ omega
lemma cra_S {a b} (h : a < MP) (k : b < MP) : SB (cra a) (cra b) = SR a b := by
  rw [cra, map_sum, LinearMap.sum_apply, SR]; sc s hs; rw [cra, map_sum]; sc t ht; /-> s : ℕ;  hs : s < RN a;  t : ℕ;  ht : t < RN b  ⊢ (SB (ch (RO a + s))) (ch (RO b + t)) = DS (RO a + s) (RO b + t) -/ exact ch_S H (RO_lt H h hs) (RO_lt H k ht)
lemma eo_on : ON eo MP := gram_schmidt MP MP cra TI0 TT GR CH (fun p q => by rw [B_lc', GR]; sc b hb; rw [B_lc, TS0]; congr 1; sc a ha; /-> b : ℕ;  hb : b < MP;  a : ℕ;  ha : a < MP  ⊢ TI0 p a * (SB (cra a)) (cra b) = TI0 p a * SR a b -/ rw [cra_S H ha hb])
  (fun j i => by rw [CH]) (fun p a => by rw [TT]) H.ch
lemma LC_eq {a} (h : a < MP) (p) : SB (eo p) (cra a) = LC a p := by rw [eo, B_lc, LC]; sc b hb; /-> b : ℕ;  hb : b < MP  ⊢ TT p b * (SB (cra b)) (cra a) = TT p b * SR b a -/ rw [cra_S H hb h]
lemma cra_inv {n a} (hn : n ≤ MP) (e : ∀ p < n, eo p = lc cra n (TT p)) (h : a < n) : cra a = lc eo n (LC a) := by
  have : (Matrix.of fun p a : Fin n => TT p a) * (Matrix.of fun a p : Fin n => LC a p) = 1 := by
    ext p q; simp only [Matrix.mul_apply, Matrix.of_apply, Matrix.one_apply, Fin.ext_iff]
    --> p q : Fin n  ⊢ ∑ j, TT ↑p ↑j * LC ↑j ↑q = if ↑p = ↑q then 1 else 0
    rw [← (eo_on H).mono hn p p.2 q q.2, e p p.2, B_lc, sum_range]; sc a ha; /-> h : a✝ < n;  a : Fin n;  ha : a ∈ univ  ⊢ TT ↑p ↑a * LC ↑a ↑q = TT ↑p ↑a * (SB (cra ↑a)) (eo ↑q) -/ rw [SB_comm, LC_eq H (a.2.trans_le hn)]
  have := mul_eq_one_comm.1 this
  --> this : ((Matrix.of fun a p => LC ↑a ↑p) * Matrix.of fun p a => TT ↑p ↑a) = 1
  rw [show lc eo n (LC a) = lc (fun p => lc cra n (TT p)) n (LC a) by rw [lc, lc]; sc p hp; rw [e p hp], lc_lc, lc, sum_range]
  --> ⊢ cra a = ∑ i, (∑ k ∈ range n, LC a k * TT k ↑i) • cra ↑i
  have this (b : Fin n) : ∑ k ∈ range n, LC a k * TT k b = if (⟨a, h⟩ : Fin n) = b then 1 else 0 := by rw [sum_range]; /-> ⊢ ∑ i, LC a ↑i * TT ↑i ↑b = if ⟨a, h⟩ = b then 1 else 0 -/ exact congrFun₂ this ⟨a, h⟩ b
  simp [this]
lemma cra_eq {a} (h : a < MP) : cra a = lc eo MP (LC a) := cra_inv H le_rfl (fun _ _ => rfl) h
omit H
lemma cover (g : ℕ → ℝ) {r} (h : g 0 ≤ r) {n} (k : r < g n) : ∃ i < n, g i ≤ r ∧ r < g (i + 1) := by
  induction n with
  | zero => linarith
  | succ n ih =>
    rcases le_or_gt (g n) r with a | a
    · exact ⟨n, by omega, a, k⟩
    · obtain ⟨i, h, k⟩ := ih a; exact ⟨i, by omega, k⟩
lemma abs_sum {n} {f g : ℕ → ℝ} (h : ∀ i < n, |f i| ≤ g i) : |∑ i ∈ range n, f i| ≤ ∑ i ∈ range n, g i :=
  (abs_sum_le_sum_abs _ _).trans (sum_le_sum fun i hi => h i (mem_range.1 hi))
lemma enc (o a) {x t h : ℝ} (h1 : x ≤ t) (h2 : t - x ≤ h) : |LV o a t - LV o a x - LD o a x * (t - x)| ≤ LR o a x h := by
  simp only [LV, LD, LR, sum_mul, ← sum_sub_distrib]; refine abs_sum fun k _ => ?_
  --> k : ℕ;  x✝ : k < LN o
  --> ⊢ |((if LS o a k = a then LW o a k * rexp (-(LA o a k * t)) else 0) - if LS o a k = a then LW o a k * rexp (-(LA o a k * x)) else 0) - (if LS o a k = a then LW o a k * (-LA o a k * rexp (-(LA o a k * x))) else 0) * (t - x)| ≤ if LS o a k = a then |LW o a k| * (rexp (-(LA o a k * x)) * (rexp (-(LA o a k * h)) - 1 + LA o a k * h)) else 0
  split_ifs; swap; /-> h✝ : ¬LS o a k = a  ⊢ |0 - 0 - 0 * (t - x)| ≤ 0 -/ · simp
  --> h✝ : LS o a k = a
  --> ⊢ |LW o a k * rexp (-(LA o a k * t)) - LW o a k * rexp (-(LA o a k * x)) - … * (t - x)| ≤ …
  generalize LA o a k = g; obtain ⟨u, hu, rfl⟩ := exists_nonneg_add_of_le h1; rw [add_sub_cancel_left] at *
  --> g u : ℝ;  hu : 0 ≤ u;  h1 : x ≤ x + u;  h2 : u ≤ h
  --> ⊢ |LW o a k * rexp (-(g * (x + u))) - LW o a k * rexp (-(g * x)) - LW o a k * (-g * rexp (-(g * x))) * u| ≤ |LW o a k| * (rexp (-(g * x)) * (rexp (-(g * h)) - 1 + g * h))
  rw [show ∀ w, w * exp (-(g * (x + u))) - w * exp (-(g * x)) - w * (-g * exp (-(g * x))) * u = w * (exp (-(g * x)) * (exp (-(g * u)) - 1 + g * u)) by
    intro w; rw [mul_add, neg_add, exp_add]; ring, abs_mul, abs_mul, abs_exp, abs_of_nonneg (a := _ + _) (by linarith [add_one_le_exp (-(g * u))])]
  --> ⊢ |LW o a k| * (rexp (-(g * x)) * (rexp (-(g * u)) - 1 + g * u)) ≤ …
  refine mul_le_mul_of_nonneg_left (mul_le_mul_of_nonneg_left ?_ (exp_pos _).le) (abs_nonneg _)
  --> ⊢ rexp (-(g * u)) - 1 + g * u ≤ rexp (-(g * h)) - 1 + g * h
  have a1 := mul_le_mul_of_nonneg_left (add_one_le_exp (-(g * h) - -(g * u))) (exp_pos (-(g * u))).le
  --> a1 : rexp (-(g * u)) * (-(g * h) - -(g * u) + 1) ≤ rexp (-(g * u)) * rexp (-(g * h) - -(g * u))
  rw [← exp_add, add_sub_cancel] at a1
  --> a1 : rexp (-(g * u)) * (-(g * h) - -(g * u) + 1) ≤ rexp (-(g * h))
  have a2 : 0 ≤ g * (1 - exp (-(g * u))) := by
    rcases le_total 0 g with p | p
    --> p : 0 ≤ g
    · exact mul_nonneg p (sub_nonneg.2 (exp_le_one_iff.2 (by nlinarith)))
    --> p : g ≤ 0
    · exact mul_nonneg_of_nonpos_of_nonpos p (sub_nonpos.2 (one_le_exp (by nlinarith)))
  nlinarith [mul_nonneg a2 (sub_nonneg.2 h2)]
lemma lin_le (d : ℝ) {u h : ℝ} (a : 0 ≤ u) (b : u ≤ h) : -(|d| * h) ≤ d * u ∧ d * u ≤ |d| * h := abs_le.1 (by rw [abs_mul, abs_of_nonneg a]; /-> ⊢ |d| * u ≤ |d| * h -/ gcongr)
lemma LL_le (o a) {x t h : ℝ} (h1 : x ≤ t) (h2 : t - x ≤ h) : LL o a x h ≤ LV o a t := by
  rw [LL]; /-> ⊢ LV o a x - (|LD o a x| * h + LR o a x h) ≤ LV o a t -/ linarith [(abs_le.1 (enc o a h1 h2)).1, (lin_le (LD o a x) (sub_nonneg.2 h1) h2).1]
lemma enc_inv {a r s : ℝ} (h : 0 < a) (h1 : a ≤ r) (h2 : r ≤ s) : 0 ≤ IE a r ∧ IE a r ≤ IE a s ∧ 1 / r = 1 / a + -1 / (2 * a ^ 3) * (r * r - a * a) + IE a r := by
  have m {r s} (h1 : a ≤ r) (h2 : r ≤ s) : IE a r ≤ IE a s := by
    have : 0 < r := by linarith
    have h3 : a ≤ s := by linarith
    have : 0 < s := by linarith
    have : (a + a) * a * a ≤ (s + r) * r * s := by gcongr
    refine le_of_sub_nonneg ((div_nonneg (mul_nonneg (sub_nonneg.2 h2) (sub_nonneg.2 this)) (show 0 ≤ 2 * a ^ 3 * r * s by positivity)).trans (le_of_eq ?_))
    --> ⊢ (s - r) * ((s + r) * r * s - (a + a) * a * a) / (2 * a ^ 3 * r * s) = IE a s - IE a r
    simp only [IE]; field_simp; /-> ⊢ (s - r) * (s * r * (s + r) - a ^ 3 * (1 + 1)) = r * (a ^ 2 * 2 * (a - s) + s * (s ^ 2 - a ^ 2)) - s * (a ^ 2 * 2 * (a - r) + r * (r ^ 2 - a ^ 2)) -/ ring
  exact ⟨by simpa [IE] using m le_rfl h1, m h1 h2, by rw [IE]; /-> ⊢ 1 / r = 1 / a + -1 / (2 * a ^ 3) * (r * r - a * a) + (1 / r - 1 / a + (r * r - a * a) / (2 * a ^ 3)) -/ ring⟩
lemma of_one {p : Prop} [Decidable p] (h : (if p then 1 else 0) = 1) : p := by by_contra k; simp [k] at h
lemma LV_one {o} (h : 4 ≤ o) (a x) : LV o a x = LW o a 0 * exp (-(LA o a 0 * x)) := by
  simp [LV, LN, LS, show o ≠ 0 by omega, show ¬ o ≤ 2 by omega, show o ≠ 3 by omega]
lemma LV6 (a x) : LV 6 a x = VA * exp (-(VB * x)) := LV_one (by omega) _ _
lemma LV4 (a x) : LV 4 a x = HT a / 8 * exp (-(2 * HA a * x)) := LV_one (by omega) _ _
include H
lemma rho_ok {r : ℝ} (hr : 0 < r) : 0 < LV 0 0 (r * r) ∧ 1 ≤ LV 0 0 (r * r) * (1 / r - LV 6 0 (r * r)) := by
  obtain ⟨va, vb, -, q, -, nk⟩ := H.pos
  --> va : 0 < VA;  vb : 0 < VB;  q : 1 < RQ1;  nk : 0 < NK
  rcases lt_or_ge r (G1 0) with a | a
  --> a : r < G1 0
  · rw [G1, pow_zero, mul_one] at a
    --> a : r < 1e-4
    have h1 := H.r1a.2.trans_le (LL_le 0 0 (x := 0) (t := r * r) (h := 0.00000001) (by positivity) (by nlinarith))
    --> h1 : 1e-3 < LV 0 0 (r * r)
    have h2 : LV 6 0 (r * r) ≤ VA := by rw [LV6]; /-> ⊢ VA * rexp (-(VB * (r * r))) ≤ VA -/ exact mul_le_of_le_one_right va.le (exp_le_one_iff.2 (neg_nonpos.2 (by positivity)))
    have h3 : 10000 ≤ 1 / r := by rw [le_div_iff₀ hr]; /-> ⊢ 10000 * r ≤ 1 -/ linarith
    have := H.r1a.1
    --> this : VA < 1
    constructor <;> nlinarith
  --> a : G1 0 ≤ r
  rcases lt_or_ge r (G1 NI1) with b | b
  --> b : r < G1 NI1
  · obtain ⟨i, hi, c, d⟩ := cover G1 a b
    --> i : ℕ;  hi : i < NI1;  c : G1 i ≤ r;  d : r < G1 (i + 1)
    have p : 0 < G1 i := by rw [G1]; /-> ⊢ 0 < 1e-4 * RQ1 ^ i -/ positivity
    obtain ⟨k1, k2, k3⟩ := of_one (H.r1 i hi)
    --> k1 : |LD 0 0 (G1 i * G1 i)| * (G1 (i + 1) * G1 (i + 1) - G1 i * G1 i) < LV 0 0 (G1 i * G1 i) - LR 0 0 (G1 i * G1 i) (G1 (i + 1) * G1 (i + 1) - G1 i * G1 i)
    --> k2 : |-1 / (2 * G1 i ^ 3) - LD 6 0 (G1 i * G1 i)| * (G1 (i + 1) * G1 (i + 1) - G1 i * G1 i) < 1 / G1 i - LV 6 0 (G1 i * G1 i) - (IE (G1 i) (G1 (i + 1)) + LR 6 0 (G1 i * G1 i) (G1 (i + 1) * G1 (i + 1) - G1 i * G1 i))
    generalize G1 i = x at *; generalize G1 (i + 1) = y at *
    --> x : ℝ;  c : x ≤ r;  p : 0 < x;  y : ℝ;  d : r < y
    --> k1 : |LD 0 0 (x * x)| * (y * y - x * x) < LV 0 0 (x * x) - LR 0 0 (x * x) (y * y - x * x)
    --> k2 : |-1 / (2 * x ^ 3) - LD 6 0 (x * x)| * (y * y - x * x) < 1 / x - LV 6 0 (x * x) - (IE x y + LR 6 0 (x * x) (y * y - x * x))
    --> k3 : 1 < (LV 0 0 (x * x) - LR 0 0 (x * x) (y * y - x * x)) * (1 / x - LV 6 0 (x * x) - (IE x y + LR 6 0 (x * x) (y * y - x * x))) - |(LV 0 0 (x * x) - LR 0 0 (x * x) (y * y - x * x)) * (-1 / (2 * x ^ 3) - LD 6 0 (x * x)) + (1 / x - LV 6 0 (x * x) - (IE x y + LR 6 0 (x * x) (y * y - x * x))) * LD 0 0 (x * x)| * (y * y - x * x) - |LD 0 0 (x * x) * (-1 / (2 * x ^ 3) - LD 6 0 (x * x))| * (y * y - x * x) ^ 2
    have t1 : x * x ≤ r * r := by gcongr
    have t2 : r * r - x * x ≤ y * y - x * x := by nlinarith
    obtain ⟨i1, i2, i3⟩ := enc_inv p c d.le
    --> i1 : 0 ≤ IE x r;  i2 : IE x r ≤ IE x y
    --> i3 : 1 / r = 1 / x + -1 / (2 * x ^ 3) * (r * r - x * x) + IE x r
    have e0 := (abs_le.1 (enc 0 0 t1 t2)).1; have e6 := (abs_le.1 (enc 6 0 t1 t2)).2
    --> e0 : -LR 0 0 (x * x) (y * y - x * x) ≤ LV 0 0 (r * r) - LV 0 0 (x * x) - LD 0 0 (x * x) * (r * r - x * x)
    --> e6 : LV 6 0 (r * r) - LV 6 0 (x * x) - LD 6 0 (x * x) * (r * r - x * x) ≤ LR 6 0 (x * x) (y * y - x * x)
    have key {v d w e u h A B : ℝ} (k1 : |d| * h < v) (k2 : |e| * h < w) (k3 : 1 < v * w - |v * e + w * d| * h - |d * e| * h ^ 2) (u0 : 0 ≤ u) (u1 : u ≤ h) (hA : v + d * u ≤ A) (hB : w + e * u ≤ B) : 0 < A ∧ 1 ≤ A * B := by
      have a1 := (lin_le d u0 u1).1; have a2 := (lin_le e u0 u1).1; have a3 := (lin_le (v * e + w * d) u0 u1).1
      --> a1 : -(|d| * h) ≤ d * u;  a2 : -(|e| * h) ≤ e * u;  a3 : -(|v * e + w * d| * h) ≤ (v * e + w * d) * u
      have a4 := (lin_le (d * e) (sq_nonneg u) (pow_le_pow_left₀ u0 u1 2)).1
      --> a4 : -(|d * e| * h ^ 2) ≤ d * e * u ^ 2
      exact ⟨by linarith, le_trans (by linarith) (mul_le_mul hA hB (by linarith) (by linarith))⟩
    exact key k1 k2 k3 (sub_nonneg.2 t1) t2 (by linarith) (by linarith)
  --> b : G1 NI1 ≤ r
  obtain ⟨k1, k2, k3, k4, k5⟩ := H.r1b
  --> k1 : 1000 < G1 NI1;  k2 : 2 * VA < VB * 1000;  k3 : 0.2 < KW 0;  k4 : KG 0 < -9e-4
  --> k5 : ∑ k ∈ range NK, |KW k| < 70000
  have r1 : 1000 < r := by linarith
  have h1 : 0.08 * (r * r) - 70000 ≤ LV 0 0 (r * r) := by
    have : ∑ k ∈ range NK, (dl k 0 * (0.08 * (r * r)) - |KW k|) ≤ LV 0 0 (r * r) := sum_le_sum fun k hk => by
      --> k : ℕ;  hk : k ∈ range NK
      --> ⊢ dl k 0 * (8e-2 * (r * r)) - |KW k| ≤ if LS 0 0 k = 0 then LW 0 0 k * rexp (-(LA 0 0 k * (r * r))) else 0
      change _ ≤ KW k * exp (-(KG k * (r * r)))
      --> ⊢ dl k 0 * (8e-2 * (r * r)) - |KW k| ≤ KW k * rexp (-(KG k * (r * r)))
      rcases (H.kg k (mem_range.1 hk)).2 with rfl | g
      --> hk : 0 ∈ range NK  ⊢ dl 0 0 * (8e-2 * (r * r)) - |KW 0| ≤ KW 0 * rexp (-(KG 0 * (r * r)))
      · have t : 1000000 ≤ r * r := by nlinarith
        have e := (quadratic_le_exp_of_nonneg (x := 0.0009 * (r * r)) (by positivity)).trans (exp_le_exp.2 (show _ ≤ -(KG 0 * (r * r)) by linarith [mul_le_mul_of_nonneg_right k4.le (mul_pos hr hr).le]))
        --> e : 1 + 9e-4 * (r * r) + (9e-4 * (r * r)) ^ 2 / 2 ≤ rexp (-(KG 0 * (r * r)))
        rw [dl, if_pos rfl]; /-> ⊢ 1 * (8e-2 * (r * r)) - |KW 0| ≤ KW 0 * rexp (-(KG 0 * (r * r))) -/ linarith [mul_le_mul k3.le e (by positivity) (by linarith), abs_nonneg (KW 0), mul_le_mul_of_nonneg_right t (mul_pos hr hr).le]
      --> g : 0 ≤ KG k
      · have := exp_le_one_iff.2 (neg_nonpos.2 (show 0 ≤ KG k * (r * r) by positivity))
        --> this : rexp (-(KG k * (r * r))) ≤ 1
        rw [dl, if_neg (by rintro rfl; nlinarith)]; /-> ⊢ 0 * (8e-2 * (r * r)) - |KW k| ≤ KW k * rexp (-(KG k * (r * r))) -/ linarith [(lin_le (KW k) (exp_pos _).le this).1]
    rw [sum_sub_distrib, sum_dl nk] at this; /-> this : 8e-2 * (r * r) - ∑ x ∈ range NK, |KW x| ≤ LV 0 0 (r * r) -/ linarith
  have h2 : LV 6 0 (r * r) ≤ 1 / r / 2 := by
    rw [LV6, exp_neg, ← div_eq_mul_inv, div_div, div_le_div_iff₀ (exp_pos _) (by positivity)]
    --> ⊢ VA * (r * 2) ≤ 1 * rexp (VB * (r * r))
    nlinarith [add_one_le_exp (VB * (r * r)), mul_pos (mul_pos vb hr) (sub_pos.2 r1)]
  have h3 : 2 * r ≤ LV 0 0 (r * r) := by nlinarith
  exact ⟨by linarith, le_trans (le_of_eq (by field_simp)) (mul_le_mul h3 (show 1 / r / 2 ≤ _ by linarith) (by positivity) (by linarith))⟩
lemma LA5 (a t) : 0 < LA 5 a t := by have := H.pos.2.1; have := H.pos.2.2.1; change 0 < VB / (1 + VB * VS); /-> this✝ : 0 < VB;  this : 0 < VS -/ positivity
lemma nuc_ok {a} (ha : a < 6) {r : ℝ} (hr : 0 < r) (g f : ℝ) : (NZ a * (1 / r) - LV 1 a (r * r) - LV 5 a (r * r) - W0 a) * (2 * g * f + f ^ 2) ≤
    (E0 a + LV 3 a (r * r)) * g ^ 2 + (K0 a + LV 2 a (r * r) + LV 4 a (r * r) / (r * r)) * f ^ 2 := by
  have fin {d E k : ℝ} (h1 : 0 < k - d) (h2 : d ^ 2 ≤ E * (k - d)) : d * (2 * g * f + f ^ 2) ≤ E * g ^ 2 + k * f ^ 2 :=
    le_of_mul_le_mul_left (by nlinarith [sq_nonneg ((k - d) * f - d * g), mul_le_mul_of_nonneg_right h2 (sq_nonneg g)]) h1
  have mono {d D e E k K : ℝ} (h1 : 0 < k) (h2 : D ^ 2 < e * k) (a : |d| ≤ D) (b : e ≤ E) (c : k ≤ K) : d ^ 2 ≤ E * K := by
    have : 0 < e := pos_of_mul_pos_left ((sq_nonneg _).trans_lt h2) h1.le
    rw [← sq_abs]; /-> ⊢ |d| ^ 2 ≤ E * K -/ exact (pow_le_pow_left₀ (abs_nonneg _) a 2).trans (h2.le.trans (mul_le_mul b c h1.le (by linarith)))
  have ok {v D e k d E K : ℝ} (h : OK2B v D e k = 1) (a1 : v - D ≤ d) (a2 : d ≤ v + D) (b : e ≤ E) (c : k ≤ K) : d * (2 * g * f + f ^ 2) ≤ E * g ^ 2 + K * f ^ 2 := by
    obtain ⟨h1, h2⟩ := of_one h
    --> h1 : v + D < k;  h2 : (|v| + D) ^ 2 < e * (k - (v + D))
    exact fin (by linarith) (mono (by linarith) h2 (abs_le.2 ⟨by linarith [neg_abs_le v], by linarith [le_abs_self v]⟩) b (by linarith))
  obtain ⟨p1, p2⟩ := H.ha a ha
  --> p1 : 0 < HA a;  p2 : 0 < HT a
  have z : 0 < NZ a := by rw [NZ]; /-> ⊢ 0 < if a < 4 then 3 else 1 -/ split_ifs <;> norm_num
  have lb (o) (ho : o = 1 ∨ o = 2 ∨ o = 3 ∨ o = 5) {x} (h : x ≤ r * r) : -LB o a x ≤ LV o a (r * r) ∧ LV o a (r * r) ≤ LB o a x := abs_le.1 <| abs_sum fun t ht => by
    --> o : ℕ;  ho : o = 1 ∨ o = 2 ∨ o = 3 ∨ o = 5;  x : ℝ;  h : x ≤ r * r;  t : ℕ;  ht : t < LN o
    --> ⊢ |if LS o a t = a then LW o a t * rexp (-(LA o a t * (r * r))) else 0| ≤ if LS o a t = a then |LW o a t| * rexp (-(LA o a t * x)) else 0
    have : 0 < LA o a t := by rcases ho with rfl | rfl | rfl | rfl; /-> ht : t < LN 1  ⊢ 0 < LA 1 a t -/ exacts [(H.wa t ht).1, (H.wa t ht).1, (H.ea t ht).1, LA5 H a t]
    split_ifs; swap; /-> h✝ : ¬LS o a t = a  ⊢ |0| ≤ 0 -/ · simp
    --> h✝ : LS o a t = a  ⊢ |LW o a t * rexp (-(LA o a t * (r * r)))| ≤ |LW o a t| * rexp (-(LA o a t * x))
    rw [abs_mul, abs_exp]; /-> ⊢ |LW o a t| * rexp (-(LA o a t * (r * r))) ≤ |LW o a t| * rexp (-(LA o a t * x)) -/ gcongr
  have rr := mul_pos hr hr
  --> rr : 0 < r * r
  rcases lt_or_ge r (G2 0) with c | c
  --> c : r < G2 0
  · rw [G2, pow_zero, mul_one] at c
    --> c : r < 1e-7
    have t2 : r * r - 0 ≤ 0.00000000000001 := by nlinarith
    obtain ⟨k1, k2⟩ := H.r2a a ha
    --> k1 : 0 < MK a;  k2 : MD a ^ 2 < (E0 a + LL 3 a 0 1e-14) * MK a
    have l1 := lb 1 (by simp) rr.le; have l2 := lb 2 (by simp) rr.le; have l5 := lb 5 (by simp) rr.le
    --> l1 : -LB 1 a 0 ≤ LV 1 a (r * r) ∧ LV 1 a (r * r) ≤ LB 1 a 0
    --> l2 : -LB 2 a 0 ≤ LV 2 a (r * r) ∧ LV 2 a (r * r) ≤ LB 2 a 0
    --> l5 : -LB 5 a 0 ≤ LV 5 a (r * r) ∧ LV 5 a (r * r) ≤ LB 5 a 0
    have d1 : |(NZ a * (1 / r) - LV 1 a (r * r) - LV 5 a (r * r) - W0 a) * r| ≤ MD a := by
      rw [show ∀ x y w, (NZ a * (1 / r) - x - y - w) * r = NZ a - r * (x + y + w) by intros; field_simp; ring, MD]
      --> ⊢ |NZ a - r * (LV 1 a (r * r) + LV 5 a (r * r) + W0 a)| ≤ NZ a + 1e-7 * (LB 1 a 0 + LB 5 a 0 + |W0 a|)
      refine (abs_sub _ _).trans ?_; rw [abs_of_pos z, abs_mul, abs_of_pos hr]; gcongr
      --> ⊢ |LV 1 a (r * r) + LV 5 a (r * r) + W0 a| ≤ LB 1 a 0 + LB 5 a 0 + |W0 a|
      exact (abs_add_three _ _ _).trans (by linarith [abs_le.2 l1, abs_le.2 l5])
    generalize NZ a * (1 / r) - LV 1 a (r * r) - LV 5 a (r * r) - W0 a = d at *
    --> d : ℝ;  d1 : |d * r| ≤ MD a  ⊢ d * (2 * g * f + f ^ 2) ≤ …
    have d2 : MK a ≤ (K0 a + LV 2 a (r * r) + LV 4 a (r * r) / (r * r) - d) * (r * r) := by
      rw [sub_mul, add_mul, div_mul_cancel₀ _ rr.ne', MK]
      --> ⊢ LL 4 a 0 1e-14 - 1e-14 * (|K0 a| + LB 2 a 0) - 1e-7 * MD a ≤ (K0 a + LV 2 a (r * r)) * (r * r) + LV 4 a (r * r) - d * (r * r)
      linarith [LL_le 4 a rr.le t2, (lin_le (d * r) hr.le c.le).2, (lin_le (K0 a + LV 2 a (r * r)) rr.le (sub_zero (r * r) ▸ t2)).1, abs_add_le (K0 a) (LV 2 a (r * r)), abs_le.2 l2]
    refine fin (pos_of_mul_pos_left (k1.trans_le d2) rr.le) (le_of_mul_le_mul_right ?_ rr)
    --> ⊢ d ^ 2 * (r * r) ≤ (E0 a + LV 3 a (r * r)) * (K0 a + LV 2 a (r * r) + LV 4 a (r * r) / (r * r) - d) * (r * r)
    linarith [mono k1 k2 d1 (add_le_add le_rfl (LL_le 3 a rr.le t2)) d2]
  --> c : G2 0 ≤ r
  rcases lt_or_ge r (G2 NI2) with b | b
  --> b : r < G2 NI2
  · obtain ⟨i, hi, c, d⟩ := cover G2 c b
    --> i : ℕ;  hi : i < NI2;  c : G2 i ≤ r;  d : r < G2 (i + 1)
    have p : 0 < G2 i := by have := H.pos.2.2.2.2.1; rw [G2]; /-> this : 1 < RQ2  ⊢ 0 < 1e-7 * RQ2 ^ i -/ positivity
    have k := H.r2 i hi a ha
    --> k : OK2 a (G2 i) (G2 (i + 1)) = 1
    generalize G2 i = x at *; generalize G2 (i + 1) = y at *
    --> x : ℝ;  c : x ≤ r;  p : 0 < x;  y : ℝ;  d : r < y;  k : OK2 a x y = 1
    have t1 : x * x ≤ r * r := by gcongr
    have t2 : r * r - x * x ≤ y * y - x * x := by nlinarith
    obtain ⟨i1, i2, i3⟩ := enc_inv p c d.le
    --> i1 : 0 ≤ IE x r;  i2 : IE x r ≤ IE x y
    --> i3 : 1 / r = 1 / x + -1 / (2 * x ^ 3) * (r * r - x * x) + IE x r
    have e1 := abs_le.1 (enc 1 a t1 t2); have e5 := abs_le.1 (enc 5 a t1 t2)
    --> e1 : -LR 1 a (x * x) (y * y - x * x) ≤ LV 1 a (r * r) - LV 1 a (x * x) - LD 1 a (x * x) * (r * r - x * x) ∧ LV 1 a (r * r) - LV 1 a (x * x) - LD 1 a (x * x) * (r * r - x * x) ≤ LR 1 a (x * x) (y * y - x * x)
    --> e5 : -LR 5 a (x * x) (y * y - x * x) ≤ LV 5 a (r * r) - LV 5 a (x * x) - LD 5 a (x * x) * (r * r - x * x) ∧ LV 5 a (r * r) - LV 5 a (x * x) - LD 5 a (x * x) * (r * r - x * x) ≤ LR 5 a (x * x) (y * y - x * x)
    have l := lin_le (NZ a * (-1 / (2 * x ^ 3)) - LD 1 a (x * x) - LD 5 a (x * x)) (sub_nonneg.2 t1) t2
    --> l : -(|NZ a * (-1 / (2 * x ^ 3)) - LD 1 a (x * x) - LD 5 a (x * x)| * (y * y - x * x)) ≤ (NZ a * (-1 / (2 * x ^ 3)) - LD 1 a (x * x) - LD 5 a (x * x)) * (r * r - x * x) ∧ (NZ a * (-1 / (2 * x ^ 3)) - LD 1 a (x * x) - LD 5 a (x * x)) * (r * r - x * x) ≤ |NZ a * (-1 / (2 * x ^ 3)) - LD 1 a (x * x) - LD 5 a (x * x)| * (y * y - x * x)
    have j1 := mul_nonneg z.le i1; have j2 := mul_le_mul_of_nonneg_left i2 z.le
    --> j1 : 0 ≤ NZ a * IE x r;  j2 : NZ a * IE x r ≤ NZ a * IE x y
    refine ok k ?_ ?_ (add_le_add le_rfl (LL_le 3 a t1 t2)) (add_le_add (add_le_add le_rfl (LL_le 2 a t1 t2)) ?_)
    --> ⊢ NZ a * (1 / x) - LV 1 a (x * x) - LV 5 a (x * x) - W0 a - (|NZ a * (-1 / (2 * x ^ 3)) - LD 1 a (x * x) - LD 5 a (x * x)| * (y * y - x * x) + (|NZ a| * IE x y + LR 1 a (x * x) (y * y - x * x) + LR 5 a (x * x) (y * y - x * x))) ≤ … - W0 a
    · rw [i3, abs_of_pos z]; /-> ⊢ … - (… + (NZ a * IE x y + LR 1 a (x * x) (y * y - x * x) + LR 5 a (x * x) (y * y - x * x))) ≤ NZ a * (1 / x + -1 / (2 * x ^ 3) * (r * r - x * x) + IE x r) - LV 1 a (r * r) - LV 5 a (r * r) - W0 a -/ linarith [l.1, e1.2, e5.2]
    --> ⊢ … - W0 a ≤ NZ a * (1 / x) - LV 1 a (x * x) - LV 5 a (x * x) - W0 a + (|NZ a * (-1 / (2 * x ^ 3)) - LD 1 a (x * x) - LD 5 a (x * x)| * (y * y - x * x) + (|NZ a| * IE x y + LR 1 a (x * x) (y * y - x * x) + LR 5 a (x * x) (y * y - x * x)))
    · rw [i3, abs_of_pos z]; /-> ⊢ NZ a * (1 / x + -1 / (2 * x ^ 3) * (r * r - x * x) + IE x r) - LV 1 a (r * r) - LV 5 a (r * r) - W0 a ≤ … + (… + (NZ a * IE x y + LR 1 a (x * x) (y * y - x * x) + LR 5 a (x * x) (y * y - x * x))) -/ linarith [l.2, e1.1, e5.1]
    --> ⊢ HT a / 8 * rexp (-(2 * HA a * (y * y))) / (y * y) ≤ LV 4 a (r * r) / (r * r)
    · have : 0 ≤ y := by linarith
      rw [LV4]; /-> ⊢ HT a / 8 * rexp (-(2 * HA a * (y * y))) / (y * y) ≤ HT a / 8 * rexp (-(2 * HA a * (r * r))) / (r * r) -/ gcongr
  --> b : G2 NI2 ≤ r
  have r1 := H.r2b.1.trans_le b
  --> r1 : 100000 < r
  have t : 10000000000 ≤ r * r := by nlinarith
  have l1 := lb 1 (by simp) t; have l2 := lb 2 (by simp) t; have l3 := lb 3 (by simp) t; have l5 := lb 5 (by simp) t
  --> l1 : -LB 1 a 10000000000 ≤ LV 1 a (r * r) ∧ LV 1 a (r * r) ≤ LB 1 a 10000000000
  --> l2 : -LB 2 a 10000000000 ≤ LV 2 a (r * r) ∧ LV 2 a (r * r) ≤ LB 2 a 10000000000
  --> l3 : -LB 3 a 10000000000 ≤ LV 3 a (r * r) ∧ LV 3 a (r * r) ≤ LB 3 a 10000000000
  --> l5 : -LB 5 a 10000000000 ≤ LV 5 a (r * r) ∧ LV 5 a (r * r) ≤ LB 5 a 10000000000
  have j1 : 0 ≤ NZ a * (1 / r) := by positivity
  have j2 : NZ a * (1 / r) ≤ NZ a * (1 / 100000) := by gcongr
  have j3 : 0 ≤ LV 4 a (r * r) / (r * r) := by rw [LV4]; /-> ⊢ 0 ≤ HT a / 8 * rexp (-(2 * HA a * (r * r))) / (r * r) -/ positivity
  refine ok (H.r2b.2 a ha) ?_ ?_ ?_ ?_ <;> linarith [l1.1, l1.2, l2.1, l3.1, l5.1, l5.2]
end
end

section
open MeasureTheory Finset Real Filter Topology Numerics
noncomputable section

def g1 (d c : ℕ) (x : ℝ) : ℝ := 1048576 * exp (-(SA c * (x - SX c d) ^ 2))
lemma g1_pos (d c x) : 0 < g1 d c x := by unfold g1; /-> ⊢ 0 < 1048576 * rexp (-(SA c * (x - SX c d) ^ 2)) -/ positivity
def ga (c : ℕ) (x : Space) : ℝ := gs (SA c) (pt (SX c)) x
def ec (k : ℕ) : NF := lc ch NGB (EC k)
variable (H : Facts)
include H
lemma grid1 {d} (hd : d < 3) (P N : ℕ → ℝ) (hP : ∀ c, 0 ≤ P c) (hN : ∀ c, 0 ≤ N c) (C : ℝ)
    (h : ∀ i < GM d + 1, C ≤ ∑ c ∈ range NA, (P c * TLO d i c - N c * THI d i c)) (x : ℝ) : C ≤ ∑ c ∈ range NA, (P c * g1 d c x - N c * g1 d c x) := by
  have out (i) (hi : i < GM d + 1) (k : ∀ c < NA, TLO d i c = 0 ∧ (GX d i - SX c d) ^ 2 ≤ (x - SX c d) ^ 2 ∧ g1 d c (GX d i) ≤ THI d i c) : C ≤ ∑ c ∈ range NA, (P c * g1 d c x - N c * g1 d c x) := by
    refine (h i hi).trans (sum_le_sum fun c hc => ?_)
    --> c : ℕ;  hc : c ∈ range NA
    --> ⊢ P c * ↑(TLO d i c) - N c * ↑(THI d i c) ≤ P c * g1 d c x - N c * g1 d c x
    rw [mem_range] at hc; obtain ⟨k1, k2, k3⟩ := k c hc; have := (H.sa c hc).1
    --> hc : c < NA;  k1 : TLO d i c = 0;  k2 : (GX d i - SX c d) ^ 2 ≤ (x - SX c d) ^ 2
    --> k3 : g1 d c (GX d i) ≤ ↑(THI d i c);  this : 0 < SA c
    refine sub_le_sub (mul_le_mul_of_nonneg_left (by simpa [k1] using (g1_pos d c x).le) (hP c)) (mul_le_mul_of_nonneg_left (le_trans ?_ k3) (hN c))
    --> ⊢ g1 d c x ≤ g1 d c (GX d i)
    unfold g1; /-> ⊢ 1048576 * rexp (-(SA c * (x - SX c d) ^ 2)) ≤ 1048576 * rexp (-(SA c * (GX d i - SX c d) ^ 2)) -/ gcongr _ * exp (-(_ * ?_))
  rcases lt_or_ge x (GX d 0) with a | a
  --> a : x < GX d 0
  · refine out 0 (by omega) fun c hc => ?_
    --> c : ℕ;  hc : c < NA
    --> ⊢ TLO d 0 c = 0 ∧ (GX d 0 - SX c d) ^ 2 ≤ (x - SX c d) ^ 2 ∧ g1 d c (GX d 0) ≤ ↑(THI d 0 c)
    obtain ⟨k1, k2, k3, k4, k5, k6⟩ := H.env2 d hd c hc; /-> k1 : GX d 0 < SX c d;  k2 : SX c d < GX d (GM d);  k3 : TLO d 0 c = 0;  k4 : TLO d (GM d) c = 0;  k5 : 1048576 * rexp (-(SA c * (GX d 0 - SX c d) ^ 2)) ≤ ↑(THI d 0 c);  k6 : 1048576 * rexp (-(SA c * (GX d (GM d) - SX c d) ^ 2)) ≤ ↑(THI d (GM d) c) -/ exact ⟨k3, by nlinarith, k5⟩
  --> a : GX d 0 ≤ x
  rcases le_or_gt (GX d (GM d)) x with b | b
  --> b : GX d (GM d) ≤ x
  · refine out (GM d) (by omega) fun c hc => ?_
    --> c : ℕ;  hc : c < NA
    --> ⊢ TLO d (GM d) c = 0 ∧ (GX d (GM d) - SX c d) ^ 2 ≤ (x - SX c d) ^ 2 ∧ g1 d c (GX d (GM d)) ≤ ↑(THI d (GM d) c)
    obtain ⟨k1, k2, k3, k4, k5, k6⟩ := H.env2 d hd c hc; exact ⟨k4, by nlinarith, k6⟩
  --> b : x < GX d (GM d)
  obtain ⟨i, hi, a, b⟩ := cover (GX d) a b
  --> i : ℕ;  hi : i < GM d;  a : GX d i ≤ x;  b : x < GX d (i + 1)
  obtain ⟨s, t, hs, ht, e, rfl⟩ := Icc_subset_segment ⟨a, b.le⟩
  --> s t : ℝ;  hs : 0 ≤ s;  ht : 0 ≤ t;  e : s + t = 1
  --> out : ∀ i_1 < GM d + 1, (∀ c < NA, TLO d i_1 c = 0 ∧ (GX d i_1 - SX c d) ^ 2 ≤ (s • GX d i + t • GX d (i + 1) - SX c d) ^ 2 ∧ g1 d c (GX d i_1) ≤ ↑(THI d i_1 c)) → C ≤ ∑ c ∈ range NA, (P c * g1 d c (s • GX d i + t • GX d (i + 1)) - N c * g1 d c (s • GX d i + t • GX d (i + 1)))
  --> a✝ : GX d 0 ≤ s • GX d i + t • GX d (i + 1);  b✝ : s • GX d i + t • GX d (i + 1) < GX d (GM d)
  --> a : GX d i ≤ s • GX d i + t • GX d (i + 1);  b : s • GX d i + t • GX d (i + 1) < GX d (i + 1)
  --> ⊢ C ≤ ∑ c ∈ range NA, (P c * g1 d c (s • GX d i + t • GX d (i + 1)) - N c * g1 d c (s • GX d i + t • GX d (i + 1)))
  have := add_le_add (mul_le_mul_of_nonneg_left (h i (by omega)) hs) (mul_le_mul_of_nonneg_left (h (i + 1) (by omega)) ht)
  --> this : s * C + t * C ≤ s * ∑ c ∈ range NA, (P c * ↑(TLO d i c) - N c * ↑(THI d i c)) + t * ∑ c ∈ range NA, (P c * ↑(TLO d (i + 1) c) - N c * ↑(THI d (i + 1) c))
  rw [← add_mul, e, one_mul, mul_sum, mul_sum, ← sum_add_distrib] at this
  --> this : C ≤ ∑ x ∈ range NA, (s * (P x * ↑(TLO d i x) - N x * ↑(THI d i x)) + t * (P x * ↑(TLO d (i + 1) x) - N x * ↑(THI d (i + 1) x)))
  refine this.trans (sum_le_sum fun c hc => ?_)
  --> c : ℕ;  hc : c ∈ range NA
  --> ⊢ s * (P c * ↑(TLO d i c) - N c * ↑(THI d i c)) + t * (P c * ↑(TLO d (i + 1) c) - N c * ↑(THI d (i + 1) c)) ≤ … - …
  rw [mem_range] at hc; obtain ⟨k1, k2, k3⟩ := (H.env d hd i hi).2 c hc; have p := (H.sa c hc).1
  --> hc : c < NA;  k1 : HIE d i c i ≤ ↑(THI d i c);  k2 : HIE d i c (i + 1) ≤ ↑(THI d (i + 1) c)
  --> k3 : TLO d i c = 0 ∧ TLO d (i + 1) c = 0 ∨ ↑(TLO d i c) ≤ LOE d i c i ∧ ↑(TLO d (i + 1) c) ≤ LOE d i c (i + 1)
  --> p : 0 < SA c
  simp only [HIE, LOE, g1, smul_eq_mul] at *
  --> out : ∀ i_1 < GM d + 1, (∀ c < NA, TLO d i_1 c = 0 ∧ (GX d i_1 - SX c d) ^ 2 ≤ (s * GX d i + t * GX d (i + 1) - SX c d) ^ 2 ∧ 1048576 * rexp (-(SA c * (GX d i_1 - SX c d) ^ 2)) ≤ ↑(THI d i_1 c)) → C ≤ ∑ c ∈ range NA, (P c * (1048576 * rexp (-(SA c * (s * GX d i + t * GX d (i + 1) - SX c d) ^ 2))) - N c * (1048576 * rexp (-(SA c * (s * GX d i + t * GX d (i + 1) - SX c d) ^ 2))))
  --> a✝ : GX d 0 ≤ s * GX d i + t * GX d (i + 1);  b✝ : s * GX d i + t * GX d (i + 1) < GX d (GM d)
  --> a : GX d i ≤ s * GX d i + t * GX d (i + 1);  b : s * GX d i + t * GX d (i + 1) < GX d (i + 1)
  --> k1 : 1048576 * EHI (SA c) (SX c d) (GX d i) (GX d (i + 1)) (GX d i) ≤ ↑(THI d i c)
  --> k2 : 1048576 * EHI (SA c) (SX c d) (GX d i) (GX d (i + 1)) (GX d (i + 1)) ≤ ↑(THI d (i + 1) c)
  --> k3 : TLO d i c = 0 ∧ TLO d (i + 1) c = 0 ∨ ↑(TLO d i c) ≤ 1048576 * ELO (SA c * (GX d i - SX c d) ^ 2) (SA c * (GX d (i + 1) - SX c d) ^ 2) (SA c * (GX d i - SX c d) ^ 2) ∧ ↑(TLO d (i + 1) c) ≤ 1048576 * ELO (SA c * (GX d i - SX c d) ^ 2) (SA c * (GX d (i + 1) - SX c d) ^ 2) (SA c * (GX d (i + 1) - SX c d) ^ 2)
  --> ⊢ … ≤ P c * (1048576 * rexp (-(SA c * (s * GX d i + t * GX d (i + 1) - SX c d) ^ 2))) - N c * (1048576 * rexp (-(SA c * (s * GX d i + t * GX d (i + 1) - SX c d) ^ 2)))
  generalize GX d i = x at *; generalize GX d (i + 1) = y at *; generalize SA c = g at *; generalize SX c d = z at *
  --> y : ℝ
  --> out : ∀ i < GM d + 1, (∀ c < NA, TLO d i c = 0 ∧ (GX d i - SX c d) ^ 2 ≤ (s * x + t * y - SX c d) ^ 2 ∧ 1048576 * rexp (-(SA c * (GX d i - SX c d) ^ 2)) ≤ ↑(THI d i c)) → C ≤ ∑ c ∈ range NA, (P c * (1048576 * rexp (-(SA c * (s * x + t * y - SX c d) ^ 2))) - N c * (1048576 * rexp (-(SA c * (s * x + t * y - SX c d) ^ 2))))
  --> a✝ : GX d 0 ≤ s * x + t * y;  b✝ : s * x + t * y < GX d (GM d);  a : x ≤ s * x + t * y
  --> b : s * x + t * y < y;  g : ℝ;  p : 0 < g;  z : ℝ;  k1 : 1048576 * EHI g z x y x ≤ ↑(THI d i c)
  --> k2 : 1048576 * EHI g z x y y ≤ ↑(THI d (i + 1) c)
  --> k3 : TLO d i c = 0 ∧ TLO d (i + 1) c = 0 ∨ ↑(TLO d i c) ≤ 1048576 * ELO (g * (x - z) ^ 2) (g * (y - z) ^ 2) (g * (x - z) ^ 2) ∧ ↑(TLO d (i + 1) c) ≤ 1048576 * ELO (g * (x - z) ^ 2) (g * (y - z) ^ 2) (g * (y - z) ^ 2)
  --> ⊢ … ≤ P c * (1048576 * rexp (-(g * (s * x + t * y - z) ^ 2))) - N c * (1048576 * rexp (-(g * (s * x + t * y - z) ^ 2)))
  have up : exp (-(g * (s * x + t * y - z) ^ 2)) ≤ s * EHI g z x y x + t * EHI g z x y y := by
    unfold EHI; split_ifs
    --> h✝ : g * (y - x) ^ 2 < 1.3
    --> ⊢ … ≤ s * rexp (g * (y - x) ^ 2 / 4 - g * (x - z) ^ 2) + t * rexp (g * (y - x) ^ 2 / 4 - g * (y - z) ^ 2)
    · refine le_trans (exp_le_exp.2 ?_) (convexOn_exp.2 trivial trivial hs ht e)
      --> ⊢ -(g * (s * x + t * y - z) ^ 2) ≤ s • … + t • …
      obtain rfl : s = 1 - t := by linarith
      --> ⊢ -(g * ((1 - t) * x + t * y - z) ^ 2) ≤ (1 - t) • … + …
      simp only [smul_eq_mul]; /-> ⊢ … ≤ (1 - t) * … + t * … -/ linarith [mul_nonneg p.le (sq_nonneg ((t - 1 / 2) * (y - x)))]
    --> h✝ : ¬g * (y - x) ^ 2 < 1.3
    --> ⊢ … ≤ s * rexp (-(g * max 0 (max (x - z) (z - y)) ^ 2)) + t * rexp (-(g * max 0 (max (x - z) (z - y)) ^ 2))
    · rw [← add_mul, e, one_mul, ← sq_abs (_ - z)]; gcongr
      --> ⊢ max 0 (max (x - z) (z - y)) ≤ |s * x + t * y - z|
      exact max_le (abs_nonneg _) (max_le (by linarith [le_abs_self (s * x + t * y - z)]) (by linarith [neg_abs_le (s * x + t * y - z)]))
  have lo : s * TLO d i c + t * TLO d (i + 1) c ≤ 1048576 * exp (-(g * (s * x + t * y - z) ^ 2)) := by
    rcases k3 with ⟨k3, k4⟩ | ⟨k3, k4⟩; /-> k3 : TLO d i c = 0;  k4 : TLO d (i + 1) c = 0 -/ · simp [k3, k4, exp_nonneg]
    --> k3 : ↑(TLO d i c) ≤ 1048576 * ELO (g * (x - z) ^ 2) (g * (y - z) ^ 2) (g * (x - z) ^ 2)
    --> k4 : ↑(TLO d (i + 1) c) ≤ 1048576 * ELO (g * (x - z) ^ 2) (g * (y - z) ^ 2) (g * (y - z) ^ 2)
    have cv : g * (s * x + t * y - z) ^ 2 ≤ s * (g * (x - z) ^ 2) + t * (g * (y - z) ^ 2) := by
      obtain rfl : s = 1 - t := by linarith
      --> ⊢ g * ((1 - t) * x + t * y - z) ^ 2 ≤ (1 - t) * (g * (x - z) ^ 2) + t * (g * (y - z) ^ 2)
      linarith [mul_nonneg (mul_nonneg hs ht) (mul_nonneg p.le (sq_nonneg (y - x)))]
    refine (add_le_add (mul_le_mul_of_nonneg_left k3 hs) (mul_le_mul_of_nonneg_left k4 ht)).trans ?_
    --> ⊢ s * (1048576 * ELO (g * (x - z) ^ 2) (g * (y - z) ^ 2) (g * (x - z) ^ 2)) + t * (1048576 * ELO (g * (x - z) ^ 2) (g * (y - z) ^ 2) (g * (y - z) ^ 2)) ≤ …
    generalize g * (x - z) ^ 2 = u at *; generalize g * (y - z) ^ 2 = v at *; generalize g * (s * x + t * y - z) ^ 2 = w at *
    --> u v : ℝ;  k3 : ↑(TLO d i c) ≤ 1048576 * ELO u v u;  k4 : ↑(TLO d (i + 1) c) ≤ 1048576 * ELO u v v
    --> w : ℝ;  up : rexp (-w) ≤ s * EHI g z x y x + t * EHI g z x y y;  cv : w ≤ s * u + t * v
    --> ⊢ s * (1048576 * ELO u v u) + t * (1048576 * ELO u v v) ≤ 1048576 * rexp (-w)
    unfold ELO; split_ifs; swap; /-> h✝ : ¬|u - v| < 1.9  ⊢ s * (1048576 * 0) + t * (1048576 * 0) ≤ 1048576 * rexp (-w) -/ · simp [exp_nonneg]
    --> h✝ : |u - v| < 1.9
    --> ⊢ s * (1048576 * (rexp (-((u + v) / 2)) * (1 + (u + v) / 2 - u))) + t * (1048576 * (rexp (-((u + v) / 2)) * (1 + (u + v) / 2 - v))) ≤ 1048576 * rexp (-w)
    have := mul_le_mul_of_nonneg_left (show (u + v) / 2 - (s * u + t * v) + 1 ≤ exp ((u + v) / 2 + -w) by linarith [add_one_le_exp ((u + v) / 2 + -w)]) (exp_nonneg (-((u + v) / 2)))
    --> this : rexp (-((u + v) / 2)) * ((u + v) / 2 - (s * u + t * v) + 1) ≤ rexp (-((u + v) / 2)) * rexp ((u + v) / 2 + -w)
    rw [← exp_add, neg_add_cancel_left] at this
    --> this : rexp (-((u + v) / 2)) * ((u + v) / 2 - (s * u + t * v) + 1) ≤ rexp (-w)
    obtain rfl : s = 1 - t := by linarith
    --> ⊢ (1 - t) * … + … ≤ 1048576 * rexp (-w)
    linarith
  have up : 1048576 * exp (-(g * (s * x + t * y - z) ^ 2)) ≤ s * THI d i c + t * THI d (i + 1) c := by linarith [mul_le_mul_of_nonneg_left k1 hs, mul_le_mul_of_nonneg_left k2 ht]
  linarith [mul_le_mul_of_nonneg_left lo (hP c), mul_le_mul_of_nonneg_left up (hN c)]
lemma grid3 (P N : ℕ → ℕ) (C : ℕ) (h : ∀ i < GM 0 + 1, ∀ j < GM 1 + 1, ∀ k < GM 2 + 1,
    ∑ c ∈ range NA, N c * THI 2 k c * THI 1 j c / 4294967296 * THI 0 i c + NA * 2097152 ≤ ∑ c ∈ range NA, P c * TLO 2 k c * TLO 1 j c / 4294967296 * TLO 0 i c + C) (x : Space) :
    -(C : ℝ) ≤ 268435456 * ∑ c ∈ range NA, ((P c : ℝ) - N c) * ga c x := by
  have g := fun d c x => (g1_pos d c x).le
  --> g : ∀ (d c : ℕ) (x : ℝ), 0 ≤ g1 d c x
  have := grid1 H (d := 2) (by omega) (fun c => P c * g1 1 c (x 1) * g1 0 c (x 0)) (fun c => N c * g1 1 c (x 1) * g1 0 c (x 0)) (fun c => by unfold g1; positivity) (fun c => by unfold g1; positivity) (-(4294967296 * C))
    (fun k hk => (grid1 H (d := 1) (by omega) (fun c => P c * TLO 2 k c * g1 0 c (x 0)) (fun c => N c * THI 2 k c * g1 0 c (x 0)) (fun c => by unfold g1; positivity) (fun c => by unfold g1; positivity) _
    (fun j hj => (grid1 H (d := 0) (by omega) (fun c => P c * TLO 2 k c * TLO 1 j c) (fun c => N c * THI 2 k c * THI 1 j c) (fun c => by positivity) (fun c => by positivity) _
    (fun i hi => by
      --> k : ℕ;  hk : k < GM 2 + 1;  j : ℕ;  hj : j < GM 1 + 1;  i : ℕ;  hi : i < GM 0 + 1
      --> ⊢ -(4294967296 * ↑C) ≤ ∑ c ∈ range NA, (↑(P c) * ↑(TLO 2 k c) * ↑(TLO 1 j c) * ↑(TLO 0 i c) - ↑(N c) * ↑(THI 2 k c) * ↑(THI 1 j c) * ↑(THI 0 i c))
      have h0 := h i hi j hj k hk
      --> h0 : ∑ c ∈ range NA, N c * THI 2 k c * THI 1 j c / 4294967296 * THI 0 i c + NA * 2097152 ≤ ∑ c ∈ range NA, P c * TLO 2 k c * TLO 1 j c / 4294967296 * TLO 0 i c + C
      have h1 : 4294967296 * ∑ c ∈ range NA, P c * TLO 2 k c * TLO 1 j c / 4294967296 * TLO 0 i c ≤ ∑ c ∈ range NA, P c * TLO 2 k c * TLO 1 j c * TLO 0 i c := by
        rw [mul_sum]; /-> ⊢ ∑ i_1 ∈ range NA, 4294967296 * (P i_1 * TLO 2 k i_1 * TLO 1 j i_1 / 4294967296 * TLO 0 i i_1) ≤ … -/ exact sum_le_sum fun c _ => by rw [← mul_assoc]; /-> c : ℕ;  x✝ : c ∈ range NA  ⊢ 4294967296 * (P c * TLO 2 k c * TLO 1 j c / 4294967296) * TLO 0 i c ≤ P c * TLO 2 k c * TLO 1 j c * TLO 0 i c -/ exact Nat.mul_le_mul_right _ (Nat.mul_div_le _ _)
      have h2 : ∑ c ∈ range NA, N c * THI 2 k c * THI 1 j c * THI 0 i c ≤ 4294967296 * ∑ c ∈ range NA, (N c * THI 2 k c * THI 1 j c / 4294967296 * THI 0 i c + 2097152) := by
        rw [mul_sum]; refine sum_le_sum fun c hc => (Nat.mul_le_mul_right _ (Nat.lt_mul_div_succ _ (show 0 < 4294967296 by norm_num)).le).trans ?_
        --> c : ℕ;  hc : c ∈ range NA
        --> ⊢ 4294967296 * (… + 1) * THI 0 i c ≤ 4294967296 * (N c * THI 2 k c * THI 1 j c / 4294967296 * THI 0 i c + 2097152)
        linarith [H.env3 i hi c (mem_range.1 hc)]
      rw [sum_add_distrib, sum_const, card_range, smul_eq_mul] at h2
      --> h2 : … ≤ 4294967296 * (∑ x ∈ range NA, N x * THI 2 k x * THI 1 j x / 4294967296 * THI 0 i x + NA * 2097152)
      rw [sum_sub_distrib, neg_le_sub_iff_le_add]
      --> ⊢ ∑ x ∈ range NA, ↑(N x) * ↑(THI 2 k x) * ↑(THI 1 j x) * ↑(THI 0 i x) ≤ ∑ x ∈ range NA, ↑(P x) * ↑(TLO 2 k x) * ↑(TLO 1 j x) * ↑(TLO 0 i x) + 4294967296 * ↑C
      replace h0 := (Nat.cast_le (α := ℝ)).2 h0; replace h1 := (Nat.cast_le (α := ℝ)).2 h1; replace h2 := (Nat.cast_le (α := ℝ)).2 h2
      --> h0 : ↑(… + NA * 2097152) ≤ ↑(… + C);  h1 : ↑(4294967296 * …) ≤ ↑(∑ c ∈ range NA, …)
      --> h2 : ↑(∑ c ∈ range NA, …) ≤ ↑(4294967296 * …)
      simp only [Nat.cast_add, Nat.cast_mul, Nat.cast_sum, Nat.cast_ofNat] at h0 h1 h2; linarith) (x 0)).trans (le_of_eq (by scs; ring))) (x 1)).trans (le_of_eq (by scs; ring))) (x 2)
  --> this : -(4294967296 * ↑C) ≤ ∑ c ∈ range NA, (↑(P c) * g1 1 c (x.ofLp 1) * g1 0 c (x.ofLp 0) * g1 2 c (x.ofLp 2) - ↑(N c) * g1 1 c (x.ofLp 1) * g1 0 c (x.ofLp 0) * g1 2 c (x.ofLp 2))
  refine le_of_mul_le_mul_left (le_trans (le_of_eq (by ring)) (this.trans (le_of_eq ?_))) (show (0:ℝ) < 4294967296 by norm_num)
  --> ⊢ ∑ c ∈ range NA, (↑(P c) * g1 1 c (x.ofLp 1) * g1 0 c (x.ofLp 0) * g1 2 c (x.ofLp 2) - ↑(N c) * g1 1 c (x.ofLp 1) * g1 0 c (x.ofLp 0) * g1 2 c (x.ofLp 2)) = 4294967296 * (268435456 * …)
  simp only [mul_sum]; scs; simp [ga, gs, dd_eq, g1, pt, mul_add, exp_add]; /-> x✝ : x✝¹ ∈ range NA  ⊢ (long) -/ ring
lemma grid (x : Space) : ∑ c ∈ range NA, (SBE c / SA c + SK c) * ga c x ≤ 1 - THG ∧ CW + ∑ a ∈ range 6, K0 a + OM ≤ ∑ c ∈ range NA, (SBE c - SV c) * ga c x := by
  have bu (t X : ℕ → ℕ) (T : ℕ) : ∑ c ∈ range NA, t c * X c ≤ ∑ b ∈ range NB, (if ∑ r ∈ range 32, t (b * 32 + r) = 0 then 0 else
      if (∑ r ∈ range 32, t (b * 32 + r)) * ∑ r ∈ range 32, X (b * 32 + r) < T then (∑ r ∈ range 32, t (b * 32 + r)) * ∑ r ∈ range 32, X (b * 32 + r) else ∑ r ∈ range 32, t (b * 32 + r) * X (b * 32 + r)) := by
    rw [H.posa.2.2.2.2.2, sum_md]; refine sum_le_sum fun b _ => ?_; split_ifs with k
    --> b : ℕ;  x✝ : b ∈ range NB;  k : ∑ r ∈ range 32, t (b * 32 + r) = 0
    --> ⊢ ∑ j ∈ range 32, t (b * 32 + j) * X (b * 32 + j) ≤ 0
    · exact (sum_eq_zero fun r hr => by rw [sum_eq_zero_iff.1 k r hr, zero_mul]).le
    --> b : ℕ;  x✝ : b ∈ range NB;  k : ¬∑ r ∈ range 32, t (b * 32 + r) = 0
    --> h✝ : (∑ r ∈ range 32, t (b * 32 + r)) * ∑ r ∈ range 32, X (b * 32 + r) < T
    --> ⊢ ∑ j ∈ range 32, t (b * 32 + j) * X (b * 32 + j) ≤ …
    · rw [sum_mul]; /-> ⊢ … ≤ ∑ i ∈ range 32, t (b * 32 + i) * ∑ r ∈ range 32, X (b * 32 + r) -/ exact sum_le_sum fun r hr => Nat.mul_le_mul_left _ (single_le_sum (f := fun r => X (b * 32 + r)) (fun _ _ => Nat.zero_le _) hr)
    --> b : ℕ;  x✝ : b ∈ range NB;  k : ¬∑ r ∈ range 32, t (b * 32 + r) = 0
    --> h✝ : ¬(∑ r ∈ range 32, t (b * 32 + r)) * ∑ r ∈ range 32, X (b * 32 + r) < T
    --> ⊢ ∑ j ∈ range 32, t (b * 32 + j) * X (b * 32 + j) ≤ ∑ j ∈ range 32, t (b * 32 + j) * X (b * 32 + j)
    · rfl
  have bl (t X : ℕ → ℕ) (P : ℕ → Prop) [DecidablePred P] : ∑ b ∈ range NB, (if P b then 0 else ∑ r ∈ range 32, t (b * 32 + r) * X (b * 32 + r)) ≤ ∑ c ∈ range NA, t c * X c := by
    rw [H.posa.2.2.2.2.2, sum_md]; refine sum_le_sum fun b _ => ?_; split_ifs; /-> b : ℕ;  x✝ : b ∈ range NB;  h✝ : P b  ⊢ 0 ≤ ∑ r ∈ range 32, t (b * 32 + r) * X (b * 32 + r) -/ exacts [Nat.zero_le _, le_rfl]
  have oz {p : Prop} [Decidable p] (h : (if p then 0 else 1) = 0) : p := by by_contra k; simp [k] at h
  have L := fun i hi j hj k hk => oz (sum_eq_zero_iff.1 (H.line j hj k hk) i (mem_range.2 hi))
  have h1 := grid3 H (fun _ => 0) (CF 0) KT0 (fun i hi j hj k hk => (Nat.add_le_add_right (bu (fun c => CF 0 c * THI 2 k c * THI 1 j c / 4294967296) (THI 0 i) 6000000000) _).trans ((L i hi j hj k hk).1.trans (Nat.le_add_left _ _))) x
  --> h1 : -↑KT0 ≤ 268435456 * ∑ c ∈ range NA, (↑0 - ↑(CF 0 c)) * ga c x
  have h2 := grid3 H (CF 1) (CF 2) KC0 (fun i hi j hj k hk => (Nat.add_le_add_right (bu (fun c => CF 2 c * THI 2 k c * THI 1 j c / 4294967296) (THI 0 i) 300000000) _).trans ((L i hi j hj k hk).2.trans (Nat.add_le_add_right (bl (fun c => CF 1 c * TLO 2 k c * TLO 1 j c / 4294967296) (TLO 0 i) _) _))) x
  --> h2 : -↑KC0 ≤ 268435456 * ∑ c ∈ range NA, (↑(CF 1 c) - ↑(CF 2 c)) * ga c x
  have a1 := sum_le_sum (s := range NA) fun c hc => mul_le_mul_of_nonneg_right (H.cf c (mem_range.1 hc)).1 (show 0 ≤ ga c x from (gs_pos _ _ _).le)
  --> a1 : ∑ i ∈ range NA, 65536 * (SBE i / SA i + SK i) * ga i x ≤ ∑ i ∈ range NA, ↑(CF 0 i) * ga i x
  have a2 := sum_le_sum (s := range NA) fun c hc => mul_le_mul_of_nonneg_right (H.cf c (mem_range.1 hc)).2 (show 0 ≤ ga c x from (gs_pos _ _ _).le)
  --> a2 : ∑ i ∈ range NA, (↑(CF 1 i) - ↑(CF 2 i)) * ga i x ≤ ∑ i ∈ range NA, 4096 * (SBE i - SV i) * ga i x
  simp only [mul_assoc, ← mul_sum] at a1 a2; simp only [Nat.cast_zero, zero_sub, neg_mul, sum_neg_distrib] at h1
  --> a1 : 65536 * ∑ i ∈ range NA, (SBE i / SA i + SK i) * ga i x ≤ ∑ i ∈ range NA, ↑(CF 0 i) * ga i x
  --> a2 : ∑ i ∈ range NA, (↑(CF 1 i) - ↑(CF 2 i)) * ga i x ≤ 4096 * ∑ i ∈ range NA, (SBE i - SV i) * ga i x
  --> h1 : -↑KT0 ≤ 268435456 * -∑ x_1 ∈ range NA, ↑(CF 0 x_1) * ga x_1 x
  constructor <;> linarith [H.kt.1, H.kt.2]
lemma NGB_lt {u} (h : u < NGB) : u < NU := h.trans_le H.sz.2
lemma gcheck (f : NF) : ∑ c ∈ range NA, (SQ c * SB (ND (1 / SA c) (pt (SX c))) f) ^ 2 ≤ THG / 2 * KB f f + ∑ j ∈ range KE, PEN j * (∑ k ∈ range M3, EP j k * SB (ec k) f) ^ 2 := by
  obtain ⟨-, -, tg, -, pe, -⟩ := H.posa
  --> tg : 0 < THG;  pe : ∀ j < KE, 0 < PEN j
  obtain ⟨y, hy⟩ : ∃ y : ℕ → ℝ, ∀ c, SQ c * SB (ND (1 / SA c) (pt (SX c))) f = y c := ⟨_, fun _ => rfl⟩
  obtain ⟨z, hz⟩ : ∃ z : ℕ → ℝ, ∀ j, ∑ k ∈ range M3, EP j k * SB (ec k) f = z j := ⟨_, fun _ => rfl⟩
  obtain ⟨g, hg⟩ : ∃ g : ℕ → ℝ, ∀ j, ∑ c ∈ range NA, NN c j * y c = g j := ⟨_, fun _ => rfl⟩
  obtain ⟨w, hw⟩ : ∃ w : ℕ → ℝ, ∀ u, ∑ j ∈ range KE, g j * EQ j u = w u := ⟨_, fun _ => rfl⟩
  have G := green ((range NA).disjSum (range NGB)) (Sum.elim (fun c => y c * SQ c) fun u => -w u) (Sum.elim (fun c => 1 / SA c) fun u => 1 / PA u) (Sum.elim (fun c => pt (SX c)) fun u => pt (PX u))
    (by rintro (c | u) h <;> simp at h ⊢; exacts [(H.sa c h).1, PA_pos H (NGB_lt H h)]) ((THG / 2) • f)
  simp only [← mul_div_assoc, ← sum_div, map_smul, LinearMap.smul_apply, smul_eq_mul, mul_left_comm _ (THG / 2), ← mul_sum] at G
  simp only [sum_disjSum, Sum.elim_inl, Sum.elim_inr, sum_add_distrib, neg_mul, mul_neg, neg_neg, sum_neg_distrib, CO_eq] at G
  have e0 : ∑ c ∈ range NA, y c * SQ c * SB (ND (1 / SA c) (pt (SX c))) f = ∑ c ∈ range NA, y c * y c := by simp only [mul_assoc, hy]
  have e1 : ∑ u ∈ range NGB, w u * SB (ND (1 / PA u) (pt (PX u))) f = ∑ j ∈ range KE, g j * z j := by
    simp only [← hw, ← hz, ec, B_lc, EQ, sum_mul, mul_sum, sum_comm (s := range NGB) (t := range KE), sum_comm (s := range NGB) (t := range M3)]; sc j hj; sc k hk; sc u hu
    --> j : ℕ;  hj : j < KE;  k : ℕ;  hk : k < M3;  u : ℕ;  hu : u < NGB
    --> ⊢ g j * (EP j k * EC k u * (PC u * P32 (π / PA u))) * (SB (ND (1 / PA u) (pt (PX u)))) f = g j * (EP j k * (EC k u * (SB (ch u)) f))
    have p := PA_pos H (NGB_lt H hu); have := p32_pos (div_pos pi_pos p)
    --> p : 0 < PA u;  this : 0 < p32 (π / PA u)
    simp only [show P32 = p32 from rfl, ch, ND, one_div_one_div, mul_one_div, map_smul, LinearMap.smul_apply, smul_eq_mul]; /-> ⊢ g j * (EP j k * EC k u * (PC u * p32 (π / PA u))) * ((p32 (π / PA u))⁻¹ * (SB (NG (PA u) (pt (PX u)))) f) = g j * (EP j k * (EC k u * (PC u * (SB (NG (PA u) (pt (PX u)))) f))) -/ field_simp
  have e2 : ∑ u ∈ range NGB, ∑ c ∈ range NA, w u * (y c * SQ c) * CO (1 / PA u + 1 / SA c) (dd (pt (PX u)) (pt (SX c))) = ∑ c ∈ range NA, ∑ u ∈ range NGB, y c * SQ c * w u * CO (1 / SA c + 1 / PA u) (dd (pt (SX c)) (pt (PX u))) := by
    rw [sum_comm]; scs; rw [CO_sym]; /-> x✝³ : ℕ;  x✝² : x✝³ ∈ range NA;  x✝¹ : ℕ;  x✝ : x✝¹ ∈ range NGB  ⊢ w x✝¹ * (y x✝³ * SQ x✝³) * CO (1 / SA x✝³ + 1 / PA x✝¹) (dd (pt (SX x✝³)) (pt (PX x✝¹))) = y x✝³ * SQ x✝³ * w x✝¹ * CO (1 / SA x✝³ + 1 / PA x✝¹) (dd (pt (SX x✝³)) (pt (PX x✝¹))) -/ ring
  have e3 : CG * ∑ c ∈ range NA, ∑ u ∈ range NGB, y c * SQ c * w u * CO (1 / SA c + 1 / PA u) (dd (pt (SX c)) (pt (PX u))) = ∑ j ∈ range KE, g j * ∑ c ∈ range NA, NN c j * y c := by
    simp only [← hw, NN, CU, dd_pt, mul_sum, sum_mul, sum_comm (t := range KE)]; scs; /-> x✝⁵ : ℕ;  x✝⁴ : x✝⁵ ∈ range KE;  x✝³ : ℕ;  x✝² : x✝³ ∈ range NA;  x✝¹ : ℕ;  x✝ : x✝¹ ∈ range NGB  ⊢ CG * (y x✝³ * SQ x✝³ * (g x✝⁵ * EQ x✝⁵ x✝¹) * CO (1 / SA x✝³ + 1 / PA x✝¹) (D3 (PX x✝¹ 0 - SX x✝³ 0) (PX x✝¹ 1 - SX x✝³ 1) (PX x✝¹ 2 - SX x✝³ 2))) = g x✝⁵ * (CG * SQ x✝³ * (CO (1 / SA x✝³ + 1 / PA x✝¹) (D3 (PX x✝¹ 0 - SX x✝³ 0) (PX x✝¹ 1 - SX x✝³ 1) (PX x✝¹ 2 - SX x✝³ 2)) * EQ x✝⁵ x✝¹) * y x✝³) -/ ring
  have p1 := tri_psd H.gg (fun c d => dl c d - CG * (SQ c * SQ d * CO (1 / SA c + 1 / SA d) (dd (pt (SX c)) (pt (SX d)))) + ∑ j ∈ range KE, NN c j * NN d j)
    (fun c d => by rw [dl_comm, CO_sym]; simp only [mul_comm]) (fun _ _ _ _ => by rw [dd_pt]; rfl) y
  --> p1 : 0 ≤ qf NA (fun c d => dl c d - CG * (SQ c * SQ d * CO (1 / SA c + 1 / SA d) (dd (pt (SX c)) (pt (SX d)))) + ∑ j ∈ range KE, NN c j * NN d j) y
  have p2 : 0 ≤ qf KE _ g := H.ge g
  --> p2 : 0 ≤ qf KE (fun i j => (1 - 1 / PEN i) * DLT i j - CG * ∑ u ∈ range NGB, EQ i u * CE j u) g
  rw [qf_add, qf_sub, qf_dl, qf_mul, qf_sum] at p1; simp only [qf_one, hg, pow_two] at p1 e3
  --> p1 : 0 ≤ ∑ p ∈ range NA, y p * y p - CG * qf NA (fun c d => SQ c * SQ d * …) y + ∑ x ∈ range KE, g x * g x
  --> e3 : … = ∑ x ∈ range KE, g x * g x
  rw [qf_sub, qf_mul, show qf KE (fun i j => (1 - 1 / PEN i) * DLT i j) g = ∑ j ∈ range KE, g j * g j - ∑ j ∈ range KE, 1 / PEN j * (g j * g j) by
    rw [qf, ← sum_sub_distrib]; sc j hj; simp [DLT, hj]; ring] at p2
  --> p2 : 0 ≤ ∑ j ∈ range KE, g j * g j - ∑ j ∈ range KE, 1 / PEN j * (g j * g j) - CG * qf KE (fun i j => ∑ u ∈ range NGB, EQ i u * CE j u) g
  have e4 : qf NA (fun c d => SQ c * SQ d * CO (1 / SA c + 1 / SA d) (dd (pt (SX c)) (pt (SX d)))) y = ∑ c ∈ range NA, ∑ d ∈ range NA, y c * SQ c * (y d * SQ d) * CO (1 / SA c + 1 / SA d) (dd (pt (SX c)) (pt (SX d))) := by unfold qf; scs; /-> x✝³ : ℕ;  x✝² : x✝³ ∈ range NA;  x✝¹ : ℕ;  x✝ : x✝¹ ∈ range NA  ⊢ y x✝³ * … x✝³ x✝¹ * y x✝¹ = y x✝³ * SQ x✝³ * (y x✝¹ * SQ x✝¹) * CO (1 / SA x✝³ + 1 / SA x✝¹) (dd (pt (SX x✝³)) (pt (SX x✝¹))) -/ ring
  have e5 : qf KE (fun i j => ∑ u ∈ range NGB, EQ i u * CE j u) g = ∑ u ∈ range NGB, ∑ v ∈ range NGB, w u * w v * CO (1 / PA u + 1 / PA v) (dd (pt (PX u)) (pt (PX v))) := by
    simp only [← hw, sum_mul_sum]; simp only [qf, CE, CV, PR, dd_pt, mul_sum, sum_mul]; rw [sum_c22]; scs; ring
  have p3 := sum_nonneg (s := range KE) fun j hj => am (pe j (mem_range.1 hj)) (g j) (-z j)
  --> p3 : 0 ≤ ∑ i ∈ range KE, (2 * (g i * -z i) + 1 / PEN i * g i ^ 2 + PEN i * (-z i) ^ 2)
  simp only [sum_add_distrib, ← mul_sum, mul_neg, sum_neg_distrib, neg_sq] at p3
  --> p3 : 0 ≤ -(2 * ∑ i ∈ range KE, g i * z i) + ∑ x ∈ range KE, 1 / PEN x * g x ^ 2 + ∑ x ∈ range KE, PEN x * z x ^ 2
  simp only [hy, hz, pow_two] at p3 ⊢
  --> p3 : 0 ≤ -(2 * ∑ i ∈ range KE, g i * z i) + ∑ x ∈ range KE, 1 / PEN x * (g x * g x) + ∑ x ∈ range KE, PEN x * (z x * z x)
  --> ⊢ ∑ x ∈ range NA, y x * y x ≤ THG / 2 * (KB f) f + ∑ x ∈ range KE, PEN x * (z x * z x)
  rw [e0, e1, e2] at G; rw [e4] at p1; rw [e5] at p2
  --> p2 : 0 ≤ … - CG * ∑ u ∈ range NGB, ∑ v ∈ range NGB, w u * w v * CO (1 / PA u + 1 / PA v) (dd (pt (PX u)) (pt (PX v)))
  --> p1 : 0 ≤ ∑ p ∈ range NA, y p * y p - CG * ∑ c ∈ range NA, ∑ d ∈ range NA, y c * SQ c * (y d * SQ d) * … + ∑ x ∈ range KE, g x * g x
  have k {A K X : ℝ} (h : THG / 2 * (2 * A) ≤ THG / 2 * (THG / 2 * K) + X / (4 * π)) : 2 * A ≤ THG / 2 * K + CG * X :=
    le_of_mul_le_mul_left (h.trans (le_of_eq (by rw [CG]; field_simp))) (half_pos tg)
  linarith [k G]
theorem rough (f : NF) : (CW + ∑ a ∈ range 6, K0 a + OM) * SB f f + ∑ c ∈ range NA, (SV c * (∫ x, ga c x * f.v x ^ 2) + SK c / 2 * ∫ x, ga c x * gr f x) ≤
    1 / 2 * KB f f + ∑ j ∈ range KE, PEN j * (∑ k ∈ range M3, EP j k * SB (ec k) f) ^ 2 := by
  have i {F : Space → ℝ} (h : Dec F) (c) (hc : c < NA) : HI (fun x => ga c x * F x) _ := HI.of (h.mulr (Tmp.gs _ (H.sa c hc).1)).int
  --> i : ∀ {F : Space → ℝ}, Dec F → ∀ c < NA, HI (fun x => ga c x * F x) (∫ (x : Space), ga c x * F x)
  have k : HI (gr f) (KB f f) := ⟨(Dec.gr f).int, by simp only [KB_eq, gr, pow_two]⟩
  have h1 := (HI.sr NA fun c hc => (i (Dec.gr f) c hc).mul (SBE c / SA c + SK c)).le (k.mul (1 - THG)) (ae_of_all _ fun x => by
    --> x : Space  ⊢ ∑ i ∈ range NA, (SBE i / SA i + SK i) * (ga i x * gr f x) ≤ (1 - THG) * gr f x
    simp only [← mul_assoc, ← sum_mul]; /-> ⊢ (∑ i ∈ range NA, (SBE i / SA i + SK i) * ga i x) * gr f x ≤ (1 - THG) * gr f x -/ exact mul_le_mul_of_nonneg_right (grid H x).1 (gr_nn _ _))
  --> h1 : ∑ i ∈ range NA, (SBE i / SA i + SK i) * ∫ (x : Space), ga i x * gr f x ≤ (1 - THG) * (KB f) f
  have h2 := ((HI.sb f f).mul (CW + ∑ a ∈ range 6, K0 a + OM)).le (HI.sr NA fun c hc => (i f.dec_v.sq c hc).mul (SBE c - SV c)) (ae_of_all _ fun x => by
    --> x : Space
    --> ⊢ (CW + ∑ a ∈ range 6, K0 a + OM) * (f.v x * f.v x) ≤ ∑ i ∈ range NA, (SBE i - SV i) * (ga i x * f.v x ^ 2)
    rw [← pow_two]; simp only [← mul_assoc, ← sum_mul]; /-> ⊢ (CW + ∑ a ∈ range 6, K0 a + OM) * f.v x ^ 2 ≤ (∑ i ∈ range NA, (SBE i - SV i) * ga i x) * f.v x ^ 2 -/ exact mul_le_mul_of_nonneg_right (grid H x).2 (sq_nonneg _))
  --> h2 : (CW + ∑ a ∈ range 6, K0 a + OM) * (SB f) f ≤ ∑ i ∈ range NA, (SBE i - SV i) * ∫ (x : Space), ga i x * f.v x ^ 2
  have h3 : ∑ c ∈ range NA, ((SBE c - SV c) * (∫ x, ga c x * f.v x ^ 2) + (SV c * (∫ x, ga c x * f.v x ^ 2) + SK c / 2 * ∫ x, ga c x * gr f x)) ≤
      ∑ c ∈ range NA, (1 / 2 * ((SBE c / SA c + SK c) * ∫ x, ga c x * gr f x) + (SQ c * SB (ND (1 / SA c) (pt (SX c))) f) ^ 2) := sum_le_sum fun c hc => by
    --> c : ℕ;  hc : c ∈ range NA
    --> ⊢ ((SBE c - SV c) * ∫ (x : Space), ga c x * f.v x ^ 2) + … ≤ 1 / 2 * ((SBE c / SA c + SK c) * ∫ (x : Space), ga c x * gr f x) + (SQ c * (SB (ND (1 / SA c) (pt (SX c)))) f) ^ 2
    obtain ⟨a, b⟩ := H.sa c (mem_range.1 hc)
    --> a : 0 < SA c;  b : 0 < SBE c
    have := mul_le_mul_of_nonneg_left (poincare a (pt (SX c)) f) b.le
    --> this : SBE c * ((∫ (x : Space), gs (SA c) (pt (SX c)) x * f.v x ^ 2) - p32 (π / SA c) * (SB (ND (1 / SA c) (pt (SX c)))) f ^ 2) ≤ SBE c * ((∫ (x : Space), gs (SA c) (pt (SX c)) x * ∑ k, f.d k x ^ 2) / (2 * SA c))
    rw [mul_pow, SQ, show P32 = p32 from rfl, sq_sqrt (mul_pos b (p32_pos (by positivity))).le]; simp only [ga, gr]
    --> ⊢ ((SBE c - SV c) * ∫ (x : Space), gs (SA c) (pt (SX c)) x * f.v x ^ 2) + ((SV c * ∫ (x : Space), gs (SA c) (pt (SX c)) x * f.v x ^ 2) + SK c / 2 * ∫ (x : Space), gs (SA c) (pt (SX c)) x * ∑ k, f.d k x ^ 2) ≤ 1 / 2 * ((SBE c / SA c + SK c) * ∫ (x : Space), gs (SA c) (pt (SX c)) x * ∑ k, f.d k x ^ 2) + SBE c * p32 (π / SA c) * (SB (ND (1 / SA c) (pt (SX c)))) f ^ 2
    rw [← sub_nonneg] at this ⊢; /-> this : 0 ≤ … - SBE c * ((∫ (x : Space), gs (SA c) (pt (SX c)) x * f.v x ^ 2) - p32 (π / SA c) * (SB (ND (1 / SA c) (pt (SX c)))) f ^ 2)  ⊢ 0 ≤ … - (((SBE c - SV c) * ∫ (x : Space), gs (SA c) (pt (SX c)) x * f.v x ^ 2) + ((SV c * ∫ (x : Space), gs (SA c) (pt (SX c)) x * f.v x ^ 2) + SK c / 2 * ∫ (x : Space), gs (SA c) (pt (SX c)) x * ∑ k, f.d k x ^ 2)) -/ exact this.trans (le_of_eq (by ring))
  rw [sum_add_distrib, sum_add_distrib (g := fun _ => _ ^ 2), ← mul_sum] at h3
  --> h3 : (∑ x ∈ range NA, (SBE x - SV x) * ∫ (x_1 : Space), ga x x_1 * f.v x_1 ^ 2) + ∑ x ∈ range NA, ((SV x * ∫ (x_1 : Space), ga x x_1 * f.v x_1 ^ 2) + SK x / 2 * ∫ (x_1 : Space), ga x x_1 * gr f x_1) ≤ (1 / 2 * ∑ i ∈ range NA, (SBE i / SA i + SK i) * ∫ (x : Space), ga i x * gr f x) + ∑ x ∈ range NA, (SQ x * (SB (ND (1 / SA x) (pt (SX x)))) f) ^ 2
  linarith [gcheck H f]
end
end

section
open MeasureTheory Finset Real Filter Topology Numerics
noncomputable section

def lv (A : ℕ → ℕ → ℝ) (z : ℕ → ℝ) (i : ℕ) : ℝ := ∑ k ∈ range M3, z k * A k i
lemma lv_dot (n A B z) : qf M3 (fun k l => ∑ i ∈ range n, A k i * B l i) z = ∑ i ∈ range n, lv A z i * lv B z i := by
  rw [qf_sum]; simp only [qf, lv, sum_mul_sum]; scs; /-> x✝⁴ : x✝⁵ ∈ range n;  x✝² : x✝³ ∈ range M3;  x✝ : x✝¹ ∈ range M3  ⊢ z x✝³ * (A x✝³ x✝⁵ * B x✝¹ x✝⁵) * z x✝¹ = z x✝³ * A x✝³ x✝⁵ * (z x✝¹ * B x✝¹ x✝⁵) -/ ring
lemma lv_mul (n) (m : ℕ → ℝ) (B z) : ∑ k ∈ range M3, z k * ∑ j ∈ range n, m j * B k j = ∑ j ∈ range n, m j * lv B z j := by
  simp only [lv, mul_sum]; rw [sum_comm]; scs; /-> x✝² : x✝³ ∈ range n;  x✝ : x✝¹ ∈ range M3  ⊢ z x✝¹ * (m x✝³ * B x✝¹ x✝³) = m x✝³ * (z x✝¹ * B x✝¹ x✝³) -/ ring
def wm (w : NF) : NF →ₗ[ℝ] NF := ⟨⟨w.mul, by intros; ext; simp [mul_add]⟩, by intros; ext; simp; /-> m✝ : ℝ;  x✝ : Space  ⊢ w.v x✝ * (m✝ * x✝¹.v x✝) = m✝ * (w.v x✝ * x✝¹.v x✝) -/ ring⟩
def KC (c : ℕ) : BF := KB.compl₁₂ (wm (NG AW (Rn c))) (wm (NG AW (Rn c)))
def ell (c r : ℕ) : NF →ₗ[ℝ] ℝ := ∑ k ∈ range M3, TL c k r • SB (ec k)
def zet (c r : ℕ) : NF := lc (fun a => ch (BL c a)) NL (TZ c r)
def gl (c : ℕ) : NF →ₗ[ℝ] NF := ∑ r ∈ range NZR, (ell c r).smulRight (zet c r)
lemma gl_eq (c f) : gl c f = lc (zet c) NZR fun r => ell c r f := by simp [gl, lc]
def bud (c : ℕ) : BF := ALP • (KC c).compl₁₂ (LinearMap.id - gl c) (LinearMap.id - gl c) + ∑ r ∈ range NZR, (LinearMap.mul ℝ ℝ).compl₁₂ (ell c r) (ell c r)
lemma bud_eq (c f g) : bud c f g = ALP * KC c (f - gl c f) (g - gl c g) + ∑ r ∈ range NZR, ell c r f * ell c r g := by
  simp only [bud, LinearMap.add_apply, LinearMap.sum_apply]; /-> ⊢ ((ALP • LinearMap.compl₁₂ (KC c) (LinearMap.id - gl c) (LinearMap.id - gl c)) f) g + ∑ d ∈ range NZR, (((LinearMap.mul ℝ ℝ).compl₁₂ (ell c d) (ell c d)) f) g = … -/ rfl
def w1 (x : Space) : ℝ := wN x + (-(ENUC / 12) + ∑ a ∈ range 6, LW 5 a 0 * gs (LA 5 a 0) (Rn a) x)
def Wf (x : Space) : ℝ := ∑ t ∈ range NW, WC t * gs (WA t) (Rn (WN t)) x
def lpu (u : ℕ) (x : Space) : ℝ := lap (PA u) (pt (PX u)) x
def Ru (u : ℕ) (x : Space) : ℝ := (lpu u x - Wf x - CW) * (ch u).v x
lemma HI.bil {α : Type*} [MeasureSpace α] {n m : ℕ} {w : α → ℝ} {F G : ℕ → α → ℝ} {V : ℕ → ℕ → ℝ} (h : ∀ u < n, ∀ v < m, HI (fun x => w x * (F u x * G v x)) (V u v)) (a b : ℕ → ℝ) :
    HI (fun x => w x * ((∑ u ∈ range n, a u * F u x) * ∑ v ∈ range m, b v * G v x)) (∑ u ∈ range n, ∑ v ∈ range m, a u * V u v * b v) :=
  (HI.sr n fun u hu => HI.sr m fun v hv => (h u hu v hv).mul (a u * b v)).cg (fun x => by rw [sum_mul_sum]; simp only [mul_sum]; scs; ring) (by scs; /-> x✝² : x✝³ ∈ range n;  x✝ : x✝¹ ∈ range m  ⊢ a x✝³ * b x✝¹ * V x✝³ x✝¹ = a x✝³ * V x✝³ x✝¹ * b x✝¹ -/ ring)
variable (H : Facts)
include H
lemma wt_w1 : Wt w1 := wt_wN.add ((Tmp.const _).wt.add (Dec.sum _ fun a => (Dec.gs _ (LA5 H a 0)).mulr (Tmp.const _)).tmp.wt)
lemma ch_T {u} (h : u < NU) (f : NF) : HI (fun x => lpu u x * ((ch u).v x * f.v x)) (KB (ch u) f / 2) := by
  have p := PA_pos H h
  --> p : 0 < PA u
  refine ((HI.of (F := fun x => lap (PA u) (pt (PX u)) x * gs (PA u) (pt (PX u)) x * f.v x) (by dec)).mul (PC u)).cg (fun x => by rw [ch_v H h, lpu]; ring) ?_
  --> ⊢ PC u * ∫ (x : Space), lap (PA u) (pt (PX u)) x * gs (PA u) (pt (PX u)) x * f.v x = (KB (ch u)) f / 2
  rw [ch, map_smul, LinearMap.smul_apply, KB_NG p, smul_eq_mul]; /-> ⊢ … = PC u * (2 * ∫ (x : Space), lap (PA u) (pt (PX u)) x * gs (PA u) (pt (PX u)) x * f.v x) / 2 -/ ring
lemma WG_eq {u v} (h : u < NU) (k : v < NU) (t) : WG u v t = WC t * (DS u v * GV (DW u v) (WA t) (DN u v (WN t))) := by
  rw [WG, WGP, WGM, CSG, H.pk u h v k, ← DW_eq H, GV, DNT, neg_mul]; /-> ⊢ WC t / P32 (1 + WA t * DW u v) * DS u v * rexp (-(WA t / (1 + WA t * DW u v) * DN u v (WN t))) = WC t * (DS u v * (rexp (-(WA t / (1 + WA t * DW u v) * DN u v (WN t))) / P32 (1 + WA t * DW u v))) -/ ring
lemma ch_HW {u v} (h : u < NU) (k : v < NU) : HI (fun x => (lpu u x - Wf x) * ((ch u).v x * (ch v).v x)) (HW u v) := by
  have w {u v} (h : u < NU) (k : v < NU) : HI (fun x => Wf x * ((ch u).v x * (ch v).v x)) (∑ t ∈ range NW, WG u v t) :=
    (HI.sr NW fun t ht => (ch_G H h k (H.wa t ht).1 (WN t)).mul (WC t)).cg (fun x => by simp only [Wf, sum_mul, mul_assoc]) (by simp only [WG_eq H h k])
  rcases le_total v u with a | a
  --> a : v ≤ u
  · exact ((ch_T H h (ch v)).sub (w h k)).cg (fun x => by ring) (by rw [HW, max_eq_left a, min_eq_right a, HWt, if_neg (not_lt.2 a), ch_K H h k]; /-> ⊢ 2 * KI u v / 2 - ∑ t ∈ range NW, WG u v t = KI u v - ∑ t ∈ range NW, WG u v t -/ ring)
  --> a : u ≤ v
  · exact ((ch_T H h (ch v)).sub (w k h)).cg (fun x => by ring) (by rw [HW, max_eq_right a, min_eq_left a, HWt, if_neg (not_lt.2 a), KB_comm, ch_K H k h]; /-> ⊢ 2 * KI v u / 2 - ∑ t ∈ range NW, WG v u t = KI v u - ∑ t ∈ range NW, WG v u t -/ ring)
lemma ch_WW {u v} (h : u < NU) (k : v < NU) : ∃ w, HI (fun x => Wf x ^ 2 * ((ch u).v x * (ch v).v x)) w ∧ |w - WW u v| ≤ NW * (NW * 0.000000000000000000001) := by
  have s0 := DW_pos H h k
  --> s0 : 0 < DW u v
  have es : CSG (PK u v) = DW u v := by rw [CSG, H.pk u h v k, DW_eq H]
  let A (t s) := (WA t * DN u v (WN t) + WA s * DN u v (WN s) + WY (PK u v) t s) * WI (PK u v) t s
  have key (t) (ht : t < NW) (s) (hs : s < t + 1) : HI (fun x => (2 - dl t s) * (WC t * gs (WA t) (Rn (WN t)) x * (WC s * gs (WA s) (Rn (WN s)) x)) * gd (DW u v) (pt (DX u v)) x) (WP (PK u v) t s * exp (A t s)) ∧
      A t s ≤ -(WA t * DN u v (WN t) / (1 + WA t * CSG (PK u v))) ∧ |WP (PK u v) t s| ≤ 8000000 := by
    obtain ⟨a, -, c1⟩ := H.wa t ht; obtain ⟨b, -, c2⟩ := H.wa s (by omega)
    --> a : 0 < WA t;  c1 : |WC t| ≤ 2000;  b : 0 < WA s;  c2 : |WC s| ≤ 2000
    have n : ¬ t < s := by omega
    have dn (a) : DN u v a = dd (Rn a) (pt (DX u v)) := (dd_pt _ _).symm
    simp only [A, WY, WI, WP, if_neg n, es, dn, ← NR2_eq, DLT_eq, show P32 = p32 from rfl]
    generalize DW u v = σ at *; generalize pt (DX u v) = P; generalize Rn (WN t) = X; generalize Rn (WN s) = Y; generalize WA t = α at *; generalize WA s = β at *
    --> σ : ℝ;  s0 : 0 < σ;  es : CSG (PK u v) = σ;  P X Y : Space;  α : ℝ;  a : 0 < α;  β : ℝ;  b : 0 < β
    --> ⊢ HI (fun x => (2 - dl t s) * (WC t * gs α X x * (WC s * gs β Y x)) * gd σ P x) ((2 - dl t s) * WC t * WC s / p32 (1 + (α + β) * σ) * rexp ((α * dd X P + β * dd Y P + σ * α * β * dd X Y) * (-1 / (1 + (α + β) * σ)))) ∧ (α * dd X P + β * dd Y P + σ * α * β * dd X Y) * (-1 / (1 + (α + β) * σ)) ≤ -(α * dd X P / (1 + α * σ)) ∧ |(2 - dl t s) * WC t * WC s / p32 (1 + (α + β) * σ)| ≤ 8000000
    have e : (α * dd X P + β * dd Y P + σ * α * β * dd X Y) * (-1 / (1 + (α + β) * σ)) = -(α / (1 + α * σ) * dd X P) + -(β / (1 + β * (σ / (1 + α * σ))) * dd Y (mid 1 P (α * σ) X)) := by
      simp only [dd_eq, mid_apply]; field_simp; ring
    have e2 : p32 (1 + (α + β) * σ) = p32 (1 + α * σ) * p32 (1 + β * (σ / (1 + α * σ))) := by rw [← p32_mul (by positivity)]; congr 1; field_simp; /-> ⊢ 1 + (α + β) * σ = 1 + α * σ + β * σ -/ ring
    have p1 : 0 < 1 + α * σ := by positivity
    have p2 := div_pos s0 p1
    --> p2 : 0 < σ / (1 + α * σ)
    refine ⟨(HI.mul ⟨by dec, int_gd_gs (a := β) p2 (by positivity) (mid 1 P (α * σ) X) Y⟩ ((2 - dl t s) * WC t * WC s * gv σ α (dd X P))).cg (fun x => ?_) ?_, ?_, ?_⟩
    --> x : Space
    --> ⊢ (2 - dl t s) * WC t * WC s * gv σ α (dd X P) * (gd (σ / (1 + α * σ)) (mid 1 P (α * σ) X) x * gs β Y x) = …
    · linear_combination (-(2 - dl t s) * WC t * WC s * gs β Y x) * gd_gs s0 p1 P X x
    --> ⊢ (2 - dl t s) * WC t * WC s * gv σ α (dd X P) * gv (σ / (1 + α * σ)) β (dd Y (mid 1 P (α * σ) X)) = … * …
    · rw [e, e2, exp_add, gv, gv]; /-> ⊢ (2 - dl t s) * WC t * WC s * (rexp (-(α / (1 + α * σ) * dd X P)) / p32 (1 + α * σ)) * (rexp (-(β / (1 + β * (σ / (1 + α * σ))) * dd Y (mid 1 P (α * σ) X))) / p32 (1 + β * (σ / (1 + α * σ)))) = (2 - dl t s) * WC t * WC s / (p32 (1 + α * σ) * p32 (1 + β * (σ / (1 + α * σ)))) * (rexp (-(α / (1 + α * σ) * dd X P)) * rexp (-(β / (1 + β * (σ / (1 + α * σ))) * dd Y (mid 1 P (α * σ) X)))) -/ ring
    --> ⊢ (α * dd X P + β * dd Y P + σ * α * β * dd X Y) * (-1 / (1 + (α + β) * σ)) ≤ -(α * dd X P / (1 + α * σ))
    · rw [e, div_mul_eq_mul_div]; have := dd_nn Y (mid 1 P (α * σ) X); /-> this : 0 ≤ dd Y (mid 1 P (α * σ) X)  ⊢ -(α * dd X P / (1 + α * σ)) + -(β / (1 + β * (σ / (1 + α * σ))) * dd Y (mid 1 P (α * σ) X)) ≤ -(α * dd X P / (1 + α * σ)) -/ exact add_le_of_nonpos_right (neg_nonpos.2 (by positivity))
    --> ⊢ |(2 - dl t s) * WC t * WC s / p32 (1 + (α + β) * σ)| ≤ 8000000
    · have o : 1 ≤ 1 + (α + β) * σ := le_add_of_nonneg_right (by positivity)
      have : |2 - dl t s| ≤ 2 := by unfold dl; /-> ⊢ |2 - if t = s then 1 else 0| ≤ 2 -/ split_ifs <;> norm_num
      rw [abs_div, abs_mul, abs_mul]; refine (div_le_self (by positivity) ((one_le_mul_of_one_le_of_one_le o (one_le_sqrt.2 o)).trans (le_abs_self _))).trans ?_
      --> ⊢ |2 - dl t s| * |WC t| * |WC s| ≤ 8000000
      calc _ ≤ (2 * 2000 * 2000 : ℝ) := by gcongr
        _ = _ := by norm_num
  refine ⟨_, ((HI.sr NW fun t ht => HI.sr (t + 1) fun s hs => (key t ht s hs).1).mul (DS u v)).cg (fun x => ?_) rfl, ?_⟩
  --> x : Space
  --> ⊢ DS u v * ∑ i ∈ range NW, ∑ i_1 ∈ range (i + 1), (2 - dl i i_1) * (WC i * gs (WA i) (Rn (WN i)) x * (WC i_1 * gs (WA i_1) (Rn (WN i_1)) x)) * gd (DW u v) (pt (DX u v)) x = …
  · rw [ch_mul H h k, Wf, pow_two, sum_mul_sum, sum_tri' _ _ fun _ _ => mul_comm _ _]; simp only [← sum_mul]; /-> ⊢ DS u v * ((∑ i ∈ range NW, ∑ i_1 ∈ range (i + 1), …) * gd (DW u v) (pt (DX u v)) x) = (∑ i ∈ range NW, ∑ j ∈ range (i + 1), (2 - dl i j) * (WC i * gs (WA i) (Rn (WN i)) x * (WC j * gs (WA j) (Rn (WN j)) x))) * (DS u v * gd (DW u v) (pt (DX u v)) x) -/ ring
  --> ⊢ |DS u v * ∑ i ∈ range NW, ∑ i_1 ∈ range (i + 1), WP (PK u v) i i_1 * rexp (A i i_1) - WW u v| ≤ ↑NW * (↑NW * 1e-21)
  let l : ℝ := DL u v - 66.123456789
  have : WW u v = DS u v * ∑ t ∈ range NW, ∑ s ∈ range (t + 1), CUT (A t s) l (WP (PK u v) t s) := by
    refine congrArg (DS u v * ·) ?_; sc t ht; split_ifs with c; swap; /-> t : ℕ;  ht : t < NW;  c : ¬-((fun t => WA t * DN u v (WN t)) t / (1 + WA t * CSG (PK u v))) < ↑(DL u v) - 66.123456789  ⊢ ∑ s ∈ range (t + 1), CUT (((fun t => WA t * DN u v (WN t)) t + (fun t => WA t * DN u v (WN t)) s + WY (PK u v) t s) * WI (PK u v) t s) (↑(DL u v) - 66.123456789) (WP (PK u v) t s) = … -/ · rfl
    --> t : ℕ;  ht : t < NW
    --> c : -((fun t => WA t * DN u v (WN t)) t / (1 + WA t * CSG (PK u v))) < ↑(DL u v) - 66.123456789
    --> ⊢ 0 = ∑ s ∈ range (t + 1), CUT (A t s) l (WP (PK u v) t s)
    exact (sum_eq_zero fun s hs => if_pos ((key t ht s (mem_range.1 hs)).2.1.trans_lt c)).symm
  rw [this]; simp only [mul_sum, ← sum_sub_distrib]
  --> ⊢ |∑ x ∈ range NW, ∑ x_1 ∈ range (x + 1), (DS u v * (WP (PK u v) x x_1 * rexp (A x x_1)) - DS u v * CUT (A x x_1) l (WP (PK u v) x x_1))| ≤ ↑NW * (↑NW * 1e-21)
  refine (abs_sum (g := fun _ => NW * 0.000000000000000000001) fun t ht => (abs_sum (g := fun _ => 0.000000000000000000001) fun s hs => ?_).trans ?_).trans (by simp)
  --> t : ℕ;  ht : t < NW;  s : ℕ;  hs : s < t + 1
  --> ⊢ |DS u v * (WP (PK u v) t s * rexp (A t s)) - DS u v * CUT (A t s) l (WP (PK u v) t s)| ≤ 1e-21
  · rw [CUT]; split_ifs with c; swap; /-> c : ¬A t s < l  ⊢ |DS u v * (WP (PK u v) t s * rexp (A t s)) - DS u v * (WP (PK u v) t s * rexp (A t s))| ≤ 1e-21 -/ · norm_num
    --> c : A t s < l  ⊢ |DS u v * (WP (PK u v) t s * rexp (A t s)) - DS u v * 0| ≤ 1e-21
    rw [mul_zero, sub_zero, abs_mul, abs_mul, abs_exp]
    --> ⊢ |DS u v| * (|WP (PK u v) t s| * rexp (A t s)) ≤ 1e-21
    have a1 := (H.dl u h v k).1; have a2 := (key t ht s hs).2.2
    --> a1 : |DS u v| ≤ 2 * rexp (-↑(DL u v));  a2 : |WP (PK u v) t s| ≤ 8000000
    calc _ ≤ 2 * exp (-(DL u v : ℝ)) * (8000000 * exp l) := by gcongr
      _ = _ := by rw [mul_mul_mul_comm, ← exp_add]; congr 1; norm_num; congr 1; simp only [l]; /-> ⊢ -↑(DL u v) + (↑(DL u v) - 66.123456789) = -66.123456789 -/ ring
      _ ≤ _ := H.cut.le
  --> t : ℕ;  ht : t < NW  ⊢ ∑ i ∈ range (t + 1), 1e-21 ≤ ↑NW * 1e-21
  · rw [sum_const, card_range, nsmul_eq_mul]; gcongr; /-> ⊢ t + 1 ≤ NW -/ omega
lemma ch_H2 {u v} (h : u < NU) (k : v < NU) : ∃ w, HI (fun x => 1 * (Ru u x * Ru v x)) w ∧ |w - H2 u v| ≤ NW * (NW * 0.000000000000000000001) := by
  wlog a : v ≤ u generalizing u v
  --> this : ∀ {u v : ℕ}, u < NU → v < NU → v ≤ u → ∃ w, HI (fun x => 1 * (Ru u x * Ru v x)) w ∧ |w - H2 u v| ≤ ↑NW * (↑NW * 1e-21)
  --> a : ¬v ≤ u
  · simpa only [H2, max_comm v, min_comm v, mul_comm (Ru v _)] using this k h (by omega)
  --> a : v ≤ u
  have s0 := DW_pos H h k
  --> s0 : 0 < DW u v
  obtain ⟨w, h1, h2⟩ := ch_WW H h k
  --> w : ℝ;  h1 : HI (fun x => Wf x ^ 2 * ((ch u).v x * (ch v).v x)) w
  --> h2 : |w - WW u v| ≤ ↑NW * (↑NW * 1e-21)
  have t1 := HI.mul ⟨by have : 0 < 1 / (PA u + PA v) := s0; dec, mom_lap2 (add_pos (PA_pos H h) (PA_pos H k)) (pt (PX u)) (pt (PX v))⟩ (DS u v)
  --> t1 : HI (fun x => DS u v * (gd (1 / (PA u + PA v)) (mid (PA u) (pt (PX u)) (PA v) (pt (PX v))) x * (lap (PA u) (pt (PX u)) x * lap (PA v) (pt (PX v)) x))) (DS u v * ((PA u * PA v / (PA u + PA v)) ^ 2 * (15 - 20 * (PA u * PA v / (PA u + PA v) * dd (pt (PX u)) (pt (PX v))) + 4 * (PA u * PA v / (PA u + PA v) * dd (pt (PX u)) (pt (PX v))) ^ 2)))
  have t2 (y) : HI (fun x => Wf x * (lpu y x * ((ch u).v x * (ch v).v x))) (∑ t ∈ range NW, WG u v t * LAPM (PA y) (WTH (PK u v) t) (dd (pt (PX y)) (pt (DX u v)) + 3 / 2 * DW u v) (DUN y (WN t)) (DNT u v (WN t))) := by
    simp only [Wf, sum_mul]; refine HI.sr NW fun t ht => ?_
    --> t : ℕ;  ht : t < NW  ⊢ HI (fun x => WC t * gs (WA t) (Rn (WN t)) x * …) (WG u v t * …)
    have p1 : 0 < 1 + WA t * DW u v := by have := (H.wa t ht).1; /-> this : 0 < WA t -/ positivity
    have p2 := div_pos s0 p1
    --> p2 : 0 < DW u v / (1 + WA t * DW u v)
    refine (HI.mul ⟨by dec, mom_lap p2 (mid 1 (pt (DX u v)) (WA t * DW u v) (Rn (WN t))) (PA y) (pt (PX y))⟩ (WC t * (DS u v * gv (DW u v) (WA t) (dd (Rn (WN t)) (pt (DX u v)))))).cg (fun x => ?_) ?_
    --> x : Space
    --> ⊢ WC t * (DS u v * gv (DW u v) (WA t) (dd (Rn (WN t)) (pt (DX u v)))) * (gd (DW u v / (1 + WA t * DW u v)) (mid 1 (pt (DX u v)) (WA t * DW u v) (Rn (WN t))) x * lap (PA y) (pt (PX y)) x) = …
    · rw [ch_mul H h k, lpu]; /-> ⊢ … = WC t * gs (WA t) (Rn (WN t)) x * (lap (PA y) (pt (PX y)) x * (DS u v * gd (DW u v) (pt (DX u v)) x)) -/ linear_combination (-WC t * DS u v * lap (PA y) (pt (PX y)) x) * gd_gs s0 p1 (pt (DX u v)) (Rn (WN t)) x
    --> ⊢ WC t * (DS u v * gv (DW u v) (WA t) (dd (Rn (WN t)) (pt (DX u v)))) * (PA y * (3 - 2 * PA y * (dd (pt (PX y)) (mid 1 (pt (DX u v)) (WA t * DW u v) (Rn (WN t))) + 3 / 2 * (DW u v / (1 + WA t * DW u v))))) = WG u v t * …
    · rw [WG_eq H h k, LAPM, WTH, CSG, H.pk u h v k, ← DW_eq H, DUN, DNT, DN, ← dd_pt, ← dd_pt]
      --> ⊢ … = WC t * (DS u v * GV (DW u v) (WA t) (dd (pt (NX (WN t))) (pt (DX u v)))) * (PA y * (3 - 2 * PA y * (1 / (1 + WA t * DW u v) * … + (1 - 1 / (1 + WA t * DW u v)) * (dd (pt (PX y)) (pt (NX (WN t))) - 1 / (1 + WA t * DW u v) * dd (pt (NX (WN t))) (pt (DX u v))))))
      refine congrArg₂ _ rfl (congrArg _ (congrArg _ (congrArg _ ?_)))
      --> ⊢ dd (pt (PX y)) (mid 1 (pt (DX u v)) (WA t * DW u v) (Rn (WN t))) + 3 / 2 * (DW u v / (1 + WA t * DW u v)) = 1 / (1 + WA t * DW u v) * (dd (pt (PX y)) (pt (DX u v)) + 3 / 2 * DW u v) + (1 - 1 / (1 + WA t * DW u v)) * (dd (pt (PX y)) (pt (NX (WN t))) - 1 / (1 + WA t * DW u v) * dd (pt (NX (WN t))) (pt (DX u v)))
      simp only [dd_eq, mid_apply, Rn]; generalize WA t * DW u v = q at p1; field_simp; /-> q : ℝ;  p1 : 0 < 1 + q  ⊢ (long) -/ ring
  refine ⟨_, ((((t1.sub ((t2 u).add (t2 v))).sub (((ch_HW H h k).add (ch_HW H k h)).mul CW)).add ((HI.sb (ch u) (ch v)).mul (CW ^ 2))).add h1).cg (fun x => ?_) rfl, le_trans (le_of_eq (congrArg _ ?_)) h2⟩
  --> x : Space  ⊢ (long)
  · have : _ = DS u v * gd (1 / (PA u + PA v)) (mid (PA u) (pt (PX u)) (PA v) (pt (PX v))) x := ch_mul H h k x
    --> this : (ch u).v x * (ch v).v x = DS u v * gd (1 / (PA u + PA v)) (mid (PA u) (pt (PX u)) (PA v) (pt (PX v))) x
    --> ⊢ (long)
    rw [← mul_assoc (DS u v), ← this]; simp only [Ru, lpu]; ring
  · rw [H2, max_eq_left a, min_eq_right a, H2t, if_neg (not_lt.2 a), ch_S H h k, dd_pt, show HW v u = HW u v by simp only [HW, max_comm v, min_comm v]]
    simp only [mul_add (WG _ _ _), sum_add_distrib, MU, PR, DPU, DPV, dd_pt]; ring
theorem stageB (f : NF) : qf MP AM (fun p => SB (ec p) f) + RHO * SB f f + ∑ c ∈ range 4, bud c f f ≤ 1 / 2 * KB f f + WB w1 (wt_w1 H) f f := by
  obtain ⟨aw, tr, -, om, -, -⟩ := H.posa
  --> aw : 0 < AW;  tr : 0 < THR;  om : 0 < OM
  have lt := fun u => NGB_lt H (u := u)
  --> lt : ∀ u < NGB, u < NU
  set z := fun p => SB (ec p) f with hz
  --> ⊢ qf MP AM z + RHO * (SB f) f + ∑ c ∈ range 4, ((bud c) f) f ≤ 1 / 2 * (KB f) f + ((WB w1 ⋯) f) f
  obtain ⟨x, hx⟩ : ∃ x, lv GC z = x := ⟨_, rfl⟩
  obtain ⟨y, hy⟩ : ∃ y, lv YY z = y := ⟨_, rfl⟩
  obtain ⟨g, hg⟩ : ∃ g, lc ch NGB x = g := ⟨_, rfl⟩
  obtain ⟨Y, hY⟩ : ∃ Y, lc ec M3 y = Y := ⟨_, rfl⟩
  obtain ⟨u, hu⟩ : ∃ u, f = g + u := ⟨f - g, by abel⟩
  have ev (l) (hl : l < M3) : lv VV z l = SB (ec l) u := by
    simp only [lv, VV, mul_sub, sum_sub_distrib]; rw [lv_mul, hx, show u = f - g by rw [hu]; abel, map_sub, ← hg, B_lc']; congr 1
    --> ⊢ ∑ x ∈ range M3, z x * DLT x l = (SB (ec l)) f
    · simp [DLT, hl, z]
    --> ⊢ ∑ j ∈ range NGB, ES l j * x j = ∑ p ∈ range NGB, x p * (SB (ec l)) (ch p)
    sc v hv; rw [mul_comm, ec, B_lc, ES]; congr 1; sc w hw; /-> v : ℕ;  hv : v < NGB;  w : ℕ;  hw : w < NGB  ⊢ EC l w * DS v w = EC l w * (SB (ch w)) (ch v) -/ rw [SB_comm, ch_S H (lt _ hv) (lt _ hw)]
  let R (p) := ∑ v ∈ range NGB, x v * Ru v p
  obtain ⟨r2, i1, b1⟩ : ∃ w, HI (fun p => 1 * (R p * R p)) w ∧ w ≤ qf NGB (fun u v => H2 u v + NGB * (NW * (NW * 0.000000000000000000001)) * DLT u v) x := by
    choose! w w1 w2 using fun u hu v hv => ch_H2 H (lt u hu) (lt v hv)
    --> w : ℕ → ℕ → ℝ;  w1 : ∀ u < NGB, ∀ v < NGB, HI (fun x => 1 * (Ru u x * Ru v x)) (w u v)
    --> w2 : ∀ u < NGB, ∀ v < NGB, |w u v - H2 u v| ≤ ↑NW * (↑NW * 1e-21)
    refine ⟨_, HI.bil w1 x x, ?_⟩; generalize (NW * (NW * 0.000000000000000000001) : ℝ) = e at *
    --> e : ℝ;  w2 : ∀ u < NGB, ∀ v < NGB, |w u v - H2 u v| ≤ e
    --> ⊢ ∑ u ∈ range NGB, ∑ v ∈ range NGB, x u * w u v * x v ≤ qf NGB (fun u v => H2 u v + ↑NGB * e * DLT u v) x
    trans ∑ u ∈ range NGB, ∑ v ∈ range NGB, (x u * H2 u v * x v + e / 2 * (x u * x u + x v * x v))
    --> ⊢ … ≤ ∑ u ∈ range NGB, ∑ v ∈ range NGB, (x u * H2 u v * x v + e / 2 * (x u * x u + x v * x v))
    · refine sum_le_sum fun u hu => sum_le_sum fun v hv => ?_
      --> hu✝ : f = g + u✝;  ev : ∀ l < M3, lv VV z l = (SB (ec l)) u✝;  u : ℕ;  hu : u ∈ range NGB;  v : ℕ
      --> hv : v ∈ range NGB  ⊢ x u * w u v * x v ≤ x u * H2 u v * x v + e / 2 * (x u * x u + x v * x v)
      obtain ⟨a, b⟩ := abs_le.1 (w2 u (mem_range.1 hu) v (mem_range.1 hv))
      --> a : -e ≤ w u v - H2 u v;  b : w u v - H2 u v ≤ e
      linarith [mul_le_mul_of_nonneg_right a (sq_nonneg (x u - x v)), mul_le_mul_of_nonneg_right b (sq_nonneg (x u + x v))]
    --> ⊢ ∑ u ∈ range NGB, ∑ v ∈ range NGB, (x u * H2 u v * x v + e / 2 * (x u * x u + x v * x v)) ≤ …
    rw [qf_add, qf_mul, DLT_eq, qf_dl, qf]; simp only [sum_add_distrib, ← mul_sum, sum_const, card_range, nsmul_eq_mul, mul_left_comm (x _) (NGB : ℝ)]; /-> ⊢ ∑ x_1 ∈ range NGB, ∑ x_2 ∈ range NGB, x x_1 * H2 x_1 x_2 * x x_2 + e / 2 * (↑NGB * ∑ i ∈ range NGB, x i * x i + ↑NGB * ∑ x_1 ∈ range NGB, x x_1 * x x_1) ≤ ∑ x_1 ∈ range NGB, ∑ x_2 ∈ range NGB, x x_1 * H2 x_1 x_2 * x x_2 + ↑NGB * e * ∑ x_1 ∈ range NGB, x x_1 * x x_1 -/ linarith
  have i2 : HI (fun p => R p * Y.v p) (∑ l ∈ range M3, y l * y l - OM * SB Y u) := by
    refine (HI.bil (w := fun _ => 1) (F := Ru) (G := fun v => (ch v).v) (V := H1) (fun u hu v hv => ((ch_HW H (lt u hu) (lt v hv)).sub ((HI.sb (ch u) (ch v)).mul CW)).cg
      (fun p => by rw [Ru]; ring) (by rw [ch_S H (lt u hu) (lt v hv), H1])) x fun v => ∑ k ∈ range M3, y k * EC k v).cg (fun p => ?_) ?_
    --> p : Space
    --> ⊢ 1 * ((∑ u ∈ range NGB, x u * Ru u p) * ∑ v ∈ range NGB, (∑ k ∈ range M3, y k * EC k v) * (ch v).v p) = R p * Y.v p
    · rw [← hY]; unfold ec; /-> ⊢ … = R p * (lc (fun k => lc ch NGB (EC k)) M3 y).v p -/ rw [lc_lc, lc_v, one_mul]
    --> ⊢ ∑ u ∈ range NGB, ∑ v ∈ range NGB, x u * H1 u v * ∑ k ∈ range M3, y k * EC k v = ∑ l ∈ range M3, y l * y l - OM * (SB Y) u
    rw [← hY, B_lc, mul_sum, ← sum_sub_distrib]; simp only [mul_sum, sum_comm (s := range NGB) (t := range M3)]; sc l hl
    --> l : ℕ;  hl : l < M3
    --> ⊢ ∑ x_1 ∈ range NGB, ∑ x_2 ∈ range NGB, x x_1 * H1 x_1 x_2 * (y l * EC l x_2) = y l * y l - OM * (y l * (SB (ec l)) u)
    have : y l = ∑ v ∈ range NGB, EH l v * x v + OM * lv VV z l := by rw [← hx, ← lv_mul, ← hy, lv, lv, mul_sum, ← sum_add_distrib]; scs; rw [YY]; /-> x✝ : x✝¹ ∈ range M3  ⊢ z x✝¹ * (∑ u ∈ range NGB, EH l u * GC x✝¹ u + OM * VV x✝¹ l) = z x✝¹ * ∑ j ∈ range NGB, EH l j * GC x✝¹ j + OM * (z x✝¹ * VV x✝¹ l) -/ ring
    rw [← ev l hl]; trans y l * ∑ v ∈ range NGB, EH l v * x v
    --> ⊢ … = y l * ∑ v ∈ range NGB, EH l v * x v
    · simp only [EH, mul_sum, sum_mul]; scs; /-> x✝² : x✝³ ∈ range NGB;  x✝ : x✝¹ ∈ range NGB  ⊢ x x✝³ * H1 x✝³ x✝¹ * (y l * EC l x✝¹) = y l * (EC l x✝¹ * H1 x✝³ x✝¹ * x x✝³) -/ ring
    --> ⊢ y l * ∑ v ∈ range NGB, EH l v * x v = y l * y l - OM * (y l * lv VV z l)
    · linear_combination (-y l) * this
  have b2 : SB Y Y ≤ 1.000000002 * ∑ l ∈ range M3, y l * y l := by
    have : 0 ≤ qf M3 _ y := H.es y
    --> this : 0 ≤ qf M3 (fun k l => 1.000000002 * DLT k l - ∑ u ∈ range NGB, EC l u * ES k u) y
    rw [qf_sub, qf_mul, DLT_eq, qf_dl, sub_nonneg] at this; refine le_trans (le_of_eq ?_) this
    --> this : qf M3 (fun k l => ∑ u ∈ range NGB, EC l u * ES k u) y ≤ 1.000000002 * ∑ p ∈ range M3, y p * y p
    --> ⊢ (SB Y) Y = qf M3 (fun k l => ∑ u ∈ range NGB, EC l u * ES k u) y
    rw [← hY, B_lc2, qf]; sc k hk; sc l hl; rw [mul_comm (y k) (∑ _ ∈ _, _), mul_assoc]; congr 1
    --> k : ℕ;  hk : k < M3;  l : ℕ;  hl : l < M3  ⊢ (SB (ec k)) (ec l) = ∑ x ∈ range NGB, EC l x * ES k x
    rw [ec, ec, B_lc']; sc v hv; rw [B_lc, ES]; congr 1; sc w hw; /-> v : ℕ;  hv : v < NGB;  w : ℕ;  hw : w < NGB  ⊢ EC k w * (SB (ch w)) (ch v) = EC k w * DS v w -/ rw [SB_comm, ch_S H (lt _ hv) (lt _ hw)]
  let Ef (p) := ∑ t ∈ range NEE, ECO t * gs (EA t) (Rn (EN t)) p
  have i3 : HI (fun p => (w1 p - Ef p - (∑ a ∈ range 6, E0 a + RHO)) * (g.v p * g.v p)) (qf NGB HG x - 1 / 2 * KB g g) := by
    refine (HI.bil (w := fun p => w1 p - Ef p - (∑ a ∈ range 6, E0 a + RHO)) (F := fun v => (ch v).v) (G := fun v => (ch v).v) (V := fun u v => HG u v - 1 / 2 * KB (ch u) (ch v)) (n := NGB) (m := NGB) (fun u hu v hv => ?_) x x).cg
      (fun p => by rw [← hg, lc_v]) (by rw [← hg, B_lc2, qf]; simp only [mul_sum, ← sum_sub_distrib]; scs; /-> x✝³ : ℕ;  x✝² : x✝³ ∈ range NGB;  x✝¹ : ℕ;  x✝ : x✝¹ ∈ range NGB  ⊢ x x✝³ * (HG x✝³ x✝¹ - 1 / 2 * (KB (ch x✝³)) (ch x✝¹)) * x x✝¹ = x x✝³ * HG x✝³ x✝¹ * x x✝¹ - 1 / 2 * ((KB (ch x✝³)) (ch x✝¹) * (x x✝³ * x x✝¹)) -/ ring)
    --> hu✝ : f = g + u✝;  ev : ∀ l < M3, lv VV z l = (SB (ec l)) u✝
    --> i2 : HI (fun p => R p * Y.v p) (∑ l ∈ range M3, y l * y l - OM * (SB Y) u✝);  u : ℕ;  hu : u < NGB
    --> v : ℕ;  hv : v < NGB
    --> ⊢ HI (fun x => (w1 x - Ef x - (∑ a ∈ range 6, E0 a + RHO)) * ((ch u).v x * (ch v).v x)) (HG u v - 1 / 2 * (KB (ch u)) (ch v))
    suffices ∀ u < NU, ∀ v < NU, v ≤ u → HI (fun p => (w1 p - Ef p - (∑ a ∈ range 6, E0 a + RHO)) * ((ch u).v p * (ch v).v p)) (HG u v - 1 / 2 * KB (ch u) (ch v)) by
      --> this : ∀ u < NU, ∀ v < NU, v ≤ u → HI (fun p => (w1 p - Ef p - (∑ a ∈ range 6, E0 a + RHO)) * ((ch u).v p * (ch v).v p)) (HG u v - 1 / 2 * (KB (ch u)) (ch v))
      rcases le_total v u with a | a
      --> a : v ≤ u
      · exact this u (lt u hu) v (lt v hv) a
      --> a : u ≤ v
      · exact (this v (lt v hv) u (lt u hu) a).cg (fun _ => by ring) (by rw [KB_comm, HG, HG, max_comm, min_comm])
    intro u h v k a
    --> hu✝ : f = g + u✝¹;  ev : ∀ l < M3, lv VV z l = (SB (ec l)) u✝¹
    --> i2 : HI (fun p => R p * Y.v p) (∑ l ∈ range M3, y l * y l - OM * (SB Y) u✝¹);  hu : u✝ < NGB
    --> hv : v✝ < NGB;  h : u < NU;  k : v < NU;  a : v ≤ u
    have ee : DS u v * ∑ t ∈ range NEE, EGP (PK u v) t * exp (EGM (PK u v) t * DNT u v (EN t)) = ∑ t ∈ range NEE, ECO t * (DS u v * GV (DW u v) (EA t) (DN u v (EN t))) := by
      rw [mul_sum]; scs; rw [EGP, EGM, CSG, H.pk u h v k, ← DW_eq H, GV, DNT, neg_mul]; /-> x✝ : x✝¹ ∈ range NEE  ⊢ DS u v * (ECO x✝¹ / P32 (1 + EA x✝¹ * DW u v) * rexp (-(EA x✝¹ / (1 + EA x✝¹ * DW u v) * DN u v (EN x✝¹)))) = ECO x✝¹ * (DS u v * (rexp (-(EA x✝¹ / (1 + EA x✝¹ * DW u v) * DN u v (EN x✝¹))) / P32 (1 + EA x✝¹ * DW u v))) -/ ring
    refine ((((ch_V H h k).add (HI.sr 6 fun a _ => (ch_G H h k (LA5 H a 0) a).mul (LW 5 a 0))).sub (HI.sr NEE fun t ht => (ch_G H h k (H.ea t ht).1 (EN t)).mul (ECO t))).sub
      ((HI.sb (ch u) (ch v)).mul (ENUC / 12 + (∑ a ∈ range 6, E0 a + RHO)))).cg (fun p => ?_) (by rw [HG, max_eq_left a, min_eq_right a, HGt, if_neg (not_lt.2 a), ee, ch_K H h k, ch_S H h k]; ring)
    --> p : Space
    --> ⊢ wN p * ((ch u).v p * (ch v).v p) + ∑ i ∈ range 6, LW 5 i 0 * (gs (LA 5 i 0) (Rn i) p * ((ch u).v p * (ch v).v p)) - ∑ i ∈ range NEE, ECO i * (gs (EA i) (Rn (EN i)) p * ((ch u).v p * (ch v).v p)) - (ENUC / 12 + (∑ a ∈ range 6, E0 a + RHO)) * ((ch u).v p * (ch v).v p) = …
    generalize (ch u).v p * (ch v).v p = q; simp only [w1, Ef, ← mul_assoc, ← sum_mul]; /-> q : ℝ  ⊢ wN p * q + (∑ i ∈ range 6, LW 5 i 0 * gs (LA 5 i 0) (Rn i) p) * q - (∑ i ∈ range NEE, ECO i * gs (EA i) (Rn (EN i)) p) * q - … * q = (wN p + (-(ENUC / 12) + ∑ a ∈ range 6, LW 5 a 0 * gs (LA 5 a 0) (Rn a) p) - ∑ t ∈ range NEE, ECO t * gs (EA t) (Rn (EN t)) p - (∑ a ∈ range 6, E0 a + RHO)) * q -/ ring
  have i4 : HI (fun p => (R p + (Wf p + CW) * g.v p) * u.v p) (KB g u / 2) := (HI.sr NGB fun v hv => (ch_T H (lt v hv) u).mul (x v)).cg
    (fun p => by rw [← hg, lc_v, mul_sum, ← sum_add_distrib, sum_mul]; scs; rw [Ru]; ring) (by rw [← hg, B_lc, sum_div]; scs; /-> x✝¹ : ℕ;  x✝ : x✝¹ ∈ range NGB  ⊢ x x✝¹ * ((KB (ch x✝¹)) u / 2) = x x✝¹ * (KB (ch x✝¹)) u / 2 -/ ring)
  have i5 := HI.sr NW fun t ht => (HI.of (F := fun p => gs (WA t) (Rn (WN t)) p * u.v p ^ 2) (by have := (H.wa t ht).1; dec)).mul (WC t + WK t)
  --> i5 : HI (fun x => ∑ i ∈ range NW, (WC i + WK i) * (gs (WA i) (Rn (WN i)) x * u.v x ^ 2)) (∑ i ∈ range NW, (WC i + WK i) * ∫ (x : Space), gs (WA i) (Rn (WN i)) x * u.v x ^ 2)
  have i6 := HI.sr 6 fun a _ => (HI.of (wt_sing (n := 2) (by omega) (Rn a) _ ((NG (HA a) (Rn a)).mul u).dec_v.sq)).mul (HT a / 8)
  --> i6 : HI (fun x => ∑ i ∈ range 6, HT i / 8 * ((fun x => 1 / ‖x - Rn i‖ ^ 2) x * ((NG (HA i) (Rn i)).mul u).v x ^ 2)) (∑ i ∈ range 6, HT i / 8 * ∫ (x : Space), (fun x => 1 / ‖x - Rn i‖ ^ 2) x * ((NG (HA i) (Rn i)).mul u).v x ^ 2)
  have I := (((((i3.sub ((HI.sb u u).mul (CW + ∑ a ∈ range 6, K0 a + OM))).sub i5).sub i6).add ((HI.sb Y u).mul 2)).sub (((i1.sub (i2.mul 2)).add (HI.sb Y Y)).mul (1 / OM))).le
    (((HI.of (wt_w1 H (fun p => f.v p * f.v p) (by dec))).sub ((HI.sb f f).mul RHO)).add (i4.mul 2)) (by
      filter_upwards [(Set.countable_range Rn).ae_notMem volume] with p hp
      --> p : Space;  hp : p ∉ Set.range Rn  ⊢ (long)
      have n := sum_le_sum (s := range 6) fun a ha => nuc_ok H (mem_range.1 ha) (r := ‖p - Rn a‖) (norm_pos_iff.2 (sub_ne_zero.2 fun e => hp ⟨a, e.symm⟩)) (g.v p) (u.v p)
      --> n : ∑ i ∈ range 6, (NZ i * (1 / ‖p - Rn i‖) - LV 1 i (‖p - Rn i‖ * ‖p - Rn i‖) - LV 5 i (‖p - Rn i‖ * ‖p - Rn i‖) - W0 i) * (2 * g.v p * u.v p + u.v p ^ 2) ≤ ∑ i ∈ range 6, ((E0 i + LV 3 i (‖p - Rn i‖ * ‖p - Rn i‖)) * g.v p ^ 2 + (K0 i + LV 2 i (‖p - Rn i‖ * ‖p - Rn i‖) + LV 4 i (‖p - Rn i‖ * ‖p - Rn i‖) / (‖p - Rn i‖ * ‖p - Rn i‖)) * u.v p ^ 2)
      --> ⊢ (long)
      have s (n) (N : ℕ → ℕ) (c e : ℕ → ℝ) (h : ∀ t < n, N t < 6) : ∑ a ∈ range 6, ∑ t ∈ range n, (if N t = a then c t * exp (-(e t * (‖p - Rn a‖ * ‖p - Rn a‖))) else 0) = ∑ t ∈ range n, c t * gs (e t) (Rn (N t)) p := by
        rw [sum_comm]; sc t ht; /-> t : ℕ;  ht : t < n  ⊢ (∑ x ∈ range 6, if N t = x then c t * rexp (-(e t * (‖p - Rn x‖ * ‖p - Rn x‖))) else 0) = c t * gs (e t) (Rn (N t)) p -/ rw [sum_ite_eq, if_pos (mem_range.2 (h t ht)), gs, dd_norm, pow_two]
      have s1 : ∑ a ∈ range 6, LV 1 a (‖p - Rn a‖ * ‖p - Rn a‖) = Wf p := s NW WN WC WA fun t h => (H.wa t h).2.1
      have s2 : ∑ a ∈ range 6, LV 2 a (‖p - Rn a‖ * ‖p - Rn a‖) = _ := s NW WN WK WA fun t h => (H.wa t h).2.1
      --> s2 : ∑ a ∈ range 6, LV 2 a (‖p - Rn a‖ * ‖p - Rn a‖) = ∑ t ∈ range NW, WK t * gs (WA t) (Rn (WN t)) p
      --> ⊢ (long)
      have s3 : ∑ a ∈ range 6, LV 3 a (‖p - Rn a‖ * ‖p - Rn a‖) = Ef p := s NEE EN ECO EA fun t h => (H.ea t h).2
      have s4 : ∑ a ∈ range 6, LV 4 a (‖p - Rn a‖ * ‖p - Rn a‖) / (‖p - Rn a‖ * ‖p - Rn a‖) * u.v p ^ 2 = ∑ a ∈ range 6, HT a / 8 * (1 / ‖p - Rn a‖ ^ 2 * ((NG (HA a) (Rn a)).mul u).v p ^ 2) := by
        sc a ha; rw [LV4, NF.mul_v, NG_v (H.ha a ha).1, gs, dd_norm, mul_pow, ← exp_nat_mul]; /-> a : ℕ;  ha : a < 6  ⊢ HT a / 8 * rexp (-(2 * HA a * (‖p - Rn a‖ * ‖p - Rn a‖))) / (‖p - Rn a‖ * ‖p - Rn a‖) * u.v p ^ 2 = HT a / 8 * (1 / ‖p - Rn a‖ ^ 2 * (rexp (↑2 * -(HA a * ‖p - Rn a‖ ^ 2)) * u.v p ^ 2)) -/ ring_nf
      have s5 (a) : LV 5 a (‖p - Rn a‖ * ‖p - Rn a‖) = LW 5 a 0 * gs (LA 5 a 0) (Rn a) p := by rw [LV_one (by omega), gs, dd_norm, pow_two]
      rw [sum_add_distrib] at n; simp only [← sum_mul] at n; simp only [sum_add_distrib, sum_sub_distrib, s1, s2, s3, s5] at n; rw [← s4, ← sum_mul]
      --> n : (∑ x ∈ range 6, NZ x * (1 / ‖p - Rn x‖) - Wf p - ∑ x ∈ range 6, LW 5 x 0 * gs (LA 5 x 0) (Rn x) p - ∑ x ∈ range 6, W0 x) * (2 * g.v p * u.v p + u.v p ^ 2) ≤ (∑ x ∈ range 6, E0 x + Ef p) * g.v p ^ 2 + (∑ x ∈ range 6, K0 x + ∑ t ∈ range NW, WK t * gs (WA t) (Rn (WN t)) p + ∑ x ∈ range 6, LV 4 x (‖p - Rn x‖ * ‖p - Rn x‖) / (‖p - Rn x‖ * ‖p - Rn x‖)) * u.v p ^ 2
      --> ⊢ (long)
      rw [show ∑ t ∈ range NW, (WC t + WK t) * (gs (WA t) (Rn (WN t)) p * u.v p ^ 2) = (Wf p + ∑ t ∈ range NW, WK t * gs (WA t) (Rn (WN t)) p) * u.v p ^ 2 by rw [Wf, ← sum_add_distrib, sum_mul]; scs; /-> x✝¹ : ℕ;  x✝ : x✝¹ ∈ range NW  ⊢ (WC x✝¹ + WK x✝¹) * (gs (WA x✝¹) (Rn (WN x✝¹)) p * u.v p ^ 2) = (WC x✝¹ * gs (WA x✝¹) (Rn (WN x✝¹)) p + WK x✝¹ * gs (WA x✝¹) (Rn (WN x✝¹)) p) * u.v p ^ 2 -/ ring]
      rw [show f.v p = g.v p + u.v p by rw [hu]; rfl, w1, wN_eq, CW]
      linarith [am om (R p - Y.v p) (u.v p)])
  have b3 : ∑ t ∈ range NW, (WC t + WK t) * (∫ p, gs (WA t) (Rn (WN t)) p * u.v p ^ 2) + ∑ a ∈ range 6, HT a / 8 * (∫ p, 1 / ‖p - Rn a‖ ^ 2 * ((NG (HA a) (Rn a)).mul u).v p ^ 2) + ∑ c ∈ range 4, THR / 2 * KC c u u + 0 ≤
      ∑ c ∈ range NA, (SV c * (∫ x, ga c x * u.v x ^ 2) + SK c / 2 * ∫ x, ga c x * gr u x) := by
    have im {a} (h : 0 < a) (A) : KB ((NG a A).mul u) ((NG a A).mul u) ≤ (∫ x, gs (2 * a) A x * gr u x) + 6 * a * ∫ x, gs (2 * a) A x * u.v x ^ 2 := by
      rw [← integral_const_mul, ← integral_add (by dec) (by dec)]; /-> ⊢ … ≤ ∫ (a_1 : Space), gs (2 * a) A a_1 * gr u a_1 + 6 * a * (gs (2 * a) A a_1 * u.v a_1 ^ 2) -/ exact (ims h A u).trans (le_of_eq (by congr 1; ext; /-> ⊢ gs (2 * a) A x✝ * (gr u x✝ + 6 * a * u.v x✝ ^ 2) = gs (2 * a) A x✝ * gr u x✝ + 6 * a * (gs (2 * a) A x✝ * u.v x✝ ^ 2) -/ ring))
    clear * - H im aw tr
    rw [NA, sum_range_add, sum_range_add, sum_range_add]; unfold ga SX
    refine add_le_add (add_le_add (add_le_add (sum_le_sum fun c h => ?_) (sum_le_sum fun c h => ?_)) (sum_le_sum fun c h => ?_)) (sum_nonneg fun c h => ?_) <;> rw [mem_range] at h <;>
      simp (disch := omega) only [SV, SK, SA, if_pos, if_neg, Nat.add_sub_cancel_left]
    --> c : ℕ;  h : c < NW
    --> ⊢ (WC c + WK c) * ∫ (p : Space), gs (WA c) (Rn (WN c)) p * u.v p ^ 2 ≤ ((WC c + WK c) * ∫ (x : Space), gs (WA c) (pt fun k => NX (WN c) k) x * u.v x ^ 2) + 0 / 2 * ∫ (x : Space), gs (WA c) (pt fun k => NX (WN c) k) x * gr u x
    · simp
    --> c : ℕ;  h : c < 6
    --> ⊢ HT c / 8 * ∫ (p : Space), 1 / ‖p - Rn c‖ ^ 2 * ((NG (HA c) (Rn c)).mul u).v p ^ 2 ≤ (3 * HA c * HT c * ∫ (x : Space), gs (2 * HA c) (pt fun k => NX c k) x * u.v x ^ 2) + HT c / 2 * ∫ (x : Space), gs (2 * HA c) (pt fun k => NX c k) x * gr u x
    · linarith [mul_le_mul_of_nonneg_left (hardy (Rn c) ((NG (HA c) (Rn c)).mul u)) (H.ha c h).2.le, mul_le_mul_of_nonneg_left (im (H.ha c h).1 (Rn c)) (H.ha c h).2.le]
    --> c : ℕ;  h : c < 4
    --> ⊢ THR / 2 * ((KC c) u) u ≤ (3 * AW * THR * ∫ (x : Space), gs (2 * AW) (pt fun k => NX c k) x * u.v x ^ 2) + THR / 2 * ∫ (x : Space), gs (2 * AW) (pt fun k => NX c k) x * gr u x
    · linarith [mul_le_mul_of_nonneg_left (show KC c u u ≤ _ from im aw (Rn c)) tr.le]
    --> c : ℕ;  h : c < NA0
    --> ⊢ 0 ≤ (0 * ∫ (x : Space), gs (SA0 (NW + 6 + 4 + c)) (pt fun k => SX0 (NW + 6 + 4 + c) k) x * u.v x ^ 2) + 0 / 2 * ∫ (x : Space), gs (SA0 (NW + 6 + 4 + c)) (pt fun k => SX0 (NW + 6 + 4 + c) k) x * gr u x
    · simp
  have b4 := rough H u
  --> b4 : (CW + ∑ a ∈ range 6, K0 a + OM) * (SB u) u + ∑ c ∈ range NA, ((SV c * ∫ (x : Space), ga c x * u.v x ^ 2) + SK c / 2 * ∫ (x : Space), ga c x * gr u x) ≤ 1 / 2 * (KB u) u + ∑ j ∈ range KE, PEN j * (∑ k ∈ range M3, EP j k * (SB (ec k)) u) ^ 2
  have kl (c) {u v} (h : u < NGB) (k : v < NGB) : KC c (ch u) (ch v) = KL c u v := by
    have w {u} (h : u < NU) : wm (NG AW (Rn c)) (ch u) = WF c u • NG (AW + PA u) (pt (WX c u)) := by
      have p := add_pos aw (PA_pos H h)
      --> p : 0 < AW + PA u
      ext x; change (NG AW (Rn c)).v x * (ch u).v x = _; rw [ch_v H h, NF.smul_v, NG_v aw, NG_v p, mul_left_comm, gs_mul p, dd_pt, ← mul_assoc]; rfl
    rw [KC, LinearMap.compl₁₂_apply, w (lt _ h), w (lt _ k)]
    --> ⊢ (KB (WF c u • NG (AW + PA u) (pt (WX c u)))) (WF c v • NG (AW + PA v) (pt (WX c v))) = KL c u v
    simp only [map_smul, LinearMap.smul_apply, smul_eq_mul, KB_gs H (add_pos aw (PA_pos H (lt _ h))) (add_pos aw (PA_pos H (lt _ k))), dd_pt, KL]; /-> ⊢ WF c v * (WF c u * KK (AW + PA u) (AW + PA v) (D3 (WX c v 0 - WX c u 0) (WX c v 1 - WX c u 1) (WX c v 2 - WX c u 2))) = WF c u * WF c v * KK (AW + PA u) (AW + PA v) (D3 (WX c v 0 - WX c u 0) (WX c v 1 - WX c u 1) (WX c v 2 - WX c u 2)) -/ ring
  have b5 : ∑ c ∈ range 4, bud c f f ≤ ∑ c ∈ range 4, (THR / 2 * KC c u u + BET * (qf NGB (KL c) x - qf M3 (fun k l => ∑ a ∈ range NL, GLC c k a * KLG c l a) z) + qf M3 (fun k l => ∑ r ∈ range NZR, TL c k r * TL c l r) z) := sum_le_sum fun c hc => by
    --> c : ℕ;  hc : c ∈ range 4
    --> ⊢ ((bud c) f) f ≤ THR / 2 * ((KC c) u) u + BET * (qf NGB (KL c) x - qf M3 (fun k l => ∑ a ∈ range NL, GLC c k a * KLG c l a) z) + qf M3 (fun k l => ∑ r ∈ range NZR, TL c k r * TL c l r) z
    have bl := H.bl c (mem_range.1 hc)
    --> bl : ∀ a < NL, BL c a < NGB
    have el (r) : ell c r f = lv (TL c) z r := by simp [ell, lv, z, mul_comm]
    have eg : gl c f = lc (fun a => ch (BL c a)) NL (lv (GLC c) z) := by
      rw [gl_eq]; unfold zet; rw [lc_lc]; congr 1; ext a; simp only [el, mul_comm (lv _ _ _)]; /-> a : ℕ  ⊢ ∑ x ∈ range NZR, TZ c x a * lv (TL c) z x = lv (GLC c) z a -/ exact (lv_mul _ _ _ _).symm
    have e1 : qf NGB (KL c) x = KC c g g := by rw [← hg, B_lc2, qf]; sc u hu; sc v hv; rw [kl c hu hv]; ring
    have e2 : qf M3 (fun k l => ∑ a ∈ range NL, GLC c k a * KLG c l a) z = KC c (gl c f) ((2:ℝ) • g - gl c f) := by
      rw [lv_dot]; nth_rw 1 [eg]; rw [B_lc]; sc a ha; congr 1
      --> a : ℕ;  ha : a < NL  ⊢ lv (KLG c) z a = ((KC c) (ch (BL c a))) (2 • g - (gl c) f)
      rw [lv]; simp only [KLG, mul_sub, sum_sub_distrib, mul_left_comm _ (2:ℝ)]; rw [← mul_sum, lv_mul, lv_mul, hx, map_sub, map_smul, ← hg, eg, B_lc', B_lc', smul_eq_mul]
      --> ⊢ 2 * ∑ j ∈ range NGB, KL c (BL c a) j * x j - ∑ j ∈ range NL, KL c (BL c a) (BL c j) * lv (GLC c) z j = 2 * ∑ p ∈ range NGB, x p * ((KC c) (ch (BL c a))) (ch p) - ∑ p ∈ range NL, lv (GLC c) z p * ((KC c) (ch (BL c a))) (ch (BL c p))
      refine congrArg₂ _ (congrArg _ ?_) ?_ <;> sc v hv
      --> v : ℕ;  hv : v < NGB  ⊢ KL c (BL c a) v * x v = x v * ((KC c) (ch (BL c a))) (ch v)
      · rw [kl c (bl a ha) hv, mul_comm]
      --> v : ℕ;  hv : v < NL
      --> ⊢ KL c (BL c a) (BL c v) * lv (GLC c) z v = lv (GLC c) z v * ((KC c) (ch (BL c a))) (ch (BL c v))
      · rw [kl c (bl a ha) (bl v hv), mul_comm]
    rw [bud_eq, e1, e2, lv_dot]; simp only [el]; refine add_le_add ?_ le_rfl
    --> ⊢ ALP * ((KC c) (f - (gl c) f)) (f - (gl c) f) ≤ THR / 2 * ((KC c) u) u + BET * (((KC c) g) g - ((KC c) ((gl c) f)) (2 • g - (gl c) f))
    obtain ⟨d, hd⟩ : ∃ d, gl c f = g - d := ⟨g - gl c f, by abel⟩
    have cm (a b) : KC c a b = KC c b a := KB_comm _ _
    have n1 : 0 ≤ KC c ((THR / 2 - ALP) • u - ALP • d) ((THR / 2 - ALP) • u - ALP • d) := KB_nn _
    have n2 : 0 ≤ KC c d d := KB_nn _
    rw [hd, show f - (g - d) = u + d by rw [hu]; /-> ⊢ g + u - (g - d) = u + d -/ abel]
    --> ⊢ ALP * ((KC c) (u + d)) (u + d) ≤ THR / 2 * ((KC c) u) u + BET * (((KC c) g) g - ((KC c) (g - d)) (2 • g - (g - d)))
    simp only [map_add, map_sub, map_smul, LinearMap.add_apply, LinearMap.sub_apply, LinearMap.smul_apply, smul_eq_mul, cm d u, cm d g] at n1 ⊢
    --> n1 : 0 ≤ (THR / 2 - ALP) * ((THR / 2 - ALP) * ((KC c) u) u - ALP * ((KC c) u) d) - ALP * ((THR / 2 - ALP) * ((KC c) u) d - ALP * ((KC c) d) d)
    --> ⊢ ALP * (((KC c) u) u + ((KC c) u) d + (((KC c) u) d + ((KC c) d) d)) ≤ THR / 2 * ((KC c) u) u + BET * (((KC c) g) g - (2 * (((KC c) g) g - ((KC c) g) d) - (((KC c) g) g - ((KC c) g) d - (((KC c) g) d - ((KC c) d) d))))
    exact le_of_mul_le_mul_left (by linarith [mul_le_mul_of_nonneg_right H.ab.2.2.le n2]) (sub_pos.2 H.ab.2.1)
  rw [sum_add_distrib, sum_add_distrib, ← mul_sum _ _ BET, sum_sub_distrib] at b5
  --> b5 : ∑ c ∈ range 4, ((bud c) f) f ≤ ∑ x ∈ range 4, THR / 2 * ((KC x) u) u + BET * (∑ x_1 ∈ range 4, qf NGB (KL x_1) x - ∑ x ∈ range 4, qf M3 (fun k l => ∑ a ∈ range NL, GLC x k a * KLG x l a) z) + ∑ x ∈ range 4, qf M3 (fun k l => ∑ r ∈ range NZR, TL x k r * TL x l r) z
  have P : 0 ≤ qf M3 _ z := H.sb z
  --> P : 0 ≤ qf M3 (fun k l => ∑ u ∈ range NGB, GC k u * HMG l u + (2 - 1.000000002) / OM * ∑ j ∈ range M3, YY k j * YY l j - ∑ j ∈ range KE, PV k j * PW l j + BET * ∑ c ∈ range 4, ∑ a ∈ range NL, GLC c k a * KLG c l a - ∑ c ∈ range 4, ∑ r ∈ range NZR, TL c k r * TL c l r - if k < MP ∧ l < MP then AM k l else 0) z
  rw [qf_sub, qf_sub, qf_add, qf_sub, qf_add, qf_mul, qf_mul, qf_sum (range 4), qf_sum (range 4), lv_dot, lv_dot, lv_dot, hx, hy] at P
  --> P : 0 ≤ ∑ i ∈ range NGB, x i * lv HMG z i + (2 - 1.000000002) / OM * ∑ i ∈ range M3, y i * y i - ∑ i ∈ range KE, lv PV z i * lv PW z i + BET * ∑ i ∈ range 4, qf M3 (fun k l => ∑ a ∈ range NL, GLC i k a * KLG i l a) z - ∑ i ∈ range 4, qf M3 (fun k l => ∑ r ∈ range NZR, TL i k r * TL i l r) z - qf M3 (fun k l => …) z
  have p1 : ∑ v ∈ range NGB, x v * lv HMG z v = qf NGB (fun u v => HG u v - 1 / OM * (H2 u v + NGB * (NW * (NW * 0.000000000000000000001)) * DLT u v) - BET * ∑ c ∈ range 4, KL c u v) x := by
    rw [qf]; sc v hv; rw [lv]; simp only [HMG]; rw [lv_mul, hx, mul_sum]; scs; rw [HM]; /-> v : ℕ;  hv : v < NGB;  x✝¹ : ℕ;  x✝ : x✝¹ ∈ range NGB  ⊢ x v * ((HG v x✝¹ - 1 / OM * (H2 v x✝¹ + ↑NGB * (↑NW * (↑NW * 1e-21)) * DLT v x✝¹) - BET * ∑ c ∈ range 4, KL c v x✝¹) * x x✝¹) = x v * (HG v x✝¹ - 1 / OM * (H2 v x✝¹ + ↑NGB * (↑NW * (↑NW * 1e-21)) * DLT v x✝¹) - BET * ∑ c ∈ range 4, KL c v x✝¹) * x x✝¹ -/ ring
  rw [qf_sub, qf_sub, qf_mul, qf_mul, qf_sum] at p1
  --> p1 : ∑ v ∈ range NGB, x v * lv HMG z v = qf NGB HG x - 1 / OM * qf NGB (fun u v => H2 u v + …) x - BET * ∑ i ∈ range 4, qf NGB (KL i) x
  have p2 : ∑ j ∈ range KE, lv PV z j * lv PW z j = ∑ j ∈ range KE, PEN j * (∑ k ∈ range M3, EP j k * SB (ec k) u) ^ 2 := by
    sc j hj; rw [show lv PW z j = PEN j * lv PV z j by simp only [lv, PW, mul_sum, mul_left_comm], mul_left_comm]; refine congrArg _ ?_; rw [← pow_two, lv]; simp only [PV]; rw [lv_mul]; congr 1; sc l hl; /-> j : ℕ;  hj : j < KE;  l : ℕ;  hl : l < M3  ⊢ EP j l * lv VV z l = EP j l * (SB (ec l)) u -/ rw [ev l hl]
  have p3 : qf M3 (fun k l => if k < MP ∧ l < MP then AM k l else 0) z = qf MP AM z := by
    have le : MP ≤ M3 := Nat.le_add_right _ _
    rw [qf, qf, sum_cut le fun p h _ => by simp [not_lt.2 h]]; sc k hk; rw [sum_cut le fun p h _ => by simp [not_lt.2 h]]; sc l hl; /-> k : ℕ;  hk : k < MP;  l : ℕ;  hl : l < MP  ⊢ (z k * if k < MP ∧ l < MP then AM k l else 0) * z l = z k * AM k l * z l -/ rw [if_pos ⟨hk, hl⟩]
  rw [p1, p2, p3] at P
  --> P : 0 ≤ qf NGB HG x - 1 / OM * qf NGB (fun u v => H2 u v + ↑NGB * (↑NW * (↑NW * 1e-21)) * DLT u v) x - BET * ∑ i ∈ range 4, qf NGB (KL i) x + … - ∑ j ∈ range KE, PEN j * (∑ k ∈ range M3, EP j k * (SB (ec k)) u) ^ 2 + … - … - qf MP AM z
  have oi := (one_div_pos.2 om).le
  --> oi : 0 ≤ 1 / OM
  have c1 : 1 / OM * (OM * SB Y u) = SB Y u := by field_simp
  rw [div_eq_mul_one_div (2 - _)] at P; rw [WB_eq]
  --> P : 0 ≤ … + (2 - 1.000000002) * (1 / OM) * ∑ i ∈ range M3, y i * y i - … + … - … - qf MP AM z
  --> ⊢ … ≤ 1 / 2 * (KB f) f + ∫ (x : Space), w1 x * (f.v x * f.v x)
  have kf : KB f f = KB g g + 2 * KB g u + KB u u := by rw [hu]; simp only [map_add, LinearMap.add_apply, KB_comm u g]; /-> ⊢ (KB g) g + (KB g) u + ((KB g) u + (KB u) u) = (KB g) g + 2 * (KB g) u + (KB u) u -/ ring
  clear * - kf c1 oi b1 b2 b3 b4 b5 P I
  generalize 1 / OM = o at *
  --> o : ℝ
  --> P : 0 ≤ qf NGB HG x - o * … - … + (2 - 1.000000002) * o * ∑ i ∈ range M3, y i * y i - … + … - … - qf MP AM z
  --> oi : 0 ≤ o;  c1 : o * (OM * (SB Y) u) = (SB Y) u
  linarith [mul_le_mul_of_nonneg_left b1 oi, mul_le_mul_of_nonneg_left b2 oi]
lemma ec_eo {p} (h : p < MP) : ec p = eo p := by
  have this (u a) : (if INC u a = 0 then 0 else TT p a * INC u a) = TT p a * INC u a := by split_ifs with k <;> simp [k]
  simp only [ec, eo, lc, EC, if_pos h, this, sum_smul]; rw [sum_comm]; sc a ha
  --> a : ℕ;  ha : a < MP  ⊢ ∑ x ∈ range NGB, (TT p a * ↑(INC x a)) • ch x = TT p a • cra a
  simp only [mul_smul, ← smul_sum, INC, Nat.cast_sum, sum_smul, cra]; rw [sum_comm]; congr 1; sc t ht
  --> t : ℕ;  ht : t < RN a  ⊢ ∑ x ∈ range NGB, ↑(if RO a + t = x then 1 else 0) • ch x = ch (RO a + t)
  have := H.ro a ha; /-> this : RO a + RN a ≤ NGB -/ simp [show RO a + t < NGB by omega]
end
end

section
open MeasureTheory Finset Real Filter Topology Numerics
noncomputable section

def Fs (s : ℕ) (F : ℕ → ℕ → ℝ) (p q : ℕ) : ℝ := 1 / 2 * F p q + SG s / 2 * F q p
def yv (k : ℕ) (F : ℕ → ℕ → ℝ) : ℝ := if k < NZ1 then ∑ p ∈ range NQ, ZZ (k / KZ) (k % KZ) p * F (k / KZ) (6 + p) else
  if k < NZ2 then ∑ p ∈ range (ZN (k - NZ1)), ∑ q ∈ range (ZN (k - NZ1)), ZE (k - NZ1) p q * F p q else F ((k - NZ2) / 6) ((k - NZ2) % 6)
def Ws (s : ℕ) (F : ℕ → ℕ → ℝ) : ℝ := ∑ k ∈ range NZ2, SC s k * yv k F ^ 2 + ∑ k ∈ range 36, ∑ l ∈ range 36, VO s k l * (F (l / 6) (l % 6) * F (k / 6) (k % 6)) +
  2 * ∑ k ∈ range 36, ∑ p ∈ range MP, ∑ q ∈ range MP, (if p < 6 ∧ q < 6 then 0 else UF s k p q) * (F p q * F (k / 6) (k % 6))
section
variable (M : ℕ) (ψ : Vec)
def Gm (i j p q : ℕ) : ℝ := E2 M ψ fun F => F p q * F i j
lemma Gm_sw (i j p q) : Gm M ψ i j p q = Gm M ψ j i q p := by rw [Gm, ← E2_swap]; /-> ⊢ (E2 M ψ fun F => (fun p q => -F q p) p q * (fun p q => -F q p) i j) = Gm M ψ j i q p -/ simp [Gm]
lemma Gm_tr (i j p q) : Gm M ψ i j p q = Gm M ψ p q i j := by simp [Gm, mul_comm]
lemma E2_sym {f g : (ℕ → ℕ → ℝ) → ℝ} (h : ∀ F, f F + f (fun p q => - F q p) = g F + g fun p q => - F q p) : E2 M ψ f = E2 M ψ g := by
  have := congrArg (E2 M ψ) (funext h); rw [E2_add, E2_add, E2_swap, E2_swap] at this; /-> this : E2 M ψ f + E2 M ψ f = E2 M ψ g + E2 M ψ g -/ linarith
lemma Gm_s (s i j p q) : E2 M ψ (fun F => Fs s F p q * Fs s F i j) = (Gm M ψ i j p q + SG s * Gm M ψ j i p q) / 2 := by
  rw [Gm, Gm, ← E2_mul, ← E2_add, div_eq_inv_mul, ← E2_mul]; apply E2_sym; intro F; simp only [Fs, SG]; /-> F : ℕ → ℕ → ℝ  ⊢ (1 / 2 * F p q + (if s = 0 then 1 else -1) / 2 * F q p) * (1 / 2 * F i j + (if s = 0 then 1 else -1) / 2 * F j i) + (1 / 2 * -F q p + (if s = 0 then 1 else -1) / 2 * -F p q) * (1 / 2 * -F j i + (if s = 0 then 1 else -1) / 2 * -F i j) = 2⁻¹ * (F p q * F i j + (if s = 0 then 1 else -1) * (F p q * F j i)) + 2⁻¹ * (-F q p * -F j i + (if s = 0 then 1 else -1) * (-F q p * -F i j)) -/ split_ifs <;> ring
lemma step1 (H : Facts) : E2 M ψ (fun F => ∑ s ∈ range 2, ∑ k ∈ range NZ2, SC s k * yv k (Fs s F) ^ 2) =
    ∑ a ∈ range 6, (∑ k ∈ range KT, 2 * E2 M ψ (fun F => (∑ p ∈ range NQ, ZZ a k p * F a (6 + p)) ^ 2) + ∑ k ∈ range KS, 1 / 2 * E2 M ψ fun F => (∑ p ∈ range NQ, ZZ a (KT + k) p * (F a (6 + p) + F (6 + p) a)) ^ 2)
    + (∑ k ∈ range NZA, E2 M ψ (fun F => (∑ p ∈ range 10, ∑ q ∈ range 10, ZA k p q * F (4 + p) (4 + q)) ^ 2)
    + ∑ c ∈ range 4, E2 M ψ fun F => ∑ a ∈ range 4, ∑ b ∈ range 4, (∑ p ∈ range NQ, ∑ q ∈ range NQ, MVF c a p * MVF c b q * F (6 + p) (6 + q) + (MR (c * 16 + (a * 4 + b)) 0 * F 4 4 + MR (c * 16 + (a * 4 + b)) 1 * F 5 5)) ^ 2) := by
  simp only [sum_comm (s := range 2)]; rw [E2_sum, NZ2, sum_range_add, sum_range_add]
  --> ⊢ (∑ x ∈ range NZ1, E2 M ψ fun F => ∑ x_1 ∈ range 2, ↑(SC x_1 x) * yv x (Fs x_1 F) ^ 2) + ((∑ x ∈ range NZA, E2 M ψ fun F => ∑ x_1 ∈ range 2, ↑(SC x_1 (NZ1 + x)) * yv (NZ1 + x) (Fs x_1 F) ^ 2) + ∑ x ∈ range 64, E2 M ψ fun F => ∑ x_1 ∈ range 2, ↑(SC x_1 (NZ1 + (NZA + x))) * yv (NZ1 + (NZA + x)) (Fs x_1 F) ^ 2) = …
  have lin (k s F) : yv k (Fs s F) = 1 / 2 * yv k F + SG s / 2 * yv k fun p q => F q p := by
    unfold yv Fs; split_ifs <;> first | rfl | (simp only [mul_sum, ← sum_add_distrib]; scs; ring)
  have ng (k) (F : ℕ → ℕ → ℝ) : yv k (fun p q => - F p q) = - yv k F := by unfold yv; split_ifs <;> simp
  refine congrArg₂ _ ?_ (congrArg₂ _ ?_ ?_)
  --> ⊢ (∑ x ∈ range NZ1, E2 M ψ fun F => ∑ x_1 ∈ range 2, ↑(SC x_1 x) * yv x (Fs x_1 F) ^ 2) = ∑ a ∈ range 6, ((∑ k ∈ range KT, 2 * E2 M ψ fun F => (∑ p ∈ range NQ, ZZ a k p * F a (6 + p)) ^ 2) + ∑ k ∈ range KS, 1 / 2 * E2 M ψ fun F => (∑ p ∈ range NQ, ZZ a (KT + k) p * (F a (6 + p) + F (6 + p) a)) ^ 2)
  · rw [NZ1, sum_md]; sc a ha
    --> a : ℕ;  ha : a < 6
    --> ⊢ (∑ j ∈ range KZ, E2 M ψ fun F => ∑ x ∈ range 2, ↑(SC x (a * KZ + j)) * yv (a * KZ + j) (Fs x F) ^ 2) = … + …
    have lt {k} (h : k < KZ) : a * KZ + k < NZ1 := by rw [NZ1]; /-> ⊢ a * KZ + k < 6 * KZ -/ nlinarith
    have y {k} (h : k < KZ) (F) : yv (a * KZ + k) F = ∑ p ∈ range NQ, ZZ a k p * F a (6 + p) := by rw [yv, if_pos (lt h), dm1 h, dm2 h]
    rw [show range KZ = range (KT + KS) from rfl, sum_range_add]; refine congrArg₂ _ ?_ ?_ <;> sc k hk <;> rw [← E2_mul]
    --> k : ℕ;  hk : k < KT
    --> ⊢ (E2 M ψ fun F => ∑ x ∈ range 2, ↑(SC x (a * KZ + k)) * yv (a * KZ + k) (Fs x F) ^ 2) = E2 M ψ fun z => 2 * (∑ p ∈ range NQ, ZZ a k p * z a (6 + p)) ^ 2
    · have h : k < KZ := by rw [KZ]; /-> ⊢ k < KT + KS -/ omega
      apply E2_sym; intro F; simp only [← y h, sum_2, lin, ng, SC, if_pos (lt h), dm2 h, not_le.2 hk, and_false, if_false, SG0, SG1, mul_neg, sum_neg_distrib]
      --> F : ℕ → ℕ → ℝ  ⊢ (long)
      rw [y h fun p q => F q p]; push_cast; ring
    --> k : ℕ;  hk : k < KS
    --> ⊢ (E2 M ψ fun F => ∑ x ∈ range 2, ↑(SC x (a * KZ + (KT + k))) * yv (a * KZ + (KT + k)) (Fs x F) ^ 2) = E2 M ψ fun z => 1 / 2 * (∑ p ∈ range NQ, ZZ a (KT + k) p * (z a (6 + p) + z (6 + p) a)) ^ 2
    · have h : KT + k < KZ := by rw [KZ]; /-> ⊢ KT + k < KT + KS -/ omega
      congr 1; ext F; simp only [sum_2, lin, SC, if_pos (lt h), dm2 h, SG0]; simp only [y h, mul_add, sum_add_distrib]; norm_num; /-> F : ℕ → ℕ → ℝ  ⊢ 2 * (1 / 2 * ∑ p ∈ range NQ, ZZ a (KT + k) p * F a (6 + p) + 1 / 2 * ∑ p ∈ range NQ, ZZ a (KT + k) p * F (6 + p) a) ^ 2 = 1 / 2 * (∑ p ∈ range NQ, ZZ a (KT + k) p * F a (6 + p) + ∑ p ∈ range NQ, ZZ a (KT + k) p * F (6 + p) a) ^ 2 -/ ring
  --> ⊢ … = ∑ k ∈ range NZA, …
  · sc k hk; congr 1; ext F
    --> k : ℕ;  hk : k < NZA;  F : ℕ → ℕ → ℝ
    --> ⊢ ∑ x ∈ range 2, ↑(SC x (NZ1 + k)) * yv (NZ1 + k) (Fs x F) ^ 2 = …
    have y (F) : yv (NZ1 + k) F = ∑ p ∈ range 10, ∑ q ∈ range 10, ZA k p q * F (4 + p) (4 + q) := by
      rw [yv, if_neg (by omega), if_pos (by rw [NZ2]; omega), Nat.add_sub_cancel_left, ZN, if_pos hk]
      --> ⊢ ∑ p ∈ range 14, ∑ q ∈ range 14, ZE k p q * F p q = …
      simp only [ZE, if_pos hk, sum_range_add _ 4 10]; simp [sum_range_succ _ 3, sum_range_succ _ 2, sum_range_succ _ 1]
    have t : yv (NZ1 + k) (fun p q => F q p) = SG (ZP k) * yv (NZ1 + k) F := by
      rw [y, y, sum_comm]; simp only [mul_sum]; sc p hp; sc q hq; rw [(H.zp k hk q hq p hp).2]; /-> p : ℕ;  hp : p < 10;  q : ℕ;  hq : q < 10  ⊢ SG (ZP k) * ZA k p q * F (4 + p) (4 + q) = SG (ZP k) * (ZA k p q * F (4 + p) (4 + q)) -/ ring
    rw [← y]; simp only [sum_2, lin, t]
    --> ⊢ ↑(SC 0 (NZ1 + k)) * (1 / 2 * yv (NZ1 + k) F + SG 0 / 2 * (SG (ZP k) * yv (NZ1 + k) F)) ^ 2 + ↑(SC 1 (NZ1 + k)) * (1 / 2 * yv (NZ1 + k) F + SG 1 / 2 * (SG (ZP k) * yv (NZ1 + k) F)) ^ 2 = yv (NZ1 + k) F ^ 2
    have := (H.zp k hk 0 (by omega) 0 (by omega)).1
    --> this : ZP k < 2
    obtain h | h : ZP k = 0 ∨ ZP k = 1 := by omega
    all_goals simp [SC, hk, h, SG0, SG1]; ring
  --> ⊢ (∑ x ∈ range 64, …) = …
  · rw [sum_md 4 16]; sc c hc; simp only [E2_sum M ψ (range 4)]; rw [sum_md 4 4]; sc a ha; sc b hb
    --> c : ℕ;  hc : c < 4;  a : ℕ;  ha : a < 4;  b : ℕ;  hb : b < 4
    --> ⊢ (E2 M ψ fun F => ∑ x ∈ range 2, ↑(SC x (NZ1 + (NZA + (c * 16 + (a * 4 + b))))) * yv (NZ1 + (NZA + (c * 16 + (a * 4 + b)))) (Fs x F) ^ 2) = E2 M ψ fun z => (∑ p ∈ range NQ, ∑ q ∈ range NQ, MVF c a p * MVF c b q * z (6 + p) (6 + q) + (MR (c * 16 + (a * 4 + b)) 0 * z 4 4 + MR (c * 16 + (a * 4 + b)) 1 * z 5 5)) ^ 2
    have h16 : a * 4 + b < 16 := by omega
    have y (F) : yv (NZ1 + (NZA + (c * 16 + (a * 4 + b)))) F = ∑ p ∈ range NQ, ∑ q ∈ range NQ, MVF c a p * MVF c b q * F (6 + p) (6 + q) + (MR (c * 16 + (a * 4 + b)) 0 * F 4 4 + MR (c * 16 + (a * 4 + b)) 1 * F 5 5) := by
      have n : ¬ NZA + (c * 16 + (a * 4 + b)) < NZA := by omega
      rw [yv, if_neg (by omega), if_pos (by rw [NZ2]; omega), Nat.add_sub_cancel_left, ZN, if_neg n]
      --> ⊢ ∑ p ∈ range 30, ∑ q ∈ range 30, ZE (NZA + (c * 16 + (a * 4 + b))) p q * F p q = …
      simp only [ZE, if_neg n, Nat.add_sub_cancel_left, dm1 h16, dm2 h16, dm1 hb, dm2 hb]
      --> ⊢ ∑ x ∈ range 30, ∑ x_1 ∈ range 30, (if 6 ≤ x ∧ 6 ≤ x_1 then MVF c a (x - 6) * MVF c b (x_1 - 6) else MR (c * 16 + (a * 4 + b)) 0 * (DLT x 4 * DLT x_1 4) + MR (c * 16 + (a * 4 + b)) 1 * (DLT x 5 * DLT x_1 5)) * F x x_1 = …
      have sp (p q) (x u v : ℝ) : (if 6 ≤ p ∧ 6 ≤ q then x else u * (DLT p 4 * DLT q 4) + v * (DLT p 5 * DLT q 5)) = (if 6 ≤ p ∧ 6 ≤ q then x else 0) + (u * (dl p 4 * dl q 4) + v * (dl p 5 * dl q 5)) := by
        split_ifs with k; swap; /-> k : ¬(6 ≤ p ∧ 6 ≤ q)  ⊢ u * (DLT p 4 * DLT q 4) + v * (DLT p 5 * DLT q 5) = 0 + (u * (dl p 4 * dl q 4) + v * (dl p 5 * dl q 5)) -/ · rw [zero_add, DLT_eq]
        --> k : 6 ≤ p ∧ 6 ≤ q  ⊢ x = x + (u * (dl p 4 * dl q 4) + v * (dl p 5 * dl q 5))
        simp [dl, show p ≠ 4 by omega, show p ≠ 5 by omega]
      simp only [sp, add_mul, sum_add_distrib]; refine congrArg₂ _ ?_ (by simp (disch := omega) only [mul_assoc, ← mul_sum, sum_dl])
      --> ⊢ ∑ x ∈ range 30, ∑ x_1 ∈ range 30, (if 6 ≤ x ∧ 6 ≤ x_1 then MVF c a (x - 6) * MVF c b (x_1 - 6) else 0) * F x x_1 = …
      rw [sum_range_add _ 6 24, sum_eq_zero (s := range 6) fun p hp => by simp [not_le.2 (mem_range.1 hp)], zero_add, sum_cut H.sz.1 fun p h _ => by simp [MVF, not_lt.2 h]]; sc p hp
      --> p : ℕ;  hp : p < 24
      --> ⊢ ∑ x ∈ range 30, (if 6 ≤ 6 + p ∧ 6 ≤ x then MVF c a (6 + p - 6) * MVF c b (x - 6) else 0) * F (6 + p) x = …
      rw [sum_range_add _ 6 24, sum_eq_zero (s := range 6) fun p hp => by simp [not_le.2 (mem_range.1 hp)], zero_add, sum_cut H.sz.1 fun p h _ => by simp [MVF, not_lt.2 h]]; /-> ⊢ ∑ x ∈ range 24, (if 6 ≤ 6 + p ∧ 6 ≤ 6 + x then MVF c a (6 + p - 6) * MVF c b (6 + x - 6) else 0) * F (6 + p) (6 + x) = ∑ p_1 ∈ range 24, MVF c a p * MVF c b p_1 * F (6 + p) (6 + p_1) -/ simp
    apply E2_sym; intro F; rw [← y F, ← y fun p q => - F q p]; simp only [sum_2, lin, ng, SG0, SG1]; simp [SC]; /-> F : ℕ → ℕ → ℝ  ⊢ (long) -/ ring
lemma fold36 (V : ℕ → ℕ → ℝ) (p q) : ∑ s ∈ range 2, ∑ k ∈ range 36, V s k * E2 M ψ (fun F => Fs s F p q * Fs s F (k / 6) (k % 6)) =
    ∑ i ∈ range 6, ∑ j ∈ range 6, (∑ s ∈ range 2, (V s (i * 6 + j) + SG s * V s (j * 6 + i)) / 2) * Gm M ψ i j p q := by
  simp only [Gm_s, sum_mul, sum_comm (t := range 2)]; sc s hs
  --> s : ℕ;  hs : s < 2
  --> ⊢ ∑ x ∈ range 36, V s x * ((Gm M ψ (x / 6) (x % 6) p q + SG s * Gm M ψ (x % 6) (x / 6) p q) / 2) = ∑ x ∈ range 6, ∑ x_1 ∈ range 6, (V s (x * 6 + x_1) + SG s * V s (x_1 * 6 + x)) / 2 * Gm M ψ x x_1 p q
  rw [sum_36 fun k i j => V s k * ((Gm M ψ i j p q + SG s * Gm M ψ j i p q) / 2), sum_tri]; conv_rhs => rw [sum_tri]
  --> ⊢ ∑ i ∈ range 6, ∑ j ∈ range (i + 1), (2 - dl i j) * ((V s (i * 6 + j) * ((Gm M ψ i j p q + SG s * Gm M ψ j i p q) / 2) + V s (j * 6 + i) * ((Gm M ψ j i p q + SG s * Gm M ψ i j p q) / 2)) / 2) = ∑ i ∈ range 6, ∑ j ∈ range (i + 1), (2 - dl i j) * (((V s (i * 6 + j) + SG s * V s (j * 6 + i)) / 2 * Gm M ψ i j p q + (V s (j * 6 + i) + SG s * V s (i * 6 + j)) / 2 * Gm M ψ j i p q) / 2)
  scs; /-> x✝² : x✝³ ∈ range 6;  x✝ : x✝¹ ∈ range (x✝³ + 1)  ⊢ (2 - dl x✝³ x✝¹) * ((V s (x✝³ * 6 + x✝¹) * ((Gm M ψ x✝³ x✝¹ p q + SG s * Gm M ψ x✝¹ x✝³ p q) / 2) + V s (x✝¹ * 6 + x✝³) * ((Gm M ψ x✝¹ x✝³ p q + SG s * Gm M ψ x✝³ x✝¹ p q) / 2)) / 2) = (2 - dl x✝³ x✝¹) * (((V s (x✝³ * 6 + x✝¹) + SG s * V s (x✝¹ * 6 + x✝³)) / 2 * Gm M ψ x✝³ x✝¹ p q + (V s (x✝¹ * 6 + x✝³) + SG s * V s (x✝³ * 6 + x✝¹)) / 2 * Gm M ψ x✝¹ x✝³ p q) / 2) -/ ring
lemma step2 : E2 M ψ (fun F => ∑ s ∈ range 2, Ws s (Fs s F)) - ∑ c ∈ range 4, TCOST c * Gm M ψ c c c c = E2 M ψ (fun F => ∑ s ∈ range 2, ∑ k ∈ range NZ2, SC s k * yv k (Fs s F) ^ 2)
    + ∑ i ∈ range 6, ∑ j ∈ range 6, ∑ k ∈ range 6, ∑ l ∈ range 6, VH i j k l * Gm M ψ i j k l + 4 * ∑ i ∈ range 6, ∑ j ∈ range 6, ∑ p ∈ range NQ, ∑ q ∈ range MP, G0 i j p q * Gm M ψ i j (6 + p) q := by
  simp only [Ws, sum_add_distrib, E2_add]
  rw [add_sub_right_comm, add_sub_assoc]; refine congrArg₂ _ (congrArg _ ?_) ?_
  --> ⊢ (E2 M ψ fun z => ∑ x ∈ range 2, ∑ k ∈ range 36, ∑ l ∈ range 36, VO x k l * (Fs x z (l / 6) (l % 6) * Fs x z (k / 6) (k % 6))) - … = …
  · simp only [VH, sub_mul, sum_sub_distrib]; refine congrArg₂ _ ?_ ?_
    --> ⊢ … = ∑ x ∈ range 6, ∑ x_1 ∈ range 6, ∑ x_2 ∈ range 6, ∑ x_3 ∈ range 6, (∑ s ∈ range 2, (VO s (x * 6 + x_1) (x_2 * 6 + x_3) + SG s * VO s (x_1 * 6 + x) (x_2 * 6 + x_3)) / 2) * Gm M ψ x x_1 x_2 x_3
    · simp only [E2_sum, E2_mul]
      --> ⊢ (∑ x ∈ range 2, ∑ x_1 ∈ range 36, ∑ x_2 ∈ range 36, VO x x_1 x_2 * E2 M ψ fun z => Fs x z (x_2 / 6) (x_2 % 6) * Fs x z (x_1 / 6) (x_1 % 6)) = …
      rw [sum_congr rfl fun s _ => sum_comm, sum_comm]; simp only [fold36]
      --> ⊢ ∑ x ∈ range 36, ∑ i ∈ range 6, ∑ j ∈ range 6, (∑ s ∈ range 2, (VO s (i * 6 + j) x + SG s * VO s (j * 6 + i) x) / 2) * Gm M ψ i j (x / 6) (x % 6) = …
      rw [sum_36 fun l p q => ∑ i ∈ range 6, ∑ j ∈ range 6, (∑ s ∈ range 2, (VO s (i * 6 + j) l + SG s * VO s (j * 6 + i) l) / 2) * Gm M ψ i j p q, sum_c22]
    --> ⊢ … = ∑ x ∈ range 6, ∑ x_1 ∈ range 6, ∑ x_2 ∈ range 6, ∑ x_3 ∈ range 6, (∑ c ∈ range 4, TCOST c * (DLT x c * (DLT x_1 c * (DLT x_2 c * DLT x_3 c)))) * Gm M ψ x x_1 x_2 x_3
    · simp only [sum_mul, sum_comm (t := range 4), DLT_eq, mul_assoc, ← mul_sum]; sc c hc; /-> c : ℕ;  hc : c < 4  ⊢ TCOST c * Gm M ψ c c c c = TCOST c * ∑ i ∈ range 6, dl i c * ∑ i_1 ∈ range 6, dl i_1 c * ∑ i_2 ∈ range 6, dl i_2 c * ∑ i_3 ∈ range 6, dl i_3 c * Gm M ψ i i_1 i_2 i_3 -/ simp only [sum_dl (show c < 6 by omega)]
  --> ⊢ (E2 M ψ fun z => ∑ x ∈ range 2, 2 * ∑ k ∈ range 36, ∑ p ∈ range MP, ∑ q ∈ range MP, (if p < 6 ∧ q < 6 then 0 else UF x k p q) * (Fs x z p q * Fs x z (k / 6) (k % 6))) = …
  trans ∑ i ∈ range 6, ∑ j ∈ range 6, ∑ p ∈ range MP, ∑ q ∈ range MP, U1 i j p q * Gm M ψ i j p q
  --> ⊢ … = ∑ i ∈ range 6, ∑ j ∈ range 6, ∑ p ∈ range MP, ∑ q ∈ range MP, U1 i j p q * Gm M ψ i j p q
  · rw [sum_c22]; simp only [← mul_sum, E2_sum, E2_mul]; rw [sum_c22]; simp only [fold36]; simp only [mul_sum]; scs
    --> x✝⁶ : x✝⁷ ∈ range MP;  x✝⁴ : x✝⁵ ∈ range MP;  x✝² : x✝³ ∈ range 6;  x✝ : x✝¹ ∈ range 6
    --> ⊢ 2 * ((∑ s ∈ range 2, ((if x✝⁷ < 6 ∧ x✝⁵ < 6 then 0 else UF s (x✝³ * 6 + x✝¹) x✝⁷ x✝⁵) + SG s * if x✝⁷ < 6 ∧ x✝⁵ < 6 then 0 else UF s (x✝¹ * 6 + x✝³) x✝⁷ x✝⁵) / 2) * Gm M ψ x✝³ x✝¹ x✝⁷ x✝⁵) = U1 x✝³ x✝¹ x✝⁷ x✝⁵ * Gm M ψ x✝³ x✝¹ x✝⁷ x✝⁵
    rw [U1]; /-> ⊢ … = (if x✝⁷ < 6 ∧ x✝⁵ < 6 then 0 else ∑ s ∈ range 2, (UF s (x✝³ * 6 + x✝¹) x✝⁷ x✝⁵ + SG s * UF s (x✝¹ * 6 + x✝³) x✝⁷ x✝⁵)) * Gm M ψ x✝³ x✝¹ x✝⁷ x✝⁵ -/ split_ifs <;> simp only [sum_2] <;> ring
  --> ⊢ ∑ i ∈ range 6, ∑ j ∈ range 6, ∑ p ∈ range MP, ∑ q ∈ range MP, U1 i j p q * Gm M ψ i j p q = …
  have sw (a b : ℕ) (f g : ℕ → ℕ) : ∑ i ∈ range 6, ∑ j ∈ range 6, ∑ p ∈ range a, ∑ q ∈ range b, U1 j i (g q) (f p) * Gm M ψ i j (f p) (g q) = ∑ i ∈ range 6, ∑ j ∈ range 6, ∑ p ∈ range b, ∑ q ∈ range a, U1 i j (g p) (f q) * Gm M ψ i j (g p) (f q) := by
    rw [sum_c4]; scs; /-> x✝⁶ : x✝⁷ ∈ range 6;  x✝⁴ : x✝⁵ ∈ range 6;  x✝² : x✝³ ∈ range b;  x✝ : x✝¹ ∈ range a  ⊢ U1 x✝⁷ x✝⁵ (g x✝³) (f x✝¹) * Gm M ψ x✝⁵ x✝⁷ (f x✝¹) (g x✝³) = U1 x✝⁷ x✝⁵ (g x✝³) (f x✝¹) * Gm M ψ x✝⁷ x✝⁵ (g x✝³) (f x✝¹) -/ rw [Gm_sw]
  have z (i j) : ∑ p ∈ range 6, ∑ q ∈ range 6, U1 i j p q * Gm M ψ i j p q = 0 := sum_eq_zero fun p hp => sum_eq_zero fun q hq => by simp [U1, mem_range.1 hp, mem_range.1 hq]
  have g1 (i j p) : ∑ q ∈ range 6, G0 i j p q * Gm M ψ i j (6 + p) q = 1 / 4 * ∑ q ∈ range 6, (U1 i j (6 + p) q * Gm M ψ i j (6 + p) q + U1 j i q (6 + p) * Gm M ψ i j (6 + p) q) := by
    rw [mul_sum]; sc q hq; rw [G0, if_pos hq, US]; /-> q : ℕ;  hq : q < 6  ⊢ (U1 i j (6 + p) q + U1 j i q (6 + p)) / 4 * Gm M ψ i j (6 + p) q = 1 / 4 * … -/ ring
  have g2 (i j p q) (x : ℝ) : G0 i j p (6 + q) * x = 1 / 8 * (U1 i j (6 + p) (6 + q) * x + U1 j i (6 + q) (6 + p) * x) := by rw [G0, if_neg (by omega), US]; /-> ⊢ (U1 i j (6 + p) (6 + q) + U1 j i (6 + q) (6 + p)) / 4 / 2 * x = … -/ ring
  simp only [MP, sum_range_add, g1, g2, sum_add_distrib, ← mul_sum, z, sum_const_zero]
  rw [sw NQ 6 (6 + ·) (·), sw NQ NQ (6 + ·) (6 + ·)]; ring
lemma step3 (hM : MP ≤ M) (G : ℕ → ℕ → ℕ → ℕ → ℝ) : ∑ i ∈ range 6, ∑ j ∈ range 6, ∑ p ∈ range NQ, ∑ q ∈ range MP, G i j p q * Gm M ψ i j (6 + p) q =
    ∑ i ∈ range 6, ∑ j ∈ range 6, ∑ p ∈ range NQ, ∑ q ∈ range MP, G i j p q * T0 M ψ (fun _ => 1) i j p q + Sl M NQ ψ fun _ k p => 1 * ∑ j ∈ range 6, (2 * G k j p j - G j k p j) := by
  simp only [Sl, S0_mul]; simp only [sum_mul, sub_mul, sum_comm (s := range NQ) (t := range 6), sum_sub_distrib]
  --> ⊢ … = … + (∑ x ∈ range 6, ∑ y ∈ range 6, ∑ x_1 ∈ range NQ, 2 * G x y x_1 y * S0 M ψ (fun x => 1) x x_1 - ∑ x ∈ range 6, ∑ y ∈ range 6, ∑ x_1 ∈ range NQ, G y x x_1 y * S0 M ψ (fun x => 1) x x_1)
  rw [sum_comm (f := fun k j => ∑ p ∈ range NQ, G j k p j * _)]; simp only [← sum_sub_distrib, ← sum_add_distrib]; sc i hi; sc j hj; sc p hp
  --> i : ℕ;  hi : i < 6;  j : ℕ;  hj : j < 6;  p : ℕ;  hp : p < NQ
  --> ⊢ … = … + (2 * G i j p j * S0 M ψ (fun x => 1) i p - G i j p i * S0 M ψ (fun x => 1) j p)
  rw [sum_congr rfl fun q hq => by rw [Gm, T0_n ψ (Q := NQ) hM hi hj ((mem_range.1 hq).trans_le hM)]]
  --> ⊢ ∑ q ∈ range MP, G i j p q * (T0 M ψ (fun x => 1) i j p q + 2 * (dl q j * S0 M ψ (fun x => 1) i p) - dl q i * S0 M ψ (fun x => 1) j p) = …
  simp [mul_add, mul_sub, sum_add_distrib, dl, show i < MP by rw [MP]; omega, show j < MP by rw [MP]; omega]; /-> ⊢ ∑ x ∈ range MP, G i j p x * T0 M ψ (fun x => 1) i j p x + G i j p j * (2 * S0 M ψ (fun x => 1) i p) - G i j p i * S0 M ψ (fun x => 1) j p = … -/ ring
lemma T0_sw (hM : MP ≤ M) (w) {i j p q} (hi : i < 6) (hj : j < 6) (hp : p < NQ) (hq : q < NQ) : T0 M ψ w i j p (6 + q) = T0 M ψ w j i q (6 + p) := by
  have mv {q} (hq : q < NQ) (τ a b) : wp M w a (cr (md τ (6 + q)) b) = wp M w (an (md τ (6 + q)) a) b := by
    rw [MP] at hM; refine (ip_cr (by omega) _ _ _).trans (congrArg (ip M · b) ?_); ext S; simp only [an_eq, dg_eq, code_q]; /-> hM : 6 + NQ ≤ M;  S : Cfg  ⊢ (1 - oc S (md τ (6 + q))) * sg (md τ (6 + q)) S * (w (code S) * a (fl (md τ (6 + q)) S)) = w (code S) * ((1 - oc S (md τ (6 + q))) * sg (md τ (6 + q)) S * a (fl (md τ (6 + q)) S)) -/ ring
  have ac {i} (hi : i < 6) (σ τ q a) : an (md τ (6 + q)) (cr (md σ i) a) = - cr (md σ i) (an (md τ (6 + q)) a) := by rw [an_cr, if_neg (by simp; omega), zero_sub]
  simp only [T0, mv hp, mv hq, ac hi, ac hj, map_neg, neg_neg]; rw [sum_comm]; sc σ hσ; sc τ hτ; rw [cr_cr, an_an]; /-> σ : Fin 2;  hσ : σ ∈ univ;  τ : Fin 2;  hτ : τ ∈ univ  ⊢ ((wp M w) (-(cr (md σ j)) ((cr (md τ i)) (-(an (md τ (6 + p))) ((an (md σ (6 + q))) ψ))))) ψ = ((wp M w) ((cr (md σ j)) ((cr (md τ i)) ((an (md τ (6 + p))) ((an (md σ (6 + q))) ψ))))) ψ -/ simp
variable (v : ℕ)
def chi (c h : ℕ) : ℝ := dl c (CL v h)
lemma step4 (H : Facts) (hv : v < 2) (hM : MP ≤ M) : ∑ c ∈ range NCL, ∑ i ∈ range 6, ∑ j ∈ range 6, ∑ p ∈ range NQ, ∑ q ∈ range MP, GF c i j p q * T0 M ψ (chi v c) i j p q =
    ∑ i ∈ range 6, ∑ j ∈ range 6, ∑ p ∈ range NQ, ∑ q ∈ range MP, G0 i j p q * T0 M ψ (fun _ => 1) i j p q + Sl M NQ ψ (fun h k p => ∑ j ∈ range 6, dig h j * GGV (CL v (h - 3 ^ j)) k j p)
    - ∑ i ∈ range 6, ∑ j ∈ range 6, ∑ p ∈ range NQ, ∑ q ∈ range MP, GCF i j p q * T0 M ψ PI0 i j p q := by
  have z (c) : ∑ i ∈ range 6, ∑ j ∈ range 6, ∑ p ∈ range NQ, ∑ q ∈ range MP, (if q < 6 then 0 else (BG c i j p q - BG c j i (q - 6) (6 + p)) / 2) * T0 M ψ (chi v c) i j p q = 0 := by
    have this (f g : ℕ → ℝ) : ∑ q ∈ range MP, (if q < 6 then 0 else f q) * g q = ∑ q ∈ range NQ, f (6 + q) * g (6 + q) := by rw [MP, sum_range_add]; /-> ⊢ ∑ x ∈ range 6, (if x < 6 then 0 else f x) * g x + ∑ x ∈ range NQ, (if 6 + x < 6 then 0 else f (6 + x)) * g (6 + x) = … -/ simp [sum_range_succ]
    simp only [this, Nat.add_sub_cancel_left, sub_div, sub_mul, sum_sub_distrib]; rw [sub_eq_zero, sum_c4]; sc i hi; sc j hj; sc p hp; sc q hq; /-> i : ℕ;  hi : i < 6;  j : ℕ;  hj : j < 6;  p : ℕ;  hp : p < NQ;  q : ℕ;  hq : q < NQ  ⊢ BG c j i q (6 + p) / 2 * T0 M ψ (chi v c) j i q (6 + p) = BG c j i q (6 + p) / 2 * T0 M ψ (chi v c) i j p (6 + q) -/ rw [T0_sw M ψ hM _ hj hi hq hp]
  have t (f : ℕ → ℝ) (g : ℕ → ℝ) (x : ℝ) (h : ∀ h < 729, f (CL v h) = x * g h) (i j p q) : ∑ c ∈ range NCL, f c * T0 M ψ (chi v c) i j p q = x * T0 M ψ g i j p q := by
    simp only [T0, wp_eq, mul_sum, sum_comm (s := range NCL)]; sc σ hσ; sc τ hτ; sc S hS
    --> σ : Fin 2;  hσ : σ ∈ univ;  τ : Fin 2;  hτ : τ ∈ univ;  S : Cfg;  hS : S ∈ Om M
    --> ⊢ ∑ x ∈ range NCL, f x * (chi v x (code S) * (cr (md σ i)) ((cr (md τ j)) ((an (md σ (6 + p))) ψ)) S * (cr (md τ q)) ψ S) = x * (g (code S) * (cr (md σ i)) ((cr (md τ j)) ((an (md σ (6 + p))) ψ)) S * (cr (md τ q)) ψ S)
    simp [chi, dl, (H.cl v hv _ (code_lt S)).1, h _ (code_lt S)]; /-> ⊢ x * g (code S) * (… * (cr (md τ q)) ψ S) = … -/ ring
  simp only [GF, add_mul, sub_mul, sum_add_distrib, sum_sub_distrib, z, sum_const_zero, add_zero]
  simp only [sum_comm (s := range NCL)]; refine congrArg₂ _ ((sub_eq_add_neg _ _).trans (congrArg₂ _ ?_ ?_)) ?_
  --> ⊢ ∑ x ∈ range 6, ∑ x_1 ∈ range 6, ∑ x_2 ∈ range NQ, ∑ y ∈ range MP, ∑ x_3 ∈ range NCL, G0 x x_1 x_2 y * T0 M ψ (chi v x_3) x x_1 x_2 y = …
  · sc i hi; sc j hj; sc p hp; sc q hq; /-> i : ℕ;  hi : i < 6;  j : ℕ;  hj : j < 6;  p : ℕ;  hp : p < NQ;  q : ℕ;  hq : q < MP  ⊢ ∑ x ∈ range NCL, G0 i j p q * T0 M ψ (chi v x) i j p q = G0 i j p q * T0 M ψ (fun x => 1) i j p q -/ exact t _ _ _ (by simp) _ _ _ _
  --> ⊢ -∑ x ∈ range 6, ∑ x_1 ∈ range 6, ∑ x_2 ∈ range NQ, ∑ y ∈ range MP, ∑ x_3 ∈ range NCL, DLT y x_1 * GGV x_3 x x_1 x_2 * T0 M ψ (chi v x_3) x x_1 x_2 y = …
  · simp only [Sl, S0_sum, ← sum_neg_distrib]; sc i hi; rw [sum_comm]; sc p hp; sc j hj
    --> i : ℕ;  hi : i < 6;  p : ℕ;  hp : p < NQ;  j : ℕ;  hj : j < 6
    --> ⊢ ∑ x ∈ range MP, ∑ x_1 ∈ range NCL, -(DLT x j * GGV x_1 i j p * T0 M ψ (chi v x_1) i j p x) = S0 M ψ (fun h => ↑(dig h j) * GGV (CL v (h - 3 ^ j)) i j p) i p
    simp only [sum_neg_distrib, DLT_eq, mul_assoc, ← mul_sum, sum_dl (show j < MP by rw [MP]; omega), T0_g ψ _ hj (show 6 ≤ M by rw [MP] at hM; omega), mul_neg, neg_neg]
    --> ⊢ ∑ x ∈ range NCL, GGV x i j p * S0 M ψ (fun h => ↑(dig h j) * chi v x (h - 3 ^ j)) i p = …
    simp only [S0, wp_eq, mul_sum, sum_comm (s := range NCL)]; sc σ hσ; sc S hS
    --> σ : Fin 2;  hσ : σ ∈ univ;  S : Cfg;  hS : S ∈ Om M
    --> ⊢ ∑ x ∈ range NCL, GGV x i j p * (↑(dig (code S) j) * chi v x (code S - 3 ^ j) * ψ S * (cr (md σ i)) ((an (md σ (6 + p))) ψ) S) = ↑(dig (code S) j) * GGV (CL v (code S - 3 ^ j)) i j p * ψ S * (cr (md σ i)) ((an (md σ (6 + p))) ψ) S
    simp [chi, dl, (H.cl v hv (code S - 3 ^ j) (Nat.sub_lt_of_lt (code_lt S))).1]; /-> ⊢ GGV (CL v (code S - 3 ^ j)) i j p * (↑(dig (code S) j) * ψ S * …) = … -/ ring
  --> ⊢ ∑ x ∈ range 6, ∑ x_1 ∈ range 6, ∑ x_2 ∈ range NQ, ∑ y ∈ range MP, ∑ x_3 ∈ range NCL, (if x_3 < 3 then GCF x x_1 x_2 y else 0) * T0 M ψ (chi v x_3) x x_1 x_2 y = …
  · sc i hi; sc j hj; sc p hp; sc q hq; refine t _ _ _ (fun h k => ?_) _ _ _ _
    --> i : ℕ;  hi : i < 6;  j : ℕ;  hj : j < 6;  p : ℕ;  hp : p < NQ;  q : ℕ;  hq : q < MP;  h : ℕ
    --> k : h < 729  ⊢ (if CL v h < 3 then GCF i j p q else 0) = GCF i j p q * PI0 h
    have := (H.cl v hv h k).2.1; rw [PI0]; /-> this : CL v h < 3 ∧ h % 81 = 0 ∨ 3 ≤ CL v h ∧ h % 81 ≠ 0  ⊢ (if CL v h < 3 then GCF i j p q else 0) = GCF i j p q * if h % 81 = 0 then 1 else 0 -/ split_ifs <;> first | omega | ring
def KF (h p q : ℕ) : ℝ := AQ p q + ∑ a ∈ range 6, (∑ k ∈ range KT, (2 - (dig h a : ℝ)) * (ZZ a k p * ZZ a k q) + ∑ k ∈ range KS, (if dig h a = 0 then 1 / 2 else 0) * (ZZ a (KT + k) p * ZZ a (KT + k) q))
  - ∑ k ∈ range 6, (if dig h k = 0 then 0 else 1 / (CS v) (h - 3 ^ k) k) * ((FS v) (h - 3 ^ k) k p * (FS v) (h - 3 ^ k) k q)
  - ∑ i ∈ range 6, ∑ j ∈ range 6, MM h i j / (MUV v) (h - 3 ^ i - 3 ^ j) i j * (BBS (BO (LOW v h i j) i j) (BN (LOW v h i j) i j) p q + dl p q * (BE (LOW v h i j) i j p * BE (LOW v h i j) i j q))
  + ∑ r ∈ range 4, PAU h r p * PAU h r q
  + ∑ c ∈ range 4, TNU h c * (NUV h c * ∑ a ∈ range 4, MVF c a p * MVF c a q - 1 / 2 * ∑ a ∈ range 4, ∑ b ∈ range 4, dot NQ (MVF c a) (MVF c b) * (MVF c a p * MVF c b q)) - (KAF v) h p q - (LAM v) h * dl p q
lemma KF_ok (H : Facts) (hv : v < 2) {h} (hh : h < 729) (n : ¬ (v = 1 ∧ SAME h = 1)) (z) : 0 ≤ qf NQ (KF v h) z := by
  refine tri_psd ((H.kh v hv h hh).resolve_left n) _ (fun p q => ?_) (fun p hp q hq => ?_) _
  --> p q : ℕ  ⊢ KF v h p q = KF v h q p
  · have e1 (c) : ∑ a ∈ range 4, ∑ b ∈ range 4, dot NQ (MVF c a) (MVF c b) * (MVF c a p * MVF c b q) = ∑ a ∈ range 4, ∑ b ∈ range 4, dot NQ (MVF c a) (MVF c b) * (MVF c a q * MVF c b p) := by
      rw [sum_comm]; /-> ⊢ ∑ y ∈ range 4, ∑ x ∈ range 4, dot NQ (MVF c x) (MVF c y) * (MVF c x p * MVF c y q) = … -/ simp only [dot, mul_comm]
    have e2 : (KAF v) h p q = (KAF v) h q p := by simp only [KAF, add_comm (KAP _ _ p q), and_comm (a := p < 8)]
    simp only [KF, e1, e2, AQ, add_comm (AM (6 + p) _), dl_comm p q, BBS, mul_comm (ZZ _ _ p) (ZZ _ _ q), mul_comm (FS _ _ _ p) (FS _ _ _ q), mul_comm (BV p _) (BV q _), mul_comm (BE _ _ _ p) (BE _ _ _ q),
      mul_comm (PAU _ _ p) (PAU _ _ q), mul_comm (MVF _ _ p) (MVF _ _ q)]
    congr! 6 with c; rw [sum_comm]; /-> c : ℕ;  a✝ : c ∈ range 4  ⊢ 1 / 2 * ∑ y ∈ range 4, ∑ x ∈ range 4, dot NQ (MVF c x) (MVF c y) * (MVF c y q * MVF c x p) = 1 / 2 * ∑ a ∈ range 4, ∑ b ∈ range 4, dot NQ (MVF c a) (MVF c b) * (MVF c a q * MVF c b p) -/ simp only [dot, mul_comm]
  --> p : ℕ;  hp : p < NQ;  q : ℕ;  hq : q ≤ p  ⊢ KH v h p q = KF v h p q
  have n := not_lt.2 hq
  --> n : ¬p < q
  rw [KH, KF, add_sub_assoc _ _ (KAF _ _ _ _), add_sub_assoc (AQ _ _) _ (∑ k ∈ range 6, (if dig h k = 0 then 0 else _) * _), ← sum_sub_distrib]
  refine congrArg₂ _ (congrArg₂ _ (congrArg₂ _ (congrArg₂ _ (congrArg _ ?_) ?_) rfl) ?_) (by simp [dl])
  --> ⊢ ∑ a ∈ range 6, (WD p q a (DG h a) - FB v h p a * FA v h q a) = ∑ x ∈ range 6, (∑ k ∈ range KT, (2 - ↑(dig h x)) * (ZZ x k p * ZZ x k q) + ∑ k ∈ range KS, (if dig h x = 0 then 1 / 2 else 0) * (ZZ x (KT + k) p * ZZ x (KT + k) q) - (if dig h x = 0 then 0 else 1 / CS v (h - 3 ^ x) x) * (FS v (h - 3 ^ x) x p * FS v (h - 3 ^ x) x q))
  · sc a ha; simp only [WD, WM, XK, if_neg n, ← mul_sum, FB, FA, mul_assoc]; /-> a : ℕ;  ha : a < 6  ⊢ (long) -/ rfl
  --> ⊢ (∑ i ∈ range 6, if DG h i = 0 then 0 else ∑ j ∈ range 6, if MMT h i j = 0 then 0 else THB v h i j * BMM p q (LOW v h i j) i j) = ∑ i ∈ range 6, ∑ j ∈ range 6, ↑(MM h i j) / MUV v (h - 3 ^ i - 3 ^ j) i j * (BBS (BO (LOW v h i j) i j) (BN (LOW v h i j) i j) p q + dl p q * (BE (LOW v h i j) i j p * BE (LOW v h i j) i j q))
  · sc i hi
    --> i : ℕ;  hi : i < 6  ⊢ (if DG h i = 0 then 0 else …) = …
    have e (j) : MMT h i j = MM h i j := rfl
    split_ifs with k
    --> k : DG h i = 0
    --> ⊢ 0 = ∑ j ∈ range 6, ↑(MM h i j) / MUV v (h - 3 ^ i - 3 ^ j) i j * (BBS (BO (LOW v h i j) i j) (BN (LOW v h i j) i j) p q + dl p q * (BE (LOW v h i j) i j p * BE (LOW v h i j) i j q))
    · have k : dig h i = 0 := k
      simp [MM, k]
    --> k : ¬DG h i = 0  ⊢ (∑ j ∈ range 6, …) = …
    sc j hj; simp only [THB, BMM, if_neg n, e, dl]; /-> j : ℕ;  hj : j < 6  ⊢ (if MM h i j = 0 then 0 else (if MM h i j = 0 then 0 else …) * (… + if p = q then BE (LOW v h i j) i j p ^ 2 else 0)) = ↑(MM h i j) / MUV v (h - 3 ^ i - 3 ^ j) i j * (BBS (BO (LOW v h i j) i j) (BN (LOW v h i j) i j) p q + (if p = q then 1 else 0) * …) -/ split_ifs with a b b <;> simp [a, b, pow_two]
  --> ⊢ (if p < 24 then ∑ c ∈ range 4, TNU h c * (NUV h c * MA p q c - 1 / 2 * MB p q c) - KAF v h p q else 0) = ∑ c ∈ range 4, TNU h c * (NUV h c * ∑ a ∈ range 4, MVF c a p * MVF c a q - 1 / 2 * ∑ a ∈ range 4, ∑ b ∈ range 4, dot NQ (MVF c a) (MVF c b) * (MVF c a p * MVF c b q)) - KAF v h p q
  · split_ifs with k; /-> k : p < 24  ⊢ ∑ c ∈ range 4, TNU h c * (NUV h c * MA p q c - 1 / 2 * MB p q c) - KAF v h p q = ∑ c ∈ range 4, TNU h c * (NUV h c * ∑ a ∈ range 4, MVF c a p * MVF c a q - 1 / 2 * ∑ a ∈ range 4, ∑ b ∈ range 4, dot NQ (MVF c a) (MVF c b) * (MVF c a p * MVF c b q)) - KAF v h p q -/ · rfl
    --> k : ¬p < 24
    --> ⊢ 0 = ∑ c ∈ range 4, TNU h c * (NUV h c * ∑ a ∈ range 4, MVF c a p * MVF c a q - 1 / 2 * ∑ a ∈ range 4, ∑ b ∈ range 4, dot NQ (MVF c a) (MVF c b) * (MVF c a p * MVF c b q)) - KAF v h p q
    simp [MVF, k, KAF, show ¬ p < 8 by omega]
lemma KF_nn (H : Facts) (hv : v < 2) : 0 ≤ Kl M NQ ψ (KF v) := by
  refine sum_nonneg fun σ _ => sum_nonneg fun S _ => ?_
  --> σ : Fin 2;  x✝¹ : σ ∈ univ;  S : Cfg;  x✝ : S ∈ Om M
  --> ⊢ 0 ≤ qf NQ (KF v (code S)) fun p => (an (md σ (6 + p))) ψ S
  have hh := code_lt S; generalize code S = h at *
  --> h : ℕ;  hh : h < 729  ⊢ 0 ≤ qf NQ (KF v h) fun p => (an (md σ (6 + p))) ψ S
  by_cases n : v = 1 ∧ SAME h = 1; swap; /-> n : ¬(v = 1 ∧ SAME h = 1) -/ · exact KF_ok v H hv hh n _
  --> n : v = 1 ∧ SAME h = 1
  obtain ⟨rfl, n⟩ := n
  --> n : SAME h = 1;  hv : 1 < 2  ⊢ 0 ≤ qf NQ (KF 1 h) fun p => (an (md σ (6 + p))) ψ S
  obtain ⟨a, b, c, d, e⟩ := (ite_ne_right_iff.1 (n.trans_ne one_ne_zero)).1
  --> a : h % 81 ≠ 0;  b : LAM 1 h = LAM 0 h
  --> c : (∑ k ∈ range 6, if DIG h k = 0 ∨ CS 1 (h - 3 ^ k) k = CS 0 (h - 3 ^ k) k then 0 else 1) = 0
  --> d : (∑ i ∈ range 6, ∑ j ∈ range 6, if MMT h i j = 0 ∨ MUV 1 (h - 3 ^ i - 3 ^ j) i j = MUV 0 (h - 3 ^ i - 3 ^ j) i j ∧ LOW 1 h i j = LOW 0 h i j then 0 else 1) = 0
  --> e : (∑ k ∈ range 6, ∑ i ∈ range 6, ∑ j ∈ range 6, if DIG h k = 0 ∨ MUV 1 (h - 3 ^ k) i j = MUV 0 (h - 3 ^ k) i j ∧ CL 1 (h - 3 ^ k) = CL 0 (h - 3 ^ k) ∧ (DIG (h - 3 ^ k) j = 0 ∨ CL 1 (h - 3 ^ k - 3 ^ j) = CL 0 (h - 3 ^ k - 3 ^ j)) then 0 else 1) = 0
  simp only [sum_eq_zero_iff, ite_eq_left_iff, one_ne_zero, imp_false, not_not] at c d e
  --> c : ∀ i ∈ range 6, DIG h i = 0 ∨ CS 1 (h - 3 ^ i) i = CS 0 (h - 3 ^ i) i
  --> d : ∀ i ∈ range 6, ∀ i_1 ∈ range 6, MMT h i i_1 = 0 ∨ MUV 1 (h - 3 ^ i - 3 ^ i_1) i i_1 = MUV 0 (h - 3 ^ i - 3 ^ i_1) i i_1 ∧ LOW 1 h i i_1 = LOW 0 h i i_1
  --> e : ∀ i ∈ range 6, ∀ i_1 ∈ range 6, ∀ i_2 ∈ range 6, DIG h i = 0 ∨ MUV 1 (h - 3 ^ i) i_1 i_2 = MUV 0 (h - 3 ^ i) i_1 i_2 ∧ CL 1 (h - 3 ^ i) = CL 0 (h - 3 ^ i) ∧ (DIG (h - 3 ^ i) i_2 = 0 ∨ CL 1 (h - 3 ^ i - 3 ^ i_2) = CL 0 (h - 3 ^ i - 3 ^ i_2))
  rw [show KF 1 h = KF 0 h from ?_]; /-> ⊢ 0 ≤ qf NQ (KF 0 h) fun p => (an (md σ (6 + p))) ψ S -/ · exact KF_ok 0 H (by omega) hh (by simp) _
  --> ⊢ KF 1 h = KF 0 h
  ext p q; rw [KF, KF, b]
  --> p q : ℕ  ⊢ (long)
  refine congrArg (· - _) (congrArg₂ _ (congrArg (· + _) (congrArg (· + _) (congrArg₂ _ (congrArg _ ?_) ?_))) (by simp [KAF, a]))
  --> ⊢ ∑ k ∈ range 6, (if dig h k = 0 then 0 else 1 / CS 1 (h - 3 ^ k) k) * (FS 1 (h - 3 ^ k) k p * FS 1 (h - 3 ^ k) k q) = ∑ k ∈ range 6, (if dig h k = 0 then 0 else 1 / CS 0 (h - 3 ^ k) k) * (FS 0 (h - 3 ^ k) k p * FS 0 (h - 3 ^ k) k q)
  · refine sum_congr rfl fun k hk => ?_
    --> k : ℕ;  hk : k ∈ range 6
    --> ⊢ (if dig h k = 0 then 0 else 1 / CS 1 (h - 3 ^ k) k) * (FS 1 (h - 3 ^ k) k p * FS 1 (h - 3 ^ k) k q) = (if dig h k = 0 then 0 else 1 / CS 0 (h - 3 ^ k) k) * (FS 0 (h - 3 ^ k) k p * FS 0 (h - 3 ^ k) k q)
    by_cases z : dig h k = 0; /-> z : dig h k = 0 -/ · simp [z]
    --> z : ¬dig h k = 0
    have this (p) : FS 1 (h - 3 ^ k) k p = FS 0 (h - 3 ^ k) k p := by
      have e := fun i hi j hj => (e k hk i hi j hj).resolve_left z
      --> e : ∀ i ∈ range 6, ∀ j ∈ range 6, MUV 1 (h - 3 ^ k) i j = MUV 0 (h - 3 ^ k) i j ∧ CL 1 (h - 3 ^ k) = CL 0 (h - 3 ^ k) ∧ (DIG (h - 3 ^ k) j = 0 ∨ CL 1 (h - 3 ^ k - 3 ^ j) = CL 0 (h - 3 ^ k - 3 ^ j))
      rw [FS, FS]; refine congrArg₂ _ (congrArg _ (sum_congr rfl fun j hj => ?_)) (sum_congr rfl fun i hi => sum_congr rfl fun j hj => by rw [(e i hi j hj).1, (e i hi j hj).2.1])
      --> j : ℕ;  hj : j ∈ range 6
      --> ⊢ ↑(DIG (h - 3 ^ k) j) * GGV (CL 1 (h - 3 ^ k - 3 ^ j)) k j p = ↑(DIG (h - 3 ^ k) j) * GGV (CL 0 (h - 3 ^ k - 3 ^ j)) k j p
      rcases (e j hj j hj).2.2 with y | y <;> simp [y]
    rw [this, this, (c k hk).resolve_left z]
  --> ⊢ ∑ i ∈ range 6, ∑ j ∈ range 6, ↑(MM h i j) / MUV 1 (h - 3 ^ i - 3 ^ j) i j * (BBS (BO (LOW 1 h i j) i j) (BN (LOW 1 h i j) i j) p q + dl p q * (BE (LOW 1 h i j) i j p * BE (LOW 1 h i j) i j q)) = ∑ i ∈ range 6, ∑ j ∈ range 6, ↑(MM h i j) / MUV 0 (h - 3 ^ i - 3 ^ j) i j * (BBS (BO (LOW 0 h i j) i j) (BN (LOW 0 h i j) i j) p q + dl p q * (BE (LOW 0 h i j) i j p * BE (LOW 0 h i j) i j q))
  · refine sum_congr rfl fun i hi => sum_congr rfl fun j hj => ?_
    --> i : ℕ;  hi : i ∈ range 6;  j : ℕ;  hj : j ∈ range 6
    --> ⊢ ↑(MM h i j) / MUV 1 (h - 3 ^ i - 3 ^ j) i j * (BBS (BO (LOW 1 h i j) i j) (BN (LOW 1 h i j) i j) p q + dl p q * (BE (LOW 1 h i j) i j p * BE (LOW 1 h i j) i j q)) = ↑(MM h i j) / MUV 0 (h - 3 ^ i - 3 ^ j) i j * (BBS (BO (LOW 0 h i j) i j) (BN (LOW 0 h i j) i j) p q + dl p q * (BE (LOW 0 h i j) i j p * BE (LOW 0 h i j) i j q))
    rcases d i hi j hj with z | z
    --> z : MMT h i j = 0
    · simp [show MM h i j = 0 from z]
    --> z : MUV 1 (h - 3 ^ i - 3 ^ j) i j = MUV 0 (h - 3 ^ i - 3 ^ j) i j ∧ LOW 1 h i j = LOW 0 h i j
    · rw [z.1, z.2]
lemma step5 (H : Facts) (hv : v < 2) (hM : MP ≤ M) : 0 ≤ 2 * ∑ c ∈ range NCL, ∑ i ∈ range 6, ∑ j ∈ range 6, ∑ p ∈ range NQ, ∑ q ∈ range MP, GF c i j p q * T0 M ψ (chi v c) i j p q
    + Kl M NQ ψ (fun h p q => ∑ i ∈ range 6, ∑ j ∈ range 6, MM h i j / (MUV v) (h - 3 ^ i - 3 ^ j) i j * (BBS (BO (LOW v h i j) i j) (BN (LOW v h i j) i j) p q + dl p q * (BE (LOW v h i j) i j p * BE (LOW v h i j) i j q)))
    + Dl M ψ (fun h => ∑ i ∈ range 6, ∑ j ∈ range 6, mlt i j * (2 * TAU (CL v h) i j * (MUV v) h i j + ∑ k ∈ range 6, CK (CL v (h - 3 ^ k)) i j k * (dig h k * (MUV v) (h - 3 ^ k) i j)))
    - 2 * Sl M NQ ψ fun h k p => ∑ i ∈ range 6, ∑ j ∈ range 6, (MUV v) h i j * XXC (CL v h) i j k p := by
  have := sum_nonneg (s := range NCL) fun c hc => sum_nonneg (s := range 6) fun i hi => sum_nonneg (s := range 6) fun j hj =>
    doubles ψ ((range (BN c i j)).disjSum (range NQ)) (Q := NQ) hM (mem_range.1 hi) (mem_range.1 hj) (chi v c) ((MUV v) · i j) (fun h => by unfold chi dl; /-> c : ℕ;  hc : c ∈ range NCL;  i : ℕ;  hi : i ∈ range 6;  j : ℕ;  hj : j ∈ range 6;  h : ℕ  ⊢ 0 ≤ if c = CL v h then 1 else 0 -/ positivity)
    (fun h k => by
      --> c : ℕ;  hc : c ∈ range NCL;  i : ℕ;  hi : i ∈ range 6;  j : ℕ;  hj : j ∈ range 6;  h : ℕ;  k : h < 729
      --> ⊢ 0 ≤ MUV v h i j ∧ (dig h i < mlt i j → dig h j < 2 → 0 < MUV v h i j)
      obtain ⟨a, b⟩ := H.mu v hv h k i (mem_range.1 hi) j (mem_range.1 hj)
      --> a : 0 ≤ MUV v h i j;  b : MLT i j ≤ DIG h i ∨ 2 ≤ DIG h j ∨ 0 < MUV v h i j
      exact ⟨a, fun x y => (b.resolve_left (not_le.2 x)).resolve_left (not_le.2 y)⟩)
    (Sum.elim (fun r p => BV p (BO c i j + r)) fun r p => dl r p * BE c i j p) (Sum.elim (fun r q => BW q (BO c i j + r)) (DE c i j))
    (fun p q => BBS (BO c i j) (BN c i j) p q + dl p q * (BE c i j p * BE c i j q)) (CCT c i j) (GF c i j)
    (fun p hp q hq => by simp only [sum_disjSum, Sum.elim_inl, Sum.elim_inr, BBS, mul_assoc, sum_dl hp]; /-> c : ℕ;  hc : c ∈ range NCL;  i : ℕ;  hi : i ∈ range 6;  j : ℕ;  hj : j ∈ range 6;  p : ℕ;  hp : p < NQ;  q : ℕ;  hq : q < NQ  ⊢ ∑ r ∈ range (BN c i j), BV p (BO c i j + r) * BV q (BO c i j + r) + dl p q * (BE c i j p * BE c i j q) = ∑ r ∈ range (BN c i j), BV p (BO c i j + r) * BV q (BO c i j + r) + BE c i j p * (dl p q * BE c i j q) -/ ring)
    (fun p q => by rw [sum_disjSum]; rfl)
    (fun p hp q => by
      --> c : ℕ;  hc : c ∈ range NCL;  i : ℕ;  hi : i ∈ range 6;  j : ℕ;  hj : j ∈ range 6;  p : ℕ;  hp : p < NQ
      --> q : ℕ
      --> ⊢ GF c i j p q = ∑ r ∈ (range (BN c i j)).disjSum (range NQ), Sum.elim (fun r p => BV p (BO c i j + r)) (fun r p => dl r p * BE c i j p) r p * Sum.elim (fun r q => BW q (BO c i j + r)) (DE c i j) r q
      have := H.be c (mem_range.1 hc) i (mem_range.1 hi) j (mem_range.1 hj) p hp
      --> this : 0 < BE c i j p
      simp only [sum_disjSum, Sum.elim_inl, Sum.elim_inr, mul_assoc, sum_dl hp]; rw [DE, mul_div_cancel₀ _ this.ne', BG, BWS]; /-> ⊢ GF c i j p q = ∑ x ∈ range (BN c i j), BV p (BO c i j + x) * BW q (BO c i j + x) + (GF c i j p q - ∑ r ∈ range (BN c i j), BV p (BO c i j + r) * BW q (BO c i j + r)) -/ ring)
    (CK c i j) (H.ck c (mem_range.1 hc) i (mem_range.1 hi) j (mem_range.1 hj))
  simp only [sum_add_distrib, sum_sub_distrib, ← mul_sum, ← Kl_sum, ← Dl_sum, ← Sl_sum] at this
  have cl (S) : CL v (code S) < NCL := (H.cl v hv _ (code_lt S)).1
  have cl1 (S a) : CL v (code S - a) < NCL := (H.cl v hv _ (Nat.sub_lt_of_lt (code_lt S))).1
  have cl2 (S a b) : CL v (code S - a - b) < NCL := by rw [Nat.sub_sub]; /-> ⊢ CL v (code S - (a + b)) < NCL -/ apply cl1
  refine this.trans (le_of_eq (congrArg₂ _ (congrArg₂ _ (congrArg₂ _ rfl ?_) ?_) (congrArg _ ?_)))
  --> ⊢ (Kl M NQ ψ fun h p q => ∑ i ∈ range NCL, ∑ i_1 ∈ range 6, ∑ i_2 ∈ range 6, ↑(MM h i_1 i_2) * (chi v i (h - 3 ^ i_1 - 3 ^ i_2) / MUV v (h - 3 ^ i_1 - 3 ^ i_2) i_1 i_2) * (BBS (BO i i_1 i_2) (BN i i_1 i_2) p q + dl p q * (BE i i_1 i_2 p * BE i i_1 i_2 q))) = …
  · unfold Kl; sc σ hσ; sc S hS; congr 1; ext p q; simp only [sum_comm (s := range NCL)]; sc i hi; sc j hj
    --> σ : Fin 2;  hσ : σ ∈ univ;  S : Cfg;  hS : S ∈ Om M;  p q i : ℕ;  hi : i < 6;  j : ℕ;  hj : j < 6
    --> ⊢ ∑ x ∈ range NCL, ↑(MM (code S) i j) * (chi v x (code S - 3 ^ i - 3 ^ j) / MUV v (code S - 3 ^ i - 3 ^ j) i j) * (BBS (BO x i j) (BN x i j) p q + dl p q * (BE x i j p * BE x i j q)) = ↑(MM (code S) i j) / MUV v (code S - 3 ^ i - 3 ^ j) i j * (BBS (BO (LOW v (code S) i j) i j) (BN (LOW v (code S) i j) i j) p q + dl p q * (BE (LOW v (code S) i j) i j p * BE (LOW v (code S) i j) i j q))
    rw [LOW, ← sum_dl (cl2 S (3 ^ i) (3 ^ j)) fun c => BBS (BO c i j) (BN c i j) p q + dl p q * (BE c i j p * BE c i j q), mul_sum]; sc c hc; rw [chi]; /-> c : ℕ;  hc : c < NCL  ⊢ ↑(MM (code S) i j) * (dl c (CL v (code S - 3 ^ i - 3 ^ j)) / MUV v (code S - 3 ^ i - 3 ^ j) i j) * (BBS (BO c i j) (BN c i j) p q + dl p q * (BE c i j p * BE c i j q)) = … * (dl c (CL v (code S - 3 ^ i - 3 ^ j)) * (BBS (BO c i j) (BN c i j) p q + dl p q * (BE c i j p * BE c i j q))) -/ ring
  --> ⊢ (Dl M ψ fun h => ∑ i ∈ range NCL, ∑ i_1 ∈ range 6, ∑ i_2 ∈ range 6, ↑(mlt i_1 i_2) * ((2 * ∑ p ∈ range NQ, CCT i i_1 i_2 (6 + p) (6 + p)) * (chi v i h * MUV v h i_1 i_2) + ∑ k ∈ range 6, CK i i_1 i_2 k * (↑(dig h k) * (chi v i (h - 3 ^ k) * MUV v (h - 3 ^ k) i_1 i_2)))) = …
  · simp only [Dl, wp_eq]; sc S hS; congr 2; simp only [sum_comm (s := range NCL)]; sc i hi; sc j hj
    --> S : Cfg;  hS : S ∈ Om M;  i : ℕ;  hi : i < 6;  j : ℕ;  hj : j < 6
    --> ⊢ ∑ x ∈ range NCL, ↑(mlt i j) * ((2 * ∑ p ∈ range NQ, CCT x i j (6 + p) (6 + p)) * (chi v x (code S) * MUV v (code S) i j) + ∑ k ∈ range 6, CK x i j k * (↑(dig (code S) k) * (chi v x (code S - 3 ^ k) * MUV v (code S - 3 ^ k) i j))) = ↑(mlt i j) * (2 * TAU (CL v (code S)) i j * MUV v (code S) i j + ∑ k ∈ range 6, CK (CL v (code S - 3 ^ k)) i j k * (↑(dig (code S) k) * MUV v (code S - 3 ^ k) i j))
    simp only [← mul_sum, sum_add_distrib, sum_comm (s := range NCL)]; /-> ⊢ ↑(mlt i j) * (∑ x ∈ range NCL, … + ∑ y ∈ range 6, ∑ x ∈ range NCL, CK x i j y * (↑(dig (code S) y) * (chi v x (code S - 3 ^ y) * MUV v (code S - 3 ^ y) i j))) = … -/ simp [chi, dl, cl, cl1, TAU]
  --> ⊢ (Sl M NQ ψ fun h p q => ∑ i ∈ range NCL, ∑ i_1 ∈ range 6, ∑ i_2 ∈ range 6, chi v i h * MUV v h i_1 i_2 * (↑(mlt i_1 i_2) * CCT i i_1 i_2 (6 + q) p)) = …
  · simp only [Sl, S0, wp_eq]; sc k hk; sc p hp; sc σ hσ; sc S hS; congr 2; simp only [sum_comm (s := range NCL)]; sc i hi; sc j hj
    --> k : ℕ;  hk : k < 6;  p : ℕ;  hp : p < NQ;  σ : Fin 2;  hσ : σ ∈ univ;  S : Cfg;  hS : S ∈ Om M;  i : ℕ
    --> hi : i < 6;  j : ℕ;  hj : j < 6
    --> ⊢ ∑ x ∈ range NCL, chi v x (code S) * MUV v (code S) i j * (↑(mlt i j) * CCT x i j (6 + p) k) = MUV v (code S) i j * XXC (CL v (code S)) i j k p
    simp [chi, dl, cl, XXC, show MLT = mlt from rfl]
lemma casI (H : Facts) (hM : 14 ≤ M) {o} (ho : o < 3) {b} (hb : b + CNN o ≤ 14) (φ : Vec) (hφ : ∀ S σ, φ S ≠ 0 → POP o (msk (CNN o) b σ S) < CKM o)
    (hno : ∀ S, o = 2 ∧ 4 ≤ POP o (msk (CNN o) b 0 S) + POP o (msk (CNN o) b 1 S) → φ S = 0) :
    0 ≤ ∑ S ∈ Om M, φ S * (CD o (msk (CNN o) b 0 S) (msk (CNN o) b 1 S) * φ S + ∑ p ∈ range (CNN o), ∑ r ∈ range (CNN o), C1 o (msk (CNN o) b 0 S) (msk (CNN o) b 1 S) p r * ∑ σ, cr (md σ (b + p)) (an (md σ (b + r)) φ) S)
      + 1 / 2 * E2 M φ fun F => ∑ p ∈ range (CNN o), ∑ q ∈ range (CNN o), ∑ r ∈ range (CNN o), ∑ s ∈ range (CNN o), C2 o p q r s * (F (b + p) (b + q) * F (b + r) (b + s)) :=
  cas (CD o) (C1 o) (C2 o) hb (tg := TGT) (cls := POP o) (H.tgt o ho) hM (CKM o) (CT o) (POS o) (STR o) (H.st1 o ho) (H.st2 o ho) (fun a b => o = 2 ∧ 4 ≤ a + b) (H.cas o ho) φ hφ hno
lemma E1_pq {p} (hp : p < M) (q) : E1 M ψ (fun z => z p * z q) = ∑ S ∈ Om M, ψ S * ∑ σ, cr (md σ p) (an (md σ q) ψ) S := by
  simp only [E1, X1, ← ip_eq M (an _ _), ← ip_cr hp]; simp only [ip_eq, mul_sum]; /-> ⊢ ∑ σ, ∑ S ∈ Om M, ψ S * (cr (md σ p)) ((an (md σ q)) ψ) S = ∑ x ∈ Om M, ∑ i, ψ x * (cr (md i p)) ((an (md i q)) ψ) x -/ exact sum_comm
lemma cas0 (H : Facts) (hM : 14 ≤ M) : Dl M ψ EO ≤ E1 M ψ (qf 6 AM) + 1 / 2 * ∑ i ∈ range 6, ∑ j ∈ range 6, ∑ k ∈ range 6, ∑ l ∈ range 6, VH i j k l * Gm M ψ i j k l := by
  have := casI M H hM (o := 0) (b := 0) (by omega) (by decide) ψ (fun S σ _ =>
    (sum_le_card_nsmul _ _ 1 fun t _ => by unfold BIT; omega).trans_lt (by decide)) (by simp)
  --> this : 0 ≤ ∑ S ∈ Om M, ψ S * (CD 0 (msk (CNN 0) 0 0 S) (msk (CNN 0) 0 1 S) * ψ S + ∑ p ∈ range (CNN 0), ∑ r ∈ range (CNN 0), C1 0 (msk (CNN 0) 0 0 S) (msk (CNN 0) 0 1 S) p r * ∑ σ, (cr (md σ (0 + p))) ((an (md σ (0 + r))) ψ) S) + 1 / 2 * E2 M ψ fun F => ∑ p ∈ range (CNN 0), ∑ q ∈ range (CNN 0), ∑ r ∈ range (CNN 0), ∑ s ∈ range (CNN 0), C2 0 p q r s * (F (0 + p) (0 + q) * F (0 + r) (0 + s))
  have hc (S) : HC 0 (msk 6 0 0 S) + HC 0 (msk 6 0 1 S) = code S := by
    simp only [HC, if_true, ← sum_add_distrib, code]; sc k hk
    --> k : ℕ;  hk : k < 6
    --> ⊢ 3 ^ k * (1 - BIT (msk 6 0 0 S) k) + 3 ^ k * (1 - BIT (msk 6 0 1 S) k) = 3 ^ k * hol S k
    rw [← mul_add, show BIT = bit from rfl, bit_msk (by omega) hk, bit_msk (by omega) hk, hol, Fin.sum_univ_two, zero_add]; /-> ⊢ 3 ^ k * ((1 - if S (md 0 k) = true then 1 else 0) + (1 - if S (md 1 k) = true then 1 else 0)) = 3 ^ k * ((if S (md 0 k) = true then 0 else 1) + if S (md 1 k) = true then 0 else 1) -/ split_ifs <;> rfl
  simp only [CNN, CD, C1, C2, if_true, hc, zero_add, mul_add, sum_add_distrib] at this
  --> this : 0 ≤ ∑ x ∈ Om M, ψ x * (-EO (code x) * ψ x) + ∑ x ∈ Om M, ψ x * ∑ x_1 ∈ range 6, ∑ x_2 ∈ range 6, AM x_1 x_2 * ∑ x_3, (cr (md x_3 x_1)) ((an (md x_3 x_2)) ψ) x + 1 / 2 * E2 M ψ fun F => ∑ x ∈ range 6, ∑ x_1 ∈ range 6, ∑ x_2 ∈ range 6, ∑ x_3 ∈ range 6, (if x < 6 ∧ x_1 < 6 ∧ x_2 < 6 ∧ x_3 < 6 then VH x x_1 x_2 x_3 else 0) * (F x x_1 * F x_2 x_3)
  rw [← sub_nonneg, sub_eq_neg_add, ← add_assoc]; refine this.trans (le_of_eq (congrArg₂ _ (congrArg₂ _ ?_ ?_) (congrArg _ ?_)))
  --> ⊢ ∑ x ∈ Om M, ψ x * (-EO (code x) * ψ x) = -Dl M ψ EO
  · rw [Dl, wp_eq, ← sum_neg_distrib]; scs; /-> x✝¹ : Cfg;  x✝ : x✝¹ ∈ Om M  ⊢ ψ x✝¹ * (-EO (code x✝¹) * ψ x✝¹) = -(EO (code x✝¹) * ψ x✝¹ * ψ x✝¹) -/ ring
  --> ⊢ ∑ x ∈ Om M, ψ x * ∑ x_1 ∈ range 6, ∑ x_2 ∈ range 6, AM x_1 x_2 * ∑ x_3, (cr (md x_3 x_1)) ((an (md x_3 x_2)) ψ) x = E1 M ψ (qf 6 AM)
  · unfold qf; simp only [E1_sum, mul_sum (range 6), sum_comm (s := Om M) (t := range 6)]; sc p hp; sc q hq
    --> p : ℕ;  hp : p < 6;  q : ℕ;  hq : q < 6
    --> ⊢ ∑ x ∈ Om M, ψ x * (AM p q * ∑ x_1, (cr (md x_1 p)) ((an (md x_1 q)) ψ) x) = E1 M ψ fun z => z p * AM p q * z q
    simp only [mul_comm _ (AM p q), mul_assoc, E1_mul, E1_pq M ψ (show p < M by omega), mul_left_comm (ψ _), ← mul_sum]
  --> ⊢ (E2 M ψ fun F => ∑ x ∈ range 6, ∑ x_1 ∈ range 6, ∑ x_2 ∈ range 6, ∑ x_3 ∈ range 6, (if x < 6 ∧ x_1 < 6 ∧ x_2 < 6 ∧ x_3 < 6 then VH x x_1 x_2 x_3 else 0) * (F x x_1 * F x_2 x_3)) = …
  · simp only [E2_sum, E2_mul]; sc i hi; sc j hj; sc k hk; sc l hl; /-> i : ℕ;  hi : i < 6;  j : ℕ;  hj : j < 6;  k : ℕ;  hk : k < 6;  l : ℕ;  hl : l < 6  ⊢ ((if i < 6 ∧ j < 6 ∧ k < 6 ∧ l < 6 then VH i j k l else 0) * E2 M ψ fun z => z i j * z k l) = VH i j k l * Gm M ψ i j k l -/ rw [if_pos ⟨hi, hj, hk, hl⟩, Gm_tr, Gm]
lemma code81 (S) : (code S % 81 = 0 ↔ hol S 0 = 0 ∧ hol S 1 = 0 ∧ hol S 2 = 0 ∧ hol S 3 = 0) ∧ (code S % 81 = 0 → code S = 81 * hol S 4 + 243 * hol S 5) := by
  have := hol_le S 0; have := hol_le S 1; have := hol_le S 2; have := hol_le S 3
  --> this✝² : hol S 0 ≤ 2;  this✝¹ : hol S 1 ≤ 2;  this✝ : hol S 2 ≤ 2;  this : hol S 3 ≤ 2
  simp only [code, sum_range_succ, sum_range_zero]; /-> ⊢ ((0 + 3 ^ 0 * hol S 0 + 3 ^ 1 * hol S 1 + 3 ^ 2 * hol S 2 + 3 ^ 3 * hol S 3 + 3 ^ 4 * hol S 4 + 3 ^ 5 * hol S 5) % 81 = 0 ↔ …) ∧ ((0 + 3 ^ 0 * hol S 0 + 3 ^ 1 * hol S 1 + 3 ^ 2 * hol S 2 + 3 ^ 3 * hol S 3 + 3 ^ 4 * hol S 4 + 3 ^ 5 * hol S 5) % 81 = 0 → 0 + 3 ^ 0 * hol S 0 + 3 ^ 1 * hol S 1 + 3 ^ 2 * hol S 2 + 3 ^ 3 * hol S 3 + 3 ^ 4 * hol S 4 + 3 ^ 5 * hol S 5 = 81 * hol S 4 + 243 * hol S 5) -/ omega
lemma PI0_fl {p} (h : 4 ≤ p) (σ S) : PI0 (code (fl (md σ p) S)) = PI0 (code S) := by simp (disch := omega) only [PI0, (code81 _).1, hol_fl]
lemma an_pi {p} (h : 4 ≤ p) (σ φ) : an (md σ p) (dg PI0 φ) = dg PI0 (an (md σ p) φ) := by ext S; simp only [an_eq, dg_eq, PI0_fl h]; /-> S : Cfg  ⊢ (1 - oc S (md σ p)) * sg (md σ p) S * (PI0 (code S) * φ (fl (md σ p) S)) = PI0 (code S) * ((1 - oc S (md σ p)) * sg (md σ p) S * φ (fl (md σ p) S)) -/ ring
lemma cr_pi {p} (h : 4 ≤ p) (σ φ) : cr (md σ p) (dg PI0 φ) = dg PI0 (cr (md σ p) φ) := by ext S; simp only [cr_eq, dg_eq, PI0_fl h]; /-> S : Cfg  ⊢ oc S (md σ p) * sg (md σ p) S * (PI0 (code S) * φ (fl (md σ p) S)) = PI0 (code S) * (oc S (md σ p) * sg (md σ p) S * φ (fl (md σ p) S)) -/ ring
lemma wp_pi (a b) : wp M (fun _ => 1) (dg PI0 a) (dg PI0 b) = wp M PI0 a b := by simp only [wp_eq, dg_eq]; scs; rw [PI0]; /-> x✝¹ : Cfg;  x✝ : x✝¹ ∈ Om M  ⊢ 1 * ((if code x✝¹ % 81 = 0 then 1 else 0) * a x✝¹) * ((if code x✝¹ % 81 = 0 then 1 else 0) * b x✝¹) = (if code x✝¹ % 81 = 0 then 1 else 0) * a x✝¹ * b x✝¹ -/ split_ifs <;> ring
lemma sum_win (o n : ℕ) {N} (h : o + n ≤ N) {f : ℕ → ℝ} (z : ∀ p < N, ¬ (o ≤ p ∧ p < o + n) → f p = 0) : ∑ p ∈ range N, f p = ∑ p ∈ range n, f (o + p) := by
  rw [sum_cut h fun p a b => z p b (by omega), sum_range_add, sum_eq_zero fun p hp => by rw [mem_range] at hp; exact z p (by omega) (by omega), zero_add]
lemma cas1 (H : Facts) (hv : v < 2) (nv : NV ψ MP v) (hM : MP ≤ M) (hn : Numb M ψ fun _ => 6) : 0 ≤ Dl M ψ (ENG v) + (2 * Sl M NQ ψ (fun h k p => PI0 h * FCT k p) + Kl M NQ ψ (KAF v))
    + 1 / 2 * ∑ k ∈ range NZA, E2 M ψ (fun F => (∑ p ∈ range 10, ∑ q ∈ range 10, ZA k p q * F (4 + p) (4 + q)) ^ 2)
    + 2 * ∑ i ∈ range 6, ∑ j ∈ range 6, ∑ p ∈ range NQ, ∑ q ∈ range MP, GCF i j p q * T0 M ψ PI0 i j p q := by
  have hQ := H.sz.1; have mp : MP = 6 + NQ := rfl
  --> hQ : 24 ≤ NQ
  have po (S) (h : dg PI0 ψ S ≠ 0) (σ) {m} (hm : 4 + 10 ≤ m) : (POP (v + 1) (msk 10 4 σ S) : ℝ) + 4 ≤ ∑ p ∈ range m, oc S (md σ p) := by
    have c : code S % 81 = 0 := by by_contra k; /-> k : ¬code S % 81 = 0  ⊢ False -/ simp [dg_eq, PI0, k] at h
    have := sum_le_sum_of_subset_of_nonneg (range_mono hm) fun p _ _ => show 0 ≤ oc S (md σ p) by unfold oc; /-> ⊢ 0 ≤ if S (md σ p) = true then 1 else 0 -/ positivity
    --> this : ∑ i ∈ range (4 + 10), oc S (md σ i) ≤ ∑ i ∈ range m, oc S (md σ i)
    have f (k) (h : hol S k = 0) : oc S (md σ k) = 1 := by have := sum_eq_zero_iff.1 h σ (mem_univ _); /-> this : (if S (md σ k) = true then 0 else 1) = 0 -/ simpa [oc] using this
    obtain ⟨c0, c1, c2, c3⟩ := (code81 S).1.1 c
    --> c0 : hol S 0 = 0;  c1 : hol S 1 = 0;  c2 : hol S 2 = 0;  c3 : hol S 3 = 0
    have e : (POP (v + 1) (msk 10 4 σ S) : ℝ) = ∑ p ∈ range 10, oc S (md σ (4 + p)) := by
      rw [POP, Nat.cast_sum, show CNN (v + 1) = 10 from rfl]; sc p hp; rw [show BIT = bit from rfl, bit_msk (by omega) hp]; /-> p : ℕ;  hp : p < 10  ⊢ ↑(if S (md σ (4 + p)) = true then 1 else 0) = oc S (md σ (4 + p)) -/ simp [oc]
    rw [sum_range_add, ← e] at this; simp only [sum_range_succ, sum_range_zero, f _ c0, f _ c1, f _ c2, f _ c3] at this; /-> this : 0 + 1 + 1 + 1 + 1 + ↑(POP (v + 1) (msk 10 4 σ S)) ≤ ∑ x ∈ range m, oc S (md σ x) -/ linarith
  have h0 := casI M H (by omega) (o := v + 1) (b := 4) (by omega) (by simp [CNN]) (dg PI0 ψ) (fun S σ h => by
    --> S : Cfg;  σ : Fin 2;  h : (dg PI0) ψ S ≠ 0  ⊢ POP (v + 1) (msk (CNN (v + 1)) 4 σ S) < CKM (v + 1)
    have := po S h σ (m := M) (by omega); rw [hn S (right_ne_zero_of_mul h)] at this
    --> this : ↑(POP (v + 1) (msk 10 4 σ S)) + 4 ≤ (fun x => 6) σ
    exact_mod_cast show (POP (v + 1) (msk 10 4 σ S) : ℝ) < (3 : ℕ) by push_cast; linarith) fun S k => by
    --> S : Cfg
    --> k : v + 1 = 2 ∧ 4 ≤ POP (v + 1) (msk (CNN (v + 1)) 4 0 S) + POP (v + 1) (msk (CNN (v + 1)) 4 1 S)
    --> ⊢ (dg PI0) ψ S = 0
    by_contra h
    --> h : ¬(dg PI0) ψ S = 0  ⊢ False
    have a := (nv S (right_ne_zero_of_mul h)).1; rw [Fin.sum_univ_two] at a
    --> a : ∑ p ∈ range MP, oc S (md 0 p) + ∑ p ∈ range MP, oc S (md 1 p) ≤ 12 - ↑v
    have b : (v : ℝ) = 1 := by norm_cast; /-> ⊢ v = 1 -/ omega
    have c : (4 : ℝ) ≤ POP (v + 1) (msk 10 4 0 S) + POP (v + 1) (msk 10 4 1 S) := by exact_mod_cast k.2
    linarith [po S h 0 (m := MP) (by omega), po S h 1 (m := MP) (by omega)]
  have hc (S) (c : code S % 81 = 0) : HC (v + 1) (msk 10 4 0 S) + HC (v + 1) (msk 10 4 1 S) = code S := by
    simp (disch := omega) only [HC, Nat.add_one_ne_zero, if_false, (code81 S).2 c, show BIT = bit from rfl, bit_msk, hol, Fin.sum_univ_two]; norm_num; /-> ⊢ 81 * (1 - if S (md 0 4) = true then 1 else 0) + 243 * (1 - if S (md 0 5) = true then 1 else 0) + (81 * (1 - if S (md 1 4) = true then 1 else 0) + 243 * (1 - if S (md 1 5) = true then 1 else 0)) = 81 * ((if S (md 0 4) = true then 0 else 1) + if S (md 1 4) = true then 0 else 1) + 243 * ((if S (md 0 5) = true then 0 else 1) + if S (md 1 5) = true then 0 else 1) -/ split_ifs <;> rfl
  simp only [CNN, CD, C1, C2, Nat.add_one_ne_zero, Nat.add_sub_cancel, if_false, mul_add, add_mul, sum_add_distrib, E2_add] at h0
  have h3 := step3 M (dg PI0 ψ) hM GCF
  --> h3 : ∑ i ∈ range 6, ∑ j ∈ range 6, ∑ p ∈ range NQ, ∑ q ∈ range MP, GCF i j p q * Gm M ((dg PI0) ψ) i j (6 + p) q = ∑ i ∈ range 6, ∑ j ∈ range 6, ∑ p ∈ range NQ, ∑ q ∈ range MP, GCF i j p q * T0 M ((dg PI0) ψ) (fun x => 1) i j p q + Sl M NQ ((dg PI0) ψ) fun x k p => 1 * ∑ j ∈ range 6, (2 * GCF k j p j - GCF j k p j)
  have a1 : ∑ S ∈ Om M, dg PI0 ψ S * ((ENG v) (HC (v + 1) (msk 10 4 0 S) + HC (v + 1) (msk 10 4 1 S)) * dg PI0 ψ S) ≤ Dl M ψ (ENG v) := by
    rw [Dl, wp_eq]; refine sum_le_sum fun S _ => ?_; rw [dg_eq, PI0]; split_ifs with c
    --> S : Cfg;  x✝ : S ∈ Om M;  c : code S % 81 = 0
    --> ⊢ 1 * ψ S * (… * (1 * ψ S)) ≤ ENG v (code S) * ψ S * ψ S
    · rw [hc S c]; apply le_of_eq; /-> ⊢ 1 * ψ S * (ENG v (code S) * (1 * ψ S)) = ENG v (code S) * ψ S * ψ S -/ ring
    --> S : Cfg;  x✝ : S ∈ Om M;  c : ¬code S % 81 = 0
    --> ⊢ 0 * ψ S * (… * (0 * ψ S)) ≤ ENG v (code S) * ψ S * ψ S
    · have := (H.eng v hv _ (code_lt S)).resolve_left c; /-> this : 0 ≤ ENG v (code S) -/ nlinarith [mul_self_nonneg (ψ S)]
  have a2 : ∑ S ∈ Om M, dg PI0 ψ S * ∑ p ∈ range 10, ∑ r ∈ range 10, (if r < 2 then 0 else if p < 2 then 2 * FCA p (r - 2) else (KAF v) (HC (v + 1) (msk 10 4 0 S) + HC (v + 1) (msk 10 4 1 S)) (p - 2) (r - 2)) * ∑ σ, cr (md σ (4 + p)) (an (md σ (4 + r)) (dg PI0 ψ)) S
      = 2 * Sl M NQ ψ (fun h k p => PI0 h * FCF k p) + Kl M NQ ψ (KAF v) := by
    have k1 : Kl M NQ ψ (KAF v) = ∑ S ∈ Om M, ∑ p ∈ range 8, ∑ r ∈ range 8, ∑ σ, (KAF v) (code S) p r * ψ S * cr (md σ (6 + p)) (an (md σ (6 + r)) ψ) S := by
      simp only [Kl, qf, sum_comm (s := Om M), sum_comm (γ := Fin 2) (α := ℕ)]
      --> ⊢ ∑ x ∈ range NQ, ∑ y ∈ range NQ, ∑ x_1, ∑ x_2 ∈ Om M, (an (md x_1 (6 + x))) ψ x_2 * KAF v (code x_2) x y * (an (md x_1 (6 + y))) ψ x_2 = ∑ x ∈ range 8, ∑ x_1 ∈ range 8, ∑ y, ∑ x_2 ∈ Om M, KAF v (code x_2) x x_1 * ψ x_2 * (cr (md y (6 + x))) ((an (md y (6 + x_1))) ψ) x_2
      rw [sum_cut (n := 8) (by omega) fun p h _ => by simp [KAF, not_lt.2 h]]; sc p hp
      --> p : ℕ;  hp : p < 8
      --> ⊢ ∑ y ∈ range NQ, ∑ x, ∑ x_1 ∈ Om M, (an (md x (6 + p))) ψ x_1 * KAF v (code x_1) p y * (an (md x (6 + y))) ψ x_1 = ∑ x ∈ range 8, ∑ y, ∑ x_1 ∈ Om M, KAF v (code x_1) p x * ψ x_1 * (cr (md y (6 + p))) ((an (md y (6 + x))) ψ) x_1
      rw [sum_cut (n := 8) (by omega) fun p h _ => by simp [KAF, not_lt.2 h]]; sc q hq; sc σ hσ
      --> q : ℕ;  hq : q < 8;  σ : Fin 2;  hσ : σ ∈ univ
      --> ⊢ ∑ x ∈ Om M, (an (md σ (6 + p))) ψ x * KAF v (code x) p q * (an (md σ (6 + q))) ψ x = ∑ x ∈ Om M, KAF v (code x) p q * ψ x * (cr (md σ (6 + p))) ((an (md σ (6 + q))) ψ) x
      generalize an (md σ (6 + q)) ψ = φ
      --> φ : Vec  ⊢ ∑ x ∈ Om M, … * φ x = ∑ x ∈ Om M, KAF v (code x) p q * ψ x * (cr (md σ (6 + p))) φ x
      rw [sum_fl (show 6 + p < M by omega) σ]; sc S hS; simp [code_q, an_eq, cr_eq, oc_fl, sg_fl]; /-> S : Cfg;  hS : S ∈ Om M  ⊢ oc S (md σ (6 + p)) * sg (md σ (6 + p)) S * ψ S * KAF v (code S) p q * φ (fl (md σ (6 + p)) S) = KAF v (code S) p q * ψ S * (oc S (md σ (6 + p)) * sg (md σ (6 + p)) S * φ (fl (md σ (6 + p)) S)) -/ ring
    have k2 : Sl M NQ ψ (fun h k p => PI0 h * FCF k p) = ∑ S ∈ Om M, ∑ p ∈ range 2, ∑ r ∈ range 8, ∑ σ, PI0 (code S) * FCA p r * ψ S * cr (md σ (4 + p)) (an (md σ (6 + r)) ψ) S := by
      simp only [Sl, S0, wp_eq, sum_comm (s := Om M)]
      --> ⊢ ∑ k ∈ range 6, ∑ p ∈ range NQ, ∑ σ, ∑ S ∈ Om M, PI0 (code S) * FCF k p * ψ S * (cr (md σ k)) ((an (md σ (6 + p))) ψ) S = ∑ x ∈ range 2, ∑ x_1 ∈ range 8, ∑ y, ∑ x_2 ∈ Om M, PI0 (code x_2) * FCA x x_1 * ψ x_2 * (cr (md y (4 + x))) ((an (md y (6 + x_1))) ψ) x_2
      rw [sum_win 4 2 le_rfl fun k _ h => by simp [FCF, show ¬ 4 ≤ k by omega]]; sc k hk
      --> k : ℕ;  hk : k < 2
      --> ⊢ ∑ p ∈ range NQ, ∑ σ, ∑ S ∈ Om M, PI0 (code S) * FCF (4 + k) p * ψ S * (cr (md σ (4 + k))) ((an (md σ (6 + p))) ψ) S = ∑ x ∈ range 8, ∑ y, ∑ x_1 ∈ Om M, PI0 (code x_1) * FCA k x * ψ x_1 * (cr (md y (4 + k))) ((an (md y (6 + x))) ψ) x_1
      rw [sum_cut (n := 8) (by omega) fun p h _ => by simp [FCF, not_lt.2 h]]; sc p hp; /-> p : ℕ;  hp : p < 8  ⊢ … = ∑ y, ∑ x ∈ Om M, PI0 (code x) * FCA k p * ψ x * (cr (md y (4 + k))) ((an (md y (6 + p))) ψ) x -/ simp [FCF, hp]
    rw [k1, k2, mul_sum, ← sum_add_distrib]; sc S hS
    --> S : Cfg;  hS : S ∈ Om M
    --> ⊢ … = 2 * ∑ p ∈ range 2, ∑ r ∈ range 8, ∑ σ, PI0 (code S) * FCA p r * ψ S * (cr (md σ (4 + p))) ((an (md σ (6 + r))) ψ) S + ∑ p ∈ range 8, ∑ r ∈ range 8, ∑ σ, KAF v (code S) p r * ψ S * (cr (md σ (6 + p))) ((an (md σ (6 + r))) ψ) S
    simp (disch := omega) only [an_pi, cr_pi, dg_eq]
    --> ⊢ PI0 (code S) * ψ S * ∑ x ∈ range 10, ∑ x_1 ∈ range 10, (if x_1 < 2 then 0 else if x < 2 then 2 * FCA x (x_1 - 2) else KAF v … (x - 2) (x_1 - 2)) * ∑ σ, PI0 (code S) * (cr (md σ (4 + x))) ((an (md σ (4 + x_1))) ψ) S = …
    by_cases c : code S % 81 = 0; swap; /-> c : ¬code S % 81 = 0 -/ · simp [PI0, KAF, c]
    --> c : code S % 81 = 0
    simp only [PI0, if_pos c, hc S c, one_mul]; rw [sum_range_add _ 2 8, mul_add]; simp only [mul_sum (range 2), mul_sum (range 8)]
    refine congrArg₂ _ ?_ ?_ <;> sc p hp <;> rw [sum_win 2 8 le_rfl fun k _ h => by simp [show k < 2 by omega], mul_sum] <;> sc r hr <;> simp (disch := omega) only [if_pos, if_neg, Nat.add_sub_cancel_left, ← add_assoc, Nat.reduceAdd, Fin.sum_univ_two] <;> ring
  have a3 : E2 M (dg PI0 ψ) (fun F => ∑ p ∈ range 10, ∑ q ∈ range 10, ∑ r ∈ range 10, ∑ s ∈ range 10, (∑ k ∈ range NZA, ZA k p q * ZA k r s) * (F (4 + p) (4 + q) * F (4 + r) (4 + s))) ≤
      ∑ k ∈ range NZA, E2 M ψ (fun F => (∑ p ∈ range 10, ∑ q ∈ range 10, ZA k p q * F (4 + p) (4 + q)) ^ 2) := by
    trans ∑ k ∈ range NZA, E2 M (dg PI0 ψ) (fun F => (∑ p ∈ range 10, ∑ q ∈ range 10, ZA k p q * F (4 + p) (4 + q)) ^ 2)
    --> ⊢ … ≤ ∑ k ∈ range NZA, E2 M ((dg PI0) ψ) …
    · rw [← E2_sum]; refine E2_mono _ _ fun F => le_of_eq ?_
      --> F : ℕ → ℕ → ℝ
      --> ⊢ … = ∑ i ∈ range NZA, (∑ p ∈ range 10, ∑ q ∈ range 10, ZA i p q * F (4 + p) (4 + q)) ^ 2
      simp only [pow_two, sum_mul, sum_comm (s := range 10) (t := range NZA)]; simp only [mul_sum]; scs; /-> x✝⁸ : x✝⁹ ∈ range NZA;  x✝⁶ : x✝⁷ ∈ range 10;  x✝⁴ : x✝⁵ ∈ range 10;  x✝² : x✝³ ∈ range 10;  x✝ : x✝¹ ∈ range 10  ⊢ ZA x✝⁹ x✝⁷ x✝⁵ * ZA x✝⁹ x✝³ x✝¹ * (F (4 + x✝⁷) (4 + x✝⁵) * F (4 + x✝³) (4 + x✝¹)) = ZA x✝⁹ x✝⁷ x✝⁵ * F (4 + x✝⁷) (4 + x✝⁵) * (ZA x✝⁹ x✝³ x✝¹ * F (4 + x✝³) (4 + x✝¹)) -/ ring
    --> ⊢ (∑ k ∈ range NZA, E2 M ((dg PI0) ψ) …) ≤ ∑ k ∈ range NZA, E2 M ψ fun F => (∑ p ∈ range 10, ∑ q ∈ range 10, ZA k p q * F (4 + p) (4 + q)) ^ 2
    refine sum_le_sum fun k _ => sum_le_sum fun σ _ => sum_le_sum fun τ _ => sum_le_sum fun S _ => ?_
    --> k : ℕ;  x✝³ : k ∈ range NZA;  σ : Fin 2;  x✝² : σ ∈ univ;  τ : Fin 2;  x✝¹ : τ ∈ univ;  S : Cfg
    --> x✝ : S ∈ Om M  ⊢ (fun F => …) (X2 ((dg PI0) ψ) σ τ S) ≤ (fun F => …) (X2 ψ σ τ S)
    simp (disch := omega) only [X2, an_pi, dg_eq]; rw [PI0]; /-> ⊢ (∑ x ∈ range 10, ∑ x_1 ∈ range 10, ZA k x x_1 * ((if code S % 81 = 0 then 1 else 0) * (an (md τ (4 + x_1))) ((an (md σ (4 + x))) ψ) S)) ^ 2 ≤ (∑ p ∈ range 10, ∑ q ∈ range 10, ZA k p q * (an (md τ (4 + q))) ((an (md σ (4 + p))) ψ) S) ^ 2 -/ split_ifs <;> simp [sq_nonneg]
  have a4 : E2 M (dg PI0 ψ) (fun F => ∑ p ∈ range 10, ∑ q ∈ range 10, ∑ r ∈ range 10, ∑ s ∈ range 10, (if 2 ≤ p ∧ r < 2 ∧ s < 2 then 4 * GCA r s (p - 2) q else 0) * (F (4 + p) (4 + q) * F (4 + r) (4 + s))) =
      4 * ∑ i ∈ range 6, ∑ j ∈ range 6, ∑ p ∈ range NQ, ∑ q ∈ range MP, GCF i j p q * Gm M (dg PI0 ψ) i j (6 + p) q := by
    simp only [E2_sum, E2_mul, mul_sum]; rw [sum_c22]
    --> ⊢ (∑ p ∈ range 10, ∑ q ∈ range 10, ∑ i ∈ range 10, ∑ j ∈ range 10, (if 2 ≤ i ∧ p < 2 ∧ q < 2 then 4 * GCA p q (i - 2) j else 0) * E2 M ((dg PI0) ψ) fun z => z (4 + i) (4 + j) * z (4 + p) (4 + q)) = ∑ x ∈ range 6, ∑ x_1 ∈ range 6, ∑ x_2 ∈ range NQ, ∑ i ∈ range MP, 4 * (GCF x x_1 x_2 i * Gm M ((dg PI0) ψ) x x_1 (6 + x_2) i)
    rw [sum_cut (n := 2) (N := 10) (by omega) fun p h _ => by simp [not_lt.2 h], sum_win 4 2 le_rfl fun k _ h => by simp [GCF, show ¬ 4 ≤ k by omega]]; sc i hi
    --> i : ℕ;  hi : i < 2
    --> ⊢ (∑ q ∈ range 10, ∑ i_1 ∈ range 10, ∑ j ∈ range 10, (if 2 ≤ i_1 ∧ i < 2 ∧ q < 2 then 4 * GCA i q (i_1 - 2) j else 0) * E2 M ((dg PI0) ψ) fun z => z (4 + i_1) (4 + j) * z (4 + i) (4 + q)) = ∑ x ∈ range 6, ∑ x_1 ∈ range NQ, ∑ i_1 ∈ range MP, 4 * (GCF (4 + i) x x_1 i_1 * Gm M ((dg PI0) ψ) (4 + i) x (6 + x_1) i_1)
    rw [sum_cut (n := 2) (N := 10) (by omega) fun p h _ => by simp [not_lt.2 h], sum_win 4 2 le_rfl fun k _ h => by simp [GCF, show ¬ 4 ≤ k by omega]]; sc j hj
    --> j : ℕ;  hj : j < 2
    --> ⊢ (∑ i_1 ∈ range 10, ∑ j_1 ∈ range 10, (if 2 ≤ i_1 ∧ i < 2 ∧ j < 2 then 4 * GCA i j (i_1 - 2) j_1 else 0) * E2 M ((dg PI0) ψ) fun z => z (4 + i_1) (4 + j_1) * z (4 + i) (4 + j)) = ∑ x ∈ range NQ, ∑ i_1 ∈ range MP, 4 * (GCF (4 + i) (4 + j) x i_1 * Gm M ((dg PI0) ψ) (4 + i) (4 + j) (6 + x) i_1)
    rw [sum_win 2 8 le_rfl fun k _ h => by simp [show ¬ 2 ≤ k by omega], sum_cut (n := 8) (N := NQ) (by omega) fun p h _ => by simp [GCF, not_lt.2 h]]; sc p hp
    --> p : ℕ;  hp : p < 8
    --> ⊢ (∑ j_1 ∈ range 10, (if 2 ≤ 2 + p ∧ i < 2 ∧ j < 2 then 4 * GCA i j (2 + p - 2) j_1 else 0) * E2 M ((dg PI0) ψ) fun z => z (4 + (2 + p)) (4 + j_1) * z (4 + i) (4 + j)) = ∑ i_1 ∈ range MP, 4 * (GCF (4 + i) (4 + j) p i_1 * Gm M ((dg PI0) ψ) (4 + i) (4 + j) (6 + p) i_1)
    rw [sum_win 4 10 (N := MP) (by omega) fun k _ h => by simp [GCF, show ¬ (4 ≤ k ∧ k < 14) from h]]; sc q hq
    --> q : ℕ;  hq : q < 10
    --> ⊢ ((if 2 ≤ 2 + p ∧ i < 2 ∧ j < 2 then 4 * GCA i j (2 + p - 2) q else 0) * E2 M ((dg PI0) ψ) fun z => z (4 + (2 + p)) (4 + q) * z (4 + i) (4 + j)) = 4 * (GCF (4 + i) (4 + j) p (4 + q) * Gm M ((dg PI0) ψ) (4 + i) (4 + j) (6 + p) (4 + q))
    simp [GCF, hi, hj, hp, show 4 + q < 14 by omega, Gm, ← add_assoc]; /-> ⊢ (4 * GCA i j p q * E2 M ((dg PI0) ψ) fun z => z (6 + p) (4 + q) * z (4 + i) (4 + j)) = 4 * (GCA i j p q * E2 M ((dg PI0) ψ) fun F => F (6 + p) (4 + q) * F (4 + i) (4 + j)) -/ ring
  have a5 : ∑ i ∈ range 6, ∑ j ∈ range 6, ∑ p ∈ range NQ, ∑ q ∈ range MP, GCF i j p q * T0 M (dg PI0 ψ) (fun _ => 1) i j p q = ∑ i ∈ range 6, ∑ j ∈ range 6, ∑ p ∈ range NQ, ∑ q ∈ range MP, GCF i j p q * T0 M ψ PI0 i j p q := by
    sc i hi; sc j hj; sc p hp; sc q hq; rw [GCF]; split_ifs with k; swap; /-> i : ℕ;  hi : i < 6;  j : ℕ;  hj : j < 6;  p : ℕ;  hp : p < NQ;  q : ℕ;  hq : q < MP;  k : ¬(4 ≤ i ∧ 4 ≤ j ∧ p < 8 ∧ 4 ≤ q ∧ q < 14)  ⊢ 0 * T0 M ((dg PI0) ψ) (fun x => 1) i j p q = 0 * T0 M ψ PI0 i j p q -/ · simp
    --> i : ℕ;  hi : i < 6;  j : ℕ;  hj : j < 6;  p : ℕ;  hp : p < NQ;  q : ℕ;  hq : q < MP
    --> k : 4 ≤ i ∧ 4 ≤ j ∧ p < 8 ∧ 4 ≤ q ∧ q < 14
    --> ⊢ GCA (i - 4) (j - 4) p (q - 4) * … = GCA (i - 4) (j - 4) p (q - 4) * T0 M ψ PI0 i j p q
    simp (disch := omega) only [T0, an_pi, cr_pi, wp_pi]
  --> a5 : ∑ i ∈ range 6, ∑ j ∈ range 6, ∑ p ∈ range NQ, ∑ q ∈ range MP, GCF i j p q * T0 M ((dg PI0) ψ) (fun x => 1) i j p q = ∑ i ∈ range 6, ∑ j ∈ range 6, ∑ p ∈ range NQ, ∑ q ∈ range MP, GCF i j p q * T0 M ψ PI0 i j p q
  have a6 : Sl M NQ ψ (fun h k p => PI0 h * FCT k p) = Sl M NQ ψ (fun h k p => PI0 h * FCF k p) + Sl M NQ (dg PI0 ψ) fun _ k p => 1 * ∑ j ∈ range 6, (2 * GCF k j p j - GCF j k p j) := by
    simp only [FCT, mul_add, Sl_add]; refine congrArg _ ?_; simp only [Sl, S0_mul]; sc k hk; sc p hp
    --> k : ℕ;  hk : k < 6;  p : ℕ;  hp : p < NQ
    --> ⊢ (∑ j ∈ range 6, (2 * GCF k j p j - GCF j k p j)) * S0 M ψ PI0 k p = (∑ j ∈ range 6, (2 * GCF k j p j - GCF j k p j)) * S0 M ((dg PI0) ψ) (fun h => 1) k p
    by_cases h : 4 ≤ k; swap; /-> h : ¬4 ≤ k -/ · simp [GCF, h]
    --> h : 4 ≤ k
    simp (disch := omega) only [S0, an_pi, cr_pi, wp_pi]
  --> a6 : (Sl M NQ ψ fun h k p => PI0 h * FCT k p) = (Sl M NQ ψ fun h k p => PI0 h * FCF k p) + Sl M NQ ((dg PI0) ψ) fun x k p => 1 * ∑ j ∈ range 6, (2 * GCF k j p j - GCF j k p j)
  rw [a2, a4, h3, a5] at h0; linarith
lemma ppr (hM : 6 ≤ M) (c) : ∑ σ, ∑ τ, ∑ S ∈ Om M, ∑ a ∈ range 4, ∑ b ∈ range 4, TNU (code S) c * (∑ p ∈ range NQ, ∑ q ∈ range NQ, MVF c a p * MVF c b q * X2 ψ σ τ S (6 + p) (6 + q)) ^ 2 ≤
    E2 M ψ (fun F => ∑ a ∈ range 4, ∑ b ∈ range 4, (∑ p ∈ range NQ, ∑ q ∈ range NQ, MVF c a p * MVF c b q * F (6 + p) (6 + q) + (MR (c * 16 + (a * 4 + b)) 0 * F 4 4 + MR (c * 16 + (a * 4 + b)) 1 * F 5 5)) ^ 2) + 2 * Dl M ψ fun h => MRC h c := by
  have d {k} (h4 : 4 ≤ k) (h6 : k < 6) : Dl M ψ (fun h => (1 - PI0 h) * DLT (DIG h k) 0) = 1 / 2 * ∑ σ, ∑ τ, ∑ S ∈ Om M, (1 - PI0 (code S)) * X2 ψ σ τ S k k ^ 2 := by
    simp only [X2, mv_an (h6.trans_le hM), PI0_fl h4, sum_comm (t := Om M)]; rw [Dl, wp_eq, mul_sum]; sc S hS
    --> S : Cfg;  hS : S ∈ Om M
    --> ⊢ (1 - PI0 (code S)) * DLT (DIG (code S) k) 0 * ψ S * ψ S = 1 / 2 * ∑ x, ∑ x_1, oc S (md x k) * (oc (fl (md x k) S) (md x_1 k) * (1 - PI0 (code S))) * ψ S ^ 2
    rw [show DIG = dig from rfl, dig_code S h6]; simp only [oc_fl]
    --> ⊢ (1 - PI0 (code S)) * DLT (hol S k) 0 * ψ S * ψ S = 1 / 2 * ∑ x, ∑ x_1, oc S (md x k) * ((if md x_1 k = md x k then 1 - oc S (md x_1 k) else oc S (md x_1 k)) * (1 - PI0 (code S))) * ψ S ^ 2
    cases a : S (md 0 k) <;> cases b : S (md 1 k) <;> simp [hol, oc, a, b, DLT]; /-> a : S (md 0 k) = true;  b : S (md 1 k) = true  ⊢ (1 - PI0 (code S)) * ψ S * ψ S = 2⁻¹ * ((1 - PI0 (code S)) * ψ S ^ 2 + (1 - PI0 (code S)) * ψ S ^ 2) -/ ring
  simp only [MRC, Dl_sum, Dl_mul M ψ 48, Dl_mul M ψ (_ ^ 2), E2_sum, sum_comm (t := range 4) (s := Om M), sum_comm (t := range 4) (γ := Fin 2), mul_sum (range 4), ← sum_add_distrib]
  refine sum_le_sum fun a _ => sum_le_sum fun b _ => ?_
  --> a : ℕ;  x✝¹ : a ∈ range 4;  b : ℕ;  x✝ : b ∈ range 4  ⊢ (long)
  rw [sum_2, d (by omega) (by omega), d (by omega) (by omega), E2]; simp only [mul_sum univ, mul_sum (Om M), ← sum_add_distrib]
  refine sum_le_sum fun σ _ => sum_le_sum fun τ _ => sum_le_sum fun S _ => ?_
  --> σ : Fin 2;  x✝² : σ ∈ univ;  τ : Fin 2;  x✝¹ : τ ∈ univ;  S : Cfg;  x✝ : S ∈ Om M
  --> ⊢ … ≤ (∑ p ∈ range NQ, ∑ q ∈ range NQ, MVF c a p * MVF c b q * X2 ψ σ τ S (6 + p) (6 + q) + (MR (c * 16 + (a * 4 + b)) 0 * X2 ψ σ τ S 4 4 + MR (c * 16 + (a * 4 + b)) 1 * X2 ψ σ τ S 5 5)) ^ 2 + 2 * (48 * (MR (c * 16 + (a * 4 + b)) 0 ^ 2 * (1 / 2 * ((1 - PI0 (code S)) * X2 ψ σ τ S (4 + 0) (4 + 0) ^ 2))) + 48 * (MR (c * 16 + (a * 4 + b)) 1 ^ 2 * (1 / 2 * ((1 - PI0 (code S)) * X2 ψ σ τ S (4 + 1) (4 + 1) ^ 2))))
  simp only [Nat.reduceAdd]; generalize ∑ p ∈ range NQ, ∑ q ∈ range NQ, MVF c a p * MVF c b q * X2 ψ σ τ S (6 + p) (6 + q) = y
  --> y : ℝ
  --> ⊢ TNU (code S) c * y ^ 2 ≤ (y + …) ^ 2 + 2 * (48 * (MR (c * 16 + (a * 4 + b)) 0 ^ 2 * (1 / 2 * ((1 - PI0 (code S)) * X2 ψ σ τ S 4 4 ^ 2))) + 48 * (MR (c * 16 + (a * 4 + b)) 1 ^ 2 * (1 / 2 * ((1 - PI0 (code S)) * X2 ψ σ τ S 5 5 ^ 2))))
  generalize MR _ 0 = u; generalize MR _ 1 = w; generalize X2 ψ σ τ S 4 4 = f; generalize X2 ψ σ τ S 5 5 = g
  --> u w f g : ℝ
  --> ⊢ TNU (code S) c * y ^ 2 ≤ (y + (u * f + w * g)) ^ 2 + 2 * (48 * (u ^ 2 * (1 / 2 * ((1 - PI0 (code S)) * f ^ 2))) + 48 * (w ^ 2 * (1 / 2 * ((1 - PI0 (code S)) * g ^ 2))))
  have : 0 ≤ 1 - PI0 (code S) := by unfold PI0; /-> ⊢ 0 ≤ 1 - if code S % 81 = 0 then 1 else 0 -/ split_ifs <;> norm_num
  rw [TNU]; split_ifs with k; /-> k : code S % 81 = 0 ∨ NUV (code S) c = 0  ⊢ 0 * y ^ 2 ≤ … -/ · rw [zero_mul]; /-> ⊢ 0 ≤ (y + (u * f + w * g)) ^ 2 + 2 * (48 * (u ^ 2 * (1 / 2 * ((1 - PI0 (code S)) * f ^ 2))) + 48 * (w ^ 2 * (1 / 2 * ((1 - PI0 (code S)) * g ^ 2)))) -/ positivity
  --> k : ¬(code S % 81 = 0 ∨ NUV (code S) c = 0)  ⊢ 0.96 * y ^ 2 ≤ …
  rw [PI0, if_neg (not_or.1 k).1]; /-> ⊢ 0.96 * y ^ 2 ≤ (y + (u * f + w * g)) ^ 2 + 2 * (48 * (u ^ 2 * (1 / 2 * ((1 - 0) * f ^ 2))) + 48 * (w ^ 2 * (1 / 2 * ((1 - 0) * g ^ 2)))) -/ linarith [sq_nonneg (y / 5 + 5 * (u * f + w * g)), sq_nonneg (u * f - w * g)]
theorem mod3v (H : Facts) (hv : v < 2) (nv : NV ψ MP v) (hM : MP ≤ M) (hn : Numb M ψ fun _ => 6) :
    ELOW * ip M ψ ψ ≤ E1 M ψ (qf MP AM) + 1 / 2 * (E2 M ψ (fun F => ∑ s ∈ range 2, Ws s (Fs s F)) - ∑ c ∈ range 4, TCOST c * Gm M ψ c c c c) := by
  have hQ := H.sz.1; have mp : MP = 6 + NQ := rfl
  --> hQ : 24 ≤ NQ
  have hM' : 6 + NQ ≤ M := hM
  rw [step2, step1 M ψ H, step3 M ψ hM]
  have b1 := step5 M ψ v H hv hM; rw [step4 M ψ v H hv hM] at b1
  have b2 := cas0 M ψ H (by omega); have b3 := cas1 M ψ v H hv nv hM hn
  --> b2 : Dl M ψ EO ≤ E1 M ψ (qf 6 AM) + 1 / 2 * ∑ i ∈ range 6, ∑ j ∈ range 6, ∑ k ∈ range 6, ∑ l ∈ range 6, VH i j k l * Gm M ψ i j k l
  --> b3 : 0 ≤ (Dl M ψ (ENG v) + ((2 * Sl M NQ ψ fun h k p => PI0 h * FCT k p) + Kl M NQ ψ (KAF v)) + 1 / 2 * ∑ k ∈ range NZA, E2 M ψ fun F => (∑ p ∈ range 10, ∑ q ∈ range 10, ZA k p q * F (4 + p) (4 + q)) ^ 2) + 2 * ∑ i ∈ range 6, ∑ j ∈ range 6, ∑ p ∈ range NQ, ∑ q ∈ range MP, GCF i j p q * T0 M ψ PI0 i j p q
  --> ⊢ (long)
  have b4 := singles ψ hM' (FS v) (CS v) (H.cs v hv)
  --> b4 : 0 ≤ (2 * Sl M NQ ψ (FS v) + Kl M NQ ψ fun h p q => ∑ k ∈ range 6, (if dig h k = 0 then 0 else 1 / CS v (h - 3 ^ k) k) * (FS v (h - 3 ^ k) k p * FS v (h - 3 ^ k) k q)) + Dl M ψ fun h => ∑ k ∈ range 6, (2 - ↑(dig h k)) * CS v h k
  --> ⊢ (long)
  have b5 := number ψ hM' nv (LAM v) (by interval_cases v; /-> hv : 0 < 2;  nv : NV ψ MP 0;  b3 : 0 ≤ (Dl M ψ (ENG 0) + (… + Kl M NQ ψ (KAF 0)) + …) + …;  b4 : 0 ≤ (2 * Sl M NQ ψ (FS 0) + Kl M NQ ψ fun h p q => ∑ k ∈ range 6, (if dig h k = 0 then 0 else 1 / CS 0 (h - 3 ^ k) k) * (FS 0 (h - 3 ^ k) k p * FS 0 (h - 3 ^ k) k q)) + Dl M ψ fun h => ∑ k ∈ range 6, (2 - ↑(dig h k)) * CS 0 h k  ⊢ 0 = 0 ∨ ∀ h < 729, LAM 0 h ≤ 0 -/ exacts [.inl rfl, .inr fun h k => (H.cl 0 (by omega) h k).2.2])
  --> b5 : (Dl M ψ fun h => LAM v h * (∑ k ∈ range 6, ↑(dig h k) - ↑v)) ≤ Kl M NQ ψ fun h p q => LAM v h * dl p q
  --> ⊢ (long)
  have b6 := sum_le_sum (s := range 4) fun r _ => pauli ψ hM' fun h => PAU h r
  --> b6 : (∑ i ∈ range 4, Kl M NQ ψ fun h p q => PAU h i p * PAU h i q) ≤ ∑ i ∈ range 4, Dl M ψ fun h => 2 * dot NQ (PAU h i) (PAU h i)
  --> ⊢ (long)
  have b7 := sum_le_sum (s := range 4) fun c _ => (pp ψ hM' 4 (MVF c) (TNU · c) (NUV · c) fun h _ => by unfold TNU; split_ifs <;> norm_num).trans (ppr M ψ (by omega) c)
  have b8 := sum_le_sum (s := range 6) fun a ha => sum_le_sum (s := range KS) fun k _ => exch ψ hM' (mem_range.1 ha) (ZZ a (KT + k))
  --> b8 : (∑ i ∈ range 6, ∑ i_1 ∈ range KS, 4 * Kl M NQ ψ fun h p q => (if dig h i = 0 then 1 / 2 else 0) * (ZZ i (KT + i_1) p * ZZ i (KT + i_1) q)) ≤ ∑ i ∈ range 6, ∑ i_1 ∈ range KS, E2 M ψ fun F => (∑ p ∈ range NQ, ZZ i (KT + i_1) p * (F i (6 + p) + F (6 + p) i)) ^ 2
  --> ⊢ (long)
  have b9 := sum_congr (s₁ := range 6) rfl fun a ha => sum_congr (s₁ := range KT) rfl fun k _ => meanf ψ hM' (mem_range.1 ha) (ZZ a k)
  --> b9 : (∑ a ∈ range 6, ∑ k ∈ range KT, E2 M ψ fun F => (∑ p ∈ range NQ, ZZ a k p * F a (6 + p)) ^ 2) = ∑ a ∈ range 6, ∑ k ∈ range KT, Kl M NQ ψ fun h p q => (2 - ↑(dig h a)) * (ZZ a k p * ZZ a k q)
  --> ⊢ (long)
  have k := KF_nn M ψ v H hv; unfold KF at k
  rw [Kl_sub, Kl_sub, Kl_add, Kl_add, Kl_sub, Kl_sub, Kl_add] at k
  have k2 := Kl_sum M NQ ψ (range 6) fun a h p q => ∑ k ∈ range KT, (2 - (dig h a : ℝ)) * (ZZ a k p * ZZ a k q) + ∑ k ∈ range KS, (if dig h a = 0 then 1 / 2 else 0) * (ZZ a (KT + k) p * ZZ a (KT + k) q)
  --> k2 : (Kl M NQ ψ fun h p q => ∑ i ∈ range 6, (∑ k ∈ range KT, (2 - ↑(dig h i)) * (ZZ i k p * ZZ i k q) + ∑ k ∈ range KS, (if dig h i = 0 then 1 / 2 else 0) * (ZZ i (KT + k) p * ZZ i (KT + k) q))) = ∑ i ∈ range 6, Kl M NQ ψ fun h p q => ∑ k ∈ range KT, (2 - ↑(dig h i)) * (ZZ i k p * ZZ i k q) + ∑ k ∈ range KS, (if dig h i = 0 then 1 / 2 else 0) * (ZZ i (KT + k) p * ZZ i (KT + k) q)
  --> ⊢ (long)
  conv_rhs at k2 => simp only [Kl_add, Kl_sum, sum_add_distrib]
  --> k2 : … = (∑ x ∈ range 6, ∑ i ∈ range KT, Kl M NQ ψ fun h p q => (2 - ↑(dig h x)) * (ZZ x i p * ZZ x i q)) + ∑ x ∈ range 6, ∑ i ∈ range KS, Kl M NQ ψ fun h p q => (if dig h x = 0 then 1 / 2 else 0) * (ZZ x (KT + i) p * ZZ x (KT + i) q)
  --> ⊢ (long)
  rw [k2] at k; clear k2
  rw [← Kl_sum, ← Dl_sum] at b6
  --> b6 : (Kl M NQ ψ fun h p q => ∑ i ∈ range 4, PAU h i p * PAU h i q) ≤ Dl M ψ fun h => ∑ i ∈ range 4, 2 * dot NQ (PAU h i) (PAU h i)
  --> ⊢ (long)
  rw [sum_sub_distrib, ← mul_sum, ← mul_sum, ← Kl_sum, ← Dl_sum, sum_add_distrib, ← mul_sum, ← Dl_sum] at b7
  simp only [← mul_sum] at b8
  --> b8 : (4 * ∑ i ∈ range 6, ∑ i_1 ∈ range KS, …) ≤ …  ⊢ (long)
  rw [sum_add_distrib]; simp only [← mul_sum (range KT), ← mul_sum (range KS)]; rw [← mul_sum, ← mul_sum]
  have d : Dl M ψ (ENG v) = Dl M ψ fun h => EO h - ∑ c ∈ range 4, MRC h c - ELOW + (LAM v) h * (∑ k ∈ range 6, (dig h k : ℝ) - v) - ∑ c ∈ range 4, TNU h c * NUV h c ^ 2 / 2 - ∑ r ∈ range 4, 2 * dot NQ (PAU h r) (PAU h r) - ∑ k ∈ range 6, (2 - (dig h k : ℝ)) * (CS v) h k
    - ∑ i ∈ range 6, ∑ j ∈ range 6, mlt i j * (2 * TAU (CL v h) i j * (MUV v) h i j + ∑ k ∈ range 6, CK (CL v (h - 3 ^ k)) i j k * (dig h k * (MUV v) (h - 3 ^ k) i j)) := rfl
  rw [Dl_sub, Dl_sub, Dl_sub, Dl_sub, Dl_add, Dl_sub, Dl_sub] at d
  --> d : Dl M ψ (ENG v) = ((((((Dl M ψ EO - Dl M ψ fun h => ∑ c ∈ range 4, MRC h c) - Dl M ψ fun h => ELOW) + Dl M ψ fun h => …) - Dl M ψ fun h => …) - Dl M ψ fun h => …) - Dl M ψ fun h => …) - Dl M ψ fun h => …
  --> ⊢ (long)
  have d2 : Dl M ψ (fun _ => ELOW) = ELOW * ip M ψ ψ := by simp only [Dl, wp_eq, ip_eq, mul_sum, mul_assoc]
  --> d2 : (Dl M ψ fun x => ELOW) = ELOW * ((ip M) ψ) ψ  ⊢ (long)
  have s : Sl M NQ ψ (FS v) = Sl M NQ ψ fun h k p => 1 * ((AM k (6 + p) + AM (6 + p) k) / 2) + 1 * ∑ j ∈ range 6, (2 * G0 k j p j - G0 j k p j) - PI0 h * FCT k p - ∑ j ∈ range 6, dig h j * GGV (CL v (h - 3 ^ j)) k j p
    + ∑ i ∈ range 6, ∑ j ∈ range 6, (MUV v) h i j * XXC (CL v h) i j k p := by simp only [one_mul]; /-> ⊢ Sl M NQ ψ (FS v) = Sl M NQ ψ fun h k p => (AM k (6 + p) + AM (6 + p) k) / 2 + … - PI0 h * FCT k p - … + … -/ rfl
  rw [Sl_add, Sl_sub, Sl_sub, Sl_add] at s
  --> s : Sl M NQ ψ (FS v) = ((((Sl M NQ ψ fun h k p => …) + Sl M NQ ψ fun h k p => …) - Sl M NQ ψ fun h k p => PI0 h * FCT k p) - Sl M NQ ψ fun h k p => …) + Sl M NQ ψ fun h k p => …
  --> ⊢ (long)
  have e : E1 M ψ (qf MP AM) = E1 M ψ (qf 6 AM) + 2 * Sl M NQ ψ (fun h k p => 1 * ((AM k (6 + p) + AM (6 + p) k) / 2)) + Kl M NQ ψ fun _ p q => AQ p q := by
    have : Sl M NQ ψ (fun h k p => 1 * ((AM k (6 + p) + AM (6 + p) k) / 2)) = E1 M ψ fun z => ∑ k ∈ range 6, ∑ p ∈ range NQ, (AM k (6 + p) + AM (6 + p) k) / 2 * (z k * z (6 + p)) := by
      simp only [Sl, S0_mul, E1_sum, E1_mul]; sc k hk; sc p hp; rw [E1_pq M ψ (by omega)]; simp only [S0, wp_eq, one_mul, mul_sum univ (f := fun _ => cr _ _ _)]; /-> k : ℕ;  hk : k < 6;  p : ℕ;  hp : p < NQ  ⊢ (AM k (6 + p) + AM (6 + p) k) / 2 * ∑ σ, ∑ x ∈ Om M, ψ x * (cr (md σ k)) ((an (md σ (6 + p))) ψ) x = (AM k (6 + p) + AM (6 + p) k) / 2 * ∑ x ∈ Om M, ∑ i, ψ x * (cr (md i k)) ((an (md i (6 + p))) ψ) x -/ rw [sum_comm]
    rw [this, show Kl M NQ ψ (fun _ p q => AQ p q) = E1 M ψ fun z => qf NQ AQ fun p => z (6 + p) from rfl, ← E1_mul, ← E1_add, ← E1_add]; congr 1; ext z
    --> z : ℕ → ℝ
    --> ⊢ qf MP AM z = qf 6 AM z + 2 * ∑ k ∈ range 6, ∑ p ∈ range NQ, (AM k (6 + p) + AM (6 + p) k) / 2 * (z k * z (6 + p)) + qf NQ AQ fun p => z (6 + p)
    simp only [qf, mp, sum_range_add, sum_add_distrib]; rw [sum_comm (s := range NQ) (t := range 6), ← add_assoc, add_assoc (∑ _ ∈ range 6, ∑ _ ∈ range 6, _)]
    --> ⊢ ∑ x ∈ range 6, ∑ x_1 ∈ range 6, z x * AM x x_1 * z x_1 + (∑ y ∈ range 6, ∑ x ∈ range NQ, z (6 + x) * AM (6 + x) y * z y + ∑ x ∈ range 6, ∑ x_1 ∈ range NQ, z x * AM x (6 + x_1) * z (6 + x_1)) + ∑ x ∈ range NQ, ∑ x_1 ∈ range NQ, z (6 + x) * AM (6 + x) (6 + x_1) * z (6 + x_1) = ∑ x ∈ range 6, ∑ x_1 ∈ range 6, z x * AM x x_1 * z x_1 + … + ∑ x ∈ range NQ, ∑ x_1 ∈ range NQ, z (6 + x) * AQ x x_1 * z (6 + x_1)
    refine congrArg₂ _ (congrArg _ ?_) ?_
    --> ⊢ ∑ y ∈ range 6, ∑ x ∈ range NQ, z (6 + x) * AM (6 + x) y * z y + ∑ x ∈ range 6, ∑ x_1 ∈ range NQ, z x * AM x (6 + x_1) * z (6 + x_1) = 2 * ∑ k ∈ range 6, ∑ p ∈ range NQ, (AM k (6 + p) + AM (6 + p) k) / 2 * (z k * z (6 + p))
    · simp only [mul_sum, ← sum_add_distrib]; scs; /-> x✝² : x✝³ ∈ range 6;  x✝ : x✝¹ ∈ range NQ  ⊢ z (6 + x✝¹) * AM (6 + x✝¹) x✝³ * z x✝³ + z x✝³ * AM x✝³ (6 + x✝¹) * z (6 + x✝¹) = 2 * ((AM x✝³ (6 + x✝¹) + AM (6 + x✝¹) x✝³) / 2 * (z x✝³ * z (6 + x✝¹))) -/ ring
    --> ⊢ ∑ x ∈ range NQ, ∑ x_1 ∈ range NQ, z (6 + x) * AM (6 + x) (6 + x_1) * z (6 + x_1) = ∑ x ∈ range NQ, ∑ x_1 ∈ range NQ, z (6 + x) * AQ x x_1 * z (6 + x_1)
    · rw [sum_tri]; conv_rhs => rw [sum_tri]
      --> ⊢ ∑ i ∈ range NQ, ∑ j ∈ range (i + 1), (2 - dl i j) * ((z (6 + i) * AM (6 + i) (6 + j) * z (6 + j) + z (6 + j) * AM (6 + j) (6 + i) * z (6 + i)) / 2) = ∑ i ∈ range NQ, ∑ j ∈ range (i + 1), (2 - dl i j) * ((z (6 + i) * AQ i j * z (6 + j) + z (6 + j) * AQ j i * z (6 + i)) / 2)
      scs; simp only [AQ]; /-> x✝² : x✝³ ∈ range NQ;  x✝ : x✝¹ ∈ range (x✝³ + 1)  ⊢ (2 - dl x✝³ x✝¹) * ((z (6 + x✝³) * AM (6 + x✝³) (6 + x✝¹) * z (6 + x✝¹) + z (6 + x✝¹) * AM (6 + x✝¹) (6 + x✝³) * z (6 + x✝³)) / 2) = (2 - dl x✝³ x✝¹) * ((z (6 + x✝³) * ((AM (6 + x✝³) (6 + x✝¹) + AM (6 + x✝¹) (6 + x✝³)) / 2) * z (6 + x✝¹) + z (6 + x✝¹) * ((AM (6 + x✝¹) (6 + x✝³) + AM (6 + x✝³) (6 + x✝¹)) / 2) * z (6 + x✝³)) / 2) -/ ring
  --> e : E1 M ψ (qf MP AM) = (E1 M ψ (qf 6 AM) + 2 * Sl M NQ ψ fun h k p => 1 * ((AM k (6 + p) + AM (6 + p) k) / 2)) + Kl M NQ ψ fun x p q => AQ p q
  --> ⊢ (long)
  linarith
end
lemma Ws_cg (H : Facts) (s) {F G : ℕ → ℕ → ℝ} (h : ∀ p < MP, ∀ q < MP, F p q = G p q) : Ws s (Fs s F) = Ws s (Fs s G) := by
  have hQ := H.sz.1; have mp : MP = 6 + NQ := rfl
  --> hQ : 24 ≤ NQ
  replace h {p q} (a : p < MP) (b : q < MP) : Fs s F p q = Fs s G p q := by rw [Fs, Fs, h p a q b, h q b p a]
  rw [Ws, Ws]; refine congrArg₂ _ (congrArg₂ _ ?_ ?_) (congrArg _ ?_) <;> sc k hk
  --> k : ℕ;  hk : k < NZ2  ⊢ ↑(SC s k) * yv k (Fs s F) ^ 2 = ↑(SC s k) * yv k (Fs s G) ^ 2
  · refine congrArg (fun y : ℝ => (SC s k : ℝ) * y ^ 2) ?_; simp only [yv, if_pos hk]; split_ifs with a
    --> a : k < NZ1
    --> ⊢ ∑ p ∈ range NQ, ZZ (k / KZ) (k % KZ) p * Fs s F (k / KZ) (6 + p) = ∑ p ∈ range NQ, ZZ (k / KZ) (k % KZ) p * Fs s G (k / KZ) (6 + p)
    · have a6 : k / KZ < 6 := Nat.div_lt_of_lt_mul (by rwa [mul_comm])
      sc p hp; /-> p : ℕ;  hp : p < NQ  ⊢ ZZ (k / KZ) (k % KZ) p * Fs s F (k / KZ) (6 + p) = ZZ (k / KZ) (k % KZ) p * Fs s G (k / KZ) (6 + p) -/ rw [h (by omega) (by omega)]
    --> a : ¬k < NZ1
    --> ⊢ ∑ p ∈ range (ZN (k - NZ1)), ∑ q ∈ range (ZN (k - NZ1)), ZE (k - NZ1) p q * Fs s F p q = ∑ p ∈ range (ZN (k - NZ1)), ∑ q ∈ range (ZN (k - NZ1)), ZE (k - NZ1) p q * Fs s G p q
    · have : ZN (k - NZ1) ≤ 30 := by unfold ZN; /-> ⊢ (if k - NZ1 < NZA then 14 else 30) ≤ 30 -/ split_ifs <;> omega
      sc p hp; sc q hq; /-> p : ℕ;  hp : p < ZN (k - NZ1);  q : ℕ;  hq : q < ZN (k - NZ1)  ⊢ ZE (k - NZ1) p q * Fs s F p q = ZE (k - NZ1) p q * Fs s G p q -/ rw [h (by omega) (by omega)]
  --> k : ℕ;  hk : k < 36
  --> ⊢ ∑ l ∈ range 36, VO s k l * (Fs s F (l / 6) (l % 6) * Fs s F (k / 6) (k % 6)) = ∑ l ∈ range 36, VO s k l * (Fs s G (l / 6) (l % 6) * Fs s G (k / 6) (k % 6))
  · sc l hl; /-> l : ℕ;  hl : l < 36  ⊢ VO s k l * (Fs s F (l / 6) (l % 6) * Fs s F (k / 6) (k % 6)) = VO s k l * (Fs s G (l / 6) (l % 6) * Fs s G (k / 6) (k % 6)) -/ simp (disch := omega) only [h]
  --> k : ℕ;  hk : k < 36
  --> ⊢ ∑ p ∈ range MP, ∑ q ∈ range MP, (if p < 6 ∧ q < 6 then 0 else UF s k p q) * (Fs s F p q * Fs s F (k / 6) (k % 6)) = ∑ p ∈ range MP, ∑ q ∈ range MP, (if p < 6 ∧ q < 6 then 0 else UF s k p q) * (Fs s G p q * Fs s G (k / 6) (k % 6))
  · sc p hp; sc q hq; /-> p : ℕ;  hp : p < MP;  q : ℕ;  hq : q < MP  ⊢ (if p < 6 ∧ q < 6 then 0 else UF s k p q) * (Fs s F p q * Fs s F (k / 6) (k % 6)) = (if p < 6 ∧ q < 6 then 0 else UF s k p q) * (Fs s G p q * Fs s G (k / 6) (k % 6)) -/ simp (disch := omega) only [h]
theorem mod3 (M ψ) (H : Facts) (hM : MP ≤ M) (hn : Numb M ψ fun _ => 6) :
    ELOW * ip M ψ ψ ≤ E1 M ψ (qf MP AM) + 1 / 2 * (E2 M ψ (fun F => ∑ s ∈ range 2, Ws s (Fs s F)) - ∑ c ∈ range 4, TCOST c * Gm M ψ c c c c) := by
  classical
  let R (S : Cfg) : Prop := ∀ σ, ∀ p ∈ Ico MP M, oc S (md σ p) = 0
  have rf {p} (h : p < MP) (σ S) : R (fl (md σ p) S) ↔ R S := forall_congr' fun τ => forall₂_congr fun q hq => by rw [oc_fl, if_neg]; rw [mem_Ico] at hq; simp; /-> p : ℕ;  h : p < MP;  σ : Fin 2;  S : Cfg;  τ : Fin 2;  q : ℕ;  hq : MP ≤ q ∧ q < M  ⊢ τ = σ → ¬q = p -/ omega
  let a (S) := if R S then ψ S else 0
  let b (S) := if R S then 0 else ψ S
  have sp {S} (h : ψ S ≠ 0) (σ) := (sum_range_add_sum_Ico _ hM).trans (hn S h σ)
  --> sp : ∀ {S : Cfg}, ψ S ≠ 0 → ∀ (σ : Fin 2), ∑ k ∈ range MP, oc S (md σ k) + ∑ k ∈ Ico MP M, oc S (md σ k) = (fun x => 6) σ
  have h0 := mod3v M a 0 H (by omega) (fun S h => by
    --> S : Cfg;  h : a S ≠ 0
    --> ⊢ ∑ σ, ∑ p ∈ range MP, oc S (md σ p) ≤ 12 - ↑0 ∧ (0 = 0 → ∑ σ, ∑ p ∈ range MP, oc S (md σ p) = 12)
    obtain ⟨r, h⟩ := ite_ne_right_iff.1 h
    --> r : R S;  h : ψ S ≠ 0
    have this (σ) := sp h σ; simp only [fun σ => sum_eq_zero (r σ), add_zero] at this; simp [this]; norm_num) hM fun S h => hn S (ite_ne_right_iff.1 h).2
  --> h0 : ELOW * ((ip M) a) a ≤ E1 M a (qf MP AM) + 1 / 2 * ((E2 M a fun F => ∑ s ∈ range 2, Ws s (Fs s F)) - ∑ c ∈ range 4, TCOST c * Gm M a c c c c)
  have h1 := mod3v M b 1 H (by omega) (fun S h => by
    --> S : Cfg;  h : b S ≠ 0
    --> ⊢ ∑ σ, ∑ p ∈ range MP, oc S (md σ p) ≤ 12 - ↑1 ∧ (1 = 0 → ∑ σ, ∑ p ∈ range MP, oc S (md σ p) = 12)
    obtain ⟨r, h⟩ := ite_ne_left_iff.1 h
    --> r : ¬R S;  h : 0 ≠ ψ S
    refine ⟨?_, by simp⟩; simp only [R] at r; push_neg at r; obtain ⟨σ, p, hp, r⟩ := r
    --> σ : Fin 2;  p : ℕ;  hp : p ∈ Ico MP M;  r : oc S (md σ p) ≠ 0
    --> ⊢ ∑ σ, ∑ p ∈ range MP, oc S (md σ p) ≤ 12 - ↑1
    have n (i) : 0 ≤ oc S i := by unfold oc; /-> ⊢ 0 ≤ if S i = true then 1 else 0 -/ positivity
    have := (single_le_sum (fun p _ => n (md σ p)) hp).trans (single_le_sum (f := fun σ => ∑ p ∈ Ico MP M, oc S (md σ p)) (fun _ _ => sum_nonneg fun _ _ => n _) (mem_univ σ))
    --> this : oc S (md σ p) ≤ ∑ x, ∑ p ∈ Ico MP M, oc S (md x p)
    rw [(oc01 _ _).resolve_left r] at this; rw [Fin.sum_univ_two] at this ⊢; push_cast; linarith [sp h.symm 0, sp h.symm 1]) hM fun S h => hn S (ite_ne_left_iff.1 h).2.symm
  --> h1 : ELOW * ((ip M) b) b ≤ E1 M b (qf MP AM) + 1 / 2 * ((E2 M b fun F => ∑ s ∈ range 2, Ws s (Fs s F)) - ∑ c ∈ range 4, TCOST c * Gm M b c c c c)
  have e0 : ip M ψ ψ = ip M a a + ip M b b := by simp only [ip_eq, ← sum_add_distrib, a, b]; scs; /-> x✝¹ : Cfg;  x✝ : x✝¹ ∈ Om M  ⊢ ψ x✝¹ * ψ x✝¹ = ((if R x✝¹ then ψ x✝¹ else 0) * if R x✝¹ then ψ x✝¹ else 0) + (if R x✝¹ then 0 else ψ x✝¹) * if R x✝¹ then 0 else ψ x✝¹ -/ split_ifs <;> ring
  have e1 : E1 M ψ (qf MP AM) = E1 M a (qf MP AM) + E1 M b (qf MP AM) := by
    simp only [E1, qf, ← sum_add_distrib]; sc σ hσ; sc S hS; sc p hp; sc q hq; simp only [X1, an_eq, a, b, rf hp, rf hq]; /-> σ : Fin 2;  hσ : σ ∈ univ;  S : Cfg;  hS : S ∈ Om M;  p : ℕ;  hp : p < MP;  q : ℕ;  hq : q < MP  ⊢ (long) -/ split_ifs <;> ring
  have e2 (f : (ℕ → ℕ → ℝ) → ℝ) (z : f (fun _ _ => 0) = 0) (c : ∀ F G, (∀ p < MP, ∀ q < MP, F p q = G p q) → f F = f G) : E2 M ψ f = E2 M a f + E2 M b f := by
    simp only [E2, ← sum_add_distrib]; sc σ hσ; sc τ hτ; sc S hS
    --> σ : Fin 2;  hσ : σ ∈ univ;  τ : Fin 2;  hτ : τ ∈ univ;  S : Cfg;  hS : S ∈ Om M
    --> ⊢ f (X2 ψ σ τ S) = f (X2 a σ τ S) + f (X2 b σ τ S)
    by_cases r : R S
    --> r : R S
    · rw [c (X2 a σ τ S) (X2 ψ σ τ S), c (X2 b σ τ S) fun _ _ => 0, z, add_zero] <;> intro p hp q hq <;> simp only [X2, an_eq, a, b, rf hp, rf hq, if_pos r, mul_zero]
    --> r : ¬R S
    · rw [c (X2 b σ τ S) (X2 ψ σ τ S), c (X2 a σ τ S) fun _ _ => 0, z, zero_add] <;> intro p hp q hq <;> simp only [X2, an_eq, a, b, rf hp, rf hq, if_neg r, mul_zero]
  have e3 : ∑ c ∈ range 4, TCOST c * Gm M ψ c c c c = ∑ c ∈ range 4, TCOST c * Gm M a c c c c + ∑ c ∈ range 4, TCOST c * Gm M b c c c c := by
    rw [← sum_add_distrib]; sc c hc; have k : c < MP := by rw [MP]; /-> c : ℕ;  hc : c < 4  ⊢ c < 6 + NQ -/ omega
    --> c : ℕ;  hc : c < 4  ⊢ TCOST c * Gm M ψ c c c c = TCOST c * Gm M a c c c c + TCOST c * Gm M b c c c c
    rw [← mul_add]; /-> ⊢ TCOST c * Gm M ψ c c c c = TCOST c * (Gm M a c c c c + Gm M b c c c c) -/ exact congrArg _ (e2 _ (by simp) fun F G h => by rw [h c k c k])
  rw [e0, e1, e3, e2 _ (by simp [Ws, Fs, yv]) fun F G h => by simp only [Ws_cg H _ h]]; /-> ⊢ ELOW * (((ip M) a) a + ((ip M) b) b) ≤ E1 M a (qf MP AM) + E1 M b (qf MP AM) + 1 / 2 * (((E2 M a …) + E2 M b fun F => ∑ s ∈ range 2, Ws s (Fs s F)) - (∑ c ∈ range 4, TCOST c * Gm M a c c c c + ∑ c ∈ range 4, TCOST c * Gm M b c c c c)) -/ linarith
end
end

section
open MeasureTheory Finset Real Filter Topology Numerics
noncomputable section

abbrev S2 := Space × Space
def tm (u v g : ℕ) (z : S2) : ℝ := (ch u).v z.1 * (ch v).v z.2 * gs (GG g / 1000) z.2 z.1
lemma tm_dec (u v g) : Dec (tm u v g) := ((ch u).dec_v.tens (ch v).dec_v).mull ⟨by simp only [gs, dd_norm]; fun_prop, 0, 1, fun z => by
  --> ⊢ |(fun x => gs (↑(GG g) / 1000) x.2 x.1) z| ≤ 1 * (1 + ‖z‖) ^ 0
  simpa [abs_of_pos (gs_pos _ _ _)] using gs_le (a := GG g / 1000) (by positivity) z.2 z.1⟩
lemma tm_swap (u v g) (z : S2) : tm u v g z.swap = tm v u g z := by simp [tm, gs, dd_comm z.1, mul_comm]
def TB (w : S2 → ℝ) (h : Dec w) : BF :=
  have i (u v : NF) := ((u.dec_v.tens v.dec_v).mulr h.tmp).int (μ := volume)
  LinearMap.mk₂ ℝ (fun u v => ∫ z, w z * (u.v z.1 * v.v z.2))
  (fun a b c => by rw [← integral_add (i _ _) (i _ _)]; /-> ⊢ ∫ (z : S2), w z * ((a + b).v z.1 * c.v z.2) = ∫ (a_1 : Space × Space), w a_1 * (a.v a_1.1 * c.v a_1.2) + w a_1 * (b.v a_1.1 * c.v a_1.2) -/ simp [add_mul, mul_add])
  (fun a b c => by rw [smul_eq_mul, ← integral_const_mul]; congr 1; ext; simp only [NF.smul_v]; /-> x✝ : S2  ⊢ w x✝ * (a * b.v x✝.1 * c.v x✝.2) = a * (w x✝ * (b.v x✝.1 * c.v x✝.2)) -/ ring)
  (fun a b c => by rw [← integral_add (i _ _) (i _ _)]; /-> ⊢ ∫ (z : S2), w z * (a.v z.1 * (b + c).v z.2) = ∫ (a_1 : Space × Space), w a_1 * (a.v a_1.1 * b.v a_1.2) + w a_1 * (a.v a_1.1 * c.v a_1.2) -/ simp [add_mul, mul_add])
  (fun a b c => by rw [smul_eq_mul, ← integral_const_mul]; congr 1; ext; simp only [NF.smul_v]; /-> x✝ : S2  ⊢ w x✝ * (b.v x✝.1 * (a * c.v x✝.2)) = a * (w x✝ * (b.v x✝.1 * c.v x✝.2)) -/ ring)
lemma HI.tb {w} (h : Dec w) (u v : NF) : HI (fun z => w z * (u.v z.1 * v.v z.2)) (TB w h u v) := ⟨((u.dec_v.tens v.dec_v).mulr h.tmp).int, rfl⟩
def tl (c : ℕ) (z : S2) : ℝ := ∑ j ∈ range NJ, JC c j * tm (JU c j) (JV c j) (if j < NM then MG j else 0) z
lemma tl_dec (c) : Dec (tl c) := Dec.sum _ fun _ => (tm_dec _ _ _).mulr (Tmp.const _)
def tp (c : ℕ) : BF := TB _ (tl_dec c)
def rho (z : S2) : ℝ := LV 0 0 (dd z.2 z.1)
def vS (z : S2) : ℝ := vC z - VA * gs VB z.2 z.1
lemma HI.swap {F : S2 → ℝ} {v} (h : HI F v) : HI (fun z : S2 => F z.swap) v := ⟨h.1.swap, (integral_prod_swap F).trans h.2⟩
def Ap (ξ η : S2 → ℝ) (w a b : ℝ) : Prop := ∃ v, HI (fun z => rho z * (ξ z * η z)) v ∧ |v - w| ≤ 4 * EPS * (a * b)
lemma Ap.cg {ξ η w a b ξ' η' w' a' b'} (h : Ap ξ η w a b) (e : ∀ z, ξ z * η z = ξ' z * η' z) (e1 : w = w') (e2 : a * b = a' * b') : Ap ξ' η' w' a' b' := by
  simpa only [Ap, e, e1, e2] using h
lemma Ap.symm {ξ η w a b} (h : Ap ξ η w a b) : Ap η ξ w b a := h.cg (fun _ => mul_comm _ _) rfl (mul_comm _ _)
lemma Ap.swap {ξ η w a b} (h : Ap ξ η w a b) : Ap (fun z => ξ z.swap) (fun z => η z.swap) w a b :=
  h.imp fun v h => ⟨h.1.swap.cg (fun z => by simp [rho, dd_comm z.1]) rfl, h.2⟩
lemma Ap.sr {ξ a} {n} {η : ℕ → S2 → ℝ} {w b : ℕ → ℝ} (c : ℕ → ℝ) (h : ∀ t < n, Ap ξ (η t) (w t) a (b t)) :
    Ap ξ (fun z => ∑ t ∈ range n, c t * η t z) (∑ t ∈ range n, c t * w t) a (∑ t ∈ range n, |c t| * b t) := by
  choose! v h1 h2 using h
  --> v : ℕ → ℝ;  h1 : ∀ t < n, HI (fun z => rho z * (ξ z * η t z)) (v t)
  --> h2 : ∀ t < n, |v t - w t| ≤ 4 * EPS * (a * b t)
  refine ⟨_, (HI.sr n fun t ht => (h1 t ht).mul (c t)).cg (fun z => by simp only [mul_sum]; scs; ring) rfl, ?_⟩
  --> ⊢ |∑ i ∈ range n, c i * v i - ∑ t ∈ range n, c t * w t| ≤ 4 * EPS * (a * ∑ t ∈ range n, |c t| * b t)
  simp only [mul_sum, ← sum_sub_distrib, ← mul_sub]; /-> ⊢ |∑ x ∈ range n, c x * (v x - w x)| ≤ ∑ i ∈ range n, 4 * EPS * (a * (|c i| * b i)) -/ exact abs_sum fun t ht => by rw [abs_mul]; /-> t : ℕ;  ht : t < n  ⊢ |c t| * |v t - w t| ≤ 4 * EPS * (a * (|c t| * b t)) -/ exact (mul_le_mul_of_nonneg_left (h2 t ht) (abs_nonneg _)).trans (le_of_eq (by ring))
lemma Ap.sl {ξ a} {n} {η : ℕ → S2 → ℝ} {w b : ℕ → ℝ} (c : ℕ → ℝ) (h : ∀ t < n, Ap (η t) ξ (w t) (b t) a) :
    Ap (fun z => ∑ t ∈ range n, c t * η t z) ξ (∑ t ∈ range n, c t * w t) (∑ t ∈ range n, |c t| * b t) a := (Ap.sr c fun t ht => (h t ht).symm).symm
def xi (i : ℕ) (z : S2) : ℝ := ∑ r ∈ range (N1 i), ∑ t ∈ range (N2 i r), TW (OF i r + t) * tm (X1U i r) (TV (OF i r + t)) (XG i r) z
lemma xi_dec (i) : Dec (xi i) := Dec.sum _ fun _ => Dec.sum _ fun _ => (tm_dec _ _ _).mulr (Tmp.const _)
def swp (x : ℕ) (z : S2) : S2 := if x = 0 then z else z.swap
def ph (s i : ℕ) (z : S2) : ℝ := 1 / 2 * xi i z + SG s / 2 * xi i z.swap
def ph2 (s i : ℕ) (z : S2) : ℝ := if i < NR then ph s i z else ∑ a ∈ range 6, TT ((i - NR) / MP) a * ph s (a * MP + (i - NR) % MP) z
def col (s k : ℕ) (z : S2) : ℝ := ∑ t ∈ range (CN s k), CX s k t * ph2 s (CIX k t) z
lemma MP_pos : 0 < MP := by rw [MP]; /-> ⊢ 0 < 6 + NQ -/ omega
lemma lt6 {a b} (h : a < 6) (k : b < MP) : a * MP + b < 6 * MP := by nlinarith
lemma NP_eq : NP = 6 * MP + 576 := rfl
lemma NR_eq : NR = NP + 36 + 4 := rfl
variable (H : Facts)
include H
lemma tm0 (u v z) : tm u v 0 z = (ch u).v z.1 * (ch v).v z.2 := by simp [tm, H.tg.1, gs]
lemma tl_eq (c z) : tl c z = ∑ k ∈ range NM, MC c k * tm (MU1 c k) (MU2 c k) (MG k) z + ∑ a ∈ range NT, ∑ b ∈ range NT, TU c a b * ((ch (BT c a)).v z.1 * (ch (BT c b)).v z.2) := by
  rw [tl, NJ, sum_range_add, ← sum_dm]; /-> ⊢ ∑ x ∈ range NM, JC c x * tm (JU c x) (JV c x) (if x < NM then MG x else 0) z + ∑ x ∈ range (NT * NT), JC c (NM + x) * tm (JU c (NM + x)) (JV c (NM + x)) (if NM + x < NM then MG (NM + x) else 0) z = … + ∑ i ∈ range (NT * NT), TU c (i / NT) (i % NT) * ((ch (BT c (i / NT))).v z.1 * (ch (BT c (i % NT))).v z.2) -/ refine congrArg₂ _ ?_ ?_ <;> sc j hj <;> simp (disch := omega) only [JC, JU, JV, if_pos, if_neg, Nat.add_sub_cancel_left, tm0 H]
lemma wt_vS : Wt2 vS := ⟨fun x y => by simp [vS, wt_vC.1 x, gs, dd_comm x], fun f hf => by
  --> ⊢ Integrable (fun x => vS x * f x) volume
  simp only [vS, sub_mul]
  --> ⊢ Integrable (fun x => vC x * f x - VA * gs VB x.2 x.1 * f x) volume
  exact (wt_vC.2 f hf).sub (hf.mulr ((Tmp.const _).mul ⟨by simp only [gs, dd_norm]; fun_prop, 0, 1, fun z => by simpa [abs_of_pos (gs_pos _ _ _)] using gs_le H.pos.2.1.le z.2 z.1⟩)).int⟩
lemma FK_ok (p q g c n r) : |FX p q g r - FK p q g c n r| ≤ EPS := by
  rw [FK]; split_ifs with k; swap; /-> k : ¬(c < NC ∧ n < NO ∧ CGA c = g ∧ (CP c = p ∧ CQ c = q ∨ CP c = q ∧ CQ c = p) ∧ |r - XN n| < XH n)  ⊢ |FX p q g r - FX p q g r| ≤ EPS -/ · simpa using H.dt.1.le
  --> k : c < NC ∧ n < NO ∧ CGA c = g ∧ (CP c = p ∧ CQ c = q ∨ CP c = q ∧ CQ c = p) ∧ |r - XN n| < XH n
  --> ⊢ |FX p q g r - (TC c n 0 + (r - XN n) * (TC c n 1 + (r - XN n) * (TC c n 2 + (r - XN n) * (TC c n 3 + (r - XN n) * (TC c n 4 + (r - XN n) * (TC c n 5 + (r - XN n) * (TC c n 6 + (r - XN n) * TC c n 7)))))))| ≤ EPS
  obtain ⟨hc, hn, rfl, k, hd⟩ := k
  --> hc : c < NC;  hn : n < NO;  k : CP c = p ∧ CQ c = q ∨ CP c = q ∧ CQ c = p;  hd : |r - XN n| < XH n
  --> ⊢ |FX p q (CGA c) r - …| ≤ EPS
  have e : FX p q (CGA c) r = ∑ k ∈ range NK, KP c k * exp (-(KM c k * r)) := by
    have : (1000 / p + 1000 / q : ℝ) = 1000 / CP c + 1000 / CQ c := by rcases k with ⟨rfl, rfl⟩ | ⟨rfl, rfl⟩ <;> ring
    rw [FX, this]; scs; rw [GV, KP, KM]; /-> x✝ : x✝¹ ∈ range NK  ⊢ KW x✝¹ * (rexp (-((↑(CGA c) / 1000 + KG x✝¹) / (1 + (↑(CGA c) / 1000 + KG x✝¹) * (1000 / ↑(CP c) + 1000 / ↑(CQ c))) * r)) / P32 (1 + (↑(CGA c) / 1000 + KG x✝¹) * (1000 / ↑(CP c) + 1000 / ↑(CQ c)))) = KW x✝¹ / P32 (1 + (↑(CGA c) / 1000 + KG x✝¹) * (1000 / ↑(CP c) + 1000 / ↑(CQ c))) * rexp (-((↑(CGA c) / 1000 + KG x✝¹) / (1 + (↑(CGA c) / 1000 + KG x✝¹) * (1000 / ↑(CP c) + 1000 / ↑(CQ c))) * r)) -/ ring
  refine le_trans ?_ (H.tay c hc n hn)
  --> ⊢ … ≤ XH n ^ 8 * ∑ k ∈ range NK, (K8 c k + K12 c k * H4 n) * rexp (|KM c k| * XH n - KM c k * XN n)
  rw [e, show ∀ d : ℝ, TC c n 0 + d * (TC c n 1 + d * (TC c n 2 + d * (TC c n 3 + d * (TC c n 4 + d * (TC c n 5 + d * (TC c n 6 + d * TC c n 7)))))) = ∑ j ∈ range 8, TC c n j * d ^ j by
    intro d; simp only [sum_range_succ, sum_range_zero]; /-> d : ℝ  ⊢ … = 0 + TC c n 0 * d ^ 0 + TC c n 1 * d ^ 1 + TC c n 2 * d ^ 2 + TC c n 3 * d ^ 3 + TC c n 4 * d ^ 4 + TC c n 5 * d ^ 5 + TC c n 6 * d ^ 6 + TC c n 7 * d ^ 7 -/ ring]
  --> ⊢ |∑ k ∈ range NK, KP c k * rexp (-(KM c k * r)) - ∑ j ∈ range 8, TC c n j * (r - XN n) ^ j| ≤ …
  simp only [TC, sum_mul]; rw [sum_comm, ← sum_sub_distrib, mul_sum]; refine abs_sum fun k _ => ?_
  --> k : ℕ;  x✝ : k < NK
  --> ⊢ |KP c k * rexp (-(KM c k * r)) - ∑ x ∈ range 8, KJ c x k * KX c n k * (r - XN n) ^ x| ≤ XH n ^ 8 * ((K8 c k + K12 c k * H4 n) * …)
  have := mul_le_mul_of_nonneg_left (taylor_exp' 8 (by omega) hd.le (KM c k) (XN n)) (abs_nonneg (KP c k))
  --> this : |KP c k| * |rexp (-(KM c k * (XN n + (r - XN n)))) - ∑ n_1 ∈ range 8, (-KM c k) ^ n_1 / ↑n_1.factorial * rexp (-(KM c k * XN n)) * (r - XN n) ^ n_1| ≤ |KP c k| * ((2 / ↑(Nat.factorial 8) + (|KM c k| * XH n) ^ 4) * (|KM c k| * XH n) ^ 8 * rexp (|KM c k| * XH n - KM c k * XN n))
  rw [← abs_mul, add_sub_cancel, mul_sub, mul_sum] at this
  --> this : |KP c k * rexp (-(KM c k * r)) - ∑ i ∈ range 8, KP c k * ((-KM c k) ^ i / ↑i.factorial * rexp (-(KM c k * XN n)) * (r - XN n) ^ i)| ≤ …
  refine le_trans (le_of_eq ?_) (this.trans (le_of_eq ?_))
  --> ⊢ … = |KP c k * rexp (-(KM c k * r)) - ∑ i ∈ range 8, KP c k * ((-KM c k) ^ i / ↑i.factorial * rexp (-(KM c k * XN n)) * (r - XN n) ^ i)|
  · simp only [KJ, KX, mul_assoc]
  --> ⊢ |KP c k| * ((2 / ↑(Nat.factorial 8) + (|KM c k| * XH n) ^ 4) * (|KM c k| * XH n) ^ 8 * …) = XH n ^ 8 * ((K8 c k + K12 c k * H4 n) * rexp (|KM c k| * XH n - KM c k * XN n))
  · rw [K8, K12, H4]; norm_num [Nat.factorial]; /-> ⊢ |KP c k| * ((1 / 20160 + (|KM c k| * XH n) ^ 4) * (|KM c k| * XH n) ^ 8 * …) = XH n ^ 8 * ((|KP c k| * |KM c k| ^ 8 / 20160 + |KP c k| * |KM c k| ^ 12 * XH n ^ 4) * …) -/ ring
lemma ER_ok {u v w y} (hu : u < NU) (hv : v < NU) (hw : w < NU) (hy : y < NU) (g h) : Ap (tm u v g) (tm w y h) (ER u w v y g h) 1 1 := by
  have s1 := DW_pos H hu hw; have s2 := DW_pos H hv hy
  --> s1 : 0 < DW u w;  s2 : 0 < DW v y
  have sb {u v} (hu : u < NU) (hv : v < NU) : DW u v ≤ 25 := by have := PA_ge H hu; have := PA_ge H hv; rw [DW, div_le_iff₀ (by linarith)]; /-> this✝ : 2e-2 ≤ PA u;  this : 2e-2 ≤ PA v  ⊢ 1 ≤ 25 * (PA u + PA v) -/ linarith
  obtain ⟨γ, hγ⟩ : ∃ γ : ℝ, ((GG g + GG h : ℕ) : ℝ) / 1000 = γ := ⟨_, rfl⟩
  have g0 (k) (hk : k < NK) : -0.0011 ≤ γ + KG k := by have := (H.kg k hk).1; /-> this : -11e-4 ≤ KG k -/ linarith [show 0 ≤ γ by rw [← hγ]; /-> ⊢ 0 ≤ ↑(GG g + GG h) / 1000 -/ positivity]
  have ps (k) (hk : k < NK) : 0.94 ≤ 1 + (γ + KG k) * (DW u w + DW v y) := by nlinarith [g0 k hk, sb hu hw, sb hv hy]
  refine ⟨DS u w * DS v y * FX (PE u + PE w) (PE v + PE y) (GG g + GG h) (dd (pt (DX u w)) (pt (DX v y))),
    ((HI.sr NK fun k hk => HI.mul (int_gem s1 s2 (lt_of_lt_of_le (by norm_num) (ps k hk)) (pt (DX u w)) (pt (DX v y))) (KW k)).mul (DS u w * DS v y)).cg (fun z => ?_) (by rw [FX, ← DW_eq H, ← DW_eq H, hγ]; rfl), ?_⟩
  --> z : Space × Space
  --> ⊢ DS u w * DS v y * ∑ i ∈ range NK, KW i * (gd (DW u w) (pt (DX u w)) z.1 * gd (DW v y) (pt (DX v y)) z.2 * gs (γ + KG i) z.2 z.1) = rho z * (tm u v g z * tm w y h z)
  · rw [tm, tm, mul_mul_mul_comm _ (gs _ _ _), mul_mul_mul_comm ((ch u).v _), ch_mul H hu hw, ch_mul H hv hy, show rho z = ∑ k ∈ range NK, KW k * gs (KG k) z.2 z.1 from rfl, mul_sum, sum_mul]
    --> ⊢ ∑ i ∈ range NK, DS u w * DS v y * (KW i * …) = ∑ i ∈ range NK, KW i * gs (KG i) z.2 z.1 * (DS u w * gd (DW u w) (pt (DX u w)) z.1 * (DS v y * gd (DW v y) (pt (DX v y)) z.2) * (gs (↑(GG g) / 1000) z.2 z.1 * gs (↑(GG h) / 1000) z.2 z.1))
    scs; simp only [← hγ, gs, Nat.cast_add, add_div, add_mul, neg_add, exp_add]; /-> x✝ : x✝¹ ∈ range NK  ⊢ DS u w * DS v y * (KW x✝¹ * (… * (rexp (-(↑(GG g) / 1000 * dd z.2 z.1)) * rexp (-(↑(GG h) / 1000 * dd z.2 z.1)) * rexp (-(KG x✝¹ * dd z.2 z.1))))) = KW x✝¹ * rexp (-(KG x✝¹ * dd z.2 z.1)) * (… * (rexp (-(↑(GG g) / 1000 * dd z.2 z.1)) * rexp (-(↑(GG h) / 1000 * dd z.2 z.1)))) -/ ring
  --> ⊢ |DS u w * DS v y * FX (PE u + PE w) (PE v + PE y) (GG g + GG h) (dd (pt (DX u w)) (pt (DX v y))) - ER u w v y g h| ≤ 4 * EPS * (1 * 1)
  obtain ⟨d1, p1⟩ := H.dl u hu w hw; obtain ⟨d2, p2⟩ := H.dl v hv y hy
  --> d1 : |DS u w| ≤ 2 * rexp (-↑(DL u w));  p1 : D3 (DX u w 0) (DX u w 1) (DX u w 2) ≤ 900
  --> d2 : |DS v y| ≤ 2 * rexp (-↑(DL v y));  p2 : D3 (DX v y 0) (DX v y 1) (DX v y 2) ≤ 900
  have d : |DS u w * DS v y| ≤ 4 * exp (-((DL u w + DL v y : ℕ) : ℝ)) := by
    rw [abs_mul, Nat.cast_add, neg_add, exp_add]; /-> ⊢ |DS u w| * |DS v y| ≤ 4 * (rexp (-↑(DL u w)) * rexp (-↑(DL v y))) -/ linarith [mul_le_mul d1 d2 (abs_nonneg _) (by positivity)]
  rw [ER, mul_one, mul_one]; split_ifs with c
  swap
  --> c : ¬DT ≤ DL u w + DL v y  ⊢ |… - DS u w * DS v y * EK u w v y g h| ≤ 4 * EPS
  · rw [← mul_sub, abs_mul, dd_pt]
    --> ⊢ |DS u w * DS v y| * |FX (PE u + PE w) (PE v + PE y) (GG g + GG h) (D3 (DX v y 0 - DX u w 0) (DX v y 1 - DX u w 1) (DX v y 2 - DX u w 2)) - EK u w v y g h| ≤ 4 * EPS
    exact mul_le_mul (d.trans (mul_le_of_le_one_right (by norm_num) (exp_le_one_iff.2 (neg_nonpos.2 (Nat.cast_nonneg _))))) (FK_ok H _ _ _ _ _ _) (abs_nonneg _) (by norm_num)
  --> c : DT ≤ DL u w + DL v y  ⊢ |… - 0| ≤ 4 * EPS
  rw [sub_zero, abs_mul]; refine le_trans ?_ (mul_le_mul_of_nonneg_left H.dt.2 (by norm_num)); rw [← mul_assoc 4]
  --> ⊢ |DS u w * DS v y| * |…| ≤ 4 * rexp (-↑DT) * ((∑ k ∈ range NK, |KW k|) * (rexp 4.32 / 0.8))
  refine mul_le_mul (d.trans (by gcongr)) ?_ (abs_nonneg _) (by positivity)
  --> ⊢ … ≤ (∑ k ∈ range NK, |KW k|) * (rexp 4.32 / 0.8)
  rw [FX, ← DW_eq H, ← DW_eq H, hγ, sum_mul]; refine abs_sum fun k hk => ?_
  --> k : ℕ;  hk : k < NK
  --> ⊢ |KW k * GV (DW u w + DW v y) (γ + KG k) (dd (pt (DX u w)) (pt (DX v y)))| ≤ |KW k| * (rexp 4.32 / 0.8)
  have r0 := dd_nn (pt (DX u w)) (pt (DX v y))
  --> r0 : 0 ≤ dd (pt (DX u w)) (pt (DX v y))
  have r1 : dd (pt (DX u w)) (pt (DX v y)) ≤ 3600 := by
    rw [dd_pt]; rw [D3] at p1 p2 ⊢; /-> p1 : DX u w 0 * DX u w 0 + DX u w 1 * DX u w 1 + DX u w 2 * DX u w 2 ≤ 900;  p2 : DX v y 0 * DX v y 0 + DX v y 1 * DX v y 1 + DX v y 2 * DX v y 2 ≤ 900  ⊢ (DX v y 0 - DX u w 0) * (DX v y 0 - DX u w 0) + (DX v y 1 - DX u w 1) * (DX v y 1 - DX u w 1) + (DX v y 2 - DX u w 2) * (DX v y 2 - DX u w 2) ≤ 3600 -/ linarith [sq_nonneg (DX u w 0 + DX v y 0), sq_nonneg (DX u w 1 + DX v y 1), sq_nonneg (DX u w 2 + DX v y 2)]
  have q := ps k hk; have := g0 k hk
  --> q : 0.94 ≤ 1 + (γ + KG k) * (DW u w + DW v y);  this : -11e-4 ≤ γ + KG k
  rw [GV, abs_mul, abs_div, abs_exp, P32]; generalize 1 + (γ + KG k) * _ = D at *
  --> D : ℝ;  q : 0.94 ≤ D
  --> ⊢ |KW k| * (rexp (-((γ + KG k) / D * dd (pt (DX u w)) (pt (DX v y)))) / |D * √D|) ≤ |KW k| * (rexp 4.32 / 0.8)
  have : -0.0012 ≤ (γ + KG k) / D := by rw [le_div_iff₀ (by linarith)]; /-> ⊢ -12e-4 * D ≤ γ + KG k -/ linarith
  have : 0.9 ≤ √D := le_sqrt_of_sq_le (by linarith)
  exact mul_le_mul_of_nonneg_left (div_le_div₀ (exp_nonneg _) (exp_le_exp.2 (by nlinarith)) (by norm_num) (le_trans (by nlinarith) (le_abs_self _))) (abs_nonneg _)
lemma RF_ok (x) {i j} (hi : i < NR) (hj : j < NR) : Ap (xi i) (fun z => xi j (swp x z)) (RF x i j) (L1 i) (L1 j) := by
  have er {u v w y} (hu : u < NU) (hv : v < NU) (hw : w < NU) (hy : y < NU) (g h) : Ap (tm u v g) (fun z => tm w y h (swp x z)) (ERX x u v g w y h) 1 1 := by
    unfold swp ERX; split_ifs
    --> h✝ : x = 0  ⊢ Ap (tm u v g) (fun z => tm w y h z) (ER u w v y g h) 1 1
    · exact ER_ok H hu hv hw hy g h
    --> h✝ : ¬x = 0  ⊢ Ap (tm u v g) (fun z => tm w y h (Prod.swap z)) (ER u y v w g h) 1 1
    · simp only [tm_swap]; /-> ⊢ Ap (tm u v g) (fun z => tm y w h z) (ER u y v w g h) 1 1 -/ exact ER_ok H hu hv hy hw g h
  have row (u g o n w h p m) : ROW x u g o n w h p m = ∑ s ∈ range n, TW (o + s) * ∑ t ∈ range m, TW (p + t) * ERX x u (TV (o + s)) g w (TV (p + t)) h := by
    rw [ROW]; split_ifs with a b; /-> a : NU ≤ p ∨ m ≠ 1  ⊢ … = ∑ s ∈ range n, TW (o + s) * ∑ t ∈ range m, TW (p + t) * ERX x u (TV (o + s)) g w (TV (p + t)) h -/ · rfl
    --> a : ¬(NU ≤ p ∨ m ≠ 1);  b : NU ≤ o ∨ n ≠ 1
    --> ⊢ ∑ s ∈ range n, TW (o + s) * ERX x u (TV (o + s)) g w p h = …
    all_goals push_neg at a; simp [a.2, H.tv p a.1]
    --> b : ¬(NU ≤ o ∨ n ≠ 1);  a : p < NU ∧ m = 1
    --> ⊢ ERX x u o g w p h = ∑ x_1 ∈ range n, TW (o + x_1) * ERX x u (TV (o + x_1)) g w p h
    push_neg at b; /-> b : o < NU ∧ n = 1 -/ simp [b.2, H.tv o b.1]
  refine (Ap.sl (fun _ => 1) fun r hr => Ap.sr (fun _ => 1) fun s hs => Ap.sl (fun t => TW (OF i r + t)) fun t ht => Ap.sr (fun t => TW (OF j s + t)) fun t' ht' =>
    er (H.xu i hi r hr).1 ((H.xu i hi r hr).2 t ht) (H.xu j hj s hs).1 ((H.xu j hj s hs).2 t' ht') (XG i r) (XG j s)).cg (fun z => ?_) ?_ ?_ <;>
    simp only [xi, RF, row, Numerics.L1, abs_one, one_mul, mul_one]
lemma xi_raw {i} (h : i < NP) (k : RB i < MP) : (∀ z, xi i z = (cra (RA i)).v z.1 * (cra (RB i)).v z.2) ∧ L1 i = RN (RA i) * RN (RB i) := by
  have tv {t} (ht) := H.tv _ (RO_lt H (t := t) k ht)
  --> tv : ∀ {t : ℕ}, t < RN (RB i) → TV (RO (RB i) + t) = RO (RB i) + t ∧ TW (RO (RB i) + t) = 1
  simp only [xi, Numerics.L1, N1, N2, OF, X1U, XG, if_pos h, if_pos (show i < NP + 36 by omega), cra, NF.sum_v, sum_mul_sum, tm0 H]
  --> ⊢ (∀ (z : S2), ∑ x ∈ range (RN (RA i)), ∑ x_1 ∈ range (RN (RB i)), TW (RO (RB i) + x_1) * ((ch (RO (RA i) + x)).v z.1 * (ch (TV (RO (RB i) + x_1))).v z.2) = ∑ i_1 ∈ range (RN (RA i)), ∑ j ∈ range (RN (RB i)), (ch (RO (RA i) + i_1)).v z.1 * (ch (RO (RB i) + j)).v z.2) ∧ ∑ x ∈ range (RN (RA i)), ∑ x ∈ range (RN (RB i)), |TW (RO (RB i) + x)| = ↑(RN (RA i)) * ↑(RN (RB i))
  refine ⟨fun z => by sc r hr; sc t ht; simp [tv ht], ?_⟩
  --> ⊢ ∑ x ∈ range (RN (RA i)), ∑ x ∈ range (RN (RB i)), |TW (RO (RB i) + x)| = ↑(RN (RA i)) * ↑(RN (RB i))
  rw [sum_congr (s₁ := range (RN (RB i))) (g := fun _ => 1) rfl fun t ht => by simp [tv (mem_range.1 ht)]]; /-> ⊢ ∑ x ∈ range (RN (RA i)), ∑ x ∈ range (RN (RB i)), 1 = ↑(RN (RA i)) * ↑(RN (RB i)) -/ simp
lemma xi_1 {a b} (h : a < 6) (k : b < MP) : (∀ z, xi (a * MP + b) z = (cra a).v z.1 * (cra b).v z.2) ∧ L1 (a * MP + b) = RN a * RN b := by
  have := xi_raw H (i := a * MP + b) (by have := lt6 h k; have := NP_eq; /-> this✝ : a * MP + b < 6 * MP;  this : NP = 6 * MP + 576  ⊢ a * MP + b < NP -/ omega)
  --> this : RB (a * MP + b) < MP → (∀ (z : S2), xi (a * MP + b) z = (cra (RA (a * MP + b))).v z.1 * (cra (RB (a * MP + b))).v z.2) ∧ L1 (a * MP + b) = ↑(RN (RA (a * MP + b))) * ↑(RN (RB (a * MP + b)))
  simp only [RA, RB, if_pos (lt6 h k), dm1 k, dm2 k] at this; /-> this : b < MP → (∀ (z : S2), xi (a * MP + b) z = (cra a).v z.1 * (cra b).v z.2) ∧ L1 (a * MP + b) = ↑(RN a) * ↑(RN b) -/ exact this k
lemma RS_ok (s) {i j} (hi : i < NR) (hj : j < NR) : Ap (ph s i) (ph s j) (RS s i j) (L1 i) (L1 j) := by
  wlog a : j ≤ i generalizing i j
  --> this : ∀ {i j : ℕ}, i < NR → j < NR → j ≤ i → Ap (ph s i) (ph s j) (RS s i j) (L1 i) (L1 j)
  --> a : ¬j ≤ i
  · simpa only [RS, max_comm j, min_comm j] using (this hj hi (by omega)).symm
  --> a : j ≤ i
  have q (x) : Ap (xi i) (fun z => xi j (swp x z)) (RQ x i j) (L1 i) (L1 j) := by
    rw [RQ]; split_ifs with b c
    --> b : NP ≤ j  ⊢ Ap (xi i) (fun z => xi j (swp x z)) (RY (j - NP) (i - NP) x) (L1 i) (L1 j)
    · rw [RY, if_neg (by omega), Nat.add_sub_cancel' b, Nat.add_sub_cancel' (by omega)]; /-> ⊢ Ap (xi i) (fun z => xi j (swp x z)) (RF x i j) (L1 i) (L1 j) -/ exact RF_ok H x hi hj
    swap; /-> b : ¬NP ≤ j;  c : ¬(x = 0 ∧ DUP i j = 1)  ⊢ Ap (xi i) (fun z => xi j (swp x z)) (RT j i x) (L1 i) (L1 j) -/ · rw [RT, if_neg (not_or.2 ⟨by omega, c⟩)]; exact RF_ok H x hi hj
    --> b : ¬NP ≤ j;  c : x = 0 ∧ DUP i j = 1
    --> ⊢ Ap (xi i) (fun z => xi j (swp x z)) (RT (j / MP * MP + i % MP) (i / MP * MP + j % MP) 0) (L1 i) (L1 j)
    obtain ⟨rfl, c⟩ := c; obtain ⟨c1, c2, c3⟩ := of_one c
    --> c : DUP i j = 1;  c1 : i < 6 * MP;  c2 : j / MP < i / MP;  c3 : i % MP < j % MP
    --> ⊢ Ap (xi i) (fun z => xi j (swp 0 z)) (RT (j / MP * MP + i % MP) (i / MP * MP + j % MP) 0) (L1 i) (L1 j)
    have i1 : i / MP < 6 := (Nat.div_lt_iff_lt_mul MP_pos).2 c1
    have i2 := Nat.mod_lt i MP_pos; have j2 := Nat.mod_lt j MP_pos
    --> i2 : i % MP < MP;  j2 : j % MP < MP
    have j1 := c2.trans i1
    --> j1 : j / MP < 6
    have e1 := xi_1 H i1 i2; have e2 := xi_1 H j1 j2; rw [Nat.div_add_mod'] at e1 e2
    --> e1 : (∀ (z : S2), xi i z = (cra (i / MP)).v z.1 * (cra (i % MP)).v z.2) ∧ L1 i = ↑(RN (i / MP)) * ↑(RN (i % MP))
    --> e2 : (∀ (z : S2), xi j z = (cra (j / MP)).v z.1 * (cra (j % MP)).v z.2) ∧ L1 j = ↑(RN (j / MP)) * ↑(RN (j % MP))
    rw [RT, if_neg (not_or.2 ⟨by nlinarith, fun h => by have := (of_one h.2).2.2; rw [dm2 i2, dm2 j2] at this; /-> h : 0 = 0 ∧ DUP (i / MP * MP + j % MP) (j / MP * MP + i % MP) = 1;  this : j % MP < i % MP  ⊢ False -/ omega⟩)]
    --> ⊢ Ap (xi i) (fun z => xi j (swp 0 z)) (RF 0 (i / MP * MP + j % MP) (j / MP * MP + i % MP)) (L1 i) (L1 j)
    refine (RF_ok H 0 (by have := lt6 i1 j2; have := NP_eq; have := NR_eq; omega) (by have := lt6 j1 i2; have := NP_eq; have := NR_eq; omega)).cg (fun z => ?_) rfl ?_ <;>
      simp only [swp, if_true, e1, e2, xi_1 H i1 j2, xi_1 H j1 i2] <;> ring
  have q2 (x) (hx : x < 2) (y) (hy : y < 2) : Ap (fun z => xi i (swp x z)) (fun z => xi j (swp y z)) (RQ ((x + y) % 2) i j) (L1 i) (L1 j) := by
    interval_cases x <;> interval_cases y; /-> hx hy : 0 < 2  ⊢ Ap (fun z => xi i (swp 0 z)) (fun z => xi j (swp 0 z)) (RQ ((0 + 0) % 2) i j) (L1 i) (L1 j) -/ exacts [q 0, q 1, (q 1).swap, (q 0).swap]
  let c (x : ℕ) : ℝ := if x = 0 then 1 / 2 else SG s / 2
  refine (Ap.sl c fun x hx => Ap.sr c (q2 x hx)).cg (fun z => ?_) ?_ ?_ <;> simp only [sum_2, c, swp, if_true, one_ne_zero, if_false, ph, RS, max_eq_left a, min_eq_right a] <;> unfold SG <;> split_ifs <;> norm_num <;> ring
lemma R2_ok (s i j) : Ap (ph2 s j) (ph2 s i) (R2 s j i) (L2 j) (L2 i) := by
  have lt {a} (h : a < 6) (i) : a * MP + i % MP < NR := by have := lt6 h (Nat.mod_lt i MP_pos); have := NP_eq; have := NR_eq; /-> this✝¹ : a * MP + i % MP < 6 * MP;  this✝ : NP = 6 * MP + 576;  this : NR = NP + 36 + 4 -/ omega
  have m {i} (hi : i < NR) : Ap (ph2 s j) (ph s i) (RM s j i) (L2 j) (L1 i) := by
    unfold ph2 RM RM1 Numerics.L2; split_ifs with k
    --> k : j < NR  ⊢ Ap (fun z => ph s j z) (ph s i) (RS s j i) (L1 j) (L1 i)
    exacts [RS_ok H s k hi, Ap.sl _ fun a ha => RS_ok H s (lt ha _) hi]
  rw [R2, Numerics.L2.eq_1 i, show ph2 s i = fun z => _ from funext (ph2.eq_1 s i)]; split_ifs with k
  --> k : i < NR  ⊢ Ap (ph2 s j) (fun z => ph s i z) (RM s j i) (L2 j) (L1 i)
  exacts [m k, Ap.sr _ fun a ha => m (lt ha _)]
lemma gram_ok (s) (x : ℕ → ℝ) : ∃ v, HI (fun z => rho z * (∑ k ∈ range NZ3, x k * col s k z) ^ 2) v ∧
    v ≤ ∑ k ∈ range NZ3, (∑ l ∈ range (k + 1), (2 - dl k l) * (x k * x l * ∑ t ∈ range (CN s l), CX s l t * RZ s k (CIX l t)) + 4 * EPS * Numerics.LTT s * (L3 s k / CWT k) * x k ^ 2) := by
  have h (k l) : Ap (col s k) (col s l) (∑ t ∈ range (CN s l), CX s l t * RZF s k (CIX l t)) (L3 s k) (L3 s l) := Ap.sr _ fun t _ => (Ap.sr _ fun t _ => R2_ok H s _ _).symm
  choose v h1 h2 using h
  --> v : ℕ → ℕ → ℝ;  h1 : ∀ (k l : ℕ), HI (fun z => rho z * (col s k z * col s l z)) (v k l)
  --> h2 : ∀ (k l : ℕ), |v k l - ∑ t ∈ range (CN s l), CX s l t * RZF s k (CIX l t)| ≤ 4 * EPS * (L3 s k * L3 s l)
  refine ⟨_, (HI.sr NZ3 fun k _ => HI.sr (k + 1) fun l _ => ((h1 k l).mul (x k * x l)).mul (2 - dl k l)).cg (fun z => ?_) rfl, ?_⟩
  --> z : S2
  --> ⊢ ∑ i ∈ range NZ3, ∑ i_1 ∈ range (i + 1), (2 - dl i i_1) * (x i * x i_1 * (rho z * (col s i z * col s i_1 z))) = …
  · rw [pow_two, sum_mul_sum, sum_tri' _ _ fun _ _ => mul_comm _ _]; simp only [mul_sum]; scs; /-> x✝² : x✝³ ∈ range NZ3;  x✝ : x✝¹ ∈ range (x✝³ + 1)  ⊢ (2 - dl x✝³ x✝¹) * (x x✝³ * x x✝¹ * (rho z * (col s x✝³ z * col s x✝¹ z))) = rho z * ((2 - dl x✝³ x✝¹) * (x x✝³ * col s x✝³ z * (x x✝¹ * col s x✝¹ z))) -/ ring
  --> ⊢ ∑ i ∈ range NZ3, ∑ i_1 ∈ range (i + 1), (2 - dl i i_1) * (x i * x i_1 * v i i_1) ≤ …
  have e : ∑ k ∈ range NZ3, 4 * EPS * LTT s * (L3 s k / CWT k) * x k ^ 2 = ∑ k ∈ range NZ3, ∑ l ∈ range NZ3, 4 * EPS * (L3 s k * L3 s l) * (CWT l / CWT k * x k ^ 2) := by
    simp only [LTT, mul_sum, sum_mul]; scs; /-> x✝² : x✝³ ∈ range NZ3;  x✝ : x✝¹ ∈ range NZ3  ⊢ 4 * EPS * (L3 s x✝¹ * CWT x✝¹) * (L3 s x✝³ / CWT x✝³) * x x✝³ ^ 2 = 4 * EPS * (L3 s x✝³ * L3 s x✝¹) * (CWT x✝¹ / CWT x✝³ * x x✝³ ^ 2) -/ ring
  rw [sum_add_distrib, e, sum_tri]; simp only [← sum_add_distrib, ← mul_add]
  --> ⊢ … ≤ ∑ x_1 ∈ range NZ3, ∑ x_2 ∈ range (x_1 + 1), (2 - dl x_1 x_2) * (x x_1 * x x_2 * ∑ t ∈ range (CN s x_2), CX s x_2 t * RZ s x_1 (CIX x_2 t) + (4 * EPS * (L3 s x_1 * L3 s x_2) * (CWT x_2 / CWT x_1 * x x_1 ^ 2) + 4 * EPS * (L3 s x_2 * L3 s x_1) * (CWT x_1 / CWT x_2 * x x_2 ^ 2)) / 2)
  refine sum_le_sum fun k hk => sum_le_sum fun l hl => mul_le_mul_of_nonneg_left ?_ (by unfold dl; /-> k : ℕ;  hk : k ∈ range NZ3;  l : ℕ;  hl : l ∈ range (k + 1)  ⊢ 0 ≤ 2 - if k = l then 1 else 0 -/ split_ifs <;> norm_num)
  --> k : ℕ;  hk : k ∈ range NZ3;  l : ℕ;  hl : l ∈ range (k + 1)
  --> ⊢ x k * x l * v k l ≤ x k * x l * ∑ t ∈ range (CN s l), CX s l t * RZ s k (CIX l t) + (4 * EPS * (L3 s k * L3 s l) * (CWT l / CWT k * x k ^ 2) + 4 * EPS * (L3 s l * L3 s k) * (CWT k / CWT l * x l ^ 2)) / 2
  rw [mem_range] at hk hl
  --> hk : k < NZ3;  hl : l < k + 1
  rw [sum_congr (g := fun t => CX s l t * RZF s k (CIX l t)) rfl fun t ht => by rw [RZ, RZT, if_pos (H.need k hk l hl t (by rw [mem_range, CN] at ht; /-> t : ℕ;  ht : t < if SC s l = 0 then 0 else 36 + CN0 l  ⊢ t < 36 + CN0 l -/ split_ifs at ht <;> omega))]]
  --> ⊢ x k * x l * v k l ≤ x k * x l * ∑ t ∈ range (CN s l), CX s l t * RZF s k (CIX l t) + …
  have b := h2 k l; have c := div_pos (H.cwt k hk) (H.cwt l (by omega))
  --> b : |v k l - ∑ t ∈ range (CN s l), CX s l t * RZF s k (CIX l t)| ≤ 4 * EPS * (L3 s k * L3 s l)
  --> c : 0 < CWT k / CWT l
  have a1 := mul_nonneg ((abs_nonneg _).trans b) (am c |x k| (-|x l|))
  --> a1 : 0 ≤ 4 * EPS * (L3 s k * L3 s l) * (2 * (|x k| * -|x l|) + 1 / (CWT k / CWT l) * |x k| ^ 2 + CWT k / CWT l * (-|x l|) ^ 2)
  have a2 := (le_abs_self _).trans ((abs_mul (x k * x l) _).trans_le (mul_le_mul_of_nonneg_left b (abs_nonneg _)))
  --> a2 : x k * x l * (v k l - ∑ t ∈ range (CN s l), CX s l t * RZF s k (CIX l t)) ≤ |x k * x l| * (4 * EPS * (L3 s k * L3 s l))
  rw [one_div_div, neg_sq, sq_abs, sq_abs] at a1; rw [abs_mul] at a2; /-> a1 : 0 ≤ 4 * EPS * (L3 s k * L3 s l) * (2 * (|x k| * -|x l|) + CWT l / CWT k * x k ^ 2 + CWT k / CWT l * x l ^ 2);  a2 : … ≤ |x k| * |x l| * (4 * EPS * (L3 s k * L3 s l)) -/ linarith
lemma eo_cut {n p} (hn : n = 6 ∨ n = 14 ∨ n = 30) (hp : p < n) : eo p = lc cra n (TT p) := by
  have := H.sz.1; have := MP_eq
  --> this✝ : 24 ≤ NQ;  this : MP = 6 + NQ
  exact sum_cut (by omega) fun a h k => by rcases H.tz p (by omega) a k with h | h | h | h | h <;> first | omega | simp [h]
lemma cra_eq6 {a} (h : a < 6) : cra a = lc eo 6 (LC a) := cra_inv H (Nat.le_add_right _ _) (fun _ => eo_cut H (.inl rfl)) h
lemma col_ok {s} {f : S2 → ℝ} (df : Dec f) (sf : ∀ z : S2, f z.swap = SG s * f z) {F : ℕ → ℕ → ℝ} (hF : ∀ p < MP, ∀ q < MP, TB f df (eo p) (eo q) = F p q) {k} (hk : k < NZ3) (sk : SC s k ≠ 0) (s0 : NZ2 ≤ k → (k - NZ2) % 7 = 0 → k - NZ2 < 28 → s = 0) :
    HI (fun z => f z * col s k z) (∑ l ∈ range 36, DO s k l * F (l / 6) (l % 6) + if k < NZ2 then yv k F else
      ∑ p ∈ range MP, ∑ q ∈ range MP, UF s (k - NZ2) p q * F p q + ISC (k - NZ2) * ∫ z, f z * tl ((k - NZ2) / 7) z) := by
  have nq := H.sz.1; have mp := MP_eq; have np := NP_eq; have nr := NR_eq
  --> nq : 24 ≤ NQ;  mp : MP = 6 + NQ;  np : NP = 6 * MP + 576;  nr : NR = NP + 36 + 4
  have s2 : SG s * SG s = 1 := by unfold SG; /-> ⊢ ((if s = 0 then 1 else -1) * if s = 0 then 1 else -1) = 1 -/ split_ifs <;> norm_num
  obtain ⟨pv, hpv⟩ : ∃ pv : ℕ → ℝ, ∀ i, HI (fun z => f z * xi i z) (pv i) := ⟨_, fun i => HI.of (df.mull (xi_dec i).tmp).int⟩
  have tb := HI.tb df; generalize TB f df = P at *
  --> P : BF;  hF : ∀ p < MP, ∀ q < MP, (P (eo p)) (eo q) = F p q
  --> tb : ∀ (u v : NF), HI (fun z => f z * (u.v z.1 * v.v z.2)) ((P u) v)
  have Ps (u v) : P u v = SG s * P v u := (tb u v).swap.2.symm.trans (((tb v u).mul (SG s)).cg (fun z => by simp [sf]; ring) rfl).2
  have p1 (i) : HI (fun z => f z * ph s i z) (pv i) := (((hpv i).add (hpv i).swap).mul (1 / 2)).cg (fun z => by rw [ph, sf]; ring) (by ring)
  let pw (i) := if i < NR then pv i else ∑ a ∈ range 6, TT ((i - NR) / MP) a * pv (a * MP + (i - NR) % MP)
  have p2 (i) : HI (fun z => f z * ph2 s i z) (pw i) := by
    simp only [ph2, pw]; split_ifs; /-> h✝ : i < NR  ⊢ HI (fun z => f z * ph s i z) (pv i) -/ exacts [p1 i, (HI.sr 6 fun a _ => (p1 _).mul _).cg (fun z => by rw [mul_sum]; scs; ring) rfl]
  have v1 {a b} (h : a < 6) (k : b < MP) : pv (a * MP + b) = P (cra a) (cra b) := by rw [← (hpv _).2, ← (tb _ _).2]; /-> ⊢ ∫ (x : S2), (fun z => f z * xi (a * MP + b) z) x = ∫ (x : S2), (fun z => f z * ((cra a).v z.1 * (cra b).v z.2)) x -/ simp only [xi_1 H h k]
  have w1 {a b} (h : a < 6) (k : b < MP) : pw (a * MP + b) = P (cra a) (cra b) := (if_pos (by linarith [lt6 h k])).trans (v1 h k)
  have bi {a b} (h : a < MP) (k : b < MP) : P (cra a) (cra b) = ∑ p ∈ range MP, ∑ q ∈ range MP, LC a p * LC b q * F p q := by
    rw [cra_eq H h, cra_eq H k, B_lc]; sc p hp; rw [B_lc', mul_sum]; sc q hq; /-> p : ℕ;  hp : p < MP;  q : ℕ;  hq : q < MP  ⊢ LC a p * (LC b q * (P (eo p)) (eo q)) = LC a p * LC b q * F p q -/ rw [hF p hp q hq, mul_assoc]
  refine (HI.sr (CN s k) fun t _ => (p2 (CIX k t)).mul (CX s k t)).cg (fun z => by rw [col, mul_sum]; scs; ring) ?_
  --> ⊢ ∑ i ∈ range (CN s k), CX s k i * pw (CIX k i) = … + …
  rw [CN, if_neg sk, sum_range_add]; refine congrArg₂ _ ?_ ?_
  --> ⊢ ∑ x ∈ range 36, CX s k x * pw (CIX k x) = ∑ l ∈ range 36, DO s k l * F (l / 6) (l % 6)
  · simp only [DO, sum_mul]; rw [sum_comm]; sc t ht
    --> t : ℕ;  ht : t < 36
    --> ⊢ CX s k t * pw (CIX k t) = ∑ x ∈ range 36, XD s k t * (LC (t / 6) (x / 6) * LC (t % 6) (x % 6)) * F (x / 6) (x % 6)
    rw [CX, CIX, if_pos ht, if_pos ht, w1 (by omega) (by omega), sum_36 fun _ p q => XD s k t * (LC (t / 6) p * LC (t % 6) q) * F p q, cra_eq6 H (a := t / 6) (by omega), cra_eq6 H (a := t % 6) (by omega), B_lc, mul_sum]
    --> ⊢ ∑ i ∈ range 6, XD s k t * (LC (t / 6) i * (P (eo i)) (lc eo 6 (LC (t % 6)))) = ∑ i ∈ range 6, ∑ j ∈ range 6, XD s k t * (LC (t / 6) i * LC (t % 6) j) * F i j
    sc p hp; rw [B_lc', mul_sum, mul_sum]; sc q hq; rw [hF p (by omega) q (by omega)]; /-> p : ℕ;  hp : p < 6;  q : ℕ;  hq : q < 6  ⊢ XD s k t * (LC (t / 6) p * (LC (t % 6) q * F p q)) = XD s k t * (LC (t / 6) p * LC (t % 6) q) * F p q -/ ring
  --> ⊢ ∑ x ∈ range (CN0 k), CX s k (36 + x) * pw (CIX k (36 + x)) = …
  trans ∑ t ∈ range (CN0 k), CV0 s k t * pw (CI0 k t)
  --> ⊢ ∑ x ∈ range (CN0 k), CX s k (36 + x) * pw (CIX k (36 + x)) = ∑ t ∈ range (CN0 k), CV0 s k t * pw (CI0 k t)
  · sc t ht; /-> t : ℕ;  ht : t < CN0 k  ⊢ CX s k (36 + t) * pw (CIX k (36 + t)) = CV0 s k t * pw (CI0 k t) -/ simp (disch := omega) only [CX, CIX, if_pos, if_neg, Nat.add_sub_cancel_left]
  --> ⊢ ∑ t ∈ range (CN0 k), CV0 s k t * pw (CI0 k t) = …
  have z12 : NZ1 ≤ NZ2 := Nat.le_add_right _ _
  by_cases k1 : k < NZ1
  --> k1 : k < NZ1
  · have a6 : k / KZ < 6 := Nat.div_lt_of_lt_mul (by rwa [mul_comm])
    simp only [CN0, CV0, CI0, yv, if_pos k1, if_pos (k1.trans_le z12), sum_mul]; rw [sum_comm]; sc p hp
    --> p : ℕ;  hp : p < NQ
    --> ⊢ ∑ x ∈ range MP, ZZ (k / KZ) (k % KZ) p * TT (6 + p) x * pw (NR + (k / KZ * MP + x)) = ZZ (k / KZ) (k % KZ) p * F (k / KZ) (6 + p)
    rw [← hF _ (by omega) _ (by omega), eo.eq_1 (6 + p), B_lc', mul_sum]; sc t ht
    --> t : ℕ;  ht : t < MP
    --> ⊢ ZZ (k / KZ) (k % KZ) p * TT (6 + p) t * pw (NR + (k / KZ * MP + t)) = ZZ (k / KZ) (k % KZ) p * (TT (6 + p) t * (P (eo (k / KZ))) (cra t))
    rw [mul_assoc, eo_cut H (.inl rfl) a6, B_lc]; simp only [pw, if_neg (not_lt.2 (Nat.le_add_right NR _)), Nat.add_sub_cancel_left, dm1 ht, dm2 ht]
    --> ⊢ ZZ (k / KZ) (k % KZ) p * (TT (6 + p) t * ∑ x ∈ range 6, TT (k / KZ) x * pv (x * MP + t)) = ZZ (k / KZ) (k % KZ) p * (TT (6 + p) t * ∑ p ∈ range 6, TT (k / KZ) p * (P (cra p)) (cra t))
    refine congrArg _ (congrArg _ ?_); sc a ha; /-> a : ℕ;  ha : a < 6  ⊢ TT (k / KZ) a * pv (a * MP + t) = TT (k / KZ) a * (P (cra a)) (cra t) -/ rw [v1 ha ht]
  --> k1 : ¬k < NZ1
  by_cases k2 : k < NZ2
  --> k2 : k < NZ2
  · simp only [CN0, CV0, CI0, yv, if_neg k1, if_pos k2]; generalize k - NZ1 = j
    --> j : ℕ
    --> ⊢ ∑ x ∈ range (ZN j * ZN j), ((if 6 ≤ x / ZN j ∧ x % ZN j < 6 then SG s else 1) * ∑ p ∈ range (ZN j), TT p (x / ZN j) * ZE1 j p (x % ZN j)) * pw (IDX (x / ZN j) (x % ZN j)) = ∑ p ∈ range (ZN j), ∑ q ∈ range (ZN j), ZE j p q * F p q
    have zn : ZN j = 14 ∨ ZN j = 30 := by unfold ZN; /-> ⊢ (if j < NZA then 14 else 30) = 14 ∨ (if j < NZA then 14 else 30) = 30 -/ split_ifs <;> simp
    rw [sum_dm _ _ fun a b => ((if 6 ≤ a ∧ b < 6 then SG s else 1) * ∑ p ∈ range (ZN j), TT p a * ZE1 j p b) * pw (IDX a b)]
    --> ⊢ ∑ i ∈ range (ZN j), ∑ j_1 ∈ range (ZN j), ((if 6 ≤ i ∧ j_1 < 6 then SG s else 1) * ∑ p ∈ range (ZN j), TT p i * ZE1 j p j_1) * pw (IDX i j_1) = …
    trans ∑ a ∈ range (ZN j), ∑ b ∈ range (ZN j), ∑ p ∈ range (ZN j), ∑ q ∈ range (ZN j), ZE j p q * (TT p a * (TT q b * P (cra a) (cra b)))
    swap
    --> ⊢ ∑ a ∈ range (ZN j), ∑ b ∈ range (ZN j), ∑ p ∈ range (ZN j), ∑ q ∈ range (ZN j), ZE j p q * (TT p a * (TT q b * (P (cra a)) (cra b))) = …
    · rw [sum_c22]; sc p hp; sc q hq; rw [← hF p (by omega) q (by omega), eo_cut H (.inr zn) hp, eo_cut H (.inr zn) hq, B_lc]; /-> p : ℕ;  hp : p < ZN j;  q : ℕ;  hq : q < ZN j  ⊢ ∑ i ∈ range (ZN j), ∑ j_1 ∈ range (ZN j), ZE j p q * (TT p i * (TT q j_1 * (P (cra i)) (cra j_1))) = ZE j p q * ∑ p_1 ∈ range (ZN j), TT p p_1 * (P (cra p_1)) (lc cra (ZN j) (TT q)) -/ simp only [B_lc', mul_sum]
    --> ⊢ … = ∑ a ∈ range (ZN j), ∑ b ∈ range (ZN j), ∑ p ∈ range (ZN j), ∑ q ∈ range (ZN j), ZE j p q * (TT p a * (TT q b * (P (cra a)) (cra b)))
    sc a ha; sc b hb
    --> a : ℕ;  ha : a < ZN j;  b : ℕ;  hb : b < ZN j
    --> ⊢ ((if 6 ≤ a ∧ b < 6 then SG s else 1) * ∑ p ∈ range (ZN j), TT p a * ZE1 j p b) * pw (IDX a b) = …
    have : P (cra a) (cra b) = (if 6 ≤ a ∧ b < 6 then SG s else 1) * pw (IDX a b) := by
      rw [IDX]; by_cases a6 : a < 6; /-> a6 : a < 6  ⊢ (P (cra a)) (cra b) = (if 6 ≤ a ∧ b < 6 then SG s else 1) * pw (if a < 6 then a * MP + b else if b < 6 then b * MP + a else 6 * MP + ((a - 6) * 24 + (b - 6))) -/ · rw [if_pos a6, if_neg (by omega), w1 a6 (by omega), one_mul]
      --> a6 : ¬a < 6
      --> ⊢ (P (cra a)) (cra b) = (if 6 ≤ a ∧ b < 6 then SG s else 1) * pw (if a < 6 then a * MP + b else if b < 6 then b * MP + a else 6 * MP + ((a - 6) * 24 + (b - 6)))
      by_cases b6 : b < 6; /-> b6 : b < 6 -/ · rw [if_neg a6, if_pos b6, if_pos (by omega), w1 b6 (by omega), Ps]
      --> b6 : ¬b < 6
      rw [if_neg a6, if_neg b6, if_neg (by omega), one_mul]
      --> ⊢ (P (cra a)) (cra b) = pw (6 * MP + ((a - 6) * 24 + (b - 6)))
      have ra : RA (6 * MP + ((a - 6) * 24 + (b - 6))) = a := by rw [RA, if_neg (by omega)]; /-> ⊢ 6 + (6 * MP + ((a - 6) * 24 + (b - 6)) - 6 * MP) / 24 = a -/ omega
      have rb : RB (6 * MP + ((a - 6) * 24 + (b - 6))) = b := by rw [RB, if_neg (by omega)]; /-> ⊢ 6 + (6 * MP + ((a - 6) * 24 + (b - 6)) - 6 * MP) % 24 = b -/ omega
      refine Eq.symm ((if_pos (by omega)).trans ?_); rw [← (hpv _).2, ← (tb _ _).2]
      --> ⊢ ∫ (x : S2), (fun z => f z * xi (6 * MP + ((a - 6) * 24 + (b - 6))) z) x = ∫ (x : S2), (fun z => f z * ((cra a).v z.1 * (cra b).v z.2)) x
      simp only [xi_raw H (i := 6 * MP + ((a - 6) * 24 + (b - 6))) (by omega) (by omega), ra, rb]
    rw [this, mul_sum, sum_mul]; sc p hp; rw [ZE1, if_neg (not_le.2 hp), mul_sum, mul_sum, sum_mul]; scs; /-> p : ℕ;  hp : p < ZN j;  x✝ : x✝¹ ∈ range (ZN j)  ⊢ (if 6 ≤ a ∧ b < 6 then SG s else 1) * (TT p a * (ZE j p x✝¹ * TT x✝¹ b)) * pw (IDX a b) = ZE j p x✝¹ * (TT p a * (TT x✝¹ b * ((if 6 ≤ a ∧ b < 6 then SG s else 1) * pw (IDX a b)))) -/ ring
  --> k2 : ¬k < NZ2
  have j36 : k - NZ2 < 36 := by rw [NZ3] at hk; /-> hk : k < NZ2 + 36 -/ omega
  simp only [CN0, CV0, CI0, if_neg k1, if_neg k2, UF]; generalize k - NZ2 = j at *
  --> j : ℕ;  s0 : NZ2 ≤ k → j % 7 = 0 → j < 28 → s = 0;  j36 : j < 36
  --> ⊢ ∑ x ∈ range (if XNN j = 1 then 6 * MP + 2 else 0), (if x < 6 * MP then XU1 s j x else if x = 6 * MP then 1 else ISC j) * pw (if x < 6 * MP then x else if x = 6 * MP then NP + j else NP + 36 + j / 7 % 4) = ∑ p ∈ range MP, ∑ q ∈ range MP, (if XNN j = 1 then ∑ i ∈ range 6, LC i p * XL s j i q + UY j p q else 0) * F p q + ISC j * ∫ (z : S2), f z * tl (j / 7) z
  by_cases xn : XNN j = 1
  swap
  --> xn : ¬XNN j = 1
  · have : ¬ (j % 7 = 0 ∧ j < 28) := fun h => xn (by rw [show j = 7 * (j / 7) by omega]; /-> h : j % 7 = 0 ∧ j < 28  ⊢ XNN (7 * (j / 7)) = 1 -/ exact H.xn _ (by omega))
    simp only [if_neg xn, ISC, if_neg this]; /-> ⊢ ∑ x ∈ range 0, (if x < 6 * MP then XU1 s j x else if x = 6 * MP then 1 else 0) * … = ∑ x ∈ range MP, ∑ x_1 ∈ range MP, 0 * F x x_1 + 0 * ∫ (z : S2), f z * tl (j / 7) z -/ simp
  --> xn : XNN j = 1
  have sing {u} (h : RO (OW u) = u ∧ RN (OW u) = 1) : ch u = cra (OW u) := by simp [cra, h]
  simp only [if_pos xn, UY, add_mul, sub_mul, sum_add_distrib, sum_sub_distrib]; rw [sum_range_succ, sum_range_succ, ← add_sub_assoc, sub_add_eq_add_sub, add_sub_assoc]
  refine congrArg₂ _ (congrArg₂ _ ?_ ?_) ?_
  --> ⊢ ∑ x ∈ range (6 * MP), … = ∑ x ∈ range MP, ∑ x_1 ∈ range MP, (∑ i ∈ range 6, LC i x * XL s j i x_1) * F x x_1
  · simp only [XL, mul_sum, sum_mul]; rw [sum_c22, sum_md]; sc a ha; sc b hb
    --> a : ℕ;  ha : a < 6;  b : ℕ;  hb : b < MP
    --> ⊢ (if a * MP + b < 6 * MP then XU1 s j (a * MP + b) else if a * MP + b = 6 * MP then 1 else ISC j) * pw (if a * MP + b < 6 * MP then a * MP + b else if a * MP + b = 6 * MP then NP + j else NP + 36 + j / 7 % 4) = ∑ i ∈ range MP, ∑ j_1 ∈ range MP, LC a i * (XU1 s j (a * MP + b) * LC b j_1) * F i j_1
    simp only [if_pos (lt6 ha hb), w1 ha hb, bi (show a < MP by omega) hb, mul_sum]; scs; /-> x✝² : x✝³ ∈ range MP;  x✝ : x✝¹ ∈ range MP  ⊢ XU1 s j (a * MP + b) * (LC a x✝³ * LC b x✝¹ * F x✝³ x✝¹) = LC a x✝³ * (XU1 s j (a * MP + b) * LC b x✝¹) * F x✝³ x✝¹ -/ ring
  --> ⊢ (if 6 * MP < 6 * MP then XU1 s j (6 * MP) else if 6 * MP = 6 * MP then 1 else ISC j) * pw (if 6 * MP < 6 * MP then 6 * MP else if 6 * MP = 6 * MP then NP + j else NP + 36 + j / 7 % 4) = ∑ x ∈ range MP, ∑ x_1 ∈ range MP, (∑ r ∈ range (UN j), LC (OW (UU j r)) x * YL j x_1 r) * F x x_1
  · simp (disch := omega) only [pw, if_pos, if_neg, one_mul, if_true]
    --> ⊢ pv (NP + j) = …
    rw [← (hpv _).2, ((HI.sr (UN j) fun r _ => HI.sr (UM j r) fun t _ => (tb (ch (UU j r)) (ch (TV (UO j r + t)))).mul (TW (UO j r + t))).cg (G := fun z => f z * xi (NP + j) z) (fun z => by
      --> z : S2
      --> ⊢ ∑ i ∈ range (UN j), ∑ i_1 ∈ range (UM j i), TW (UO j i + i_1) * (f z * ((ch (UU j i)).v z.1 * (ch (TV (UO j i + i_1))).v z.2)) = f z * xi (NP + j) z
      simp (disch := omega) only [xi, N1, N2, OF, X1U, XG, if_pos, if_neg, Nat.add_sub_cancel_left, tm0 H, mul_sum]; scs; ring) rfl).2]
    --> ⊢ ∑ i ∈ range (UN j), ∑ i_1 ∈ range (UM j i), TW (UO j i + i_1) * (P (ch (UU j i))) (ch (TV (UO j i + i_1))) = …
    simp only [sum_mul, sum_comm (s := range MP) (t := range (UN j))]; sc r hr
    --> r : ℕ;  hr : r < UN j
    --> ⊢ ∑ i ∈ range (UM j r), TW (UO j r + i) * (P (ch (UU j r))) (ch (TV (UO j r + i))) = ∑ x ∈ range MP, ∑ x_1 ∈ range MP, LC (OW (UU j r)) x * YL j x_1 r * F x x_1
    simp only [YL, if_pos hr, mul_sum, sum_mul, sum_comm (s := range MP) (t := range (UM j r))]; sc t ht
    --> t : ℕ;  ht : t < UM j r
    --> ⊢ TW (UO j r + t) * (P (ch (UU j r))) (ch (TV (UO j r + t))) = ∑ x ∈ range MP, ∑ x_1 ∈ range MP, LC (OW (UU j r)) x * (TW (UO j r + t) * LC (OW (TV (UO j r + t))) x_1) * F x x_1
    have a := (of_one (H.uu j j36 r hr).1).2; have b := (of_one ((H.uu j j36 r hr).2 t ht)).2
    --> a : OW (UU j r) < MP ∧ RO (OW (UU j r)) = UU j r ∧ RN (OW (UU j r)) = 1
    --> b : OW (TV (UO j r + t)) < MP ∧ RO (OW (TV (UO j r + t))) = TV (UO j r + t) ∧ RN (OW (TV (UO j r + t))) = 1
    rw [sing a.2, sing b.2, bi a.1 b.1]; simp only [mul_sum]; scs; /-> x✝² : x✝³ ∈ range MP;  x✝ : x✝¹ ∈ range MP  ⊢ TW (UO j r + t) * (LC (OW (UU j r)) x✝³ * LC (OW (TV (UO j r + t))) x✝¹ * F x✝³ x✝¹) = LC (OW (UU j r)) x✝³ * (TW (UO j r + t) * LC (OW (TV (UO j r + t))) x✝¹) * F x✝³ x✝¹ -/ ring
  --> ⊢ (if 6 * MP + 1 < 6 * MP then XU1 s j (6 * MP + 1) else if 6 * MP + 1 = 6 * MP then 1 else ISC j) * pw (if 6 * MP + 1 < 6 * MP then 6 * MP + 1 else if 6 * MP + 1 = 6 * MP then NP + j else NP + 36 + j / 7 % 4) = (ISC j * ∫ (z : S2), f z * tl (j / 7) z) - ∑ x ∈ range MP, ∑ x_1 ∈ range MP, (if j % 7 = 0 ∧ j < 28 then ∑ a ∈ range NS, LC (OW (BT (j / 7) a)) x * ZL (j / 7) x_1 a else 0) * F x x_1
  rw [if_neg (by omega), if_neg (by omega), if_neg (c := _ < _) (by omega), if_neg (c := _ = _) (by omega), ISC]
  --> ⊢ (if j % 7 = 0 ∧ j < 28 then 1 else 0) * pw (NP + 36 + j / 7 % 4) = ((if j % 7 = 0 ∧ j < 28 then 1 else 0) * ∫ (z : S2), f z * tl (j / 7) z) - …
  split_ifs with c; swap; /-> c : ¬(j % 7 = 0 ∧ j < 28)  ⊢ 0 * pw (NP + 36 + j / 7 % 4) = (0 * ∫ (z : S2), f z * tl (j / 7) z) - ∑ x ∈ range MP, ∑ x_1 ∈ range MP, 0 * F x x_1 -/ · simp
  --> c : j % 7 = 0 ∧ j < 28
  --> ⊢ 1 * pw (NP + 36 + j / 7 % 4) = (1 * ∫ (z : S2), f z * tl (j / 7) z) - ∑ x ∈ range MP, ∑ x_1 ∈ range MP, (∑ a ∈ range NS, …) * F x x_1
  have c4 : j / 7 < 4 := by omega
  rw [one_mul, one_mul, Nat.mod_eq_of_lt c4, eq_sub_iff_add_eq]
  --> ⊢ pw (NP + 36 + j / 7) + … = ∫ (z : S2), f z * tl (j / 7) z
  obtain rfl := s0 (by omega) c.1 c.2; simp only [SG0, one_mul] at Ps; clear c
  --> sf : ∀ (z : S2), f (Prod.swap z) = SG 0 * f z;  sk : SC 0 k ≠ 0;  s2 : SG 0 * SG 0 = 1
  --> p1 : ∀ (i : ℕ), HI (fun z => f z * ph 0 i z) (pv i)
  --> p2 : ∀ (i : ℕ), HI (fun z => f z * ph2 0 i z) (pw i);  s0 : NZ2 ≤ k → j % 7 = 0 → j < 28 → 0 = 0
  --> Ps : ∀ (u v : NF), (P u) v = (P v) u
  generalize j / 7 = c at *
  --> c : ℕ;  c4 : c < 4
  --> ⊢ pw (NP + 36 + c) + ∑ x ∈ range MP, ∑ x_1 ∈ range MP, (∑ a ∈ range NS, LC (OW (BT c a)) x * ZL c x_1 a) * F x x_1 = ∫ (z : S2), f z * tl c z
  rw [(((hpv (NP + 36 + c)).add (HI.sr NT fun a _ => HI.sr NT fun b _ => (tb (ch (BT c a)) (ch (BT c b))).mul (TU c a b))).cg (G := fun z => f z * tl c z) (fun z => by
    --> z : S2
    --> ⊢ f z * xi (NP + 36 + c) z + ∑ i ∈ range NT, ∑ i_1 ∈ range NT, TU c i i_1 * (f z * ((ch (BT c i)).v z.1 * (ch (BT c i_1)).v z.2)) = f z * tl c z
    rw [tl_eq H, mul_add]; refine congrArg₂ _ (congrArg _ ?_) (by simp only [mul_sum]; scs; /-> x✝² : x✝³ ∈ range NT;  x✝ : x✝¹ ∈ range NT  ⊢ TU c x✝³ x✝¹ * (f z * ((ch (BT c x✝³)).v z.1 * (ch (BT c x✝¹)).v z.2)) = f z * (TU c x✝³ x✝¹ * ((ch (BT c x✝³)).v z.1 * (ch (BT c x✝¹)).v z.2)) -/ ring)
    --> ⊢ xi (NP + 36 + c) z = ∑ k ∈ range NM, MC c k * tm (MU1 c k) (MU2 c k) (MG k) z
    simp (disch := omega) only [xi, N1, N2, OF, X1U, XG, if_neg, Nat.add_sub_cancel_left]; sc r hr
    --> r : ℕ;  hr : r < NM
    --> ⊢ ∑ x ∈ range 1, TW (MO c + r + x) * tm (MU1 c r) (TV (MO c + r + x)) (MG r) z = MC c r * tm (MU1 c r) (MU2 c r) (MG r) z
    simp [MC, MU2]) rfl).2]
  --> ⊢ … = pv (NP + 36 + c) + ∑ i ∈ range NT, ∑ i_1 ∈ range NT, TU c i i_1 * (P (ch (BT c i))) (ch (BT c i_1))
  refine congrArg₂ _ (if_pos (by omega)) ?_
  --> ⊢ ∑ x ∈ range MP, ∑ x_1 ∈ range MP, (∑ a ∈ range NS, LC (OW (BT c a)) x * ZL c x_1 a) * F x x_1 = ∑ i ∈ range NT, ∑ i_1 ∈ range NT, TU c i i_1 * (P (ch (BT c i))) (ch (BT c i_1))
  trans ∑ a ∈ range NS, ∑ b ∈ range NS, TU c a b * P (ch (BT c a)) (ch (BT c b))
  --> ⊢ … = ∑ a ∈ range NS, ∑ b ∈ range NS, TU c a b * (P (ch (BT c a))) (ch (BT c b))
  · simp only [ZL, mul_sum, sum_mul]; rw [sum_c22]; sc a ha; sc b hb
    --> a : ℕ;  ha : a < NS;  b : ℕ;  hb : b < NS
    --> ⊢ ∑ i ∈ range MP, ∑ j ∈ range MP, LC (OW (BT c a)) i * (TU c a b * LC (OW (BT c b)) j) * F i j = …
    have x := (H.bt c c4 a (ha.trans_le H.tg.2.1)).2.2.resolve_left (by omega); have y := (H.bt c c4 b (hb.trans_le H.tg.2.1)).2.2.resolve_left (by omega)
    --> x : OW (BT c a) < MP ∧ RO (OW (BT c a)) = BT c a ∧ RN (OW (BT c a)) = 1
    --> y : OW (BT c b) < MP ∧ RO (OW (BT c b)) = BT c b ∧ RN (OW (BT c b)) = 1
    rw [sing x.2, sing y.2, bi x.1 y.1]; simp only [mul_sum]; scs; /-> x✝² : x✝³ ∈ range MP;  x✝ : x✝¹ ∈ range MP  ⊢ LC (OW (BT c a)) x✝³ * (TU c a b * LC (OW (BT c b)) x✝¹) * F x✝³ x✝¹ = TU c a b * (LC (OW (BT c a)) x✝³ * LC (OW (BT c b)) x✝¹ * F x✝³ x✝¹) -/ ring
  --> ⊢ ∑ a ∈ range NS, ∑ b ∈ range NS, TU c a b * (P (ch (BT c a))) (ch (BT c b)) = …
  rw [sum_tri NS, sum_tri NT]; refine (sum_cut H.tg.2.1 fun a h1 h2 => sum_eq_zero fun b hb => ?_).symm
  --> a : ℕ;  h1 : NS ≤ a;  h2 : a < NT;  b : ℕ;  hb : b ∈ range (a + 1)
  --> ⊢ (2 - dl a b) * ((… + TU c b a * (P (ch (BT c b))) (ch (BT c a))) / 2) = 0
  rw [mem_range] at hb; rw [Ps (ch (BT c b)), ← add_mul, (H.tu c c4 a h2 b (by omega)).resolve_left (by omega)]; /-> hb : b < a + 1  ⊢ (2 - dl a b) * (0 * (P (ch (BT c a))) (ch (BT c b)) / 2) = 0 -/ simp
theorem mod2s {e M} (hM : MP ≤ M) (he : ON e M) (e0 : ∀ p < MP, e p = eo p) {s} (hs : s < 2) (F : ℕ → ℕ → ℝ) (sF : ∀ p q, F q p = SG s * F p q) :
    Ws s F + 2 * ∑ c ∈ range 4, F c c * ∑ p ∈ range M, ∑ q ∈ range M, F p q * tp c (e p) (e q) ≤ ∫ z, vS z * lc2 e M F z ^ 2 := by
  have df := Dec.lc2 e M F
  --> df : Dec fun z => lc2 e M F z
  have sf (z : S2) : lc2 e M F z.swap = SG s * lc2 e M F z := by rw [lc2, sum_comm]; simp only [lc2, mul_sum]; sc p hp; sc q hq; rw [sF]; simp; /-> p : ℕ;  hp : p < M;  q : ℕ;  hq : q < M  ⊢ SG s * F p q * ((e q).v z.2 * (e p).v z.1) = SG s * (F p q * ((e p).v z.1 * (e q).v z.2)) -/ ring
  have hF : ∀ p < MP, ∀ q < MP, TB _ df (eo p) (eo q) = F p q := fun p hp q hq => by
    --> p : ℕ;  hp : p < MP;  q : ℕ;  hq : q < MP  ⊢ ((TB (fun z => lc2 e M F z) df) (eo p)) (eo q) = F p q
    rw [← e0 p hp, ← e0 q hq]
    --> ⊢ ((TB (fun z => lc2 e M F z) df) (e p)) (e q) = F p q
    refine ((HI.sr M fun r _ => HI.sr M fun t _ => HI.mul (F := fun z : S2 => ((e p).v z.1 * (e r).v z.1) * ((e q).v z.2 * (e t).v z.2))
      ⟨(HI.sb _ _).1.mul_prod (HI.sb _ _).1, integral_prod_mul (fun x => (e p).v x * (e r).v x) fun x => (e q).v x * (e t).v x⟩ (F r t)).cg (fun z => by simp only [lc2, sum_mul]; scs; ring) ?_).2
    --> ⊢ ∑ i ∈ range M, ∑ i_1 ∈ range M, F i i_1 * ((∫ (x : Space), (e p).v x * (e i).v x ∂volume) * ∫ (y : Space), (e q).v y * (e i_1).v y ∂volume) = F p q
    rw [← sum_dl' (hp.trans_le hM) (F · q)]; sc r hr; rw [← sum_dl' (hq.trans_le hM) (F r), mul_sum]; sc t ht
    --> r : ℕ;  hr : r < M;  t : ℕ;  ht : t < M
    --> ⊢ F r t * ((∫ (x : Space), (e p).v x * (e r).v x ∂volume) * ∫ (y : Space), (e q).v y * (e t).v y ∂volume) = dl p r * (dl q t * F r t)
    rw [← SB_eq, ← SB_eq, he p (by omega) r hr, he q (by omega) t ht, dl, dl]; /-> ⊢ F r t * ((if p = r then 1 else 0) * if q = t then 1 else 0) = (if p = r then 1 else 0) * ((if q = t then 1 else 0) * F r t) -/ ring
  --> hF : ∀ p < MP, ∀ q < MP, ((TB (fun z => lc2 e M F z) df) (eo p)) (eo q) = F p q
  have et (c) : ∑ p ∈ range M, ∑ q ∈ range M, F p q * tp c (e p) (e q) = ∫ z, lc2 e M F z * tl c z :=
    ((HI.sr M fun p _ => HI.sr M fun q _ => (HI.tb (tl_dec c) (e p) (e q)).mul (F p q)).cg (fun z => by simp only [lc2, sum_mul]; scs; ring) rfl).2.symm
  simp only [et]; clear et
  --> ⊢ Ws s F + 2 * ∑ x ∈ range 4, F x x * ∫ (z : Space × Space), lc2 e M F z * tl x z ≤ ∫ (z : S2), vS z * lc2 e M F z ^ 2
  obtain ⟨v, i1, b1⟩ := gram_ok H s fun k => SC s k * yv k F
  --> v : ℝ;  i1 : HI (fun z => rho z * (∑ k ∈ range NZ3, ↑(SC s k) * yv k F * col s k z) ^ 2) v
  --> b1 : v ≤ ∑ k ∈ range NZ3, (∑ l ∈ range (k + 1), (2 - dl k l) * (↑(SC s k) * yv k F * (↑(SC s l) * yv l F) * ∑ t ∈ range (CN s l), CX s l t * RZ s k (CIX l t)) + 4 * EPS * LTT s * (L3 s k / CWT k) * (↑(SC s k) * yv k F) ^ 2)
  obtain ⟨T, hT⟩ : ∃ T : ℕ → ℝ, ∀ c, ∫ z, lc2 e M F z * tl c z = T c := ⟨_, fun _ => rfl⟩
  have i2 := HI.sr NZ3 (F := fun k z => SC s k * yv k F * (lc2 e M F z * col s k z)) (v := fun k => SC s k * yv k F * (∑ l ∈ range 36, DO s k l * F (l / 6) (l % 6) + if k < NZ2 then yv k F else
      ∑ p ∈ range MP, ∑ q ∈ range MP, UF s (k - NZ2) p q * F p q + ISC (k - NZ2) * T ((k - NZ2) / 7))) fun k hk => by
    --> k : ℕ;  hk : k < NZ3
    --> ⊢ HI (fun z => ↑(SC s k) * yv k F * (lc2 e M F z * col s k z)) (↑(SC s k) * yv k F * (∑ l ∈ range 36, DO s k l * F (l / 6) (l % 6) + if k < NZ2 then yv k F else ∑ p ∈ range MP, ∑ q ∈ range MP, UF s (k - NZ2) p q * F p q + ISC (k - NZ2) * T ((k - NZ2) / 7)))
    by_cases z : SC s k * yv k F = 0; /-> z : ↑(SC s k) * yv k F = 0 -/ · simp [z, HI]
    --> z : ¬↑(SC s k) * yv k F = 0
    rw [← hT]; refine (col_ok H df sf hF hk (by rintro h; simp [h] at z) fun a b c => ?_).mul _
    --> a : NZ2 ≤ k;  b : (k - NZ2) % 7 = 0;  c : k - NZ2 < 28  ⊢ s = 0
    by_contra n; apply z
    --> n : ¬s = 0  ⊢ ↑(SC s k) * yv k F = 0
    rw [yv, if_neg (by rw [NZ2] at a; omega), if_neg (not_lt.2 a), show (k - NZ2) % 6 = (k - NZ2) / 6 by omega]
    --> ⊢ ↑(SC s k) * F ((k - NZ2) / 6) ((k - NZ2) / 6) = 0
    have := sF ((k - NZ2) / 6) ((k - NZ2) / 6); rw [SG, if_neg n] at this; /-> this : F ((k - NZ2) / 6) ((k - NZ2) / 6) = -1 * F ((k - NZ2) / 6) ((k - NZ2) / 6) -/ exact mul_eq_zero_of_right _ (by linarith)
  --> i2 : HI (fun x => ∑ i ∈ range NZ3, ↑(SC s i) * yv i F * (lc2 e M F x * col s i x)) (∑ i ∈ range NZ3, ↑(SC s i) * yv i F * (∑ l ∈ range 36, DO s i l * F (l / 6) (l % 6) + if i < NZ2 then yv i F else ∑ p ∈ range MP, ∑ q ∈ range MP, UF s (i - NZ2) p q * F p q + ISC (i - NZ2) * T ((i - NZ2) / 7)))
  have I := ((i2.mul 2).sub i1).le (HI.of ((wt_vS H).2 _ df.sq)) (by
    --> ⊢ ∀ᵐ (x : Space × Space), 2 * ∑ i ∈ range NZ3, ↑(SC s i) * yv i F * (lc2 e M F x * col s i x) - rho x * (∑ k ∈ range NZ3, ↑(SC s k) * yv k F * col s k x) ^ 2 ≤ vS x * lc2 e M F x ^ 2
    have : ∀ᵐ z : S2, z.1 ≠ z.2 := (Measure.ae_prod_iff_ae_ae (measurableSet_eq_fun measurable_fst measurable_snd).compl).2 (ae_of_all _ fun x =>
      ((Set.countable_singleton x).ae_notMem volume).mono fun y h e => h e.symm)
    filter_upwards [this] with z hz
    --> z : Space × Space;  hz : z.1 ≠ z.2
    --> ⊢ 2 * ∑ i ∈ range NZ3, ↑(SC s i) * yv i F * (lc2 e M F z * col s i z) - rho z * (∑ k ∈ range NZ3, ↑(SC s k) * yv k F * col s k z) ^ 2 ≤ vS z * lc2 e M F z ^ 2
    obtain ⟨r1, r2⟩ := rho_ok H (norm_pos_iff.2 (sub_ne_zero.2 hz))
    --> r1 : 0 < LV 0 0 (‖z.1 - z.2‖ * ‖z.1 - z.2‖)
    --> r2 : 1 ≤ LV 0 0 (‖z.1 - z.2‖ * ‖z.1 - z.2‖) * (1 / ‖z.1 - z.2‖ - LV 6 0 (‖z.1 - z.2‖ * ‖z.1 - z.2‖))
    rw [LV6, ← pow_two, ← dd_norm] at r2; rw [← pow_two, ← dd_norm] at r1
    --> r1 : 0 < LV 0 0 (dd z.2 z.1)
    --> r2 : 1 ≤ LV 0 0 (dd z.2 z.1) * (1 / ‖z.1 - z.2‖ - VA * rexp (-(VB * dd z.2 z.1)))
    change 1 ≤ rho z * vS z at r2; change 0 < rho z at r1
    simp only [mul_left_comm _ (lc2 e M F z), ← mul_sum]; generalize ∑ k ∈ range NZ3, SC s k * yv k F * col s k z = ξ
    --> ξ : ℝ  ⊢ lc2 e M F z * (2 * ξ) - rho z * ξ ^ 2 ≤ vS z * lc2 e M F z ^ 2
    exact le_of_mul_le_mul_left (by linarith [sq_nonneg (lc2 e M F z - rho z * ξ), mul_le_mul_of_nonneg_right r2 (sq_nonneg (lc2 e M F z))]) r1)
  --> I : 2 * ∑ i ∈ range NZ3, ↑(SC s i) * yv i F * (∑ l ∈ range 36, DO s i l * F (l / 6) (l % 6) + if i < NZ2 then yv i F else ∑ p ∈ range MP, ∑ q ∈ range MP, UF s (i - NZ2) p q * F p q + ISC (i - NZ2) * T ((i - NZ2) / 7)) - v ≤ ∫ (x : Space × Space), vS x * lc2 e M F x ^ 2
  have P : 0 ≤ ∑ k ∈ range NZ3, ∑ l ∈ range NZ3, yv k F * ((((if k < NZ2 then SC s k else 0 : ℕ) : ℝ) - 4 * EPS * LTT s * (L3 s k / CWT k) * SC s k * SC s k) * DLT k l + (if NZ2 ≤ l then TOO s k (l - NZ2) else 0) -
      if k < l then 0 else (2 - DLT k l) * SC s k * SC s l * ∑ t ∈ range (CN s l), CX s l t * RZ s k (CIX l t)) * yv l F := by
    refine (H.m2 s hs fun k => if SC s k = 0 then 0 else yv k F).trans (le_of_eq ?_); sc k hk; sc l hl
    --> k : ℕ;  hk : k < NZ3;  l : ℕ;  hl : l < NZ3  ⊢ (long)
    have c {k} (h : SC s k = 0) : ¬ NZ2 ≤ k := fun a => by rw [NZ2] at a; rw [SC, if_neg (by omega), if_neg (by omega)] at h; /-> hk : k✝ < NZ3;  h : 1 = 0;  a : NZ1 + (NZA + 64) ≤ k  ⊢ False -/ omega
    by_cases a : SC s k = 0; /-> a : SC s k = 0  ⊢ (long) -/ · simp [a, TOO, c a]
    --> a : ¬SC s k = 0  ⊢ (long)
    by_cases b : SC s l = 0; /-> b : SC s l = 0  ⊢ (long) -/ · simp [b, c b, DLT, show k ≠ l by rintro rfl; /-> hl : k < NZ3;  b : SC s k = 0  ⊢ False -/ exact a b]
    --> b : ¬SC s l = 0  ⊢ (long)
    simp only [if_neg a, if_neg b, max_eq_left (Nat.one_le_iff_ne_zero.2 a)]
  have yo (l) : yv (NZ2 + l) F = F (l / 6) (l % 6) := by rw [yv, if_neg (by rw [NZ2]; omega), if_neg (by omega), Nat.add_sub_cancel_left]
  have e1 : Ws s F + 2 * ∑ c ∈ range 4, F c c * T c = ∑ k ∈ range NZ3, (2 * (SC s k * yv k F * (∑ l ∈ range 36, DO s k l * F (l / 6) (l % 6) + if k < NZ2 then yv k F else
      ∑ p ∈ range MP, ∑ q ∈ range MP, UF s (k - NZ2) p q * F p q + ISC (k - NZ2) * T ((k - NZ2) / 7))) - ((if k < NZ2 then SC s k * yv k F ^ 2 else 0) + yv k F * ∑ l ∈ range 36, TOO s k l * F (l / 6) (l % 6))) := by
    have : ∑ c ∈ range 4, F c c * T c = ∑ k ∈ range 36, F (k / 6) (k % 6) * (ISC k * T (k / 7)) := by simp [sum_range_succ, ISC]
    rw [NZ3, sum_range_add, Ws, add_assoc, add_assoc, this]; refine congrArg₂ _ ?_ ?_
    --> ⊢ ∑ k ∈ range NZ2, ↑(SC s k) * yv k F ^ 2 = ∑ x ∈ range NZ2, (2 * (↑(SC s x) * yv x F * (∑ l ∈ range 36, DO s x l * F (l / 6) (l % 6) + if x < NZ2 then yv x F else ∑ p ∈ range MP, ∑ q ∈ range MP, UF s (x - NZ2) p q * F p q + ISC (x - NZ2) * T ((x - NZ2) / 7))) - ((if x < NZ2 then ↑(SC s x) * yv x F ^ 2 else 0) + yv x F * ∑ l ∈ range 36, TOO s x l * F (l / 6) (l % 6)))
    · sc k hk; simp only [if_pos hk, TOO, if_neg (not_le.2 hk), add_zero, mul_assoc, ← mul_sum]; push_cast; /-> k : ℕ;  hk : k < NZ2  ⊢ ↑(SC s k) * yv k F ^ 2 = 2 * (↑(SC s k) * (yv k F * (∑ l ∈ range 36, DO s k l * F (l / 6) (l % 6) + yv k F))) - (↑(SC s k) * yv k F ^ 2 + yv k F * (2 * ↑(SC s k) * ∑ i ∈ range 36, DO s k i * F (i / 6) (i % 6))) -/ ring
    rw [mul_sum, mul_sum, ← sum_add_distrib, ← sum_add_distrib]; sc k hk
    --> k : ℕ;  hk : k < 36  ⊢ (long)
    have c : SC s (NZ2 + k) = 1 := by rw [SC, NZ2, if_neg (by omega), if_neg (by omega)]
    have sp : ∑ p ∈ range MP, ∑ q ∈ range MP, UF s k p q * F p q = ∑ l ∈ range 36, UF s k (l / 6) (l % 6) * F (l / 6) (l % 6) + ∑ p ∈ range MP, ∑ q ∈ range MP, (if p < 6 ∧ q < 6 then 0 else UF s k p q) * F p q := by
      have le : 6 ≤ MP := Nat.le_add_right _ _
      rw [sum_36 fun _ p q => UF s k p q * F p q, ← sub_eq_iff_eq_add]; simp only [← sum_sub_distrib]
      --> ⊢ ∑ x ∈ range MP, ∑ x_1 ∈ range MP, (UF s k x x_1 * F x x_1 - (if x < 6 ∧ x_1 < 6 then 0 else UF s k x x_1) * F x x_1) = ∑ i ∈ range 6, ∑ j ∈ range 6, UF s k i j * F i j
      rw [sum_cut le fun p h _ => by simp [not_lt.2 h]]; sc p hp; rw [sum_cut le fun p h _ => by simp [not_lt.2 h]]; sc q hq; /-> p : ℕ;  hp : p < 6;  q : ℕ;  hq : q < 6  ⊢ UF s k p q * F p q - (if p < 6 ∧ q < 6 then 0 else UF s k p q) * F p q = UF s k p q * F p q -/ simp [hp, hq]
    simp (disch := omega) only [TOO, c, yo, if_pos, if_neg, Nat.add_sub_cancel_left, sp, ← mul_assoc _ (F _ _) (F (k / 6) (k % 6)), ← sum_mul]
    simp only [add_mul, sub_mul, sum_add_distrib, sum_sub_distrib, mul_assoc, ← mul_sum]; push_cast; ring
  simp only [hT]; rw [e1, sum_sub_distrib, ← mul_sum]; refine le_trans (sub_le_sub_left (b1.trans ?_) _) I
  --> ⊢ ∑ k ∈ range NZ3, (∑ l ∈ range (k + 1), (2 - dl k l) * (↑(SC s k) * yv k F * (↑(SC s l) * yv l F) * ∑ t ∈ range (CN s l), CX s l t * RZ s k (CIX l t)) + 4 * EPS * LTT s * (L3 s k / CWT k) * (↑(SC s k) * yv k F) ^ 2) ≤ ∑ x ∈ range NZ3, ((if x < NZ2 then ↑(SC s x) * yv x F ^ 2 else 0) + yv x F * ∑ l ∈ range 36, TOO s x l * F (l / 6) (l % 6))
  rw [← sub_nonneg, ← sum_sub_distrib]; refine P.trans (le_of_eq ?_); sc k hk
  --> k : ℕ;  hk : k < NZ3  ⊢ (long)
  simp only [mul_sub (yv k F), mul_add (yv k F), sub_mul _ _ (yv _ F), add_mul _ _ (yv _ F), sum_sub_distrib, sum_add_distrib]
  have a1 (d : ℝ) : ∑ l ∈ range NZ3, yv k F * (d * DLT k l) * yv l F = d * yv k F ^ 2 := by simp [DLT, hk]; /-> ⊢ yv k F * d * yv k F = d * yv k F ^ 2 -/ ring
  have a2 : ∑ l ∈ range NZ3, yv k F * (if NZ2 ≤ l then TOO s k (l - NZ2) else 0) * yv l F = yv k F * ∑ l ∈ range 36, TOO s k l * F (l / 6) (l % 6) := by
    rw [sum_win NZ2 36 (N := NZ3) le_rfl fun l a b => by rw [NZ3] at a; simp [show ¬ NZ2 ≤ l by omega], mul_sum]; scs; /-> x✝ : x✝¹ ∈ range 36  ⊢ (yv k F * if NZ2 ≤ NZ2 + x✝¹ then TOO s k (NZ2 + x✝¹ - NZ2) else 0) * yv (NZ2 + x✝¹) F = yv k F * (TOO s k x✝¹ * F (x✝¹ / 6) (x✝¹ % 6)) -/ simp [yo, mul_assoc]
  have a3 (G : ℕ → ℝ) : ∑ l ∈ range NZ3, yv k F * (if k < l then 0 else (2 - DLT k l) * SC s k * SC s l * G l) * yv l F = ∑ l ∈ range (k + 1), (2 - dl k l) * (SC s k * yv k F * (SC s l * yv l F) * G l) := by
    rw [sum_cut (n := k + 1) hk fun l a _ => by simp [show k < l from a]]; sc l hl; rw [if_neg (by omega), DLT_eq]; /-> l : ℕ;  hl : l < k + 1  ⊢ yv k F * ((2 - dl k l) * ↑(SC s k) * ↑(SC s l) * G l) * yv l F = … -/ ring
  rw [a1, a2, a3]; /-> ⊢ (↑(if k < NZ2 then SC s k else 0) - 4 * EPS * LTT s * (L3 s k / CWT k) * ↑(SC s k) * ↑(SC s k)) * yv k F ^ 2 + yv k F * ∑ l ∈ range 36, TOO s k l * F (l / 6) (l % 6) - … = (if k < NZ2 then ↑(SC s k) * yv k F ^ 2 else 0) + yv k F * ∑ l ∈ range 36, TOO s k l * F (l / 6) (l % 6) - (∑ l ∈ range (k + 1), (2 - dl k l) * (↑(SC s k) * yv k F * (↑(SC s l) * yv l F) * ∑ t ∈ range (CN s l), CX s l t * RZ s k (CIX l t)) + …) -/ split_ifs <;> push_cast <;> ring
end
end

section
open MeasureTheory Finset Real Filter Topology Numerics
noncomputable section

lemma tp_it (c) (f g : NF) : HI (fun y => (∫ x, tl c (x, y) * f.v x) * g.v y) (tp c f g) := by
  have h := HI.tb (tl_dec c) f g
  --> h : HI (fun z => tl c z * (f.v z.1 * g.v z.2)) (((TB (tl c) ⋯) f) g)
  exact HI.cg ⟨h.1.integral_prod_right, (integral_prod_symm _ h.1).symm.trans h.2⟩ (fun y => by simp only [← mul_assoc, integral_mul_const]) rfl
lemma HI.on {e M} (he : ON e M) (B : ℕ → ℕ → ℝ) : HI (fun y => ∑ p ∈ range M, ∑ q ∈ range M, B p q * ((e p).v y * (e q).v y)) (∑ p ∈ range M, B p p) :=
  HI.sr M fun p hp => (HI.sr M fun q hq => (HI.sb (e p) (e q)).mul (B p q)).cg (fun _ => rfl) (by rw [← sum_dl' hp (B p)]; sc q hq; /-> q : ℕ;  hq : q < M  ⊢ B p q * (SB (e p)) (e q) = dl p q * B p q -/ rw [he p hp q hq, dl, mul_comm])
variable (H : Facts)
include H
lemma tail1 {c} (hc : c < 4) {e M} (he : ON e M) (f : ℕ → NF) : 2 * ∑ q ∈ range M, tp c (f q) (e q) ≤ ALP * ∑ q ∈ range M, KC c (f q) (f q) + TGR c / ALP := by
  have aw := H.posa.1; have al := H.ab.1
  --> aw : 0 < AW;  al : 0 < ALP
  have sl (j) (hj : j < NJ) : 0 < JS c j ∧ 0 < JB c j ∧ ∀ x y, JC c j * tm (JU c j) (JV c j) (if j < NM then MG j else 0) (x, y) =
      JA c j * gs (JB c j) (pt (JY c j)) y * (gd (JS c j) (pt (JP c j) + JL c j • y) x * gs AW (Rn c) x) := by
    obtain ⟨hu, hv, ha⟩ : JU c j < NU ∧ JV c j < NU ∧ AW < PA (JU c j) := by
      unfold JU JV; split_ifs with k; /-> k : j < NM  ⊢ MU1 c j < NU ∧ MU2 c j < NU ∧ AW < PA (MU1 c j) -/ · exact H.tg.2.2 c hc j k
      --> k : ¬j < NM  ⊢ BT c ((j - NM) / NT) < NU ∧ BT c ((j - NM) % NT) < NU ∧ AW < PA (BT c ((j - NM) / NT))
      have l : j - NM < NT * NT := by rw [NJ] at hj; /-> hj : j < NM + NT * NT -/ omega
      have a := H.bt c hc _ (Nat.div_lt_of_lt_mul l)
      --> a : BT c ((j - NM) / NT) < NU ∧ AW < PA (BT c ((j - NM) / NT)) ∧ (NS ≤ (j - NM) / NT ∨ OW (BT c ((j - NM) / NT)) < MP ∧ RO (OW (BT c ((j - NM) / NT))) = BT c ((j - NM) / NT) ∧ RN (OW (BT c ((j - NM) / NT))) = 1)
      exact ⟨a.1, (H.bt c hc _ (Nat.mod_lt _ (Nat.pos_of_lt_mul_left l))).1, a.2.1⟩
    have p0 : 0 < PA (JU c j) + -AW := by linarith
    have p1 : 0 < J0 c j := one_div_pos.2 p0
    have p2 : 0 ≤ JG j := by rw [JG]; /-> ⊢ 0 ≤ ↑(GG (if j < NM then MG j else 0)) / 1000 -/ positivity
    have p3 : 0 < JD c j := by rw [JD]; /-> ⊢ 0 < 1 + JG j * J0 c j -/ positivity
    have p4 : 0 < JB c j := by have := PA_pos H hv; rw [JB]; /-> this : 0 < PA (JV c j)  ⊢ 0 < JG j / JD c j + PA (JV c j) -/ positivity
    refine ⟨div_pos p1 p3, p4, fun x y => ?_⟩
    --> x y : Space
    have e1 : gs (PA (JU c j)) (pt (PX (JU c j))) x = OV (PA (JU c j)) (-AW) (dd (pt (PX (JU c j))) (Rn c)) * gd (J0 c j) (pt (JP0 c j)) x * gs AW (Rn c) x := by
      refine Eq.trans ?_ (congrArg (· * gs AW (Rn c) x) (gs_mul' p0 _ (Rn c) x)); /-> ⊢ … = gs (PA (JU c j)) (pt (PX (JU c j))) x * gs (-AW) (Rn c) x * gs AW (Rn c) x -/ simp [gs, mul_assoc, ← exp_add]
    have e2 : gd (J0 c j) (pt (JP0 c j)) x * gs (JG j) y x = gs (JG j / JD c j) (pt (JP0 c j)) y / P32 (JD c j) * gd (JS c j) (pt (JP c j) + JL c j • y) x := by
      rw [gd_gs p1 p3, dd_comm, show mid 1 (pt (JP0 c j)) (JG j * J0 c j) y = pt (JP c j) + JL c j • y by ext k; simp [pt, JP, JL, JD]; ring]; /-> ⊢ gv (J0 c j) (JG j) (dd (pt (JP0 c j)) y) * gd (J0 c j / (1 + JG j * J0 c j)) (pt (JP c j) + JL c j • y) x = … -/ rfl
    have e3 : gs (JG j / JD c j) (pt (JP0 c j)) y * gs (PA (JV c j)) (pt (PX (JV c j))) y = exp (-(JG j / JD c j * PA (JV c j) / JB c j * dd (pt (JP0 c j)) (pt (PX (JV c j))))) * gs (JB c j) (pt (JY c j)) y := gs_mul p4 _ _ _
    rw [JA, ← dd_pt, ← dd_pt, mul_assoc _ (exp _), ← e3, tm, ch_v H hu, ch_v H hv, e1, ← JG.eq_1]
    --> ⊢ JC c j * (PC (JU c j) * (OV (PA (JU c j)) (-AW) (dd (pt (PX (JU c j))) (Rn c)) * gd (J0 c j) (pt (JP0 c j)) x * gs AW (Rn c) x) * (PC (JV c j) * gs (PA (JV c j)) (pt (PX (JV c j))) (x, y).2) * gs (JG j) (x, y).2 (x, y).1) = JC c j * PC (JU c j) * PC (JV c j) * OV (PA (JU c j)) (-AW) (dd (pt (PX (JU c j))) (pt (NX c))) / P32 (JD c j) * (gs (JG j / JD c j) (pt (JP0 c j)) y * gs (PA (JV c j)) (pt (PX (JV c j))) y) * …
    linear_combination (JC c j * PC (JU c j) * PC (JV c j) * OV (PA (JU c j)) (-AW) (dd (pt (PX (JU c j))) (Rn c)) * gs AW (Rn c) x * gs (PA (JV c j)) (pt (PX (JV c j))) y) * e2
  let K (y : Space) (i j) := JA c i * gs (JB c i) (pt (JY c i)) y * (JA c j * gs (JB c j) (pt (JY c j)) y) * (Coul (JS c i + JS c j) (dd (pt (JP c i) + JL c i • y) (pt (JP c j) + JL c j • y)) / (4 * π))
  have i1 : HI (fun y => ∑ i ∈ range NJ, ∑ j ∈ range NJ, K y i j) (TGR c) := by
    have this (y) := sum_tri' NJ (K y) fun i j => by simp only [K, CO_eq]; rw [CO_sym]; /-> y : Space;  i j : ℕ  ⊢ JA c i * gs (JB c i) (pt (JY c i)) y * (JA c j * gs (JB c j) (pt (JY c j)) y) * (CO (JS c j + JS c i) (dd (pt (JP c j) + JL c j • y) (pt (JP c i) + JL c i • y)) / (4 * π)) = JA c j * gs (JB c j) (pt (JY c j)) y * (JA c i * gs (JB c i) (pt (JY c i)) y) * (CO (JS c j + JS c i) (dd (pt (JP c j) + JL c j • y) (pt (JP c i) + JL c i • y)) / (4 * π)) -/ ring
    --> this : ∀ (y : Space), ∑ i ∈ range NJ, ∑ j ∈ range NJ, K y i j = ∑ i ∈ range NJ, ∑ j ∈ range (i + 1), (2 - dl i j) * K y i j
    simp only [this, TGR, sum_div]; refine HI.sr _ fun i hi => HI.sr _ fun j hj => ?_
    --> i : ℕ;  hi : i < NJ;  j : ℕ;  hj : j < i + 1
    --> ⊢ HI (fun y => (2 - dl i j) * K y i j) ((2 - DLT i j) * JJ c i j (JL c j - JL c i) (JB c i + JB c j) / (4 * π))
    obtain ⟨a1, a2, -⟩ := sl i hi; obtain ⟨b1, b2, -⟩ := sl j (by omega)
    --> a1 : 0 < JS c i;  a2 : 0 < JB c i;  b1 : 0 < JS c j;  b2 : 0 < JB c j
    refine (HI.mul (smearC (one_div_pos.2 (add_pos a2 b2)) (add_pos a1 b1) (JL c j - JL c i) (mid (JB c i) (pt (JY c i)) (JB c j) (pt (JY c j))) (pt fun k => JP c i k - JP c j k))
      ((2 - dl i j) * JA c i * JA c j * ov (JB c i) (JB c j) (dd (pt (JY c i)) (pt (JY c j))) / (4 * π))).cg (fun y => ?_) ?_
    --> y : Space
    --> ⊢ (2 - dl i j) * JA c i * JA c j * ov (JB c i) (JB c j) (dd (pt (JY c i)) (pt (JY c j))) / (4 * π) * (gd (1 / (JB c i + JB c j)) (mid (JB c i) (pt (JY c i)) (JB c j) (pt (JY c j))) y * Coul (JS c i + JS c j) (dd (pt fun k => JP c i k - JP c j k) ((JL c j - JL c i) • y))) = (2 - dl i j) * K y i j
    · simp only [K]; rw [mul_mul_mul_comm (JA c i), gs_mul' (add_pos a2 b2), show dd (pt (JP c i) + JL c i • y) (pt (JP c j) + JL c j • y) = dd (pt fun k => JP c i k - JP c j k) ((JL c j - JL c i) • y) by simp [dd_eq, pt]; ring]; /-> ⊢ … = (2 - dl i j) * (JA c i * JA c j * (ov (JB c i) (JB c j) (dd (pt (JY c i)) (pt (JY c j))) * gd (1 / (JB c i + JB c j)) (mid (JB c i) (pt (JY c i)) (JB c j) (pt (JY c j))) y) * (Coul (JS c i + JS c j) (dd (pt fun k => JP c i k - JP c j k) ((JL c j - JL c i) • y)) / (4 * π))) -/ ring
    --> ⊢ (2 - dl i j) * JA c i * JA c j * ov (JB c i) (JB c j) (dd (pt (JY c i)) (pt (JY c j))) / (4 * π) * Coul (JS c i + JS c j + (JL c j - JL c i) ^ 2 * (1 / (JB c i + JB c j))) (dd (pt fun k => JP c i k - JP c j k) ((JL c j - JL c i) • mid (JB c i) (pt (JY c i)) (JB c j) (pt (JY c j)))) = … / (4 * π)
    · rw [mid_pt, show ∀ (l : ℝ) f, l • pt f = pt fun k => l * f k from fun _ _ => rfl]; simp only [JJ, CO_eq, dd_pt, DLT_eq, show OV = ov from rfl]; ring
  have I := (((HI.sr M fun q _ => tp_it c (f q) (e q)).mul 2).mul ALP).le (((HI.on he fun p q => KC c (f p) (f q)).mul (ALP * ALP)).add i1) (ae_of_all _ fun y => by
    --> y : Space
    --> ⊢ ALP * (2 * ∑ i ∈ range M, (∫ (x : Space), tl c (x, y) * (f i).v x) * (e i).v y) ≤ ALP * ALP * ∑ p ∈ range M, ∑ q ∈ range M, ((KC c) (f p)) (f q) * ((e p).v y * (e q).v y) + ∑ i ∈ range NJ, ∑ j ∈ range NJ, K y i j
    have G := green (range NJ) (fun j => JA c j * gs (JB c j) (pt (JY c j)) y) (JS c) (fun j => pt (JP c j) + JL c j • y) (fun j hj => (sl j (mem_range.1 hj)).1) (ALP • wm (NG AW (Rn c)) (lc f M fun q => (e q).v y))
    refine le_trans (le_of_eq ?_) (G.trans (add_le_add (le_of_eq ?_) le_rfl))
    swap; /-> ⊢ (KB (ALP • (wm (NG AW (Rn c))) (lc f M fun q => (e q).v y))) (ALP • (wm (NG AW (Rn c))) (lc f M fun q => (e q).v y)) = … -/ · rw [← B_lc2 (KC c)]; simp only [map_smul, LinearMap.smul_apply, smul_eq_mul, mul_assoc]; /-> ⊢ ALP * (ALP * (KB ((wm (NG AW (Rn c))) (lc f M fun q => (e q).v y))) ((wm (NG AW (Rn c))) (lc f M fun q => (e q).v y))) = ALP * (ALP * ((KC c) (lc f M fun q => (e q).v y)) (lc f M fun q => (e q).v y)) -/ rfl
    --> ⊢ … = 2 * ∑ i ∈ range NJ, JA c i * gs (JB c i) (pt (JY c i)) y * (SB (ND (JS c i) (pt (JP c i) + JL c i • y))) (ALP • (wm (NG AW (Rn c))) (lc f M fun q => (e q).v y))
    have this (u : NF) : ∫ x, tl c (x, y) * u.v x = _ := ((HI.sr NJ fun j _ => (HI.sb (ND (JS c j) (pt (JP c j) + JL c j • y)) (wm (NG AW (Rn c)) u)).mul (JA c j * gs (JB c j) (pt (JY c j)) y)).cg (fun x => by
      --> u : NF;  x : Space  ⊢ ∑ i ∈ range NJ, … * (….v x * ((wm (NG AW (Rn c))) u).v x) = tl c (x, y) * u.v x
      rw [tl, sum_mul]; sc j hj; rw [(sl j hj).2.2, ND_v (sl j hj).1, show (wm (NG AW (Rn c)) u).v x = (NG AW (Rn c)).v x * u.v x from rfl, NG_v aw]; ring) rfl).2
    --> this : ∀ (u : NF), ∫ (x : Space), tl c (x, y) * u.v x = ∑ i ∈ range NJ, JA c i * gs (JB c i) (pt (JY c i)) y * (SB (ND (JS c i) (pt (JP c i) + JL c i • y))) ((wm (NG AW (Rn c))) u)
    simp only [this, lc, map_smul, map_sum, smul_eq_mul, mul_sum, sum_mul]; rw [sum_comm]; scs; /-> x✝² : x✝³ ∈ range NJ;  x✝ : x✝¹ ∈ range M  ⊢ ALP * (2 * (JA c x✝³ * gs (JB c x✝³) (pt (JY c x✝³)) y * (SB (ND (JS c x✝³) (pt (JP c x✝³) + JL c x✝³ • y))) ((wm (NG AW (Rn c))) (f x✝¹)) * (e x✝¹).v y)) = 2 * (JA c x✝³ * gs (JB c x✝³) (pt (JY c x✝³)) y * (ALP * ((e x✝¹).v y * (SB (ND (JS c x✝³) (pt (JP c x✝³) + JL c x✝³ • y))) ((wm (NG AW (Rn c))) (f x✝¹))))) -/ ring)
  --> I : ALP * (2 * ∑ i ∈ range M, ((tp c) (f i)) (e i)) ≤ ALP * ALP * ∑ p ∈ range M, ((KC c) (f p)) (f p) + TGR c
  exact le_of_mul_le_mul_left (I.trans (le_of_eq (by field_simp))) al
lemma tail2 {c} (hc : c < 4) {e M} (he : ON e M) (l : ℕ → ℕ → ℝ) : 2 * ∑ q ∈ range M, tp c (lc (zet c) NZR (l q)) (e q) ≤ ∑ q ∈ range M, ∑ r ∈ range NZR, l q r * l q r + TGA c := by
  have bl := fun a ha => NGB_lt H (H.bl c hc a ha)
  --> bl : ∀ a < NL, BL c a < NU
  have gm (a) (ha : a < NL) (k) (hk : k < NM) : 0 < YS c a k ∧ ∀ y, HI (fun x => MC c k * tm (MU1 c k) (MU2 c k) (MG k) (x, y) * (ch (BL c a)).v x) (YA c a k * gd (YS c a k) (pt (YX c a k)) y) := by
    obtain ⟨hu, hv, -⟩ := H.tg.2.2 c hc k hk
    --> hu : MU1 c k < NU;  hv : MU2 c k < NU
    have p1 := DW_pos H hu (bl a ha)
    --> p1 : 0 < DW (MU1 c k) (BL c a)
    have p2 : 0 < YD c a k := by rw [YD]; /-> ⊢ 0 < 1 + ↑(GG (MG k)) / 1000 * DW (MU1 c k) (BL c a) -/ positivity
    have p3 : 0 < YE c a k + PA (MU2 c k) := by have := PA_pos H hv; rw [YE]; /-> this : 0 < PA (MU2 c k)  ⊢ 0 < ↑(GG (MG k)) / 1000 / YD c a k + PA (MU2 c k) -/ positivity
    unfold YS YA YX; simp only [if_pos ha]
    refine ⟨one_div_pos.2 p3, fun y => ((HI.gd (div_pos p1 p2) (mid 1 (pt (DX (MU1 c k) (BL c a))) (GG (MG k) / 1000 * DW (MU1 c k) (BL c a)) y)).mul
      (MC c k * DS (MU1 c k) (BL c a) * (ch (MU2 c k)).v y * (gs (YE c a k) (pt (DX (MU1 c k) (BL c a))) y / P32 (YD c a k)))).cg (fun x => ?_) ?_⟩
    --> y x : Space
    --> ⊢ MC c k * DS (MU1 c k) (BL c a) * (ch (MU2 c k)).v y * (gs (YE c a k) (pt (DX (MU1 c k) (BL c a))) y / P32 (YD c a k)) * gd (DW (MU1 c k) (BL c a) / YD c a k) (mid 1 (pt (DX (MU1 c k) (BL c a))) (↑(GG (MG k)) / 1000 * DW (MU1 c k) (BL c a)) y) x = …
    · have e := gd_gs p1 p2 (pt (DX (MU1 c k) (BL c a))) y x
      --> he : ON e✝ M
      --> e : gd (DW (MU1 c k) (BL c a)) (pt (DX (MU1 c k) (BL c a))) x * gs (↑(GG (MG k)) / 1000) y x = gv (DW (MU1 c k) (BL c a)) (↑(GG (MG k)) / 1000) (dd y (pt (DX (MU1 c k) (BL c a)))) * gd (DW (MU1 c k) (BL c a) / (1 + ↑(GG (MG k)) / 1000 * DW (MU1 c k) (BL c a))) (mid 1 (pt (DX (MU1 c k) (BL c a))) (↑(GG (MG k)) / 1000 * DW (MU1 c k) (BL c a)) y) x
      rw [dd_comm] at e; change _ = gs (YE c a k) _ y / P32 (YD c a k) * gd (_ / YD c a k) _ _ at e
      --> e : … = gs (YE c a k) (pt (DX (MU1 c k) (BL c a))) y / P32 (YD c a k) * gd (DW (MU1 c k) (BL c a) / YD c a k) … x
      rw [tm]; /-> ⊢ … = MC c k * ((ch (MU1 c k)).v (x, y).1 * (ch (MU2 c k)).v (x, y).2 * gs (↑(GG (MG k)) / 1000) (x, y).2 (x, y).1) * (ch (BL c a)).v x -/ linear_combination (-MC c k * DS (MU1 c k) (BL c a) * (ch (MU2 c k)).v y) * e - MC c k * (ch (MU2 c k)).v y * gs (GG (MG k) / 1000) y x * ch_mul H hu (bl a ha) x
    --> y : Space  ⊢ (long)
    · have e := gs_mul' p3 (pt (DX (MU1 c k) (BL c a))) (pt (PX (MU2 c k))) y
      --> he : ON e✝ M
      --> e : gs (YE c a k) (pt (DX (MU1 c k) (BL c a))) y * gs (PA (MU2 c k)) (pt (PX (MU2 c k))) y = ov (YE c a k) (PA (MU2 c k)) (dd (pt (DX (MU1 c k) (BL c a))) (pt (PX (MU2 c k)))) * gd (1 / (YE c a k + PA (MU2 c k))) (mid (YE c a k) (pt (DX (MU1 c k) (BL c a))) (PA (MU2 c k)) (pt (PX (MU2 c k)))) y
      --> ⊢ (long)
      rw [mid_pt, dd_pt] at e; rw [ch_v H hv, show OV = ov from rfl]; /-> e : … = ov (YE c a k) (PA (MU2 c k)) (D3 (PX (MU2 c k) 0 - DX (MU1 c k) (BL c a) 0) (PX (MU2 c k) 1 - DX (MU1 c k) (BL c a) 1) (PX (MU2 c k) 2 - DX (MU1 c k) (BL c a) 2)) * gd (1 / (YE c a k + PA (MU2 c k))) (pt fun k_1 => (YE c a k * DX (MU1 c k) (BL c a) k_1 + PA (MU2 c k) * PX (MU2 c k) k_1) / (YE c a k + PA (MU2 c k))) y  ⊢ (long) -/ linear_combination (MC c k * DS (MU1 c k) (BL c a) * PC (MU2 c k) / P32 (YD c a k)) * e
  have ps (a) (ha : a < NL + NT) (k) (hk : k < YN a) : 0 < YS c a k := by
    by_cases h : a < NL; /-> h : a < NL -/ · exact (gm a h k (by rwa [YN, if_pos h] at hk)).1
    --> h : ¬a < NL
    rw [YS, if_neg h]; /-> ⊢ 0 < 1 / PA (BT c (a - NL)) -/ exact one_div_pos.2 (PA_pos H (H.bt c hc _ (by omega)).1)
  let E (a y) := ∑ k ∈ range (YN a), YA c a k * gd (YS c a k) (pt (YX c a k)) y
  have et (r y) : ∫ x, tl c (x, y) * (zet c r).v x = ∑ a ∈ range (NL + NT), YZ c r a * E a y := by
    refine ((HI.sr NL fun a ha => ((HI.sr NM fun k hk => (gm a ha k hk).2 y).add (HI.sr NT fun i _ => HI.sr NT fun b _ => (HI.sb (ch (BT c i)) (ch (BL c a))).mul (TU c i b * (ch (BT c b)).v y))).mul (TZ c r a)).cg (fun x => ?_) ?_).2
    --> x : Space
    --> ⊢ ∑ i ∈ range NL, TZ c r i * (∑ i_1 ∈ range NM, MC c i_1 * tm (MU1 c i_1) (MU2 c i_1) (MG i_1) (x, y) * (ch (BL c i)).v x + ∑ i_1 ∈ range NT, ∑ i_2 ∈ range NT, TU c i_1 i_2 * (ch (BT c i_2)).v y * ((ch (BT c i_1)).v x * (ch (BL c i)).v x)) = tl c (x, y) * (zet c r).v x
    · rw [zet, lc_v, mul_sum]; sc a ha; rw [mul_left_comm, tl_eq H, add_mul]; simp only [sum_mul]; refine congrArg _ (congrArg _ ?_); scs; /-> a : ℕ;  ha : a < NL;  x✝² : x✝³ ∈ range NT;  x✝ : x✝¹ ∈ range NT  ⊢ TU c x✝³ x✝¹ * (ch (BT c x✝¹)).v y * ((ch (BT c x✝³)).v x * (ch (BL c a)).v x) = TU c x✝³ x✝¹ * ((ch (BT c x✝³)).v x * (ch (BT c x✝¹)).v y) * (ch (BL c a)).v x -/ ring
    --> ⊢ ∑ i ∈ range NL, TZ c r i * (∑ i_1 ∈ range NM, YA c i i_1 * gd (YS c i i_1) (pt (YX c i i_1)) y + ∑ i_1 ∈ range NT, ∑ i_2 ∈ range NT, TU c i_1 i_2 * (ch (BT c i_2)).v y * (SB (ch (BT c i_1))) (ch (BL c i))) = …
    simp only [sum_range_add, mul_add, sum_add_distrib]; refine congrArg₂ _ (by sc a ha; simp only [YZ, E, YN, if_pos ha]) ?_
    --> ⊢ ∑ x ∈ range NL, TZ c r x * ∑ i ∈ range NT, ∑ i_1 ∈ range NT, TU c i i_1 * (ch (BT c i_1)).v y * (SB (ch (BT c i))) (ch (BL c x)) = ∑ x ∈ range NT, YZ c r (NL + x) * E (NL + x) y
    simp only [E]; unfold YX; simp (disch := omega) only [YZ, YN, YA, YS, if_neg, Nat.add_sub_cancel_left, sum_range_one, sum_mul, mul_sum]
    --> ⊢ ∑ x ∈ range NL, ∑ x_1 ∈ range NT, ∑ i ∈ range NT, TZ c r x * (TU c x_1 i * (ch (BT c i)).v y * (SB (ch (BT c x_1))) (ch (BL c x))) = ∑ x ∈ range NT, ∑ x_1 ∈ range NL, ∑ i ∈ range NT, TZ c r x_1 * (TU c i x * DS (BT c i) (BL c x_1)) * (PC (BT c x) * P32 (π / PA (BT c x)) * gd (1 / PA (BT c x)) (pt fun d => PX (BT c x) d) y)
    conv_rhs => rw [sum_comm]
    --> ⊢ … = ∑ y_1 ∈ range NL, ∑ x ∈ range NT, ∑ i ∈ range NT, TZ c r y_1 * (TU c i x * DS (BT c i) (BL c y_1)) * …
    sc a ha; rw [sum_comm]; sc b hb; sc i hi
    --> a : ℕ;  ha : a < NL;  b : ℕ;  hb : b < NT;  i : ℕ;  hi : i < NT
    --> ⊢ TZ c r a * (TU c i b * (ch (BT c b)).v y * (SB (ch (BT c i))) (ch (BL c a))) = TZ c r a * (TU c i b * DS (BT c i) (BL c a)) * (PC (BT c b) * P32 (π / PA (BT c b)) * gd (1 / PA (BT c b)) (pt fun d => PX (BT c b) d) y)
    rw [ch_S H (H.bt c hc i hi).1 (bl a ha), ch_v H (H.bt c hc b hb).1, gs_gd (PA_pos H (H.bt c hc b hb).1), show P32 = p32 from rfl]; /-> ⊢ TZ c r a * (TU c i b * (PC (BT c b) * (p32 (π / PA (BT c b)) * gd (1 / PA (BT c b)) (pt (PX (BT c b))) y)) * DS (BT c i) (BL c a)) = … * (PC (BT c b) * p32 (π / PA (BT c b)) * …) -/ ring
  have ee (a) (ha : a < NL + NT) (b) (hb : b < NL + NT) : HI (fun y => 1 * (E a y * E b y)) _ := HI.bil (fun k hk l hl => by
    --> a : ℕ;  ha : a < NL + NT;  b : ℕ;  hb : b < NL + NT;  k : ℕ;  hk : k < YN a;  l : ℕ;  hl : l < YN b
    --> ⊢ HI (fun x => 1 * (gd (YS c a k) (pt (YX c a k)) x * gd (YS c b l) (pt (YX c b l)) x)) (?m.824 a ha b hb k l)
    have p := ps a ha k hk; have q := ps b hb l hl
    --> p : 0 < YS c a k;  q : 0 < YS c b l
    exact HI.mul ⟨by dec, int_gd_gd p q (pt (YX c a k)) (pt (YX c b l))⟩ 1) _ _
  --> ee : ∀ a < NL + NT, ∀ b < NL + NT, HI (fun y => 1 * (E a y * E b y)) (∑ u ∈ range (YN a), ∑ v ∈ range (YN b), YA c a u * (1 * gn (YS c b v + YS c a u) (dd (pt (YX c b v)) (pt (YX c a u)))) * YA c b v)
  have this (r) := ((tp_it c (zet c r) (lc e M (l · r))).mul 2).le ((HI.sb (lc e M (l · r)) (lc e M (l · r))).add (HI.bil ee (YZ c r) (YZ c r))) (ae_of_all _ fun y => by
    --> r : ℕ;  y : Space
    --> ⊢ 2 * ((∫ (x : Space), tl c (x, y) * (zet c r).v x) * (lc e M fun x => l x r).v y) ≤ (lc e M fun x => l x r).v y * (lc e M fun x => l x r).v y + 1 * ((∑ u ∈ range (NL + NT), YZ c r u * E u y) * ∑ v ∈ range (NL + NT), YZ c r v * E v y)
    rw [← et]; /-> ⊢ … ≤ … + 1 * ((∫ (x : Space), tl c (x, y) * (zet c r).v x) * ∫ (x : Space), tl c (x, y) * (zet c r).v x) -/ nlinarith [sq_nonneg ((∫ x, tl c (x, y) * (zet c r).v x) - (lc e M (l · r)).v y)])
  --> this : ∀ (r : ℕ), 2 * ((tp c) (zet c r)) (lc e M fun x => l x r) ≤ (SB (lc e M fun x => l x r)) (lc e M fun x => l x r) + ∑ u ∈ range (NL + NT), ∑ v ∈ range (NL + NT), (YZ c r u * ∑ u_1 ∈ range (YN u), ∑ v_1 ∈ range (YN v), YA c u u_1 * (1 * gn (YS c v v_1 + YS c u u_1) (dd (pt (YX c v v_1)) (pt (YX c u u_1)))) * YA c v v_1) * YZ c r v
  have := sum_le_sum (s := range NZR) fun r _ => this r
  --> this : ∑ i ∈ range NZR, 2 * ((tp c) (zet c i)) (lc e M fun x => l x i) ≤ ∑ i ∈ range NZR, ((SB (lc e M fun x => l x i)) (lc e M fun x => l x i) + ∑ u ∈ range (NL + NT), ∑ v ∈ range (NL + NT), (YZ c i u * …) * YZ c i v)
  rw [← mul_sum, sum_add_distrib] at this
  --> this : 2 * ∑ i ∈ range NZR, … ≤ ∑ x ∈ range NZR, (SB (lc e M fun x_1 => l x_1 x)) (lc e M fun x_1 => l x_1 x) + ∑ x ∈ range NZR, ∑ u ∈ range (NL + NT), ∑ v ∈ range (NL + NT), (YZ c x u * …) * YZ c x v
  refine le_trans (le_of_eq (congrArg _ ?_)) (this.trans (le_of_eq (congrArg₂ _ ?_ ?_)))
  --> ⊢ … = ∑ i ∈ range NZR, ((tp c) (zet c i)) (lc e M fun x => l x i)
  · simp only [B_lc, B_lc']; /-> ⊢ ∑ x ∈ range M, ∑ p ∈ range NZR, l x p * ((tp c) (zet c p)) (e x) = ∑ x ∈ range NZR, ∑ p ∈ range M, l p x * ((tp c) (zet c x)) (e p) -/ exact sum_comm
  --> ⊢ ∑ x ∈ range NZR, (SB (lc e M fun x_1 => l x_1 x)) (lc e M fun x_1 => l x_1 x) = …
  · rw [sum_comm]; sc r hr; rw [B_lc]; sc q hq; /-> r : ℕ;  hr : r < NZR;  q : ℕ;  hq : q < M  ⊢ l q r * (SB (e q)) (lc e M fun x => l x r) = l q r * l q r -/ rw [he.lc _ hq]
  --> ⊢ ∑ x ∈ range NZR, ∑ u ∈ range (NL + NT), ∑ v ∈ range (NL + NT), (YZ c x u * ∑ u_1 ∈ range (YN u), ∑ v_1 ∈ range (YN v), YA c u u_1 * (1 * gn (YS c v v_1 + YS c u u_1) (dd (pt (YX c v v_1)) (pt (YX c u u_1)))) * YA c v v_1) * YZ c x v = TGA c
  · rw [TGA, sum_comm]; sc a ha; rw [sum_comm]; sc b hb; rw [sum_mul]; sc r hr; rw [mul_right_comm]; refine congrArg _ ?_; scs; rw [dd_pt, show GN = gn from rfl]; ring
lemma bud_nn (c f) : 0 ≤ bud c f f := by rw [bud_eq]; /-> ⊢ 0 ≤ ALP * ((KC c) (f - (gl c) f)) (f - (gl c) f) + ∑ r ∈ range NZR, (ell c r) f * (ell c r) f -/ exact add_nonneg (mul_nonneg H.ab.1.le (KB_nn _)) (sum_nonneg fun _ _ => mul_self_nonneg _)
lemma tail3 {c} (hc : c < 4) {e M} (he : ON e M) (f : ℕ → NF) : 2 * ∑ q ∈ range M, tp c (f q) (e q) ≤ ∑ q ∈ range M, bud c (f q) (f q) + 2 * TCOST c := by
  have h1 := tail1 H hc he fun q => f q - gl c (f q); have h2 := tail2 H hc he fun q r => ell c r (f q)
  --> h1 : 2 * ∑ q ∈ range M, ((tp c) (f q - (gl c) (f q))) (e q) ≤ ALP * ∑ q ∈ range M, ((KC c) (f q - (gl c) (f q))) (f q - (gl c) (f q)) + TGR c / ALP
  --> h2 : 2 * ∑ q ∈ range M, ((tp c) (lc (zet c) NZR fun r => (ell c r) (f q))) (e q) ≤ ∑ q ∈ range M, ∑ r ∈ range NZR, (ell c r) (f q) * (ell c r) (f q) + TGA c
  simp only [← gl_eq] at h2; simp only [map_sub (tp c), LinearMap.sub_apply, sum_sub_distrib] at h1
  --> h2 : 2 * ∑ x ∈ range M, ((tp c) ((gl c) (f x))) (e x) ≤ …
  --> h1 : 2 * (∑ x ∈ range M, ((tp c) (f x)) (e x) - ∑ x ∈ range M, ((tp c) ((gl c) (f x))) (e x)) ≤ …
  simp only [bud_eq, sum_add_distrib, ← mul_sum]; /-> ⊢ … ≤ ALP * ∑ i ∈ range M, ((KC c) (f i - (gl c) (f i))) (f i - (gl c) (f i)) + ∑ x ∈ range M, ∑ r ∈ range NZR, (ell c r) (f x) * (ell c r) (f x) + 2 * TCOST c -/ linarith [H.tc c hc]
theorem tail {c} (hc : c < 4) {e M} (hM : 6 ≤ M) (he : ON e M) (ψ) : 0 ≤ E2 M ψ (fun F => F c c * ∑ p ∈ range M, ∑ q ∈ range M, F p q * tp c (e p) (e q))
    + E1 M ψ (fun z => bud c (lc e M z) (lc e M z)) + 1 / 2 * (TCOST c * Gm M ψ c c c c) := by
  have t0 : 0 ≤ TCOST c := by simpa using tail3 H hc he fun _ => 0
  have cm (a b) : bud c a b = bud c b a := by simp only [bud_eq, mul_comm (ell c _ a)]; congr 2; /-> ⊢ ((KC c) (a - (gl c) a)) (b - (gl c) b) = ((KC c) (b - (gl c) b)) (a - (gl c) a) -/ exact KB_comm _ _
  have key (σ τ) (Φ : Vec) : 0 ≤ ∑ S ∈ Om M, Φ S * ∑ p ∈ range M, ∑ q ∈ range M, X2 ψ σ τ S p q * tp c (e p) (e q) + ∑ S ∈ Om M, bud c (lc e M (X1 ψ σ S)) (lc e M (X1 ψ σ S)) + TCOST c / 2 * ip M Φ Φ := by
    obtain ⟨f, hf⟩ : ∃ f : ℕ → NF, ∀ q, f q = ∑ S ∈ Om M, cr (md τ q) Φ S • lc e M (X1 ψ σ S) := ⟨_, fun _ => rfl⟩
    have e1 : ∑ S ∈ Om M, Φ S * ∑ p ∈ range M, ∑ q ∈ range M, X2 ψ σ τ S p q * tp c (e p) (e q) = ∑ q ∈ range M, tp c (f q) (e q) := by
      simp only [hf, map_sum, map_smul, LinearMap.sum_apply, LinearMap.smul_apply, B_lc, smul_eq_mul, mul_sum, sum_comm (s := Om M)]; rw [sum_comm]; sc q hq; sc p hp
      --> q : ℕ;  hq : q < M;  p : ℕ;  hp : p < M
      --> ⊢ ∑ x ∈ Om M, Φ x * (X2 ψ σ τ x p q * ((tp c) (e p)) (e q)) = ∑ x ∈ Om M, (cr (md τ q)) Φ x * (X1 ψ σ x p * ((tp c) (e p)) (e q))
      simp only [← mul_assoc, ← sum_mul]; /-> ⊢ (∑ i ∈ Om M, Φ i * X2 ψ σ τ i p q) * ((tp c) (e p)) (e q) = (∑ i ∈ Om M, (cr (md τ q)) Φ i * X1 ψ σ i p) * ((tp c) (e p)) (e q) -/ exact congrArg (· * _) (ip_cr' hq τ (an (md σ p) ψ) Φ).symm
    rw [e1]; set B := ∑ S ∈ Om M, bud c (lc e M (X1 ψ σ S)) (lc e M (X1 ψ σ S))
    --> ⊢ 0 ≤ ∑ q ∈ range M, ((tp c) (f q)) (e q) + B + TCOST c / 2 * ((ip M) Φ) Φ
    have B0 : 0 ≤ B := sum_nonneg fun _ _ => bud_nn H _ _
    obtain ⟨b, hb⟩ : ∃ b, ∑ q ∈ range M, bud c (f q) (f q) = b := ⟨_, rfl⟩
    have b0 : 0 ≤ b := hb ▸ sum_nonneg fun _ _ => bud_nn H _ _
    have N0 := ip_nn M Φ
    --> N0 : 0 ≤ ((ip M) Φ) Φ
    let g (S) := lc f M fun q => cr (md τ q) Φ S
    have e2 : ∑ S ∈ Om M, bud c (lc e M (X1 ψ σ S)) (g S) = b := by
      simp only [g, B_lc' _ f, ← hb]; rw [sum_comm]; sc q hq
      --> q : ℕ;  hq : q < M
      --> ⊢ ∑ x ∈ Om M, (cr (md τ q)) Φ x * ((bud c) (lc e M (X1 ψ σ x))) (f q) = ((bud c) (f q)) (f q)
      conv_rhs => arg 1; rw [hf]
      --> ⊢ … = ((bud c) (∑ S ∈ Om M, (cr (md τ q)) Φ S • lc e M (X1 ψ σ S))) (f q)
      simp
    have e3 : ∑ S ∈ Om M, bud c (g S) (g S) + ∑ S ∈ Om M, bud c (lc f M fun q => an (md τ q) Φ S) (lc f M fun q => an (md τ q) Φ S) = b * ip M Φ Φ := by
      simp only [g, B_lc2, ← hb, sum_comm (s := Om M), sum_mul, ← sum_add_distrib]; sc p hp; rw [← sum_dl' hp fun q => bud c (f p) (f q) * ip M Φ Φ]; sc q hq
      --> p : ℕ;  hp : p < M;  q : ℕ;  hq : q < M
      --> ⊢ ∑ x ∈ Om M, (((bud c) (f p)) (f q) * ((cr (md τ p)) Φ x * (cr (md τ q)) Φ x) + ((bud c) (f p)) (f q) * ((an (md τ p)) Φ x * (an (md τ q)) Φ x)) = dl p q * (((bud c) (f p)) (f q) * ((ip M) Φ) Φ)
      rw [sum_add_distrib, ← mul_sum, ← mul_sum, ← ip_eq, ← ip_eq, ip_cr' hp, an_cr, map_sub, ip_cr hq, ip_comm M (an (md τ q) Φ)]
      --> ⊢ ((bud c) (f p)) (f q) * (((ip M) Φ) (if md τ p = md τ q then Φ else 0) - ((ip M) ((an (md τ p)) Φ)) ((an (md τ q)) Φ)) + ((bud c) (f p)) (f q) * ((ip M) ((an (md τ p)) Φ)) ((an (md τ q)) Φ) = …
      by_cases k : p = q <;> simp [k, dl]; /-> k : p = q  ⊢ ((bud c) (f q)) (f q) * (((ip M) Φ) Φ - ((ip M) ((an (md τ q)) Φ)) ((an (md τ q)) Φ)) + ((bud c) (f q)) (f q) * ((ip M) ((an (md τ q)) Φ)) ((an (md τ q)) Φ) = ((bud c) (f q)) (f q) * ((ip M) Φ) Φ -/ ring
    have e4 : ∑ S ∈ Om M, bud c (g S) (g S) ≤ b * ip M Φ Φ := e3 ▸ le_add_of_nonneg_right (sum_nonneg fun _ _ => bud_nn H _ _)
    have d1 := discrim_le_zero (a := b * ip M Φ Φ) (b := 2 * b) (c := B) fun t => by
      --> t : ℝ  ⊢ 0 ≤ b * ((ip M) Φ) Φ * (t * t) + 2 * b * t + B
      have := sum_nonneg (s := Om M) fun S _ => bud_nn H c (lc e M (X1 ψ σ S) + t • g S)
      --> this : 0 ≤ ∑ i ∈ Om M, ((bud c) (lc e M (X1 ψ σ i) + t • g i)) (lc e M (X1 ψ σ i) + t • g i)
      simp only [map_add, map_smul, LinearMap.add_apply, LinearMap.smul_apply, smul_eq_mul, cm (g _) (lc e _ _), sum_add_distrib, ← mul_sum, e2] at this
      --> this : 0 ≤ ∑ x ∈ Om M, ((bud c) (lc e M (X1 ψ σ x))) (lc e M (X1 ψ σ x)) + t * b + t * (b + t * ∑ i ∈ Om M, ((bud c) (g i)) (g i))
      linarith [mul_le_mul_of_nonneg_left e4 (mul_self_nonneg t)]
    --> d1 : discrim (b * ((ip M) Φ) Φ) (2 * b) B ≤ 0
    have d2 := discrim_le_zero (a := b) (b := -2 * ∑ q ∈ range M, tp c (f q) (e q)) (c := 2 * TCOST c) fun t => by
      --> t : ℝ  ⊢ 0 ≤ b * (t * t) + (-2 * ∑ q ∈ range M, ((tp c) (f q)) (e q)) * t + 2 * TCOST c
      have := tail3 H hc he fun q => t • f q
      --> this : 2 * ∑ q ∈ range M, ((tp c) (t • f q)) (e q) ≤ ∑ q ∈ range M, ((bud c) (t • f q)) (t • f q) + 2 * TCOST c
      simp only [map_smul, LinearMap.smul_apply, smul_eq_mul, ← mul_sum, hb] at this; /-> this : 2 * (t * ∑ i ∈ range M, ((tp c) (f i)) (e i)) ≤ t * (t * b) + 2 * TCOST c -/ linarith
    --> d2 : discrim b (-2 * ∑ q ∈ range M, ((tp c) (f q)) (e q)) (2 * TCOST c) ≤ 0
    rw [discrim] at d1 d2
    --> d1 : (2 * b) ^ 2 - 4 * (b * ((ip M) Φ) Φ) * B ≤ 0
    --> d2 : (-2 * ∑ q ∈ range M, ((tp c) (f q)) (e q)) ^ 2 - 4 * b * (2 * TCOST c) ≤ 0
    have d3 : b ≤ B * ip M Φ Φ := by by_contra! k; /-> k : B * ((ip M) Φ) Φ < b  ⊢ False -/ nlinarith [mul_nonneg B0 N0]
    generalize ∑ q ∈ range M, tp c (f q) (e q) = X at *
    --> X : ℝ;  e1 : ∑ S ∈ Om M, Φ S * ∑ p ∈ range M, ∑ q ∈ range M, X2 ψ σ τ S p q * ((tp c) (e p)) (e q) = X
    --> d2 : (-2 * X) ^ 2 - 4 * b * (2 * TCOST c) ≤ 0  ⊢ 0 ≤ X + B + TCOST c / 2 * ((ip M) Φ) Φ
    have := (abs_le_of_sq_le_sq' (a := X) (b := B + TCOST c / 2 * ip M Φ Φ) (by linarith [mul_le_mul_of_nonneg_left d3 t0, sq_nonneg (B - TCOST c / 2 * ip M Φ Φ)]) (add_nonneg B0 (mul_nonneg (by linarith) N0))).1
    --> this : -(B + TCOST c / 2 * ((ip M) Φ) Φ) ≤ X
    linarith
  have k1 := key 0 1 fun S => X2 ψ 0 1 S c c; have k2 := key 1 0 fun S => X2 ψ 1 0 S c c
  --> k1 : 0 ≤ ∑ S ∈ Om M, X2 ψ 0 1 S c c * ∑ p ∈ range M, ∑ q ∈ range M, X2 ψ 0 1 S p q * ((tp c) (e p)) (e q) + ∑ S ∈ Om M, ((bud c) (lc e M (X1 ψ 0 S))) (lc e M (X1 ψ 0 S)) + TCOST c / 2 * ((ip M) fun S => X2 ψ 0 1 S c c) fun S => X2 ψ 0 1 S c c
  --> k2 : 0 ≤ ∑ S ∈ Om M, X2 ψ 1 0 S c c * ∑ p ∈ range M, ∑ q ∈ range M, X2 ψ 1 0 S p q * ((tp c) (e p)) (e q) + ∑ S ∈ Om M, ((bud c) (lc e M (X1 ψ 1 S))) (lc e M (X1 ψ 1 S)) + TCOST c / 2 * ((ip M) fun S => X2 ψ 1 0 S c c) fun S => X2 ψ 1 0 S c c
  have z (σ S) : X2 ψ σ σ S c c = 0 := by rw [X2, an_self]; /-> ⊢ 0 S = 0 -/ rfl
  rw [ip_eq] at k1 k2
  --> k1 : 0 ≤ … + TCOST c / 2 * ∑ S ∈ Om M, X2 ψ 0 1 S c c * X2 ψ 0 1 S c c
  --> k2 : 0 ≤ … + TCOST c / 2 * ∑ S ∈ Om M, X2 ψ 1 0 S c c * X2 ψ 1 0 S c c
  simp only [Gm, E1, E2, Fin.sum_univ_two, z, zero_mul, sum_const_zero]; linarith
lemma pot_le (x : XX) : Pot w1 vS x + CONST ≤ Pot wN vC x := by
  obtain ⟨va, vb, vs, -⟩ := H.pos
  --> va : 0 < VA;  vb : 0 < VB;  vs : 0 < VS
  have P := mul_nonneg va.le (gv_psd ((univ : Finset (Fin 12)).disjSum (range 6)) (Sum.elim (fun _ => 1) fun a => -VQ a) (Sum.elim (fun _ => 0) fun _ => VS) (Sum.elim x Rn) (by rintro (_ | _) <;> simp [vs.le]) vb)
  --> P : 0 ≤ VA * ∑ i ∈ univ.disjSum (range 6), ∑ j ∈ univ.disjSum (range 6), Sum.elim (fun x => 1) (fun a => -VQ a) i * Sum.elim (fun x => 1) (fun a => -VQ a) j * gv (Sum.elim (fun x => 0) (fun x => VS) i + Sum.elim (fun x => 0) (fun x => VS) j) VB (dd (Sum.elim x Rn i) (Sum.elim x Rn j))
  have g0 (a b) : gv 0 VB (dd a b) = gs VB b a := by simp [gv, gs, p32, dd_comm a]
  simp only [sum_disjSum, Sum.elim_inl, Sum.elim_inr, sum_add_distrib, one_mul, mul_one, zero_add, add_zero, g0, NR2_eq, neg_mul, mul_neg, neg_neg, sum_neg_distrib, dd_comm (x _) (Rn _)] at P
  --> P : 0 ≤ VA * (∑ x_1, ∑ x_2, gs VB (x x_2) (x x_1) + -∑ x_1 ∈ range 6, ∑ x_2, VQ x_1 * gv VS VB (dd (Rn x_1) (x x_2)) + -(∑ x_1, ∑ x_2 ∈ range 6, VQ x_2 * gv VS VB (dd (Rn x_2) (x x_1)) + -∑ x ∈ range 6, ∑ x_1 ∈ range 6, VQ x * VQ x_1 * gv (VS + VS) VB (NR2 x x_1)))
  rw [sum_comm (s := range 6) (t := univ)] at P
  --> P : 0 ≤ VA * (∑ x_1, ∑ x_2, gs VB (x x_2) (x x_1) + -∑ y, ∑ x_1 ∈ range 6, VQ x_1 * gv VS VB (dd (Rn x_1) (x y)) + …)
  have e1 (y a) : LW 5 a 0 * gs (LA 5 a 0) (Rn a) y = VA * (VQ a * gv VS VB (dd (Rn a) y)) := by
    change VQ a * VA / p32 (1 + VB * VS) * gs (VB / (1 + VB * VS)) _ _ = _; rw [gv, gs]; /-> ⊢ VQ a * VA / p32 (1 + VB * VS) * rexp (-(VB / (1 + VB * VS) * dd (Rn a) y)) = VA * (VQ a * (rexp (-(VB / (1 + VB * VS) * dd (Rn a) y)) / p32 (1 + VB * VS))) -/ ring
  have g1 (y) : gs VB y y = 1 := by simp [gs, dd_norm]
  simp only [Pot, w1, vS, e1, sum_add_distrib, sum_sub_distrib, ← mul_sum, sum_erase_eq_sub (f := fun j => gs VB (x j) _) (mem_univ _), g1, sum_const, card_univ, Fintype.card_fin, CONST, show GV = gv from rfl, nsmul_eq_mul]
  --> ⊢ ∑ x_1, wN (x x_1) + (↑12 * -(ENUC / 12) + VA * ∑ i, ∑ i_1 ∈ range 6, VQ i_1 * gv VS VB (dd (Rn i_1) (x i))) + 1 / 2 * (∑ x_1, ∑ x_2 ∈ univ.erase x_1, vC (x x_1, x x_2) - VA * (∑ x_1, ∑ i, gs VB (x i) (x x_1) - ↑12 * 1)) + (ENUC - 6 * VA - (VA * ∑ x ∈ range 6, ∑ x_1 ∈ range 6, VQ x * VQ x_1 * gv (VS + VS) VB (NR2 x x_1)) / 2) ≤ ∑ x_1, wN (x x_1) + 1 / 2 * ∑ i, ∑ j ∈ univ.erase i, vC (x i, x j)
  push_cast; /-> ⊢ ∑ x_1, wN (x x_1) + (12 * -(ENUC / 12) + …) + 1 / 2 * (… - VA * (∑ x_1, ∑ i, gs VB (x i) (x x_1) - 12 * 1)) + … ≤ … -/ linarith
theorem lower (ψ) (h : (molecule 12 6 nuclei).IsState ψ) : ELOW + 12 * RHO + CONST ≤ (molecule 12 6 nuclei).energy ψ := by
  refine lower_abs (eo_on H) w1 (wt_w1 H) vS (wt_vS H) _ _ (pot_le H) (fun e M hM he e0 ψ hn => ?_) ψ h
  --> h : (molecule 12 6 nuclei).IsState ψ✝;  e : ℕ → NF;  M : ℕ;  hM : MP ≤ M;  he : ON e M
  --> e0 : ∀ p < MP, e p = eo p;  ψ : Vec;  hn : Numb M ψ fun x => 6
  --> ⊢ (ELOW + 12 * RHO) * ((ip M) ψ) ψ ≤ En e M ψ w1 ⋯ vS
  have mp := MP_eq
  --> mp : MP = 6 + NQ
  have a1 := E1_mono M ψ fun z => le_trans (le_of_eq (a := qf MP AM z + RHO * ∑ p ∈ range M, z p * z p + ∑ c ∈ range 4, bud c (lc e M z) (lc e M z)) (by
    --> z : ℕ → ℝ
    --> ⊢ qf MP AM z + RHO * ∑ p ∈ range M, z p * z p + ∑ c ∈ range 4, ((bud c) (lc e M z)) (lc e M z) = (qf MP AM fun p => (SB (ec p)) (lc e M z)) + RHO * (SB (lc e M z)) (lc e M z) + ∑ c ∈ range 4, ((bud c) (lc e M z)) (lc e M z)
    refine congrArg (· + _) (congrArg₂ _ ?_ (congrArg _ ?_))
    --> ⊢ qf MP AM z = qf MP AM fun p => (SB (ec p)) (lc e M z)
    · unfold qf; sc p hp; sc q hq; /-> p : ℕ;  hp : p < MP;  q : ℕ;  hq : q < MP  ⊢ z p * AM p q * z q = (fun p => (SB (ec p)) (lc e M z)) p * AM p q * (fun p => (SB (ec p)) (lc e M z)) q -/ simp only [ec_eo H hp, ec_eo H hq, ← e0 p hp, ← e0 q hq, he.lc z (hp.trans_le hM), he.lc z (hq.trans_le hM)]
    --> ⊢ ∑ p ∈ range M, z p * z p = (SB (lc e M z)) (lc e M z)
    · rw [B_lc]; sc p hp; rw [he.lc _ hp])) (stageB H (lc e M z))
  --> a1 : (E1 M ψ fun z => qf MP AM z + RHO * ∑ p ∈ range M, z p * z p + ∑ c ∈ range 4, ((bud c) (lc e M z)) (lc e M z)) ≤ E1 M ψ fun z => 1 / 2 * (KB (lc e M z)) (lc e M z) + ((WB w1 ⋯) (lc e M z)) (lc e M z)
  rw [E1_add, E1_add, E1_mul, E1_sum, E1_sum] at a1
  --> a1 : ((E1 M ψ (qf MP AM) + RHO * ∑ i ∈ range M, E1 M ψ fun z => z i * z i) + ∑ i ∈ range 4, E1 M ψ fun z => ((bud i) (lc e M z)) (lc e M z)) ≤ …
  have a2 : ∑ p ∈ range M, E1 M ψ (fun z => z p * z p) = 12 * ip M ψ ψ := by
    rw [sum_congr rfl fun p hp => E1_pq M ψ (mem_range.1 hp) p, sum_comm, ip_eq, mul_sum]; sc S hS
    --> S : Cfg;  hS : S ∈ Om M
    --> ⊢ ∑ x ∈ range M, ψ S * ∑ σ, (cr (md σ x)) ((an (md σ x)) ψ) S = 12 * (ψ S * ψ S)
    by_cases k : ψ S = 0; · simp [k]
    --> k : ¬ψ S = 0
    simp only [cr_an, ← mul_sum, Fin.sum_univ_two, sum_add_distrib, ← sum_mul, hn S k]; /-> ⊢ ψ S * ((6 + 6) * ψ S) = 12 * (ψ S * ψ S) -/ ring
  have a3 := E2_mono M ψ (h := fun F => ∫ z, vS z * lc2 e M F z ^ 2) fun F => (sum_le_sum (s := range 2) fun s hs =>
    mod2s H hM he e0 (mem_range.1 hs) (Fs s F) fun p q => by simp only [Fs, SG]; split_ifs <;> ring).trans (le_of_eq (by
    --> F : ℕ → ℕ → ℝ
    --> ⊢ ∑ i ∈ range 2, ∫ (z : S2), vS z * lc2 e M (Fs i F) z ^ 2 = ∫ (z : S2), vS z * lc2 e M F z ^ 2
    have i (F) := HI.of ((wt_vS H).2 _ (Dec.lc2 e M F).sq)
    --> i : ∀ (F : ℕ → ℕ → ℝ), HI (fun x => vS x * lc2 e M F x ^ 2) (∫ (x : Space × Space), vS x * lc2 e M F x ^ 2)
    have l (s) (z : S2) : lc2 e M (Fs s F) z = 1 / 2 * lc2 e M F z + SG s / 2 * lc2 e M F z.swap := by
      rw [lc2.eq_1 _ _ _ z.swap, sum_comm]; simp only [lc2, Fs, mul_sum, ← sum_add_distrib]; scs; simp; /-> x✝² : x✝³ ∈ range M;  x✝ : x✝¹ ∈ range M  ⊢ (2⁻¹ * F x✝³ x✝¹ + SG s / 2 * F x✝¹ x✝³) * ((e x✝³).v z.1 * (e x✝¹).v z.2) = 2⁻¹ * (F x✝³ x✝¹ * ((e x✝³).v z.1 * (e x✝¹).v z.2)) + SG s / 2 * (F x✝¹ x✝³ * ((e x✝¹).v z.2 * (e x✝³).v z.1)) -/ ring
    rw [sum_2, ← ((i _).add (i _)).2]
    --> ⊢ ∫ (x : Space × Space), (fun x => vS x * lc2 e M (Fs 0 F) x ^ 2 + vS x * lc2 e M (Fs 1 F) x ^ 2) x = ∫ (z : S2), vS z * lc2 e M F z ^ 2
    refine ((((i F).add (i F).swap).mul (1 / 2)).cg (fun z => ?_) (by ring)).2
    --> z : Space × Space
    --> ⊢ 1 / 2 * (vS z * lc2 e M F z ^ 2 + vS z.swap * lc2 e M F z.swap ^ 2) = vS z * lc2 e M (Fs 0 F) z ^ 2 + vS z * lc2 e M (Fs 1 F) z ^ 2
    rw [l, l, SG0, SG1, show vS z.swap = vS z from (wt_vS H).1 _ _]; /-> ⊢ 1 / 2 * (vS z * lc2 e M F z ^ 2 + vS z * lc2 e M F z.swap ^ 2) = vS z * (1 / 2 * lc2 e M F z + 1 / 2 * lc2 e M F z.swap) ^ 2 + vS z * (1 / 2 * lc2 e M F z + -1 / 2 * lc2 e M F z.swap) ^ 2 -/ ring))
  --> a3 : (E2 M ψ fun F => ∑ i ∈ range 2, (Ws i (Fs i F) + 2 * ∑ c ∈ range 4, Fs i F c c * ∑ p ∈ range M, ∑ q ∈ range M, Fs i F p q * ((tp c) (e p)) (e q))) ≤ E2 M ψ fun F => ∫ (z : S2), vS z * lc2 e M F z ^ 2
  simp only [sum_add_distrib] at a3; rw [E2_add] at a3
  --> a3 : ((E2 M ψ fun F => ∑ x ∈ range 2, Ws x (Fs x F)) + E2 M ψ fun F => ∑ x ∈ range 2, 2 * ∑ c ∈ range 4, Fs x F c c * ∑ p ∈ range M, ∑ q ∈ range M, Fs x F p q * ((tp c) (e p)) (e q)) ≤ …
  have a4 : E2 M ψ (fun F => ∑ s ∈ range 2, 2 * ∑ c ∈ range 4, Fs s F c c * ∑ p ∈ range M, ∑ q ∈ range M, Fs s F p q * tp c (e p) (e q)) =
      2 * ∑ c ∈ range 4, E2 M ψ fun F => F c c * ∑ p ∈ range M, ∑ q ∈ range M, F p q * tp c (e p) (e q) := by
    rw [← E2_sum, ← E2_mul]; apply E2_sym; intro F; simp only [sum_2, mul_sum, ← sum_add_distrib]; scs; simp only [Fs, SG0, SG1]; /-> F : ℕ → ℕ → ℝ;  x✝⁴ : x✝⁵ ∈ range 4;  x✝² : x✝³ ∈ range M;  x✝ : x✝¹ ∈ range M  ⊢ (long) -/ ring
  have a5 := sum_nonneg (s := range 4) fun c hc => tail H (mem_range.1 hc) (by omega) he ψ
  --> a5 : 0 ≤ ∑ i ∈ range 4, (((E2 M ψ fun F => F i i * ∑ p ∈ range M, ∑ q ∈ range M, F p q * ((tp i) (e p)) (e q)) + E1 M ψ fun z => ((bud i) (lc e M z)) (lc e M z)) + 1 / 2 * (TCOST i * Gm M ψ i i i i))
  rw [sum_add_distrib, sum_add_distrib, ← mul_sum] at a5
  --> a5 : 0 ≤ ((∑ x ∈ range 4, E2 M ψ fun F => F x x * ∑ p ∈ range M, ∑ q ∈ range M, F p q * ((tp x) (e p)) (e q)) + ∑ x ∈ range 4, E1 M ψ fun z => ((bud x) (lc e M z)) (lc e M z)) + 1 / 2 * ∑ i ∈ range 4, TCOST i * Gm M ψ i i i i
  rw [a2] at a1; rw [En]; /-> a1 : (E1 M ψ (qf MP AM) + RHO * (12 * ((ip M) ψ) ψ) + …) ≤ …  ⊢ (ELOW + 12 * RHO) * ((ip M) ψ) ψ ≤ (E1 M ψ fun z => 1 / 2 * (KB (lc e M z)) (lc e M z) + ((WB w1 ⋯) (lc e M z)) (lc e M z)) + 1 / 2 * E2 M ψ fun F => ∫ (z : Space × Space), vS z * lc2 e M F z ^ 2 -/ linarith [mod3 M ψ H hM hn]
end
end

section
open MeasureTheory Finset Real Filter Topology Numerics
noncomputable section

section Gem
variable (M : ℕ) (c : ℕ → ℝ)
def Gc : Vec →ₗ[ℝ] Vec := ∑ p ∈ range M, c p • (cr (md 0 p) ∘ₗ cr (md 1 p))
lemma Gc_eq (φ) : Gc M c φ = ∑ p ∈ range M, c p • cr (md 0 p) (cr (md 1 p) φ) := by simp [Gc]
def es (σ : Fin 2) : ℝ := if σ = 0 then 1 else -1
lemma an_Gc {p} (hp : p < M) (σ φ) : an (md σ p) (Gc M c φ) = Gc M c (an (md σ p) φ) + (es σ * c p) • cr (md (1 - σ) p) φ := by
  fin_cases σ <;> simp [Gc_eq, an_cr, es, smul_sub, sum_add_distrib, apply_ite (cr _), hp] <;> module
def Emp (φ : Vec) : Prop := ∀ σ, ∀ p < M, c p = 0 ∨ an (md σ p) φ = 0
def Cc (σ : Fin 2) (f : ℕ → ℝ) : Vec →ₗ[ℝ] Vec := cl 0 M (1 - σ) fun p => c p * (es σ * f p)
lemma al_Gc (σ f φ) : al 0 M σ f (Gc M c φ) = Gc M c (al 0 M σ f φ) + Cc M c σ f φ := by
  simp only [Cc, al_eq, cl_eq, map_sum, map_smul, zero_add, ← sum_add_distrib]; sc p hp; rw [an_Gc M c hp]; /-> p : ℕ;  hp : p < M  ⊢ f p • ((Gc M c) ((an (md σ p)) φ) + (es σ * c p) • (cr (md (1 - σ) p)) φ) = f p • (Gc M c) ((an (md σ p)) φ) + (c p * (es σ * f p)) • (cr (md (1 - σ) p)) φ -/ module
variable {M c}
lemma Emp.al {φ} (h : Emp M c φ) (τ f) : Emp M c (al 0 M τ f φ) := fun σ p hp => (h σ p hp).imp_right fun k => by rw [← neg_eq_zero, ← al_an, k, map_zero]
lemma Emp.z {φ} (h : Emp M c φ) (σ) (f : ℕ → ℝ) : _root_.al 0 M σ (fun p => c p * f p) φ = 0 := by
  rw [al_eq]; /-> ⊢ ∑ p ∈ range M, (c p * f p) • (an (md σ (0 + p))) φ = 0 -/ exact sum_eq_zero fun p hp => by rcases h σ p (mem_range.1 hp) with k | k <;> simp [k]
lemma Emp.c0 {φ} (h : Emp M c φ) (σ f χ) : ip M (Cc M c σ f χ) φ = 0 := by rw [Cc, ip_cl' (by omega), h.z, map_zero]
lemma Emp.g0 {φ} (h : Emp M c φ) (χ) : ip M (Gc M c χ) φ = 0 := by
  rw [Gc_eq, map_sum, LinearMap.sum_apply]; /-> ⊢ ∑ d ∈ range M, ((ip M) (c d • (cr (md 0 d)) ((cr (md 1 d)) χ))) φ = 0 -/ exact sum_eq_zero fun p hp => by rw [mem_range] at hp; /-> p : ℕ;  hp : p < M  ⊢ ((ip M) (c p • (cr (md 0 p)) ((cr (md 1 p)) χ))) φ = 0 -/ rcases h 0 p hp with k | k <;> simp [ip_cr' hp, k]
lemma Emp.cg {φ χ} (h : Emp M c φ) (k : Emp M c χ) (σ f) : ip M (Cc M c σ f χ) (Gc M c φ) = 0 := by
  rw [Cc, ip_cl' (by omega), al_Gc, h.z, map_zero, zero_add, ip_comm, k.c0]
lemma Emp.cc {φ} (h : Emp M c φ) (σ f τ g χ) : ip M (Cc M c σ f χ) (Cc M c τ g φ) = (if σ = τ then ∑ p ∈ range M, c p ^ 2 * (f p * g p) else 0) * ip M χ φ := by
  rw [Cc, ip_cl' (by omega), Cc, al_cl, h.z, map_zero, sub_zero, map_smul, smul_eq_mul]; simp only [sub_right_inj]
  --> ⊢ (if σ = τ then dot M (fun p => c p * (es σ * f p)) fun p => c p * (es τ * g p) else 0) * ((ip M) χ) φ = …
  split_ifs with k; swap; /-> k : ¬σ = τ  ⊢ 0 * ((ip M) χ) φ = 0 * ((ip M) χ) φ -/ · rfl
  --> k : σ = τ
  --> ⊢ (dot M (fun p => c p * (es σ * f p)) fun p => c p * (es τ * g p)) * ((ip M) χ) φ = (∑ p ∈ range M, c p ^ 2 * (f p * g p)) * ((ip M) χ) φ
  subst k; refine congrArg (· * _) ?_; unfold dot es; scs; /-> x✝ : x✝¹ ∈ range M  ⊢ (fun p => c p * ((if σ = 0 then 1 else -1) * f p)) x✝¹ * (fun p => c p * ((if σ = 0 then 1 else -1) * g p)) x✝¹ = c x✝¹ ^ 2 * (f x✝¹ * g x✝¹) -/ split_ifs <;> ring
lemma Emp.gg {φ} (h : Emp M c φ) (χ) : ip M (Gc M c χ) (Gc M c φ) = (∑ p ∈ range M, c p ^ 2) * ip M χ φ := by
  rw [Gc_eq M c χ, map_sum, LinearMap.sum_apply, sum_mul]; sc p hp
  --> p : ℕ;  hp : p < M
  --> ⊢ ((ip M) (c p • (cr (md 0 p)) ((cr (md 1 p)) χ))) ((Gc M c) φ) = c p ^ 2 * ((ip M) χ) φ
  by_cases k : c p = 0; /-> k : c p = 0 -/ · simp [k]
  --> k : ¬c p = 0
  simp [ip_cr' hp, an_Gc M c hp, (h _ p hp).resolve_left k, an_cr, es]; /-> ⊢ c p * (c p * ((ip M) χ) φ) = c p ^ 2 * ((ip M) χ) φ -/ ring
lemma gem_step {φ} (h : Emp M c φ) (hc : ∑ p ∈ range M, c p ^ 2 = 1) (n : ip M φ φ = 1) (D : (ℕ → ℝ) → (ℕ → ℝ) → ℝ) (hD : ∀ σ τ f g, ip M (al 0 M σ f φ) (al 0 M τ g φ) = if σ = τ then D f g else 0) (f g : ℕ → ℝ) :
    (∀ σ τ, ip M (al 0 M σ f (Gc M c φ)) (al 0 M τ g (Gc M c φ)) = if σ = τ then D f g + ∑ p ∈ range M, c p ^ 2 * (f p * g p) else 0) ∧
    ∑ σ, ∑ τ, ip M (al 0 M τ g (al 0 M σ f (Gc M c φ))) (al 0 M τ g (al 0 M σ f (Gc M c φ))) = ∑ σ, ∑ τ, ip M (al 0 M τ g (al 0 M σ f φ)) (al 0 M τ g (al 0 M σ f φ))
      + 4 * (D f f * ∑ p ∈ range M, c p ^ 2 * (g p * g p) + D g g * ∑ p ∈ range M, c p ^ 2 * (f p * f p) - D f g * ∑ p ∈ range M, c p ^ 2 * (f p * g p)) + 2 * (∑ p ∈ range M, c p * (f p * g p)) ^ 2 := by
  have sq (a b) : ip M (a + b) (a + b) = ip M a a + 2 * ip M b a + ip M b b := by simp only [map_add, LinearMap.add_apply, ip_comm M a b]; /-> ⊢ ((ip M) a) a + ((ip M) b) a + (((ip M) b) a + ((ip M) b) b) = ((ip M) a) a + 2 * ((ip M) b) a + ((ip M) b) b -/ ring
  constructor
  --> ⊢ ∀ (σ τ : Fin 2), …
  · intro σ τ; simp only [al_Gc, map_add, LinearMap.add_apply, ip_comm M (Gc _ _ _) (Cc _ _ _ _ _), (h.al _ _).gg, (h.al _ _).cg (h.al _ _), (h.al _ _).cg h, h.cc, hc, n, hD]; /-> σ τ : Fin 2  ⊢ (1 * if σ = τ then D f g else 0) + 0 + (0 + (if σ = τ then … else 0) * 1) = if σ = τ then D f g + ∑ p ∈ range M, c p ^ 2 * (f p * g p) else 0 -/ split_ifs <;> ring
  --> ⊢ ∑ σ, ∑ τ, ((ip M) ((al 0 M τ g) ((al 0 M σ f) ((Gc M c) φ)))) ((al 0 M τ g) ((al 0 M σ f) ((Gc M c) φ))) = ∑ σ, ∑ τ, ((ip M) ((al 0 M τ g) ((al 0 M σ f) φ))) ((al 0 M τ g) ((al 0 M σ f) φ)) + 4 * (D f f * ∑ p ∈ range M, c p ^ 2 * (g p * g p) + D g g * ∑ p ∈ range M, c p ^ 2 * (f p * f p) - D f g * ∑ p ∈ range M, c p ^ 2 * (f p * g p)) + 2 * (∑ p ∈ range M, c p * (f p * g p)) ^ 2
  have e (σ τ) : al 0 M τ g (al 0 M σ f (Gc M c φ)) = (if τ = 1 - σ then es σ * ∑ p ∈ range M, c p * (f p * g p) else 0) • φ + Gc M c (al 0 M τ g (al 0 M σ f φ)) + Cc M c τ g (al 0 M σ f φ) + - Cc M c σ f (al 0 M τ g φ) := by
    rw [al_Gc, map_add, al_Gc, Cc.eq_1 M c σ, al_cl, show dot M g (fun p => c p * (es σ * f p)) = es σ * ∑ p ∈ range M, c p * (f p * g p) by rw [dot, mul_sum]; scs; ring]; /-> ⊢ … + (Cc M c τ g) ((al 0 M σ f) φ) + ((if τ = 1 - σ then es σ * ∑ p ∈ range M, c p * (f p * g p) else 0) • φ - (cl 0 M (1 - σ) fun p => c p * (es σ * f p)) ((al 0 M τ g) φ)) = (if τ = 1 - σ then es σ * ∑ p ∈ range M, c p * (f p * g p) else 0) • φ + (Gc M c) ((al 0 M τ g) ((al 0 M σ f) φ)) + (Cc M c τ g) ((al 0 M σ f) φ) + -(cl 0 M (1 - σ) fun p => c p * (es σ * f p)) ((al 0 M τ g) φ) -/ abel
  simp only [e, sq]
  simp only [map_add, map_neg, map_smul, LinearMap.neg_apply, LinearMap.smul_apply, smul_eq_mul, h.g0, h.c0, ((h.al _ _).al _ _).gg, ((h.al _ _).al _ _).cg (h.al _ _), (h.al _ _).cc, hc, n, hD]
  have ds : D g f = D f g := by simpa [hD] using ip_comm M (al 0 M 0 g φ) (al 0 M 0 f φ)
  simp [es, ds]; ring
end Gem
def Psi : ℕ → Vec
  | 0 => open Classical in fun S => if S = vac then 1 else 0
  | n + 1 => Gc UK (UCO n) (Psi n)
def dm (k : ℕ) (f g : ℕ → ℝ) : ℝ := ∑ p ∈ range UK, UCO k p ^ 2 * (f p * g p)
def gm (k : ℕ) (f g : ℕ → ℝ) : ℝ := ∑ p ∈ range UK, UCO k p * (f p * g p)
def cu (a : ℕ) : NF := ch (U0 + a)
def eu (p : ℕ) : NF := lc cu UB (UT p)
def ug (a b c d : ℕ) : ℝ := 4 * (UD a b * UD c d - ∑ g ∈ range 6, UDM a b g * UDM c d g) - UD a c * UD b d - UD a d * UD b c +
  ∑ g ∈ range 6, (UGM a c g * UGM b d g + UGM a d g * UGM b c g + UDM a c g * UDM b d g + UDM a d g * UDM b c g)
lemma Psi_num (n) : Numb UK (Psi n) fun _ => n := by
  induction n with
  --> ⊢ Numb UK (Psi 0) fun x => ↑0
  | zero => intro S h σ; obtain rfl : S = vac := by simpa [Psi] using h
            --> σ : Fin 2  ⊢ ∑ p ∈ range UK, oc vac (md σ p) = (fun x => ↑0) σ
            simp [oc, vac]
  | succ n ih =>
    --> ih : Numb UK (Psi n) fun x => ↑n  ⊢ Numb UK (Psi (n + 1)) fun x => ↑(n + 1)
    intro S h σ; rw [Psi, Gc_eq, Finset.sum_apply] at h
    --> S : Cfg;  h : ∑ c ∈ range UK, (UCO n c • (cr (md 0 c)) ((cr (md 1 c)) (Psi n))) S ≠ 0;  σ : Fin 2
    --> ⊢ ∑ p ∈ range UK, oc S (md σ p) = (fun x => ↑(n + 1)) σ
    obtain ⟨p, hp, h⟩ := exists_ne_zero_of_sum_ne_zero h
    --> p : ℕ;  hp : p ∈ range UK;  h : (UCO n p • (cr (md 0 p)) ((cr (md 1 p)) (Psi n))) S ≠ 0
    have ne {i φ S} (h : cr i φ S ≠ 0) : oc (fl i S) i = 0 ∧ φ (fl i S) ≠ 0 := by
      rw [cr_eq] at h; /-> h : oc S i * sg i S * φ (fl i S) ≠ 0 -/ exact ⟨by rcases oc01 S i with k | k <;> simp [oc_fl, k] at h ⊢, right_ne_zero_of_mul h⟩
    obtain ⟨a, h⟩ := ne (right_ne_zero_of_mul h); obtain ⟨b, h⟩ := ne h
    --> a : oc (fl (md 0 p) S) (md 0 p) = 0;  h✝ : (cr (md 1 p)) (Psi n) (fl (md 0 p) S) ≠ 0
    --> b : oc (fl (md 1 p) (fl (md 0 p) S)) (md 1 p) = 0;  h : Psi n (fl (md 1 p) (fl (md 0 p) S)) ≠ 0
    have a := num_fl (mem_range.1 hp) a σ; have b := num_fl (mem_range.1 hp) b σ
    --> a : ∑ q ∈ range UK, oc (fl (md 0 p) (fl (md 0 p) S)) (md σ q) = ∑ q ∈ range UK, oc (fl (md 0 p) S) (md σ q) + if σ = 0 then 1 else 0
    --> b : ∑ q ∈ range UK, oc (fl (md 1 p) (fl (md 1 p) (fl (md 0 p) S))) (md σ q) = ∑ q ∈ range UK, oc (fl (md 1 p) (fl (md 0 p) S)) (md σ q) + if σ = 1 then 1 else 0
    rw [fl_fl] at a b; rw [a, b, ih _ h σ]; /-> a : ∑ q ∈ range UK, oc S (md σ q) = ∑ q ∈ range UK, oc (fl (md 0 p) S) (md σ q) + if σ = 0 then 1 else 0;  b : ∑ q ∈ range UK, oc (fl (md 0 p) S) (md σ q) = …  ⊢ (((fun x => ↑n) σ + if σ = 1 then 1 else 0) + if σ = 0 then 1 else 0) = (fun x => ↑(n + 1)) σ -/ fin_cases σ <;> simp
variable (H : Facts)
include H
lemma Psi_inv (n) (hn : n ≤ 6) : (∀ k ≥ n, Emp UK (UCO k) (Psi n)) ∧ ip UK (Psi n) (Psi n) = 1 ∧
    (∀ σ τ f g, ip UK (al 0 UK σ f (Psi n)) (al 0 UK τ g (Psi n)) = if σ = τ then ∑ k ∈ range n, dm k f g else 0) ∧
    ∀ f g, ∑ σ, ∑ τ, ip UK (al 0 UK τ g (al 0 UK σ f (Psi n))) (al 0 UK τ g (al 0 UK σ f (Psi n))) =
      4 * ((∑ k ∈ range n, dm k f f) * ∑ k ∈ range n, dm k g g - ∑ k ∈ range n, dm k f f * dm k g g) - 2 * (∑ k ∈ range n, dm k f g) ^ 2 + ∑ k ∈ range n, (2 * gm k f g ^ 2 + 2 * dm k f g ^ 2) := by
  induction n with
  | zero =>
    --> hn : 0 ≤ 6  ⊢ (long)
    have z (i) : an i (Psi 0) = 0 := by
      ext S; by_contra h; obtain ⟨a, b⟩ := an_ne h
      --> S : Cfg;  h : ¬(an i) (Psi 0) S = 0 S;  a : oc S i = 0;  b : Psi 0 (fl i S) ≠ 0  ⊢ False
      have : fl i S = vac := by simpa [Psi] using b
      have := congrFun this i; /-> this : fl i S i = vac i -/ simp_all [fl, vac, oc]
    refine ⟨fun _ _ _ _ _ => .inr (z _), by rw [ip_eq, sum_eq_single_of_mem vac (vac_mem _) fun S _ h => by simp [Psi, h]]; simp [Psi], ?_, ?_⟩ <;> simp [al_eq, z]
  | succ n ih =>
    --> hn : n + 1 ≤ 6  ⊢ (long)
    obtain ⟨h1, h2, h3, h4⟩ := ih (by omega)
    --> h1 : ∀ k ≥ n, Emp UK (UCO k) (Psi n);  h2 : ((ip UK) (Psi n)) (Psi n) = 1
    --> h3 : ∀ (σ τ : Fin 2) (f g : ℕ → ℝ), ((ip UK) ((al 0 UK σ f) (Psi n))) ((al 0 UK τ g) (Psi n)) = if σ = τ then ∑ k ∈ range n, dm k f g else 0
    --> h4 : ∀ (f g : ℕ → ℝ), ∑ σ, ∑ τ, ((ip UK) ((al 0 UK τ g) ((al 0 UK σ f) (Psi n)))) ((al 0 UK τ g) ((al 0 UK σ f) (Psi n))) = 4 * ((∑ k ∈ range n, dm k f f) * ∑ k ∈ range n, dm k g g - ∑ k ∈ range n, dm k f f * dm k g g) - 2 * (∑ k ∈ range n, dm k f g) ^ 2 + ∑ k ∈ range n, (2 * gm k f g ^ 2 + 2 * dm k f g ^ 2)
    --> ⊢ (long)
    have hc : ∑ p ∈ range UK, UCO n p ^ 2 = 1 := by have := H.uno n hn; simp only [UCO, div_pow, ← sum_div, sq_sqrt this.le]; /-> this : 0 < UNO n  ⊢ (∑ i ∈ range UK, (if UG i = n then UW i else 0) ^ 2) / UNO n = 1 -/ exact div_self this.ne'
    have st := gem_step (h1 n le_rfl) hc h2 _ h3
    rw [Psi]; refine ⟨fun k hk σ p hp => ?_, by rw [(h1 n le_rfl).gg, hc, h2, one_mul], fun σ τ f g => by rw [(st f g).1, sum_range_succ]; rfl, fun f g => ?_⟩
    --> k : ℕ;  hk : k ≥ n + 1;  σ : Fin 2;  p : ℕ;  hp : p < UK
    --> ⊢ UCO k p = 0 ∨ (an (md σ p)) ((Gc UK (UCO n)) (Psi n)) = 0
    · by_cases a : UG p = k; swap; /-> a : ¬UG p = k -/ · simp [UCO, a]
      --> a : UG p = k
      exact (h1 k (by omega) σ p hp).imp_right fun b => by simp [an_Gc _ _ hp, b, UCO, show UG p ≠ n by omega]
    --> f g : ℕ → ℝ
    --> ⊢ ∑ σ, ∑ τ, ((ip UK) ((al 0 UK τ g) ((al 0 UK σ f) ((Gc UK (UCO n)) (Psi n))))) ((al 0 UK τ g) ((al 0 UK σ f) ((Gc UK (UCO n)) (Psi n)))) = 4 * ((∑ k ∈ range (n + 1), dm k f f) * ∑ k ∈ range (n + 1), dm k g g - ∑ k ∈ range (n + 1), dm k f f * dm k g g) - 2 * (∑ k ∈ range (n + 1), dm k f g) ^ 2 + ∑ k ∈ range (n + 1), …
    · rw [(st f g).2, h4]; simp only [sum_range_succ, ← dm.eq_1, ← gm.eq_1]; ring
lemma cu_lt {a} (h : a < UB) : U0 + a < NU := by have := H.ub.1; /-> this : U0 + UB ≤ NU -/ omega
lemma eu_on : ON eu UK := gram_schmidt UK UB cu UC0 UT UGR UCH (fun p q => by rw [B_lc', UGR]; sc b hb; rw [B_lc, US0]; congr 1; sc a ha; /-> b : ℕ;  hb : b < UB;  a : ℕ;  ha : a < UB  ⊢ UC0 p a * (SB (cu a)) (cu b) = UC0 p a * DS (U0 + a) (U0 + b) -/ rw [cu, cu, ch_S H (cu_lt H ha) (cu_lt H hb)])
  (fun j i => by rw [UCH]) (fun p a => by rw [UT]) H.uch
lemma BFT_ok (n x) : |bo 0 x - BFT n x| ≤ 0.0000000000001 := by
  rw [BFT]; split_ifs with k; swap; /-> k : ¬(n < NBN ∧ |x - BXN n| < BXH n)  ⊢ |bo 0 x - B0 x| ≤ 1e-13 -/ · rw [B0_eq]; /-> ⊢ |bo 0 x - bo 0 x| ≤ 1e-13 -/ norm_num
  --> k : n < NBN ∧ |x - BXN n| < BXH n
  --> ⊢ |bo 0 x - (BTC n 0 + (x - BXN n) * (BTC n 1 + (x - BXN n) * (BTC n 2 + (x - BXN n) * BTC n 3)))| ≤ 1e-13
  refine le_trans ?_ (H.bty n k.1)
  --> ⊢ … ≤ BXH n ^ 4 / 12 * boys 4 (BXN n - BXH n) + BXH n ^ 8 * boys 8 (BXN n - BXH n)
  rw [show ∀ d : ℝ, BTC n 0 + d * (BTC n 1 + d * (BTC n 2 + d * BTC n 3)) = ∑ j ∈ range 4, BTC n j * d ^ j by intro d; simp only [sum_range_succ, sum_range_zero]; /-> d : ℝ  ⊢ … = 0 + BTC n 0 * d ^ 0 + BTC n 1 * d ^ 1 + BTC n 2 * d ^ 2 + BTC n 3 * d ^ 3 -/ ring]
  --> ⊢ |bo 0 x - ∑ j ∈ range 4, BTC n j * (x - BXN n) ^ j| ≤ …
  simp only [BTC, boys, bo, ← intervalIntegral.integral_const_mul, ← intervalIntegral.integral_mul_const]
  rw [← intervalIntegral.integral_finset_sum fun _ _ => Continuous.intervalIntegrable (by fun_prop) _ _, ← intervalIntegral.integral_sub (Continuous.intervalIntegrable (by fun_prop) _ _) (Continuous.intervalIntegrable (by fun_prop) _ _),
    ← intervalIntegral.integral_add (Continuous.intervalIntegrable (by fun_prop) _ _) (Continuous.intervalIntegrable (by fun_prop) _ _), ← norm_eq_abs]
  refine intervalIntegral.norm_integral_le_of_norm_le zero_le_one (ae_of_all _ fun t _ => ?_) (Continuous.intervalIntegrable (by fun_prop) _ _)
  --> t : ℝ;  x✝ : t ∈ Set.Ioc 0 1
  --> ⊢ ‖t ^ (2 * 0) * rexp (-x * t ^ 2) - ∑ i ∈ range 4, (-1) ^ i / ↑i.factorial * (t ^ (2 * i) * rexp (-BXN n * t ^ 2)) * (x - BXN n) ^ i‖ ≤ BXH n ^ 4 / 12 * (t ^ (2 * 4) * rexp (-(BXN n - BXH n) * t ^ 2)) + BXH n ^ 8 * (t ^ (2 * 8) * rexp (-(BXN n - BXH n) * t ^ 2))
  refine le_trans (le_of_eq ?_) ((taylor_exp' 4 (by omega) k.2.le (t ^ 2) (BXN n)).trans (le_of_eq ?_))
  --> ⊢ … = |rexp (-(t ^ 2 * (BXN n + (x - BXN n)))) - ∑ n_1 ∈ range 4, (-t ^ 2) ^ n_1 / ↑n_1.factorial * rexp (-(t ^ 2 * BXN n)) * (x - BXN n) ^ n_1|
  · rw [norm_eq_abs]; congr 1; simp only [sum_range_succ, sum_range_zero]; ring_nf
  --> ⊢ (2 / ↑(Nat.factorial 4) + (|t ^ 2| * BXH n) ^ 4) * (|t ^ 2| * BXH n) ^ 4 * rexp (|t ^ 2| * BXH n - t ^ 2 * BXN n) = …
  · rw [abs_sq]; norm_num [Nat.factorial]; /-> ⊢ (1 / 12 + (t ^ 2 * BXH n) ^ 4) * (t ^ 2 * BXH n) ^ 4 * rexp (t ^ 2 * BXH n - t ^ 2 * BXN n) = BXH n ^ 4 / 12 * (t ^ 8 * rexp ((BXH n - BXN n) * t ^ 2)) + BXH n ^ 8 * (t ^ 16 * rexp ((BXH n - BXN n) * t ^ 2)) -/ ring_nf
def eri (a b c d : ℕ) : ℝ := DS (U0 + a) (U0 + b) * DS (U0 + c) (U0 + d) * Coul (DW (U0 + a) (U0 + b) + DW (U0 + c) (U0 + d)) (dd (pt (DX (U0 + a) (U0 + b))) (pt (DX (U0 + c) (U0 + d))))
lemma eri_hi {a b c d} (ha : a < UB) (hb : b < UB) (hc : c < UB) (hd : d < UB) : HI (fun z => vC z * ((cu a).v z.1 * (cu b).v z.1 * ((cu c).v z.2 * (cu d).v z.2))) (eri a b c d) := by
  have p := DW_pos H (cu_lt H ha) (cu_lt H hb); have q := DW_pos H (cu_lt H hc) (cu_lt H hd)
  --> p : 0 < DW (U0 + a) (U0 + b);  q : 0 < DW (U0 + c) (U0 + d)
  exact (HI.mul ⟨((Dec.gd _ p).tens (Dec.gd _ q)).coul, int_eri p q (pt (DX (U0 + a) (U0 + b))) (pt (DX (U0 + c) (U0 + d)))⟩ (DS (U0 + a) (U0 + b) * DS (U0 + c) (U0 + d))).cg
    (fun z => by simp only [cu]; rw [ch_mul H (cu_lt H ha) (cu_lt H hb), ch_mul H (cu_lt H hc) (cu_lt H hd), vC]; ring) rfl
lemma uterm {a b c d} (ha : a < UB) (hb : b < UB) (hc : c < UB) (hd : d < UB) : (2 - dl a b) * ((2 - dl c d) * (ug a b c d * eri a b c d)) ≤ UTERM a b c d := by
  have p := DW_pos H (cu_lt H ha) (cu_lt H hb); have q := DW_pos H (cu_lt H hc) (cu_lt H hd)
  --> p : 0 < DW (U0 + a) (U0 + b);  q : 0 < DW (U0 + c) (U0 + d)
  rw [UTERM]; split_ifs with k; swap
  --> k : ¬UDT ≤ DL (U0 + a) (U0 + b) + DL (U0 + c) (U0 + d)
  --> ⊢ … ≤ UTE (UWS a b * UWS c d * UGA a b c d * UP (UPK a b) (UPK c d)) (BFT (BNODE ((SQN (UX a b 0) (UX c d 0) + SQN (UX a b 1) (UX c d 1) + SQN (UX a b 2) (UX c d 2)) / 131072 * UII (UPK a b) (UPK c d) / 1073741824)) (D3 (DX (U0 + c) (U0 + d) 0 - DX (U0 + a) (U0 + b) 0) (DX (U0 + c) (U0 + d) 1 - DX (U0 + a) (U0 + b) 1) (DX (U0 + c) (U0 + d) 2 - DX (U0 + a) (U0 + b) 2) * UI (UPK a b) (UPK c d)))
  · have e : UGA a b c d = ug a b c d := by
      have z {b} (hb : b < UB) {g} (h : UA a ≤ g) (k : g < 6) := (H.uz a ha b hb g k).resolve_left (not_lt.2 h)
      --> z : ∀ {b : ℕ}, b < UB → ∀ {g : ℕ}, UA a ≤ g → g < 6 → UGM a b g = 0 ∧ UDM a b g = 0
      rw [ug, sum_cut (H.ub.2.2 a ha).1 fun g h k => by simp [z hb h k], sum_cut (H.ub.2.2 a ha).1 fun g h k => by simp [z hc h k, z hd h k], UGA]
    rw [e, UTE, ← dd_pt, UP, UI, (H.ub.2.2 a ha).2 b hb, (H.ub.2.2 c hc).2 d hd, ← DW_eq H, ← DW_eq H, mul_one_div, eri, Coul]
    generalize BNODE _ = n; generalize dd _ _ / _ = x
    --> n : ℕ;  x : ℝ
    --> ⊢ (2 - dl a b) * ((2 - dl c d) * (ug a b c d * (DS (U0 + a) (U0 + b) * DS (U0 + c) (U0 + d) * (2 / √(π * (DW (U0 + a) (U0 + b) + DW (U0 + c) (U0 + d))) * bo 0 x)))) ≤ UWS a b * UWS c d * ug a b c d * (2 / √(π * (DW (U0 + a) (U0 + b) + DW (U0 + c) (U0 + d)))) * BFT n x + 1e-13 * |UWS a b * UWS c d * ug a b c d * (2 / √(π * (DW (U0 + a) (U0 + b) + DW (U0 + c) (U0 + d))))|
    refine le_trans (le_of_eq ?_) (add_le_add le_rfl ((le_abs_self _).trans ((abs_mul _ _).trans_le (mul_le_mul_of_nonneg_right (BFT_ok H n x) (abs_nonneg _)))))
    --> ⊢ … = … + (bo 0 x - BFT n x) * (UWS a b * UWS c d * ug a b c d * …)
    simp only [UWS, DLT_eq]; /-> ⊢ … = (2 - dl a b) * DS (U0 + a) (U0 + b) * ((2 - dl c d) * DS (U0 + c) (U0 + d)) * ug a b c d * … * BFT n x + (bo 0 x - BFT n x) * ((2 - dl a b) * DS (U0 + a) (U0 + b) * ((2 - dl c d) * DS (U0 + c) (U0 + d)) * ug a b c d * …) -/ ring
  --> k : UDT ≤ DL (U0 + a) (U0 + b) + DL (U0 + c) (U0 + d)
  --> ⊢ (2 - dl a b) * ((2 - dl c d) * (ug a b c d * eri a b c d)) ≤ USK
  have m {x y X Y : ℝ} (h : |x| ≤ X) (k : |y| ≤ Y) : |x * y| ≤ X * Y := norm_mul_le_of_le (α := ℝ) h k
  have ad {x y X Y : ℝ} (h : |x| ≤ X) (k : |y| ≤ Y) : |x + y| ≤ X + Y := norm_add_le_of_le (E := ℝ) h k
  have sb {x y X Y : ℝ} (h : |x| ≤ X) (k : |y| ≤ Y) : |x - y| ≤ X + Y := norm_sub_le_of_le (E := ℝ) h k
  have G {a b g} (ha hb hg) := (H.umx.1 a ha b hb g hg).1
  --> G : ∀ {a b g : ℕ}, a < UB → b < UB → g < 6 → |UGM a b g| ≤ UMX
  have D {a b g} (ha hb hg) := (H.umx.1 a ha b hb g hg).2
  --> D : ∀ {a b g : ℕ}, a < UB → b < UB → g < 6 → |UDM a b g| ≤ UMX
  have T {a b} (ha : a < UB) (hb : b < UB) : |UD a b| ≤ _ := abs_sum fun g hg => D ha hb hg
  --> T : ∀ {a b : ℕ}, a < UB → b < UB → |UD a b| ≤ ∑ i ∈ range 6, UMX
  have u : |ug a b c d| ≤ _ := ad (sb (sb (m le_rfl (sb (m (T ha hb) (T hc hd)) (abs_sum fun g hg => m (D ha hb hg) (D hc hd hg)))) (m (T ha hc) (T hb hd))) (m (T ha hd) (T hb hc)))
    (abs_sum fun g hg => ad (ad (ad (m (G ha hc hg) (G hb hd hg)) (m (G ha hd hg) (G hb hc hg))) (m (D ha hc hg) (D hb hd hg))) (m (D ha hd hg) (D hb hc hg)))
  --> u : |ug a b c d| ≤ |4| * ((∑ i ∈ range 6, UMX) * ∑ i ∈ range 6, UMX + ∑ i ∈ range 6, UMX * UMX) + (∑ i ∈ range 6, UMX) * ∑ i ∈ range 6, UMX + (∑ i ∈ range 6, UMX) * ∑ i ∈ range 6, UMX + ∑ i ∈ range 6, (UMX * UMX + UMX * UMX + UMX * UMX + UMX * UMX)
  have t (a b) : |2 - dl a b| ≤ 2 := by unfold dl; /-> ⊢ |2 - if a = b then 1 else 0| ≤ 2 -/ split_ifs <;> norm_num
  have co {s r : ℝ} (hs : 0.00005 ≤ s) (hr : 0 ≤ r) : |Coul s r| ≤ 200 * (1 * |1 - 0|) := by
    have : 0 < s := by linarith
    refine m ?_ (intervalIntegral.norm_integral_le_of_norm_le_const (E := ℝ) fun t _ => by simp; /-> t : ℝ;  x✝ : t ∈ Set.uIoc 0 1  ⊢ 0 ≤ r / s * t ^ 2 -/ positivity)
    --> ⊢ |2 / √(π * s)| ≤ 200
    rw [abs_of_pos (by positivity), div_le_iff₀ (by positivity)]; /-> ⊢ 2 ≤ 200 * √(π * s) -/ linarith [le_sqrt_of_sq_le (show (0.01 : ℝ) ^ 2 ≤ π * s by nlinarith [pi_gt_three])]
  have s0 : 0.00005 ≤ DW (U0 + a) (U0 + b) := by
    have h1 : (PE (U0 + a) : ℝ) ≤ 10000000 := by exact_mod_cast H.umx.2 a ha
    have h2 : (PE (U0 + b) : ℝ) ≤ 10000000 := by exact_mod_cast H.umx.2 b hb
    rw [DW, le_div_iff₀ (one_div_pos.1 p), PA, PA]; /-> ⊢ 5e-5 * (↑(PE (U0 + a)) / 1000 + ↑(PE (U0 + b)) / 1000) ≤ 1 -/ linarith
  refine (le_abs_self _).trans ((m (t a b) (m (t c d) (m u (m (m (H.dl _ (cu_lt H ha) _ (cu_lt H hb)).1 (H.dl _ (cu_lt H hc) _ (cu_lt H hd)).1) (co (by linarith) (dd_nn _ _)))))).trans ?_)
  --> ⊢ 2 * (2 * ((|4| * ((∑ i ∈ range 6, UMX) * ∑ i ∈ range 6, UMX + ∑ i ∈ range 6, UMX * UMX) + (∑ i ∈ range 6, UMX) * ∑ i ∈ range 6, UMX + (∑ i ∈ range 6, UMX) * ∑ i ∈ range 6, UMX + ∑ i ∈ range 6, (UMX * UMX + UMX * UMX + UMX * UMX + UMX * UMX)) * (2 * rexp (-↑(DL (U0 + a) (U0 + b))) * (2 * rexp (-↑(DL (U0 + c) (U0 + d)))) * (200 * (1 * |1 - 0|))))) ≤ USK
  have := mul_le_mul_of_nonneg_right (exp_le_exp.2 (neg_le_neg ((Nat.cast_le (α := ℝ)).2 k))) (sq_nonneg UMX)
  --> this : rexp (-↑(DL (U0 + a) (U0 + b) + DL (U0 + c) (U0 + d))) * UMX ^ 2 ≤ rexp (-↑UDT) * UMX ^ 2
  rw [Nat.cast_add, neg_add, exp_add] at this; rw [USK]; norm_num; /-> this : rexp (-↑(DL (U0 + a) (U0 + b))) * rexp (-↑(DL (U0 + c) (U0 + d))) * UMX ^ 2 ≤ rexp (-↑UDT) * UMX ^ 2  ⊢ 2 * (2 * ((4 * (6 * UMX * (6 * UMX) + 6 * (UMX * UMX)) + 6 * UMX * (6 * UMX) + 6 * UMX * (6 * UMX) + (6 * (UMX * UMX) + 6 * (UMX * UMX) + 6 * (UMX * UMX) + 6 * (UMX * UMX))) * (… * 200))) ≤ 4 * (4 * rexp (-↑UDT)) * (264 * UMX ^ 2) * 200 -/ linarith
theorem upper : En eu UK (Psi 6) wN wt_wN vC ≤ ENUC + ∑ a ∈ range UB, ∑ b ∈ range UB, 2 * UD a b * (KI (U0 + a) (U0 + b) - VN (U0 + a) (U0 + b)) + (∑ a ∈ range UB, ∑ c ∈ range (a + 1), (2 - DLT a c) * UE2 a c) / 2 := by
  obtain ⟨-, n1, h3, h4⟩ := Psi_inv H 6 le_rfl
  --> n1 : ((ip UK) (Psi 6)) (Psi 6) = 1
  --> h3 : ∀ (σ τ : Fin 2) (f g : ℕ → ℝ), ((ip UK) ((al 0 UK σ f) (Psi 6))) ((al 0 UK τ g) (Psi 6)) = if σ = τ then ∑ k ∈ range 6, dm k f g else 0
  --> h4 : ∀ (f g : ℕ → ℝ), ∑ σ, ∑ τ, ((ip UK) ((al 0 UK τ g) ((al 0 UK σ f) (Psi 6)))) ((al 0 UK τ g) ((al 0 UK σ f) (Psi 6))) = 4 * ((∑ k ∈ range 6, dm k f f) * ∑ k ∈ range 6, dm k g g - ∑ k ∈ range 6, dm k f f * dm k g g) - 2 * (∑ k ∈ range 6, dm k f g) ^ 2 + ∑ k ∈ range 6, (2 * gm k f g ^ 2 + 2 * dm k f g ^ 2)
  have one (B : BF) : E1 UK (Psi 6) (fun z => B (lc eu UK z) (lc eu UK z)) = ∑ a ∈ range UB, ∑ b ∈ range UB, 2 * UD a b * B (cu a) (cu b) := by
    unfold eu; simp only [lc_lc, B_lc2, E1_sum, E1_mul]; sc a ha; sc b hb; rw [mul_comm]; refine congrArg (· * _) ?_
    --> a : ℕ;  ha : a < UB;  b : ℕ;  hb : b < UB
    --> ⊢ (E1 UK (Psi 6) fun z => (∑ k ∈ range UK, z k * UT k a) * ∑ k ∈ range UK, z k * UT k b) = 2 * UD a b
    trans ∑ σ, ip UK (al 0 UK σ (UT · a) (Psi 6)) (al 0 UK σ (UT · b) (Psi 6))
    --> ⊢ … = ∑ σ, ((ip UK) ((al 0 UK σ fun x => UT x a) (Psi 6))) ((al 0 UK σ fun x => UT x b) (Psi 6))
    · simp only [E1, X1, ip_eq, al_ap, zero_add, mul_comm (UT _ _)]
    --> ⊢ ∑ σ, ((ip UK) ((al 0 UK σ fun x => UT x a) (Psi 6))) ((al 0 UK σ fun x => UT x b) (Psi 6)) = 2 * UD a b
    · simp only [h3, if_true, Fin.sum_univ_two, two_mul]; /-> ⊢ ((∑ k ∈ range 6, dm k (fun x => UT x a) fun x => UT x b) + ∑ k ∈ range 6, dm k (fun x => UT x a) fun x => UT x b) = UD a b + UD a b -/ rfl
  refine add_le_add (le_of_eq ?_) ?_
  --> ⊢ (E1 UK (Psi 6) fun z => 1 / 2 * (KB (lc eu UK z)) (lc eu UK z) + ((WB wN wt_wN) (lc eu UK z)) (lc eu UK z)) = …
  · have s := one SB
    --> s : (E1 UK (Psi 6) fun z => (SB (lc eu UK z)) (lc eu UK z)) = ∑ a ∈ range UB, ∑ b ∈ range UB, 2 * UD a b * (SB (cu a)) (cu b)
    rw [show (fun z => SB (lc eu UK z) (lc eu UK z)) = fun z => ∑ p ∈ range UK, z p * z p by ext z; rw [B_lc]; sc p hp; rw [(eu_on H).lc _ hp]] at s
    --> s : (E1 UK (Psi 6) fun z => ∑ p ∈ range UK, z p * z p) = …
    have a2 : E1 UK (Psi 6) (fun z => ∑ p ∈ range UK, z p * z p) = ∑ σ : Fin 2, 6 * ip UK (Psi 6) (Psi 6) := by
      unfold E1; sc σ hσ; rw [sum_comm]; simp only [X1, ← ip_eq]; rw [sum_congr rfl fun p hp => (ip_cr (mem_range.1 hp) σ (Psi 6) (an (md σ p) (Psi 6))).symm]
      --> σ : Fin 2;  hσ : σ ∈ univ
      --> ⊢ ∑ p ∈ range UK, ((ip UK) (Psi 6)) ((cr (md σ p)) ((an (md σ p)) (Psi 6))) = 6 * ((ip UK) (Psi 6)) (Psi 6)
      simp only [ip_eq, cr_an]; rw [sum_comm, mul_sum]; sc S hS
      --> S : Cfg;  hS : S ∈ Om UK
      --> ⊢ ∑ x ∈ range UK, Psi 6 S * (oc S (md σ x) * Psi 6 S) = 6 * (Psi 6 S * Psi 6 S)
      by_cases k : Psi 6 S = 0; /-> k : Psi 6 S = 0 -/ · simp [k]
      --> k : ¬Psi 6 S = 0
      rw [← mul_sum, ← sum_mul, Psi_num 6 S k]; push_cast; /-> ⊢ Psi 6 S * (6 * Psi 6 S) = 6 * (Psi 6 S * Psi 6 S) -/ ring
    rw [a2, n1] at s; rw [E1_add, E1_mul, one, one]
    --> s : ∑ σ, 6 * 1 = ∑ a ∈ range UB, ∑ b ∈ range UB, 2 * UD a b * (SB (cu a)) (cu b)
    --> ⊢ 1 / 2 * ∑ a ∈ range UB, ∑ b ∈ range UB, 2 * UD a b * (KB (cu a)) (cu b) + ∑ a ∈ range UB, ∑ b ∈ range UB, 2 * UD a b * ((WB wN wt_wN) (cu a)) (cu b) = …
    conv_rhs => rw [show ENUC = ENUC / 12 * ∑ σ : Fin 2, 6 * 1 by simp; ring, s]
    --> ⊢ … = ENUC / 12 * ∑ a ∈ range UB, ∑ b ∈ range UB, 2 * UD a b * (SB (cu a)) (cu b) + …
    simp only [mul_sum, ← sum_add_distrib]; sc a ha; sc b hb
    --> a : ℕ;  ha : a < UB;  b : ℕ;  hb : b < UB
    --> ⊢ 1 / 2 * (2 * UD a b * (KB (cu a)) (cu b)) + … = ENUC / 12 * (2 * UD a b * (SB (cu a)) (cu b)) + …
    rw [cu, cu, WB_eq, (ch_V H (cu_lt H ha) (cu_lt H hb)).2, ch_K H (cu_lt H ha) (cu_lt H hb), ch_S H (cu_lt H ha) (cu_lt H hb)]; /-> ⊢ 1 / 2 * (2 * UD a b * (2 * KI (U0 + a) (U0 + b))) + 2 * UD a b * (ENUC / 12 * DS (U0 + a) (U0 + b) - VN (U0 + a) (U0 + b)) = ENUC / 12 * (2 * UD a b * DS (U0 + a) (U0 + b)) + … -/ ring
  --> ⊢ (1 / 2 * E2 UK (Psi 6) fun F => ∫ (z : Space × Space), vC z * lc2 eu UK F z ^ 2) ≤ …
  have two : E2 UK (Psi 6) (fun F => ∫ z, vC z * lc2 eu UK F z ^ 2) = ∑ a ∈ range UB, ∑ b ∈ range UB, ∑ c ∈ range UB, ∑ d ∈ range UB, ug a b c d * eri a b c d := by
    refine (HI.sum univ fun σ _ => HI.sum univ fun τ _ => HI.sum (Om UK) fun S _ => HI.of (wt_vC.2 _ (Dec.lc2 eu UK (X2 (Psi 6) σ τ S)).sq)).2.symm.trans
      ((HI.sr UB fun a ha => HI.sr UB fun b hb => HI.sr UB fun c hc => HI.sr UB fun d hd => (eri_hi H ha hb hc hd).mul (ug a b c d)).cg (fun z => ?_) rfl).2
    --> z : Space × Space
    --> ⊢ ∑ i ∈ range UB, ∑ i_1 ∈ range UB, ∑ i_2 ∈ range UB, ∑ i_3 ∈ range UB, ug i i_1 i_2 i_3 * (vC z * ((cu i).v z.1 * (cu i_1).v z.1 * ((cu i_2).v z.2 * (cu i_3).v z.2))) = ∑ i, ∑ i_1, ∑ i_2 ∈ Om UK, vC z * lc2 eu UK (X2 (Psi 6) i i_1 i_2) z ^ 2
    simp only [mul_left_comm _ (vC z), ← mul_sum]; refine congrArg _ (Eq.trans ?_ ((h4 (fun p => (eu p).v z.1) fun p => (eu p).v z.2).symm.trans ?_))
    swap
    --> ⊢ ∑ σ, ∑ τ, ((ip UK) ((al 0 UK τ fun p => (eu p).v z.2) ((al 0 UK σ fun p => (eu p).v z.1) (Psi 6)))) ((al 0 UK τ fun p => (eu p).v z.2) ((al 0 UK σ fun p => (eu p).v z.1) (Psi 6))) = ∑ i, ∑ i_1, ∑ i_2 ∈ Om UK, …
    · sc σ hσ; sc τ hτ; rw [ip_eq]; sc S hS; rw [← pow_two]; refine congrArg (· ^ 2) ?_
      --> σ : Fin 2;  hσ : σ ∈ univ;  τ : Fin 2;  hτ : τ ∈ univ;  S : Cfg;  hS : S ∈ Om UK
      --> ⊢ (al 0 UK τ fun p => (eu p).v z.2) … S = lc2 eu UK (X2 (Psi 6) σ τ S) z
      rw [al_eq _ _ σ, map_sum]; simp only [map_smul, Finset.sum_apply, Pi.smul_apply]; simp only [smul_eq_mul, al_ap, mul_sum, X2, lc2, zero_add]; scs; /-> x✝³ : ℕ;  x✝² : x✝³ ∈ range UK;  x✝¹ : ℕ;  x✝ : x✝¹ ∈ range UK  ⊢ (eu x✝³).v z.1 * ((eu x✝¹).v z.2 * (an (md τ x✝¹)) ((an (md σ x✝³)) (Psi 6)) S) = (an (md τ x✝¹)) ((an (md σ x✝³)) (Psi 6)) S * ((eu x✝³).v z.1 * (eu x✝¹).v z.2) -/ ring
    obtain ⟨x, y⟩ := z
    --> x y : Space  ⊢ (long)
    let B (m : ℕ → ℕ → ℝ) (x y : Space) := ∑ a ∈ range UB, ∑ b ∈ range UB, m a b * ((cu a).v x * (cu b).v y)
    have b0 (w : ℕ → ℝ) (x y) : ∑ p ∈ range UK, w p * ((eu p).v x * (eu p).v y) = B (fun a b => ∑ p ∈ range UK, w p * (UT p a * UT p b)) x y := by
      simp only [eu, lc_v, sum_mul_sum]; simp only [B, mul_sum, sum_mul, sum_comm (s := range UK) (t := range UB)]; scs; /-> x✝⁵ : ℕ;  x✝⁴ : x✝⁵ ∈ range UB;  x✝³ : ℕ;  x✝² : x✝³ ∈ range UB;  x✝¹ : ℕ;  x✝ : x✝¹ ∈ range UK  ⊢ w x✝¹ * (UT x✝¹ x✝⁵ * (cu x✝⁵).v x * (UT x✝¹ x✝³ * (cu x✝³).v y)) = w x✝¹ * (UT x✝¹ x✝⁵ * UT x✝¹ x✝³) * ((cu x✝⁵).v x * (cu x✝³).v y) -/ ring
    have b1 (k x y) : dm k (fun p => (eu p).v x) (fun p => (eu p).v y) = B (fun a b => UDM a b k) x y := b0 _ _ _
    have b2 (k x y) : gm k (fun p => (eu p).v x) (fun p => (eu p).v y) = B (fun a b => UGM a b k) x y := b0 _ _ _
    have b3 (x y) : ∑ k ∈ range 6, B (fun a b => UDM a b k) x y = B UD x y := by simp only [B, UD, sum_mul, sum_comm (s := range 6) (t := range UB)]
    let Q (m : ℕ → ℕ → ℕ → ℕ → ℝ) := ∑ a ∈ range UB, ∑ b ∈ range UB, ∑ c ∈ range UB, ∑ d ∈ range UB, m a b c d * ((cu a).v x * (cu b).v x * ((cu c).v y * (cu d).v y))
    have q1 (m n : ℕ → ℕ → ℝ) : B m x x * B n y y = Q fun a b c d => m a b * n c d := by simp only [B, sum_mul]; simp only [Q, mul_sum]; scs; /-> x✝⁷ : ℕ;  x✝⁶ : x✝⁷ ∈ range UB;  x✝⁵ : ℕ;  x✝⁴ : x✝⁵ ∈ range UB;  x✝³ : ℕ;  x✝² : x✝³ ∈ range UB;  x✝¹ : ℕ;  x✝ : x✝¹ ∈ range UB  ⊢ m x✝⁷ x✝⁵ * ((cu x✝⁷).v x * (cu x✝⁵).v x) * (n x✝³ x✝¹ * ((cu x✝³).v y * (cu x✝¹).v y)) = m x✝⁷ x✝⁵ * n x✝³ x✝¹ * ((cu x✝⁷).v x * (cu x✝⁵).v x * ((cu x✝³).v y * (cu x✝¹).v y)) -/ ring
    have q2 (m : ℕ → ℕ → ℝ) : 2 * B m x y ^ 2 = Q (fun a b c d => m a c * m b d) + Q fun a b c d => m a d * m b c := by
      rw [two_mul, pow_two]; simp only [B, Q, sum_mul_sum]; refine congrArg₂ _ (by scs; ring) (by sc a ha; sc b hb; rw [sum_comm]; scs; /-> a : ℕ;  ha : a < UB;  b : ℕ;  hb : b < UB;  x✝³ : ℕ;  x✝² : x✝³ ∈ range UB;  x✝¹ : ℕ;  x✝ : x✝¹ ∈ range UB  ⊢ m a x✝¹ * ((cu a).v x * (cu x✝¹).v y) * (m b x✝³ * ((cu b).v x * (cu x✝³).v y)) = m a x✝¹ * m b x✝³ * ((cu a).v x * (cu b).v x * ((cu x✝³).v y * (cu x✝¹).v y)) -/ ring)
    simp only [b1, b2, b3, q1, q2]
    simp only [Q, ← sum_add_distrib, sum_comm (s := range 6) (t := range UB), ← sum_sub_distrib, mul_sum (range UB)]; scs
    --> x✝⁷ : ℕ;  x✝⁶ : x✝⁷ ∈ range UB;  x✝⁵ : ℕ;  x✝⁴ : x✝⁵ ∈ range UB;  x✝³ : ℕ;  x✝² : x✝³ ∈ range UB
    --> x✝¹ : ℕ;  x✝ : x✝¹ ∈ range UB  ⊢ (long)
    simp only [← add_mul, ← sum_mul, ug, add_assoc]; ring
  have sd (a b g) : UDM a b g = UDM b a g := by simp only [UDM, mul_comm (UT _ a)]
  have sg (a b g) : UGM a b g = UGM b a g := by simp only [UGM, mul_comm (UT _ a)]
  have st (a b) : UD a b = UD b a := by simp only [UD, sd a]
  have u1 (a b c d) : ug a b c d = ug c d a b := by
    simp only [ug, sd c a, sd c b, sd d a, sd d b, sg c a, sg c b, sg d a, sg d b, st c a, st c b, st d a, st d b, mul_comm]
  have u2 (a b c d) : ug a b c d = ug a b d c := by
    simp only [ug, sd d c, st d c, sum_add_distrib]; ring
  have e1 (a b c d) : eri a b c d = eri c d a b := by rw [eri, eri, mul_comm (DS _ _), add_comm (DW _ _), dd_comm]
  have e2 (a b c d) : eri a b c d = eri a b d c := by
    have h1 (u v) : DS u v = DS v u := by rw [DS, DS, PR, PR, ← dd_pt, ← dd_pt, dd_comm, OV, OV, mul_comm (PC u), mul_comm (PA u), add_comm (PA u)]
    have h2 (u v) : DX u v = DX v u := by ext k; /-> k : ℕ  ⊢ DX u v k = DX v u k -/ simp only [DX, add_comm]
    rw [eri, eri, h1 (U0 + c), h2 (U0 + c), DW.eq_1 (U0 + c), DW.eq_1 (U0 + d), add_comm (PA _)]
  rw [two, one_div, inv_mul_eq_div]; refine div_le_div_of_nonneg_right ?_ (by norm_num)
  --> ⊢ ∑ a ∈ range UB, ∑ b ∈ range UB, ∑ c ∈ range UB, ∑ d ∈ range UB, ug a b c d * eri a b c d ≤ ∑ a ∈ range UB, …
  trans ∑ a ∈ range UB, ∑ c ∈ range UB, ∑ b ∈ range (a + 1), ∑ d ∈ range (c + 1), (2 - dl a b) * ((2 - dl c d) * (ug a b c d * eri a b c d))
  --> ⊢ … ≤ ∑ a ∈ range UB, ∑ c ∈ range UB, ∑ b ∈ range (a + 1), ∑ d ∈ range (c + 1), (2 - dl a b) * ((2 - dl c d) * (ug a b c d * eri a b c d))
  · apply le_of_eq; rw [sum_tri' _ _ fun a b => by sc c hc; sc d hd; rw [u1, u2, u1, e1, e2, e1]]; sc a ha; rw [sum_comm]; sc b hb
    --> a : ℕ;  ha : a < UB;  b : ℕ;  hb : b < a + 1
    --> ⊢ (2 - dl a b) * … = ∑ x ∈ range UB, ∑ d ∈ range (x + 1), (2 - dl a b) * ((2 - dl x d) * (ug a b x d * eri a b x d))
    simp only [← mul_sum]; /-> ⊢ … = (2 - dl a b) * ∑ i ∈ range UB, ∑ i_1 ∈ range (i + 1), (2 - dl i i_1) * (ug a b i i_1 * eri a b i i_1) -/ rw [sum_tri' _ _ fun c d => by rw [u2, e2]]
  --> ⊢ ∑ a ∈ range UB, ∑ c ∈ range UB, ∑ b ∈ range (a + 1), ∑ d ∈ range (c + 1), (2 - dl a b) * ((2 - dl c d) * (ug a b c d * eri a b c d)) ≤ …
  rw [sum_tri' _ _ fun a c => by rw [sum_comm]; scs; rw [u1, e1]; /-> a c x✝³ : ℕ;  x✝² : x✝³ ∈ range (c + 1);  x✝¹ : ℕ;  x✝ : x✝¹ ∈ range (a + 1)  ⊢ (2 - dl a x✝¹) * ((2 - dl c x✝³) * (ug c x✝³ a x✝¹ * eri c x✝³ a x✝¹)) = (2 - dl c x✝³) * ((2 - dl a x✝¹) * (ug c x✝³ a x✝¹ * eri c x✝³ a x✝¹)) -/ ring]
  --> ⊢ ∑ i ∈ range UB, ∑ j ∈ range (i + 1), (2 - dl i j) * ∑ b ∈ range (i + 1), ∑ d ∈ range (j + 1), (2 - dl i b) * ((2 - dl j d) * (ug i b j d * eri i b j d)) ≤ …
  refine sum_le_sum fun a ha => sum_le_sum fun c hc => mul_le_mul_of_nonneg_left ?_ (by unfold dl; /-> a : ℕ;  ha : a ∈ range UB;  c : ℕ;  hc : c ∈ range (a + 1)  ⊢ 0 ≤ 2 - if a = c then 1 else 0 -/ split_ifs <;> norm_num)
  --> a : ℕ;  ha : a ∈ range UB;  c : ℕ;  hc : c ∈ range (a + 1)
  --> ⊢ ∑ b ∈ range (a + 1), ∑ d ∈ range (c + 1), (2 - dl a b) * ((2 - dl c d) * (ug a b c d * eri a b c d)) ≤ UE2 a c
  rw [mem_range] at ha hc; rw [UE2, if_neg (by omega)]
  --> ha : a < UB;  hc : c < a + 1  ⊢ … ≤ ∑ b ∈ range (a + 1), ∑ d ∈ range (c + 1), UTERM a b c d
  exact sum_le_sum fun b hb => sum_le_sum fun d hd => by rw [mem_range] at hb hd; /-> b : ℕ;  hb : b < a + 1;  d : ℕ;  hd : d < c + 1  ⊢ (2 - dl a b) * ((2 - dl c d) * (ug a b c d * eri a b c d)) ≤ UTERM a b c d -/ exact uterm H ha (by omega) (by omega) (by omega)
end
end

theorem main : Facts → Claim (-31.20906) ∧ ¬Claim (-30.76254) := by
  intro H
  --> H : Facts
  obtain ⟨ψ, h1, h2⟩ := upper_abs (eu_on H) (Psi 6) (by simpa using Psi_num 6) (Psi_inv H 6 le_rfl).2.1 ((upper H).trans_lt H.up)
  --> ψ : (Fin 12 → Space) → ℝ;  h1 : (molecule 12 6 nuclei).IsState ψ
  --> h2 : (molecule 12 6 nuclei).energy ψ < -30.76254
  have lb := Set.forall_mem_image.2 fun ψ (h : ψ ∈ {ψ | (molecule 12 6 nuclei).IsState ψ}) => H.low.trans (lower H ψ h)
  --> lb : ∀ y ∈ (molecule 12 6 nuclei).energy '' {ψ | (molecule 12 6 nuclei).IsState ψ}, -31.20906 ≤ y
  exact ⟨le_csInf ⟨_, ψ, h1, rfl⟩ lb, not_le.2 ((csInf_le ⟨_, lb⟩ ⟨ψ, h1, rfl⟩).trans_lt h2)⟩
```
